# The equilibrium of LiBH₃ along a dilation: bounds proved in Lean

## Problem

I want rigorous lower and upper bounds on the t between 0.4 and 2.2 that minimises E(t), where E(t) is the ground-state energy of LiBH₃ (11 electrons). The nuclei are at t times the positions that the Lean file below lists in bohr. The Hamiltonian is the nonrelativistic Coulomb one, with point nuclei clamped at each geometry, and the energy includes their repulsion.

## Result

The exact value is between 0.5972953 and 2.20000000000000000001. The bounds differ by 73% of the upper one.

## The claim in Lean 4

```lean
import Mathlib

open MeasureTheory

abbrev Space := EuclideanSpace ℝ (Fin 3)

/-- `N` quantum particles: their masses, their potential energy, and a condition on their wave function. -/
structure Particles (N : ℕ) where
  mass : Fin N → ℝ
  potential : (Fin N → Space) → ℝ
  Allowed : ((Fin N → Space) → ℝ) → Prop

def Particles.IsState {N : ℕ} (S : Particles N) (ψ : (Fin N → Space) → ℝ) : Prop :=
  ContDiff ℝ (⊤ : ℕ∞) ψ ∧ HasCompactSupport ψ ∧ S.Allowed ψ ∧ ∫ x, ψ x ^ 2 = 1

noncomputable def kinetic {N : ℕ} (mass : Fin N → ℝ) (ψ : (Fin N → Space) → ℝ)
    (x : Fin N → Space) : ℝ :=
  ∑ i, ∑ k, fderiv ℝ ψ x (Pi.single i (EuclideanSpace.single k 1)) ^ 2 / (2 * mass i)

noncomputable def Particles.energy {N : ℕ} (S : Particles N) (ψ : (Fin N → Space) → ℝ) : ℝ :=
  ∫ x, (kinetic S.mass ψ x + S.potential x * ψ x ^ 2)

noncomputable def Particles.groundEnergy {N : ℕ} (S : Particles N) : ℝ :=
  sInf (S.energy '' {ψ | S.IsState ψ})

/-- The Pauli principle for electrons, of which the first `up` have spin up and the rest spin down. -/
def Pauli {N : ℕ} (up : ℕ) (ψ : (Fin N → Space) → ℝ) : Prop :=
  ∀ i j : Fin N, i ≠ j → (i.val < up ↔ j.val < up) → ∀ x, ψ (x ∘ Equiv.swap i j) = -ψ x

/-- The Coulomb energy of electrons at `x`, among nuclei given as (charge, position). -/
noncomputable def coulomb {N : ℕ} (nuclei : List (ℝ × Space)) (x : Fin N → Space) : ℝ :=
  ∑ i, ((∑ j ∈ Finset.Iio i, 1 / ‖x i - x j‖) - (nuclei.map fun n => n.1 / ‖x i - n.2‖).sum)

/-- The Coulomb repulsion of the nuclei, with each pair counted once. -/
noncomputable def nuclearRepulsion : List (ℝ × Space) → ℝ
  | [] => 0
  | n :: rest => (rest.map fun m => n.1 * m.1 / ‖n.2 - m.2‖).sum + nuclearRepulsion rest

/-- `N` electrons, `up` of them with spin up, among fixed nuclei. -/
noncomputable def molecule (N up : ℕ) (nuclei : List (ℝ × Space)) : Particles N where
  mass _ := 1
  potential x := coulomb nuclei x + nuclearRepulsion nuclei
  Allowed := Pauli up

/-- The same particles, with a further condition on their wave function. -/
def Particles.restrict {N : ℕ} (S : Particles N) (P : ((Fin N → Space) → ℝ) → Prop) : Particles N :=
  { S with Allowed := fun ψ => S.Allowed ψ ∧ P ψ }

/-- The same particles, with `V` added to their potential energy. -/
def Particles.perturb {N : ℕ} (S : Particles N) (V : (Fin N → Space) → ℝ) : Particles N :=
  { S with potential := fun x => S.potential x + V x }

/-- The energy levels, by the min-max principle. They are counted from 0, with multiplicity. -/
noncomputable def Particles.level {N : ℕ} (S : Particles N) (k : ℕ) : ℝ :=
  sInf {E | ∃ ψ : Fin (k + 1) → (Fin N → Space) → ℝ, ∀ c : Fin (k + 1) → ℝ, ∑ a, c a ^ 2 = 1 →
    S.IsState (∑ a, c a • ψ a) ∧ S.energy (∑ a, c a • ψ a) ≤ E}

noncomputable def mean {N : ℕ} (f ψ : (Fin N → Space) → ℝ) : ℝ :=
  ∫ x, f x * ψ x ^ 2

/-- The value of `A` in the ground state, or its least value if there are several: the lower limit of
`A ψ` as the energy of `ψ` tends to the lowest. -/
noncomputable def Particles.groundValue {N : ℕ} (S : Particles N) (A : ((Fin N → Space) → ℝ) → ℝ) : ℝ :=
  sSup {a | ∃ ε > 0, ∀ ψ, S.IsState ψ → S.energy ψ ≤ S.groundEnergy + ε → a ≤ A ψ}

/-- The nuclei, with their positions multiplied by `t`. -/
noncomputable def dilated (t : ℝ) (nuclei : List (ℝ × Space)) : List (ℝ × Space) :=
  nuclei.map fun n => (n.1, t • n.2)

/-- The point of `D` where `f` is lowest, or the least such point if there are several: the lower limit
of `t` as `f t` tends to its infimum. -/
noncomputable def minimiser (f : ℝ → ℝ) (D : Set ℝ) : ℝ :=
  sSup {a | ∃ ε > 0, ∀ t ∈ D, f t ≤ sInf (f '' D) + ε → a ≤ t}

noncomputable def nuclei : List (ℝ × Space) :=
  [(5, !₂[0, 0, 1.83]), (3, !₂[0, 0, -2.907]), (1, !₂[2.042, 0, 2.796]),
   (1, !₂[-2.042, 0, 2.796]), (1, !₂[0, 0, -6.022])]

noncomputable def curve (t : ℝ) : ℝ :=
  (molecule 11 6 (dilated t nuclei)).groundEnergy

noncomputable def quantity : ℝ :=
  minimiser curve (Set.Icc 0.4 2.2)

def Claim (bound : ℝ) : Prop :=
  bound ≤ quantity
```

## Numerical facts

These assertions were checked in ball arithmetic. The proof assumes them, as the proposition `Facts` about exact real numbers, with their definitions in the namespace `Numerics`. A body of `...` stands for an array in the certificate.

```python
bits = 108
def nn(s: Real, D: Real) -> Real:
    return exp(-D / s) / (pi * s * sqrt(pi * s))
def kn(s: Real, D: Real) -> Real:
    return (6 / s - 4 * D / s ** 2) * nn(s, D)
tiny = 0.00000000000000000001
cbc = 2 / (pi * sqrt(pi))
def cb(s: Real, D: Real) -> Real:
    return erf(sqrt(D / s)) / (pi * sqrt(D)) if tiny < D else cbc * (boys(0, D / s) / sqrt(s))
def glo(c: Real, s: Real, m: Real, D: Real) -> Real:
    return min(c * nn(s, D), c * (nn(s, m) * (1 - (D - m) / s)))
def gup(s: Real, a: Real, b: Real) -> Real:
    return exp(((b - a) ** 2 / 4 - a ** 2) / s) if (b - a) ** 2 <= s else exp(-max(0, max(min(a, b), -max(a, b))) ** 2 / s)
def gdn(p: Real, q: Real) -> Real:
    m = min((p + q) / 2, min(p, q) + 1)
    return exp(m) * (1 + p - m)
def gvx(e: Real, s: Real, l: Real, a: Real, r: Real, i: Nat, n: Nat) -> Real:
    return max(gup(s, a, l), gup(s, a, r)) if 0 <= e else (0 if i == 0 or i == n else min(gdn(-a ** 2 / s, -l ** 2 / s), gdn(-a ** 2 / s, -r ** 2 / s)))
def dd(x: Real, y: Real, z: Real, x2: Real, y2: Real, z2: Real) -> Real:
    return (x - x2) ** 2 + (y - y2) ** 2 + (z - z2) ** 2
def ZN(A: Nat) -> Real:
    return 5.0 if A == 0 else 3.0 if A == 1 else 1.0
def RX(A: Nat) -> Real:
    return 2.042 if A == 2 else -2.042 if A == 3 else 0
def RZ(A: Nat) -> Real:
    return 1.83 if A == 0 else -2.907 if A == 1 else -6.022 if A == 4 else 2.796
def vnn(t: Real) -> Real:
    return sum(ZN(A) * ZN(B) / sqrt((t * RX(B) - t * RX(A)) ** 2 + (t * RZ(B) - t * RZ(A)) ** 2) for A in range(5) for B in range(A))
def ms(s: Real, s2: Real) -> Real:
    return s * s2 / (s + s2)
def mx(s: Real, x: Real, s2: Real, x2: Real) -> Real:
    return (s2 * x + s * x2) / (s + s2)
def U1(I: Nat) -> Nat: ...
def U2(I: Nat) -> Nat: ...
def tri(a: Nat, b: Nat) -> Nat:
    return a * (a + 1) // 2 + b if b <= a else b * (b + 1) // 2 + a
# fixed point
def fs1(x: Real, a: Nat, w: Nat) -> Nat:
    return a + w if real(a + w) <= x else a
def fs4(x: Real, a: Nat, w: Nat) -> Nat:
    return fs1(x, fs1(x, fs1(x, fs1(x, a, 8 * w), 4 * w), 2 * w), w)
def flr(x: Real) -> Nat:
    return 0 if x < 1 else fs4(x, fs4(x, fs4(x, fs4(x, fs4(x, fs4(x, fs4(x, fs4(x, fs4(x, 0, 4294967296), 268435456), 16777216), 1048576), 65536), 4096), 256), 16), 1)
def qnt(g: Nat, p: Nat, x: Real) -> Nat:
    return flr(x + 1.001) if g < p else flr(x - 0.001)
def qbd(g: Nat, p: Nat, x: Real, n: Nat) -> Nat:
    return (1 if x <= real(n) else 0) if g < p else (1 if n == 0 else (1 if real(n) <= x else 0))
def qsg(g: Nat, p: Nat) -> Real:
    return real(1) if g < p else -real(1)
t_a = 0.415000
L_a = -32.27420
def nW_a() -> Nat: ...
def nv_a() -> Nat: ...
def nq_a() -> Nat: ...
def nk_a() -> Nat: ...
def nP_a() -> Nat: ...
def n_a() -> Nat: ...
def nb_a() -> Nat: ...
def nT_a() -> Nat: ...
def M_a() -> Nat: ...
nA_a = nW_a() + nv_a() * nq_a()
nZ_a = nP_a() + n_a()
nF_a = nZ_a + nb_a()
nG_a = nF_a + nT_a()
MM_a = M_a() + nb_a()
def tau_a() -> Real: ...
def the_a() -> Real: ...
def kap_a() -> Real: ...
# Gaussians on the nuclei: the potential W, then the mean field
def wl_a(j: Nat) -> Real: ...
def wc_a(j: Nat) -> Real: ...
def wa_a(j: Nat) -> Nat: ...
@table(nA_a)
def ws_a(j: Nat) -> Real:
    return exp(wl_a(j))
@table(nA_a)
def wx_a(j: Nat) -> Real:
    return t_a * RX(wa_a(j))
@table(nA_a)
def wz_a(j: Nat) -> Real:
    return t_a * RZ(wa_a(j))
assert all(wa_a(j) < 5 for j in range(nA_a))  #lab
# nuclear attraction
def eps_a(A: Nat) -> Real: ...
def c0_a(A: Nat) -> Real: ...
def nR_a() -> Nat: ...
def Rl_a(A: Nat, i: Nat) -> Real: ...
def RA_a(A: Nat, i: Nat) -> Real:
    return exp(Rl_a(A, i))
def cA_a(A: Nat, j: Nat) -> Real:
    return wc_a(j) if wa_a(j) == A else 0
def fA_a(A: Nat, m: Real, r: Real) -> Real:
    return c0_a(A) + sum(glo(cA_a(A, j), ws_a(j), m, r ** 2) for j in range(nA_a)) + eps_a(A) * ((2 - r ** 2 / m) / m) - ZN(A) / r
assert all(0 <= eps_a(A) for A in range(5))  #eps
assert tau_a() + 4 * sum(eps_a(A) for A in range(5)) <= 1 / 2  #tau
assert the_a() < tau_a()  #the
assert all(ZN(A) * RA_a(A, 0) <= eps_a(A) for A in range(5))  #r10
assert all(0 <= c0_a(A) + sum(glo(cA_a(A, j), ws_a(j), 0, 0) for j in range(nA_a)) for A in range(5))  #r11
assert all(0 <= c0_a(A) + sum(glo(cA_a(A, j), ws_a(j), 0, RA_a(A, 0) ** 2) for j in range(nA_a)) for A in range(5))  #r12
assert all(0 <= fA_a(A, RA_a(A, i) * RA_a(A, i + 1), RA_a(A, i)) and 0 <= fA_a(A, RA_a(A, i) * RA_a(A, i + 1), RA_a(A, i + 1)) for i in range(nR_a()) for A in range(5))  #r13
assert all(ZN(A) / RA_a(A, nR_a()) <= c0_a(A) + sum(min(cA_a(A, j) * nn(ws_a(j), RA_a(A, nR_a()) ** 2), 0) for j in range(nA_a)) for A in range(5))  #r14
# electron repulsion
def kl_a(j: Nat) -> Real: ...
def kc_a(j: Nat) -> Real: ...
def k0_a() -> Real: ...
def c1_a() -> Real: ...
def vl_a(j: Nat) -> Real: ...
def vc_a(j: Nat) -> Real: ...
@table(nk_a())
def ks_a(j: Nat) -> Real:
    return exp(kl_a(j))
@table(nv_a())
def vs_a(j: Nat) -> Real:
    return exp(vl_a(j))
def nS_a() -> Nat: ...
def RS_a(i: Nat) -> Real: ...
def mS_a(i: Nat) -> Real:
    return max((RS_a(i) + RS_a(i + 1)) / 2, RS_a(1))
def kS_a(m: Real, r: Real) -> Real:
    return k0_a() + sum(glo(kc_a(j), ks_a(j), m ** 2, r ** 2) for j in range(nk_a()))
def vS_a(m: Real, r: Real) -> Real:
    return c1_a() + sum(glo(-vc_a(j), vs_a(j), m ** 2, r ** 2) for j in range(nv_a())) + (3 - r ** 2 / m ** 2) / (2 * m)
assert RS_a(0) == 0  #r20
assert all(0 < mS_a(i) and 0 < kS_a(mS_a(i), RS_a(i + e)) and 1 <= vS_a(mS_a(i), RS_a(i + e)) * kS_a(mS_a(i), RS_a(i + e)) for i in range(nS_a()) for e in range(2))  #r23
assert 0 < k0_a() + sum(min(kc_a(j) * nn(ks_a(j), RS_a(nS_a()) ** 2), 0) for j in range(nk_a()))  #r24
assert 1 <= (c1_a() + sum(min(-vc_a(j) * nn(vs_a(j), RS_a(nS_a()) ** 2), 0) for j in range(nv_a()))) * (k0_a() + sum(min(kc_a(j) * nn(ks_a(j), RS_a(nS_a()) ** 2), 0) for j in range(nk_a())))  #r25
assert all(0 < vc_a(j) for j in range(nv_a()))  #vc
assert all(vs_a(j) / 2 < ws_a(nW_a() + (j * nq_a() + m)) for j in range(nv_a()) for m in range(nq_a()))  #vs
MF_a = sum((11 * vc_a(j) * nn(vs_a(j), 0) + sum(wc_a(nW_a() + (j * nq_a() + a)) * wc_a(nW_a() + (j * nq_a() + b)) * nn(ws_a(nW_a() + (j * nq_a() + a)) + ws_a(nW_a() + (j * nq_a() + b)) - vs_a(j), dd(wx_a(nW_a() + (j * nq_a() + a)), 0, wz_a(nW_a() + (j * nq_a() + a)), wx_a(nW_a() + (j * nq_a() + b)), 0, wz_a(nW_a() + (j * nq_a() + b)))) for a in range(nq_a()) for b in range(nq_a())) / vc_a(j)) / 2 for j in range(nv_a()))
# the Gaussians of the one-body bound
def gl_a(I: Nat) -> Real: ...
def gc_a(I: Nat, k: Nat) -> Real: ...
def cP_a(b: Nat) -> Real: ...
@table(nG_a)
def gs_a(I: Nat) -> Real:
    return exp(wl_a(I) if I < nW_a() else gl_a(I))
@table(nG_a)
def gx_a(I: Nat) -> Real:
    return wx_a(I) if I < nW_a() else gc_a(I, 0)
@table(nG_a)
def gy_a(I: Nat) -> Real:
    return 0 if I < nW_a() else gc_a(I, 1)
@table(nG_a)
def gz_a(I: Nat) -> Real:
    return wz_a(I) if I < nW_a() else gc_a(I, 2)
def gd_a(I: Nat, J: Nat) -> Real:
    return dd(gx_a(I), gy_a(I), gz_a(I), gx_a(J), gy_a(J), gz_a(J))
def ov_a(I: Nat, J: Nat) -> Real:
    return nn(gs_a(I) + gs_a(J), gd_a(I, J))
# a priori bound, on a grid
def nX_a(k: Nat) -> Nat: ...
def XG_a(k: Nat, i: Nat) -> Real: ...
def eG_a(c: Nat, b: Nat) -> Real:
    return (wc_a(b) if b < nW_a() else 0) - cP_a(b) if c == 0 else cP_a(b) * gs_a(b) / 2
def gv_a(k: Nat, e: Real, s: Real, c: Real, i: Nat) -> Real:
    return gvx(e, s, XG_a(k, i - 1) - c, XG_a(k, i) - c, XG_a(k, i + 1) - c, i, nX_a(k))
@table(2, nX_a(0) + 1, nP_a())
def GX_a(c: Nat, i: Nat, b: Nat) -> Real:
    return eG_a(c, b) * nn(gs_a(b), 0) * gv_a(0, eG_a(c, b), gs_a(b), gx_a(b), i)
@table(2, nX_a(1) + 1, nP_a())
def GY_a(c: Nat, i: Nat, b: Nat) -> Real:
    return gv_a(1, eG_a(c, b), gs_a(b), gy_a(b), i)
@table(2, nX_a(2) + 1, nP_a())
def GZ_a(c: Nat, i: Nat, b: Nat) -> Real:
    return gv_a(2, eG_a(c, b), gs_a(b), gz_a(b), i)
assert nW_a() <= nP_a()  #nW
assert all(XG_a(0, 0) <= gx_a(b) and gx_a(b) <= XG_a(0, nX_a(0)) for b in range(nP_a()))  #bx
assert all(XG_a(1, 0) <= gy_a(b) and gy_a(b) <= XG_a(1, nX_a(1)) for b in range(nP_a()))  #by
assert all(XG_a(2, 0) <= gz_a(b) and gz_a(b) <= XG_a(2, nX_a(2)) for b in range(nP_a()))  #bz
assert all(0 <= cP_a(b) for b in range(nP_a()))  #cP
def qn1_a() -> Nat: ...
def qn2_a() -> Nat: ...
def qnp_a(c: Nat) -> Nat: ...
def qf1_a(b: Nat) -> Nat: ...
def qf2_a(a: Nat) -> Nat: ...
def qr1_a(a: Nat) -> Nat: ...
def qr2_a(g: Nat) -> Nat: ...
def qD_a(c: Nat) -> Nat: ...
def qK0_a(c: Nat) -> Nat: ...
def qS_a(c: Nat) -> Real: ...
def qsy_a(c: Nat, b: Nat) -> Real: ...
def qsz_a(c: Nat, b: Nat) -> Real: ...
def qK_a(c: Nat) -> Nat:
    return qK0_a(c) * 65536
def qKK_a(c: Nat) -> Real:
    return kap_a() if c == 0 else the_a()
def qvx_a(i: Nat, c: Nat, b: Nat) -> Real:
    return qsg(qf2_a(qf1_a(b)), qnp_a(c)) * GX_a(c, i, b) * (qS_a(c) / (qsy_a(c, b) * qsz_a(c, b)))
@table(nX_a(0) + 1, 2, nP_a())
def qNX_a(i: Nat, c: Nat, b: Nat) -> Nat:
    return qnt(qf2_a(qf1_a(b)), qnp_a(c), qvx_a(i, c, b))
@table(nX_a(1) + 1, 2, nP_a())
def qNY_a(i: Nat, c: Nat, b: Nat) -> Nat:
    return qnt(qf2_a(qf1_a(b)), qnp_a(c), GY_a(c, i, b) * qsy_a(c, b))
@table(nX_a(2) + 1, 2, nP_a())
def qNZ_a(i: Nat, c: Nat, b: Nat) -> Nat:
    return qnt(qf2_a(qf1_a(b)), qnp_a(c), GZ_a(c, i, b) * qsz_a(c, b))
@table(nP_a())
def qF1_a(b: Nat) -> Nat:
    return qf1_a(b)
@table(nX_a(0) + 1, 2, qn1_a())
def qX1_a(i: Nat, c: Nat, a: Nat) -> Nat:
    return sum(qNX_a(i, c, b) if qF1_a(b) == a else 0 for b in range(nP_a()))
@table(nX_a(1) + 1, 2, qn2_a())
def qY2_a(j: Nat, c: Nat, g: Nat) -> Nat:
    return sum(qNY_a(j, c, qr1_a(a)) if qf2_a(a) == g else 0 for a in range(qn1_a()))
@table(nX_a(2) + 1, 2, qn2_a())
def qZ2_a(k: Nat, c: Nat, g: Nat) -> Nat:
    return qNZ_a(k, c, qr1_a(qr2_a(g)))
@table(nX_a(0) // 2 + 1, nX_a(1) // 2 + 1, 2, qn2_a())
def qXY_a(i: Nat, j: Nat, c: Nat, g: Nat) -> Nat:
    return qX1_a(i, c, qr2_a(g)) * qY2_a(j, c, g) // qD_a(c) + (1 if g < qnp_a(c) else 0)
def qM_a(i: Nat, j: Nat, k: Nat, c: Nat, p: Nat) -> Nat:
    return sum(qXY_a(i, j, c, p + g) * qZ2_a(k, c, p + g) for g in range(qn2_a() - p))
assert all(0 < qS_a(c) and 0 < qD_a(c) and real(qK_a(c)) * real(qD_a(c)) <= qKK_a(c) * qS_a(c) and qnp_a(c) <= qn2_a() for c in range(2))  #qa
assert all(0 < qsy_a(c, b) and 0 < qsz_a(c, b) and 0 <= qsg(qf2_a(qf1_a(b)), qnp_a(c)) * eG_a(c, b) * nn(gs_a(b), 0) for c in range(2) for b in range(nP_a()))  #qb
assert all(qf1_a(b) < qn1_a() for b in range(nP_a()))  #qc
assert all(qf2_a(a) < qn2_a() for a in range(qn1_a()))  #qd
assert all(qbd(qf2_a(qf1_a(b)), qnp_a(c), qvx_a(i, c, b), qNX_a(i, c, b)) == 1 for i in range(nX_a(0) + 1) for c in range(2) for b in range(nP_a()))  #qx
assert all(qbd(qf2_a(qf1_a(b)), qnp_a(c), GY_a(c, i, b) * qsy_a(c, b), qNY_a(i, c, b)) == 1 and qNY_a(i, c, b) == qNY_a(i, c, qr1_a(qf1_a(b))) for i in range(nX_a(1) + 1) for c in range(2) for b in range(nP_a()))  #qy
assert all(qbd(qf2_a(qf1_a(b)), qnp_a(c), GZ_a(c, i, b) * qsz_a(c, b), qNZ_a(i, c, b)) == 1 and qNZ_a(i, c, b) == qZ2_a(i, c, qf2_a(qf1_a(b))) for i in range(nX_a(2) + 1) for c in range(2) for b in range(nP_a()))  #qz
assert all(qX1_a(i, c, a) == qX1_a(i - (2 * i - nX_a(0)), c, qr2_a(qf2_a(a))) for i in range(nX_a(0) + 1) for c in range(2) for a in range(qn1_a()))  #qe
assert all(qY2_a(j, c, g) == qY2_a(j - (2 * j - nX_a(1)), c, g) for j in range(nX_a(1) + 1) for c in range(2) for g in range(qn2_a()))  #qf
assert all(sum(qXY_a(i, j, c, g) * qZ2_a(k, c, g) for g in range(qnp_a(c))) <= qK_a(c) + qM_a(i, j, k, c, qnp_a(c)) for i in range(nX_a(0) // 2 + 1) for j in range(nX_a(1) // 2 + 1) for c in range(2) for k in range(nX_a(2) + 1))  #qg
# the primitives of the orbitals
def ps_a(a: Nat) -> Real:
    return gs_a(nP_a() + a)
def px_a(a: Nat) -> Real:
    return gx_a(nP_a() + a)
def py_a(a: Nat) -> Real:
    return gy_a(nP_a() + a)
def pz_a(a: Nat) -> Real:
    return gz_a(nP_a() + a)
# orthonormal orbitals
def Cs_a(p: Nat, a: Nat) -> Real: ...
def pd_a(a: Nat, b: Nat) -> Real:
    return dd(px_a(a), py_a(a), pz_a(a), px_a(b), py_a(b), pz_a(b))
@table(n_a(), n_a())
def po_a(a: Nat, b: Nat) -> Real:
    return nn(ps_a(a) + ps_a(b), pd_a(a, b))
@table(M_a(), n_a())
def GB_a(q: Nat, a: Nat) -> Real:
    return sum(Cs_a(q, b) * po_a(a, b) for b in range(n_a()))
@table(M_a(), M_a())
def GS_a(p: Nat, q: Nat) -> Real:
    return sum(Cs_a(p, a) * GB_a(q, a) for a in range(n_a()))
@table(M_a(), M_a())
def GL_a(k: Nat, p: Nat) -> Real:
    return (GS_a(k, p) - sum(GL_a(j, k) * GL_a(j, p) for j in range(k))) / sqrt(GS_a(k, k) - sum(GL_a(j, k) * GL_a(j, k) for j in range(k)))
@table(M_a(), n_a())
def C_a(k: Nat, a: Nat) -> Real:
    return (Cs_a(k, a) - sum(GL_a(j, k) * C_a(j, a) for j in range(k))) / GL_a(k, k)
assert all(0 < GL_a(k, k) for k in range(M_a()))  #gs
# one-body bound
def rid_a(I: Nat) -> Real: ...
def F_a(p: Nat, q: Nat) -> Real: ...
def mt_a(b: Nat, p: Nat) -> Real: ...
def src_a(b: Nat) -> Nat: ...
def Gd_a(a: Nat, b: Nat) -> Real: ...
def Gt_a(a: Nat, b: Nat) -> Real:
    return Gd_a(a, b) if src_a(a) == src_a(b) else 0
def nr_a(I: Nat) -> Nat:
    return nW_a() if nZ_a <= I and I < nF_a else 0
@table(nG_a, nW_a() + 1)
def rs_a(I: Nat, a: Nat) -> Real:
    return ws_a(a) * gs_a(I) / (ws_a(a) + gs_a(I)) if a < nr_a(I) else gs_a(I)
@table(nG_a, nW_a() + 1)
def rx_a(I: Nat, a: Nat) -> Real:
    return (gs_a(I) * wx_a(a) + ws_a(a) * gx_a(I)) / (ws_a(a) + gs_a(I)) if a < nr_a(I) else gx_a(I)
@table(nG_a, nW_a() + 1)
def ry_a(I: Nat, a: Nat) -> Real:
    return (gs_a(I) * 0 + ws_a(a) * gy_a(I)) / (ws_a(a) + gs_a(I)) if a < nr_a(I) else gy_a(I)
@table(nG_a, nW_a() + 1)
def rz_a(I: Nat, a: Nat) -> Real:
    return (gs_a(I) * wz_a(a) + ws_a(a) * gz_a(I)) / (ws_a(a) + gs_a(I)) if a < nr_a(I) else gz_a(I)
@table(nG_a, nW_a() + 1)
def rc_a(I: Nat, a: Nat) -> Real:
    return wc_a(a) * nn(ws_a(a) + gs_a(I), dd(wx_a(a), 0, wz_a(a), gx_a(I), gy_a(I), gz_a(I))) if a < nr_a(I) else -kap_a() if nZ_a <= I and I < nF_a else 1
@table(nG_a, nG_a)
def RO_a(I: Nat, J: Nat) -> Real:
    return sum(rc_a(I, a) * nn(rs_a(I, a) + gs_a(J), dd(rx_a(I, a), ry_a(I, a), rz_a(I, a), gx_a(J), gy_a(J), gz_a(J))) for a in range(nr_a(I) + 1)) if nZ_a <= J and J < nF_a else 0
@table(nG_a, nP_a())
def SP_a(I: Nat, b: Nat) -> Real:
    return ov_a(b, I)
def msg_a(k: Nat, I: Nat) -> Nat: ...
def mwp_a(k: Nat, a: Nat) -> Nat: ...
def mex_a(k: Nat) -> Real:
    return -1 if k % 2 == 1 else 1
def mey_a(k: Nat) -> Real:
    return -1 if 2 <= k else 1
def mam_a(k: Nat, a: Nat) -> Nat:
    return (3 if a == 2 else 2 if a == 3 else a) if k % 2 == 1 else a
assert all(nG_a <= msg_a(k, I) or (nW_a() <= I and nW_a() <= msg_a(k, I) and nr_a(msg_a(k, I)) == nr_a(I) and rc_a(msg_a(k, I), nr_a(I)) <= rc_a(I, nr_a(I)) and rc_a(I, nr_a(I)) <= rc_a(msg_a(k, I), nr_a(I)) and gl_a(msg_a(k, I)) <= gl_a(I) and gl_a(I) <= gl_a(msg_a(k, I)) and gc_a(msg_a(k, I), 0) <= mex_a(k) * gc_a(I, 0) and mex_a(k) * gc_a(I, 0) <= gc_a(msg_a(k, I), 0) and gc_a(msg_a(k, I), 1) <= mey_a(k) * gc_a(I, 1) and mey_a(k) * gc_a(I, 1) <= gc_a(msg_a(k, I), 1) and gc_a(msg_a(k, I), 2) <= gc_a(I, 2) and gc_a(I, 2) <= gc_a(msg_a(k, I), 2)) for k in range(4) for I in range(nG_a))  #mira
assert all(mwp_a(k, a) < nW_a() and mwp_a(k, mwp_a(k, a)) == a and wa_a(mwp_a(k, a)) == mam_a(k, wa_a(a)) and wc_a(mwp_a(k, a)) <= wc_a(a) and wc_a(a) <= wc_a(mwp_a(k, a)) and wl_a(mwp_a(k, a)) <= wl_a(a) and wl_a(a) <= wl_a(mwp_a(k, a)) for k in range(4) for a in range(nW_a()))  #mirb
def mky_a(k: Nat, I: Nat, J: Nat) -> Nat:
    return msg_a(k, I) * nG_a + msg_a(k, J) if msg_a(k, J) <= msg_a(k, I) and msg_a(k, I) < nG_a else nG_a * nG_a
def mkk_a(I: Nat, J: Nat) -> Nat:
    return 0 if mky_a(0, I, J) <= mky_a(1, I, J) and mky_a(0, I, J) <= mky_a(2, I, J) and mky_a(0, I, J) <= mky_a(3, I, J) else 1 if mky_a(1, I, J) <= mky_a(2, I, J) and mky_a(1, I, J) <= mky_a(3, I, J) else 2 if mky_a(2, I, J) <= mky_a(3, I, J) else 3
def mGB_a(I: Nat, J: Nat) -> Real:
    return sum(rc_a(I, a) * sum(rc_a(J, b) * cb(rs_a(I, a) + rs_a(J, b), dd(rx_a(I, a), ry_a(I, a), rz_a(I, a), rx_a(J, b), ry_a(J, b), rz_a(J, b))) for b in range(nr_a(J) + 1)) for a in range(nr_a(I) + 1))
@table(nG_a, nG_a)
def mGA_a(I: Nat, J: Nat) -> Real:
    return mGB_a(I, J) if J <= I and mkk_a(I, J) == 0 else 0
def mGD_a(k: Nat, I: Nat, J: Nat) -> Real:
    return mGA_a(I, J) if J <= I and mkk_a(I, J) == 0 else mGA_a(msg_a(k, I), msg_a(k, J)) if k < 4 and I < nG_a and J < nG_a and msg_a(k, I) < nG_a and msg_a(k, J) < nG_a and msg_a(k, J) <= msg_a(k, I) and mkk_a(msg_a(k, I), msg_a(k, J)) == 0 else mGB_a(I, J)
@table(nG_a, nG_a)
def G0_a(I: Nat, J: Nat) -> Real:
    return mGD_a(mkk_a(I, J), I, J) / (4 * (tau_a() - the_a())) - the_a() / (tau_a() - the_a()) * (RO_a(I, J) + RO_a(J, I)) + (the_a() * tau_a() / (tau_a() - the_a()) * kn(gs_a(I) + gs_a(J), gd_a(I, J)) - RO_a(I, J) + sum(cP_a(b) * SP_a(I, b) * SP_a(J, b) for b in range(nP_a())) if nZ_a <= J and I < nF_a else 0) + (rid_a(I) ** 2 if I == J else 0) if J <= I else 0
@table(nG_a, nG_a)
def G_a(I: Nat, J: Nat) -> Real:
    return G0_a(I, J) if J <= I else G0_a(J, I)
@table(nG_a, MM_a)
def LL_a(J: Nat, p: Nat) -> Real:
    return sum(C_a(p, i) * G_a(J, nP_a() + i) for i in range(n_a())) if p < M_a() else G_a(J, nZ_a + (p - M_a())) - sum(cP_a(b) * SP_a(nZ_a + (p - M_a()), b) * G_a(J, b) for b in range(nP_a()))
@table(nG_a, MM_a)
def HH_a(I: Nat, p: Nat) -> Real:
    return (0 if I < nF_a else 2 * mt_a(I - nF_a, p)) - sum(LL_a(I, q) * F_a(q, p) for q in range(MM_a))
@table(nG_a, nP_a())
def mCG_a(I: Nat, b: Nat) -> Real:
    return cP_a(b) * G_a(I, b)
@table(nG_a, nG_a)
def PP_a(I: Nat, J: Nat) -> Real:
    return sum(mCG_a(I, b) * G_a(J, b) for b in range(nP_a())) if J <= I else 0
assert psd(nG_a, lambda I, J: (G_a(I, J) if I < nF_a else (0 if J < nF_a else Gt_a(I - nF_a, J - nF_a)) - G_a(I, J)) - (PP_a(I, J) if J <= I else PP_a(J, I)) + sum(HH_a(I, p) * LL_a(J, p) for p in range(MM_a)))  #ob
# two-body lower bound
def B_a(S: Real, D: Real) -> Real:
    return k0_a() + sum(kc_a(j) * nn(S + ks_a(j), D) for j in range(nk_a()))
# two-electron integrals
NP_a = n_a() * (n_a() + 1) // 2
NM_a = M_a() * (M_a() + 1) // 2
@table(n_a(), n_a())
def pix_a(a: Nat, b: Nat) -> Nat:
    return tri(a, b)
assert M_a() <= n_a()  #Mn
assert all(all((U1(pix_a(a, b)) == a and U2(pix_a(a, b)) == b) or (U1(pix_a(a, b)) == b and U2(pix_a(a, b)) == a) for b in range(n_a())) for a in range(n_a()))  #pix
@table(NP_a)
def uo_a(I: Nat) -> Real:
    return po_a(U1(I), U2(I))
@table(NP_a)
def us_a(I: Nat) -> Real:
    return ms(ps_a(U1(I)), ps_a(U2(I)))
@table(NP_a)
def ux_a(I: Nat) -> Real:
    return mx(ps_a(U1(I)), px_a(U1(I)), ps_a(U2(I)), px_a(U2(I)))
@table(NP_a)
def uy_a(I: Nat) -> Real:
    return mx(ps_a(U1(I)), py_a(U1(I)), ps_a(U2(I)), py_a(U2(I)))
@table(NP_a)
def uz_a(I: Nat) -> Real:
    return mx(ps_a(U1(I)), pz_a(U1(I)), ps_a(U2(I)), pz_a(U2(I)))
@table(NP_a)
def um_a(I: Nat) -> Nat:
    return U1(I) if U2(I) <= U1(I) else U2(I)
def EE_a(I: Nat, J: Nat) -> Real:
    return uo_a(I) * uo_a(J) * B_a(us_a(I) + us_a(J), dd(ux_a(I), uy_a(I), uz_a(I), ux_a(J), uy_a(J), uz_a(J)))
@table(NP_a, NP_a)
def E0_a(I: Nat, J: Nat) -> Real:
    return EE_a(I, J) if um_a(J) < um_a(I) else (EE_a(I, J) / 2 if um_a(J) == um_a(I) else 0)
@table(NP_a, n_a(), M_a())
def T1_a(I: Nat, c: Nat, s: Nat) -> Real:
    return sum(C_a(s, d) * E0_a(I, pix_a(c, d)) for d in range(c)) + C_a(s, c) * E0_a(I, pix_a(c, c)) / 2 if c <= um_a(I) else 0
@table(NP_a, NM_a)
def T2_a(I: Nat, R: Nat) -> Real:
    return sum(C_a(U1(R), c) * T1_a(I, c, U2(R)) + C_a(U2(R), c) * T1_a(I, c, U1(R)) for c in range(um_a(I) + 1))
@table(NM_a, n_a(), M_a())
def T3_a(R: Nat, a: Nat, q: Nat) -> Real:
    return sum(C_a(q, b) * T2_a(pix_a(a, b), R) for b in range(a)) + C_a(q, a) * T2_a(pix_a(a, a), R) / 2
@table(NM_a, NM_a)
def T5_a(R: Nat, P: Nat) -> Real:
    return sum(C_a(U1(P), a) * T3_a(R, a, U2(P)) + C_a(U2(P), a) * T3_a(R, a, U1(P)) for a in range(n_a()))
@table(NM_a, NM_a)
def T4_a(R: Nat, P: Nat) -> Real:
    return T5_a(R, P) + T5_a(P, R)
def lab_a(p: Nat, q: Nat) -> Nat: ...
def pos_a(p: Nat, q: Nat) -> Nat: ...
def P1_a(l: Nat, i: Nat) -> Nat: ...
def P2_a(l: Nat, i: Nat) -> Nat: ...
def sz_a(l: Nat) -> Nat: ...
def ep_a() -> Real: ...
def XD_a(l: Nat, i: Nat) -> Real: ...
def Xu_a(y: Nat, i: Nat) -> Real: ...
def Xv_a(y: Nat, i: Nat) -> Real: ...
def Xs_a() -> Real: ...
def tc_a(b: Nat) -> Real: ...
def Yd_a(y: Nat, p: Nat, q: Nat) -> Real: ...
def nY_a() -> Nat: ...
em_a = real(M_a()) * real(M_a()) * ep_a()
assert 0 <= ep_a()  #ep
assert all(all(lab_a(p, q) < 4 and pos_a(p, q) < sz_a(lab_a(p, q)) and P1_a(lab_a(p, q), pos_a(p, q)) == p and P2_a(lab_a(p, q), pos_a(p, q)) == q for q in range(M_a())) for p in range(M_a()))  #bla
assert all(all(P1_a(l, i) < M_a() and P2_a(l, i) < M_a() and lab_a(P1_a(l, i), P2_a(l, i)) == l and pos_a(P1_a(l, i), P2_a(l, i)) == i for i in range(sz_a(l))) for l in range(4))  #blb
assert all(src_a(b) < nY_a() for b in range(nT_a()))  #src
def K_a(p: Nat, q: Nat, r: Nat, s: Nat) -> Real:
    return T4_a(pix_a(q, s), pix_a(p, r))
assert all(all(all(all(lab_a(p, q) == lab_a(r, s) or abs(K_a(p, q, r, s)) <= ep_a() for s in range(M_a())) for r in range(M_a())) for q in range(M_a())) for p in range(M_a()))  #Koff
def e4_a(a: Nat, b: Nat, c: Nat, d: Nat) -> Real:
    return ov_a(a, b) * ov_a(c, d) * B_a(ms(gs_a(a), gs_a(b)) + ms(gs_a(c), gs_a(d)), dd(mx(gs_a(a), gx_a(a), gs_a(b), gx_a(b)), mx(gs_a(a), gy_a(a), gs_a(b), gy_a(b)), mx(gs_a(a), gz_a(a), gs_a(b), gz_a(b)), mx(gs_a(c), gx_a(c), gs_a(d), gx_a(d)), mx(gs_a(c), gy_a(c), gs_a(d), gy_a(d)), mx(gs_a(c), gz_a(c), gs_a(d), gz_a(d))))
def I0_a(b: Nat, i: Nat, j: Nat) -> Real:
    return e4_a(nF_a + b, nP_a() + i, nF_a + b, nP_a() + j)
def I1_a(b: Nat, i: Nat, q: Nat) -> Real:
    return sum(C_a(q, j) * I0_a(b, i, j) for j in range(n_a()))
def I2_a(b: Nat, p: Nat, q: Nat) -> Real:
    return sum(C_a(p, i) * I1_a(b, i, q) for i in range(n_a()))
@table(nT_a(), nT_a())
def JJ_a(a: Nat, b: Nat) -> Real:
    return e4_a(nF_a + a, nF_a + b, nF_a + a, nF_a + b)
@table(M_a(), nT_a())
def PT_a(p: Nat, b: Nat) -> Real:
    return sum(C_a(p, i) * ov_a(nP_a() + i, nF_a + b) for i in range(n_a()))
@table(nT_a(), nT_a())
def RR_a(a: Nat, b: Nat) -> Real:
    return ov_a(nF_a + a, nF_a + b) + sum(mt_a(a, p) * PT_a(p, b) + mt_a(b, p) * PT_a(p, a) + mt_a(a, p) * mt_a(b, p) for p in range(M_a()))
@table(4, sz_a(0), sz_a(0))
def XB_a(l: Nat, i: Nat, j: Nat) -> Real:
    return XD_a(l, tri(i, j)) * Xs_a() + (sum(Xu_a(y, i) * Xv_a(y, j) for y in range(nY_a())) if l == 0 else 0)
@table(4, sz_a(0), sz_a(0))
def KB_a(l: Nat, i: Nat, j: Nat) -> Real:
    return K_a(P1_a(l, i), P2_a(l, i), P1_a(l, j), P2_a(l, j)) + (em_a if i == j else 0)
def KX_a(l: Nat, i: Nat, j: Nat) -> Real:
    return sum(XB_a(l, i, a) * KB_a(l, j, a) for a in range(sz_a(l)))
@table(sz_a(0), 4, sz_a(0))
def KY_a(i: Nat, l: Nat, j: Nat) -> Real:
    return KX_a(l, i, j) if i < sz_a(l) and j < sz_a(l) else 0
@table(sz_a(0), 4, sz_a(0))
def RY_a(i: Nat, l: Nat, j: Nat) -> Real:
    return sum(XB_a(l, i, a) * KY_a(j, l, a) for a in range(sz_a(l))) if j <= i and i < sz_a(l) else 0
def R0_a(l: Nat, i: Nat, j: Nat) -> Real:
    return (RY_a(i, l, j) if j <= i else RY_a(j, l, i)) if i < sz_a(l) and j < sz_a(l) else sum(XB_a(l, i, a) * KX_a(l, j, a) for a in range(sz_a(l)))
def tt_a(y: Nat, b: Nat) -> Real:
    return tc_a(b) if src_a(b) == y else 0
@table(n_a(), n_a(), nY_a())
def JY0_a(i: Nat, j: Nat, y: Nat) -> Real:
    return sum((tc_a(b) * I0_a(b, i, j) if src_a(b) == y else 0) for b in range(nT_a())) if j <= i else 0
@table(nY_a(), n_a(), M_a())
def JY1_a(y: Nat, i: Nat, q: Nat) -> Real:
    return sum(C_a(q, j) * (JY0_a(i, j, y) if j <= i else JY0_a(j, i, y)) for j in range(n_a()))
@table(nY_a(), M_a(), M_a())
def KT_a(y: Nat, p: Nat, q: Nat) -> Real:
    return sum(C_a(p, i) * JY1_a(y, i, q) for i in range(n_a()))
@table(nY_a(), nY_a())
def Kn_a(y: Nat, z: Nat) -> Real:
    return sum(tt_a(y, a) * sum(tt_a(z, b) * (JJ_a(a, b) + Gt_a(a, b) * RR_a(a, b) / 2) for b in range(nT_a())) for a in range(nT_a()))
@table(nY_a(), M_a(), M_a())
def Ys_a(y: Nat, p: Nat, q: Nat) -> Real:
    return Yd_a(y, p, q) + Yd_a(y, q, p)
@table(nY_a(), M_a(), M_a())
def V_a(y: Nat, p: Nat, q: Nat) -> Real:
    return 2 * sum(tt_a(y, b) * (mt_a(b, p) * mt_a(b, q)) for b in range(nT_a())) - 2 * sum(XB_a(lab_a(p, q), pos_a(p, q), a) * KT_a(y, P1_a(lab_a(p, q), a), P2_a(lab_a(p, q), a)) for a in range(sz_a(lab_a(p, q)))) - sum(Ys_a(z, p, q) * Kn_a(y, z) for z in range(nY_a()))
def R_a(p: Nat, q: Nat, r: Nat, s: Nat) -> Real:
    return ((2 * XB_a(lab_a(p, q), pos_a(p, q), pos_a(r, s)) - R0_a(lab_a(p, q), pos_a(p, q), pos_a(r, s)) if lab_a(p, q) == lab_a(r, s) else 0) + sum(Ys_a(y, p, q) * V_a(y, r, s) for y in range(nY_a()))) / 2
# semidefinite certificate
def zl_a(a: Nat, b: Nat) -> Nat: ...
def zp_a(a: Nat, b: Nat) -> Nat: ...
def zs_a(l: Nat) -> Nat: ...
def ZB_a(k: Nat, l: Nat, i: Nat, j: Nat) -> Real: ...
def A5_a(p: Nat, q: Nat) -> Real: ...
def A6_a(p: Nat, q: Nat) -> Real: ...
def A2_a(p: Nat, q: Nat) -> Real: ...
def zg_a(p: Nat, q: Nat) -> Real: ...
def a7_a() -> Real: ...
def Z_a(k: Nat, a: Nat, b: Nat, c: Nat, d: Nat) -> Real:
    return ZB_a(k, zl_a(a, b), zp_a(a, b), zp_a(c, d)) if zl_a(a, b) == zl_a(c, d) else 0
assert all(all(zl_a(a, b) < 5 and zp_a(a, b) < zs_a(zl_a(a, b)) for b in range(M_a())) for a in range(M_a()))  #zl
assert all(all(psd(zs_a(l), lambda i, j: ZB_a(k, l, i, j)) for l in range(5)) for k in range(2))  #ZB
assert psd(M_a(), lambda i, j: A5_a(i, j))  #A5
assert psd(M_a(), lambda i, j: A6_a(i, j))  #A6
assert psd(M_a(), lambda i, j: A2_a(i, j))  #A2
assert 0 <= a7_a()  #a7
def T_a(a: Nat, b: Nat, c: Nat, d: Nat) -> Real:
    return R_a(a, b, c, d) - Z_a(0, c, a, b, d) + 2 * Z_a(1, d, a, b, c) + Z_a(1, c, a, b, d) + (A5_a(a, c) - A6_a(a, c) - (a7_a() if a == c else 0) if b == d else 0)
def TS_a(a: Nat, b: Nat, c: Nat, d: Nat) -> Real:
    return T_a(a, b, c, d) + T_a(b, a, d, c)
assert psd(M_a(), lambda q, s: F_a(q, s) - sum(Z_a(0, p, q, p, s) for p in range(M_a())) - 3 * sum(Z_a(1, p, q, p, s) for p in range(M_a())) + sum(sum(Z_a(0, a, b, q, s) * zg_a(a, b) for b in range(M_a())) for a in range(M_a())) + sum(sum(Z_a(0, q, s, a, b) * zg_a(a, b) for b in range(M_a())) for a in range(M_a())) - 10 * (A5_a(q, s) - A6_a(q, s)) + A2_a(q, s) + (2 * sum(A6_a(p, p) for p in range(M_a())) + 20 * a7_a() if q == s else 0))  #p1
CC_a = sum(sum(sum(sum(Z_a(0, p, q, r, s) * zg_a(p, q) * zg_a(r, s) for s in range(M_a())) for r in range(M_a())) for q in range(M_a())) for p in range(M_a())) + 22 * sum(A6_a(p, p) for p in range(M_a())) + 110 * a7_a() + 2 * sum(A2_a(p, p) for p in range(M_a()))
assert all(all(all(all(lab_a(p, q) == lab_a(r, s) or abs(TS_a(p, q, r, s)) <= ep_a() for s in range(M_a())) for r in range(M_a())) for q in range(M_a())) for p in range(M_a()))  #Toff
assert all(psd(sz_a(l), lambda i, j: TS_a(P1_a(l, i), P2_a(l, i), P1_a(l, j), P2_a(l, j)) - (em_a if i == j else 0)) for l in range(4))  #Ton
assert L_a <= show(vnn(t_a) - CC_a - 11 * kap_a() - 11 * sum(c0_a(A) for A in range(5)) - 55 * c1_a() - MF_a)  #fin
t_b = 0.550000
L_b = -33.71040
def nW_b() -> Nat: ...
def nv_b() -> Nat: ...
def nq_b() -> Nat: ...
def nk_b() -> Nat: ...
def nP_b() -> Nat: ...
def n_b() -> Nat: ...
def nb_b() -> Nat: ...
def nT_b() -> Nat: ...
def M_b() -> Nat: ...
nA_b = nW_b() + nv_b() * nq_b()
nZ_b = nP_b() + n_b()
nF_b = nZ_b + nb_b()
nG_b = nF_b + nT_b()
MM_b = M_b() + nb_b()
def tau_b() -> Real: ...
def the_b() -> Real: ...
def kap_b() -> Real: ...
# Gaussians on the nuclei: the potential W, then the mean field
def wl_b(j: Nat) -> Real: ...
def wc_b(j: Nat) -> Real: ...
def wa_b(j: Nat) -> Nat: ...
@table(nA_b)
def ws_b(j: Nat) -> Real:
    return exp(wl_b(j))
@table(nA_b)
def wx_b(j: Nat) -> Real:
    return t_b * RX(wa_b(j))
@table(nA_b)
def wz_b(j: Nat) -> Real:
    return t_b * RZ(wa_b(j))
assert all(wa_b(j) < 5 for j in range(nA_b))  #lab
# nuclear attraction
def eps_b(A: Nat) -> Real: ...
def c0_b(A: Nat) -> Real: ...
def nR_b() -> Nat: ...
def Rl_b(A: Nat, i: Nat) -> Real: ...
def RA_b(A: Nat, i: Nat) -> Real:
    return exp(Rl_b(A, i))
def cA_b(A: Nat, j: Nat) -> Real:
    return wc_b(j) if wa_b(j) == A else 0
def fA_b(A: Nat, m: Real, r: Real) -> Real:
    return c0_b(A) + sum(glo(cA_b(A, j), ws_b(j), m, r ** 2) for j in range(nA_b)) + eps_b(A) * ((2 - r ** 2 / m) / m) - ZN(A) / r
assert all(0 <= eps_b(A) for A in range(5))  #eps
assert tau_b() + 4 * sum(eps_b(A) for A in range(5)) <= 1 / 2  #tau
assert the_b() < tau_b()  #the
assert all(ZN(A) * RA_b(A, 0) <= eps_b(A) for A in range(5))  #r10
assert all(0 <= c0_b(A) + sum(glo(cA_b(A, j), ws_b(j), 0, 0) for j in range(nA_b)) for A in range(5))  #r11
assert all(0 <= c0_b(A) + sum(glo(cA_b(A, j), ws_b(j), 0, RA_b(A, 0) ** 2) for j in range(nA_b)) for A in range(5))  #r12
assert all(0 <= fA_b(A, RA_b(A, i) * RA_b(A, i + 1), RA_b(A, i)) and 0 <= fA_b(A, RA_b(A, i) * RA_b(A, i + 1), RA_b(A, i + 1)) for i in range(nR_b()) for A in range(5))  #r13
assert all(ZN(A) / RA_b(A, nR_b()) <= c0_b(A) + sum(min(cA_b(A, j) * nn(ws_b(j), RA_b(A, nR_b()) ** 2), 0) for j in range(nA_b)) for A in range(5))  #r14
# electron repulsion
def kl_b(j: Nat) -> Real: ...
def kc_b(j: Nat) -> Real: ...
def k0_b() -> Real: ...
def c1_b() -> Real: ...
def vl_b(j: Nat) -> Real: ...
def vc_b(j: Nat) -> Real: ...
@table(nk_b())
def ks_b(j: Nat) -> Real:
    return exp(kl_b(j))
@table(nv_b())
def vs_b(j: Nat) -> Real:
    return exp(vl_b(j))
def nS_b() -> Nat: ...
def RS_b(i: Nat) -> Real: ...
def mS_b(i: Nat) -> Real:
    return max((RS_b(i) + RS_b(i + 1)) / 2, RS_b(1))
def kS_b(m: Real, r: Real) -> Real:
    return k0_b() + sum(glo(kc_b(j), ks_b(j), m ** 2, r ** 2) for j in range(nk_b()))
def vS_b(m: Real, r: Real) -> Real:
    return c1_b() + sum(glo(-vc_b(j), vs_b(j), m ** 2, r ** 2) for j in range(nv_b())) + (3 - r ** 2 / m ** 2) / (2 * m)
assert RS_b(0) == 0  #r20
assert all(0 < mS_b(i) and 0 < kS_b(mS_b(i), RS_b(i + e)) and 1 <= vS_b(mS_b(i), RS_b(i + e)) * kS_b(mS_b(i), RS_b(i + e)) for i in range(nS_b()) for e in range(2))  #r23
assert 0 < k0_b() + sum(min(kc_b(j) * nn(ks_b(j), RS_b(nS_b()) ** 2), 0) for j in range(nk_b()))  #r24
assert 1 <= (c1_b() + sum(min(-vc_b(j) * nn(vs_b(j), RS_b(nS_b()) ** 2), 0) for j in range(nv_b()))) * (k0_b() + sum(min(kc_b(j) * nn(ks_b(j), RS_b(nS_b()) ** 2), 0) for j in range(nk_b())))  #r25
assert all(0 < vc_b(j) for j in range(nv_b()))  #vc
assert all(vs_b(j) / 2 < ws_b(nW_b() + (j * nq_b() + m)) for j in range(nv_b()) for m in range(nq_b()))  #vs
MF_b = sum((11 * vc_b(j) * nn(vs_b(j), 0) + sum(wc_b(nW_b() + (j * nq_b() + a)) * wc_b(nW_b() + (j * nq_b() + b)) * nn(ws_b(nW_b() + (j * nq_b() + a)) + ws_b(nW_b() + (j * nq_b() + b)) - vs_b(j), dd(wx_b(nW_b() + (j * nq_b() + a)), 0, wz_b(nW_b() + (j * nq_b() + a)), wx_b(nW_b() + (j * nq_b() + b)), 0, wz_b(nW_b() + (j * nq_b() + b)))) for a in range(nq_b()) for b in range(nq_b())) / vc_b(j)) / 2 for j in range(nv_b()))
# the Gaussians of the one-body bound
def gl_b(I: Nat) -> Real: ...
def gc_b(I: Nat, k: Nat) -> Real: ...
def cP_b(b: Nat) -> Real: ...
@table(nG_b)
def gs_b(I: Nat) -> Real:
    return exp(wl_b(I) if I < nW_b() else gl_b(I))
@table(nG_b)
def gx_b(I: Nat) -> Real:
    return wx_b(I) if I < nW_b() else gc_b(I, 0)
@table(nG_b)
def gy_b(I: Nat) -> Real:
    return 0 if I < nW_b() else gc_b(I, 1)
@table(nG_b)
def gz_b(I: Nat) -> Real:
    return wz_b(I) if I < nW_b() else gc_b(I, 2)
def gd_b(I: Nat, J: Nat) -> Real:
    return dd(gx_b(I), gy_b(I), gz_b(I), gx_b(J), gy_b(J), gz_b(J))
def ov_b(I: Nat, J: Nat) -> Real:
    return nn(gs_b(I) + gs_b(J), gd_b(I, J))
# a priori bound, on a grid
def nX_b(k: Nat) -> Nat: ...
def XG_b(k: Nat, i: Nat) -> Real: ...
def eG_b(c: Nat, b: Nat) -> Real:
    return (wc_b(b) if b < nW_b() else 0) - cP_b(b) if c == 0 else cP_b(b) * gs_b(b) / 2
def gv_b(k: Nat, e: Real, s: Real, c: Real, i: Nat) -> Real:
    return gvx(e, s, XG_b(k, i - 1) - c, XG_b(k, i) - c, XG_b(k, i + 1) - c, i, nX_b(k))
@table(2, nX_b(0) + 1, nP_b())
def GX_b(c: Nat, i: Nat, b: Nat) -> Real:
    return eG_b(c, b) * nn(gs_b(b), 0) * gv_b(0, eG_b(c, b), gs_b(b), gx_b(b), i)
@table(2, nX_b(1) + 1, nP_b())
def GY_b(c: Nat, i: Nat, b: Nat) -> Real:
    return gv_b(1, eG_b(c, b), gs_b(b), gy_b(b), i)
@table(2, nX_b(2) + 1, nP_b())
def GZ_b(c: Nat, i: Nat, b: Nat) -> Real:
    return gv_b(2, eG_b(c, b), gs_b(b), gz_b(b), i)
assert nW_b() <= nP_b()  #nW
assert all(XG_b(0, 0) <= gx_b(b) and gx_b(b) <= XG_b(0, nX_b(0)) for b in range(nP_b()))  #bx
assert all(XG_b(1, 0) <= gy_b(b) and gy_b(b) <= XG_b(1, nX_b(1)) for b in range(nP_b()))  #by
assert all(XG_b(2, 0) <= gz_b(b) and gz_b(b) <= XG_b(2, nX_b(2)) for b in range(nP_b()))  #bz
assert all(0 <= cP_b(b) for b in range(nP_b()))  #cP
def qn1_b() -> Nat: ...
def qn2_b() -> Nat: ...
def qnp_b(c: Nat) -> Nat: ...
def qf1_b(b: Nat) -> Nat: ...
def qf2_b(a: Nat) -> Nat: ...
def qr1_b(a: Nat) -> Nat: ...
def qr2_b(g: Nat) -> Nat: ...
def qD_b(c: Nat) -> Nat: ...
def qK0_b(c: Nat) -> Nat: ...
def qS_b(c: Nat) -> Real: ...
def qsy_b(c: Nat, b: Nat) -> Real: ...
def qsz_b(c: Nat, b: Nat) -> Real: ...
def qK_b(c: Nat) -> Nat:
    return qK0_b(c) * 65536
def qKK_b(c: Nat) -> Real:
    return kap_b() if c == 0 else the_b()
def qvx_b(i: Nat, c: Nat, b: Nat) -> Real:
    return qsg(qf2_b(qf1_b(b)), qnp_b(c)) * GX_b(c, i, b) * (qS_b(c) / (qsy_b(c, b) * qsz_b(c, b)))
@table(nX_b(0) + 1, 2, nP_b())
def qNX_b(i: Nat, c: Nat, b: Nat) -> Nat:
    return qnt(qf2_b(qf1_b(b)), qnp_b(c), qvx_b(i, c, b))
@table(nX_b(1) + 1, 2, nP_b())
def qNY_b(i: Nat, c: Nat, b: Nat) -> Nat:
    return qnt(qf2_b(qf1_b(b)), qnp_b(c), GY_b(c, i, b) * qsy_b(c, b))
@table(nX_b(2) + 1, 2, nP_b())
def qNZ_b(i: Nat, c: Nat, b: Nat) -> Nat:
    return qnt(qf2_b(qf1_b(b)), qnp_b(c), GZ_b(c, i, b) * qsz_b(c, b))
@table(nP_b())
def qF1_b(b: Nat) -> Nat:
    return qf1_b(b)
@table(nX_b(0) + 1, 2, qn1_b())
def qX1_b(i: Nat, c: Nat, a: Nat) -> Nat:
    return sum(qNX_b(i, c, b) if qF1_b(b) == a else 0 for b in range(nP_b()))
@table(nX_b(1) + 1, 2, qn2_b())
def qY2_b(j: Nat, c: Nat, g: Nat) -> Nat:
    return sum(qNY_b(j, c, qr1_b(a)) if qf2_b(a) == g else 0 for a in range(qn1_b()))
@table(nX_b(2) + 1, 2, qn2_b())
def qZ2_b(k: Nat, c: Nat, g: Nat) -> Nat:
    return qNZ_b(k, c, qr1_b(qr2_b(g)))
@table(nX_b(0) // 2 + 1, nX_b(1) // 2 + 1, 2, qn2_b())
def qXY_b(i: Nat, j: Nat, c: Nat, g: Nat) -> Nat:
    return qX1_b(i, c, qr2_b(g)) * qY2_b(j, c, g) // qD_b(c) + (1 if g < qnp_b(c) else 0)
def qM_b(i: Nat, j: Nat, k: Nat, c: Nat, p: Nat) -> Nat:
    return sum(qXY_b(i, j, c, p + g) * qZ2_b(k, c, p + g) for g in range(qn2_b() - p))
assert all(0 < qS_b(c) and 0 < qD_b(c) and real(qK_b(c)) * real(qD_b(c)) <= qKK_b(c) * qS_b(c) and qnp_b(c) <= qn2_b() for c in range(2))  #qa
assert all(0 < qsy_b(c, b) and 0 < qsz_b(c, b) and 0 <= qsg(qf2_b(qf1_b(b)), qnp_b(c)) * eG_b(c, b) * nn(gs_b(b), 0) for c in range(2) for b in range(nP_b()))  #qb
assert all(qf1_b(b) < qn1_b() for b in range(nP_b()))  #qc
assert all(qf2_b(a) < qn2_b() for a in range(qn1_b()))  #qd
assert all(qbd(qf2_b(qf1_b(b)), qnp_b(c), qvx_b(i, c, b), qNX_b(i, c, b)) == 1 for i in range(nX_b(0) + 1) for c in range(2) for b in range(nP_b()))  #qx
assert all(qbd(qf2_b(qf1_b(b)), qnp_b(c), GY_b(c, i, b) * qsy_b(c, b), qNY_b(i, c, b)) == 1 and qNY_b(i, c, b) == qNY_b(i, c, qr1_b(qf1_b(b))) for i in range(nX_b(1) + 1) for c in range(2) for b in range(nP_b()))  #qy
assert all(qbd(qf2_b(qf1_b(b)), qnp_b(c), GZ_b(c, i, b) * qsz_b(c, b), qNZ_b(i, c, b)) == 1 and qNZ_b(i, c, b) == qZ2_b(i, c, qf2_b(qf1_b(b))) for i in range(nX_b(2) + 1) for c in range(2) for b in range(nP_b()))  #qz
assert all(qX1_b(i, c, a) == qX1_b(i - (2 * i - nX_b(0)), c, qr2_b(qf2_b(a))) for i in range(nX_b(0) + 1) for c in range(2) for a in range(qn1_b()))  #qe
assert all(qY2_b(j, c, g) == qY2_b(j - (2 * j - nX_b(1)), c, g) for j in range(nX_b(1) + 1) for c in range(2) for g in range(qn2_b()))  #qf
assert all(sum(qXY_b(i, j, c, g) * qZ2_b(k, c, g) for g in range(qnp_b(c))) <= qK_b(c) + qM_b(i, j, k, c, qnp_b(c)) for i in range(nX_b(0) // 2 + 1) for j in range(nX_b(1) // 2 + 1) for c in range(2) for k in range(nX_b(2) + 1))  #qg
# the primitives of the orbitals
def ps_b(a: Nat) -> Real:
    return gs_b(nP_b() + a)
def px_b(a: Nat) -> Real:
    return gx_b(nP_b() + a)
def py_b(a: Nat) -> Real:
    return gy_b(nP_b() + a)
def pz_b(a: Nat) -> Real:
    return gz_b(nP_b() + a)
# orthonormal orbitals
def Cs_b(p: Nat, a: Nat) -> Real: ...
def pd_b(a: Nat, b: Nat) -> Real:
    return dd(px_b(a), py_b(a), pz_b(a), px_b(b), py_b(b), pz_b(b))
@table(n_b(), n_b())
def po_b(a: Nat, b: Nat) -> Real:
    return nn(ps_b(a) + ps_b(b), pd_b(a, b))
@table(M_b(), n_b())
def GB_b(q: Nat, a: Nat) -> Real:
    return sum(Cs_b(q, b) * po_b(a, b) for b in range(n_b()))
@table(M_b(), M_b())
def GS_b(p: Nat, q: Nat) -> Real:
    return sum(Cs_b(p, a) * GB_b(q, a) for a in range(n_b()))
@table(M_b(), M_b())
def GL_b(k: Nat, p: Nat) -> Real:
    return (GS_b(k, p) - sum(GL_b(j, k) * GL_b(j, p) for j in range(k))) / sqrt(GS_b(k, k) - sum(GL_b(j, k) * GL_b(j, k) for j in range(k)))
@table(M_b(), n_b())
def C_b(k: Nat, a: Nat) -> Real:
    return (Cs_b(k, a) - sum(GL_b(j, k) * C_b(j, a) for j in range(k))) / GL_b(k, k)
assert all(0 < GL_b(k, k) for k in range(M_b()))  #gs
# one-body bound
def rid_b(I: Nat) -> Real: ...
def F_b(p: Nat, q: Nat) -> Real: ...
def mt_b(b: Nat, p: Nat) -> Real: ...
def src_b(b: Nat) -> Nat: ...
def Gd_b(a: Nat, b: Nat) -> Real: ...
def Gt_b(a: Nat, b: Nat) -> Real:
    return Gd_b(a, b) if src_b(a) == src_b(b) else 0
def nr_b(I: Nat) -> Nat:
    return nW_b() if nZ_b <= I and I < nF_b else 0
@table(nG_b, nW_b() + 1)
def rs_b(I: Nat, a: Nat) -> Real:
    return ws_b(a) * gs_b(I) / (ws_b(a) + gs_b(I)) if a < nr_b(I) else gs_b(I)
@table(nG_b, nW_b() + 1)
def rx_b(I: Nat, a: Nat) -> Real:
    return (gs_b(I) * wx_b(a) + ws_b(a) * gx_b(I)) / (ws_b(a) + gs_b(I)) if a < nr_b(I) else gx_b(I)
@table(nG_b, nW_b() + 1)
def ry_b(I: Nat, a: Nat) -> Real:
    return (gs_b(I) * 0 + ws_b(a) * gy_b(I)) / (ws_b(a) + gs_b(I)) if a < nr_b(I) else gy_b(I)
@table(nG_b, nW_b() + 1)
def rz_b(I: Nat, a: Nat) -> Real:
    return (gs_b(I) * wz_b(a) + ws_b(a) * gz_b(I)) / (ws_b(a) + gs_b(I)) if a < nr_b(I) else gz_b(I)
@table(nG_b, nW_b() + 1)
def rc_b(I: Nat, a: Nat) -> Real:
    return wc_b(a) * nn(ws_b(a) + gs_b(I), dd(wx_b(a), 0, wz_b(a), gx_b(I), gy_b(I), gz_b(I))) if a < nr_b(I) else -kap_b() if nZ_b <= I and I < nF_b else 1
@table(nG_b, nG_b)
def RO_b(I: Nat, J: Nat) -> Real:
    return sum(rc_b(I, a) * nn(rs_b(I, a) + gs_b(J), dd(rx_b(I, a), ry_b(I, a), rz_b(I, a), gx_b(J), gy_b(J), gz_b(J))) for a in range(nr_b(I) + 1)) if nZ_b <= J and J < nF_b else 0
@table(nG_b, nP_b())
def SP_b(I: Nat, b: Nat) -> Real:
    return ov_b(b, I)
def msg_b(k: Nat, I: Nat) -> Nat: ...
def mwp_b(k: Nat, a: Nat) -> Nat: ...
def mex_b(k: Nat) -> Real:
    return -1 if k % 2 == 1 else 1
def mey_b(k: Nat) -> Real:
    return -1 if 2 <= k else 1
def mam_b(k: Nat, a: Nat) -> Nat:
    return (3 if a == 2 else 2 if a == 3 else a) if k % 2 == 1 else a
assert all(nG_b <= msg_b(k, I) or (nW_b() <= I and nW_b() <= msg_b(k, I) and nr_b(msg_b(k, I)) == nr_b(I) and rc_b(msg_b(k, I), nr_b(I)) <= rc_b(I, nr_b(I)) and rc_b(I, nr_b(I)) <= rc_b(msg_b(k, I), nr_b(I)) and gl_b(msg_b(k, I)) <= gl_b(I) and gl_b(I) <= gl_b(msg_b(k, I)) and gc_b(msg_b(k, I), 0) <= mex_b(k) * gc_b(I, 0) and mex_b(k) * gc_b(I, 0) <= gc_b(msg_b(k, I), 0) and gc_b(msg_b(k, I), 1) <= mey_b(k) * gc_b(I, 1) and mey_b(k) * gc_b(I, 1) <= gc_b(msg_b(k, I), 1) and gc_b(msg_b(k, I), 2) <= gc_b(I, 2) and gc_b(I, 2) <= gc_b(msg_b(k, I), 2)) for k in range(4) for I in range(nG_b))  #mira
assert all(mwp_b(k, a) < nW_b() and mwp_b(k, mwp_b(k, a)) == a and wa_b(mwp_b(k, a)) == mam_b(k, wa_b(a)) and wc_b(mwp_b(k, a)) <= wc_b(a) and wc_b(a) <= wc_b(mwp_b(k, a)) and wl_b(mwp_b(k, a)) <= wl_b(a) and wl_b(a) <= wl_b(mwp_b(k, a)) for k in range(4) for a in range(nW_b()))  #mirb
def mky_b(k: Nat, I: Nat, J: Nat) -> Nat:
    return msg_b(k, I) * nG_b + msg_b(k, J) if msg_b(k, J) <= msg_b(k, I) and msg_b(k, I) < nG_b else nG_b * nG_b
def mkk_b(I: Nat, J: Nat) -> Nat:
    return 0 if mky_b(0, I, J) <= mky_b(1, I, J) and mky_b(0, I, J) <= mky_b(2, I, J) and mky_b(0, I, J) <= mky_b(3, I, J) else 1 if mky_b(1, I, J) <= mky_b(2, I, J) and mky_b(1, I, J) <= mky_b(3, I, J) else 2 if mky_b(2, I, J) <= mky_b(3, I, J) else 3
def mGB_b(I: Nat, J: Nat) -> Real:
    return sum(rc_b(I, a) * sum(rc_b(J, b) * cb(rs_b(I, a) + rs_b(J, b), dd(rx_b(I, a), ry_b(I, a), rz_b(I, a), rx_b(J, b), ry_b(J, b), rz_b(J, b))) for b in range(nr_b(J) + 1)) for a in range(nr_b(I) + 1))
@table(nG_b, nG_b)
def mGA_b(I: Nat, J: Nat) -> Real:
    return mGB_b(I, J) if J <= I and mkk_b(I, J) == 0 else 0
def mGD_b(k: Nat, I: Nat, J: Nat) -> Real:
    return mGA_b(I, J) if J <= I and mkk_b(I, J) == 0 else mGA_b(msg_b(k, I), msg_b(k, J)) if k < 4 and I < nG_b and J < nG_b and msg_b(k, I) < nG_b and msg_b(k, J) < nG_b and msg_b(k, J) <= msg_b(k, I) and mkk_b(msg_b(k, I), msg_b(k, J)) == 0 else mGB_b(I, J)
@table(nG_b, nG_b)
def G0_b(I: Nat, J: Nat) -> Real:
    return mGD_b(mkk_b(I, J), I, J) / (4 * (tau_b() - the_b())) - the_b() / (tau_b() - the_b()) * (RO_b(I, J) + RO_b(J, I)) + (the_b() * tau_b() / (tau_b() - the_b()) * kn(gs_b(I) + gs_b(J), gd_b(I, J)) - RO_b(I, J) + sum(cP_b(b) * SP_b(I, b) * SP_b(J, b) for b in range(nP_b())) if nZ_b <= J and I < nF_b else 0) + (rid_b(I) ** 2 if I == J else 0) if J <= I else 0
@table(nG_b, nG_b)
def G_b(I: Nat, J: Nat) -> Real:
    return G0_b(I, J) if J <= I else G0_b(J, I)
@table(nG_b, MM_b)
def LL_b(J: Nat, p: Nat) -> Real:
    return sum(C_b(p, i) * G_b(J, nP_b() + i) for i in range(n_b())) if p < M_b() else G_b(J, nZ_b + (p - M_b())) - sum(cP_b(b) * SP_b(nZ_b + (p - M_b()), b) * G_b(J, b) for b in range(nP_b()))
@table(nG_b, MM_b)
def HH_b(I: Nat, p: Nat) -> Real:
    return (0 if I < nF_b else 2 * mt_b(I - nF_b, p)) - sum(LL_b(I, q) * F_b(q, p) for q in range(MM_b))
@table(nG_b, nP_b())
def mCG_b(I: Nat, b: Nat) -> Real:
    return cP_b(b) * G_b(I, b)
@table(nG_b, nG_b)
def PP_b(I: Nat, J: Nat) -> Real:
    return sum(mCG_b(I, b) * G_b(J, b) for b in range(nP_b())) if J <= I else 0
assert psd(nG_b, lambda I, J: (G_b(I, J) if I < nF_b else (0 if J < nF_b else Gt_b(I - nF_b, J - nF_b)) - G_b(I, J)) - (PP_b(I, J) if J <= I else PP_b(J, I)) + sum(HH_b(I, p) * LL_b(J, p) for p in range(MM_b)))  #ob
# two-body lower bound
def B_b(S: Real, D: Real) -> Real:
    return k0_b() + sum(kc_b(j) * nn(S + ks_b(j), D) for j in range(nk_b()))
# two-electron integrals
NP_b = n_b() * (n_b() + 1) // 2
NM_b = M_b() * (M_b() + 1) // 2
@table(n_b(), n_b())
def pix_b(a: Nat, b: Nat) -> Nat:
    return tri(a, b)
assert M_b() <= n_b()  #Mn
assert all(all((U1(pix_b(a, b)) == a and U2(pix_b(a, b)) == b) or (U1(pix_b(a, b)) == b and U2(pix_b(a, b)) == a) for b in range(n_b())) for a in range(n_b()))  #pix
@table(NP_b)
def uo_b(I: Nat) -> Real:
    return po_b(U1(I), U2(I))
@table(NP_b)
def us_b(I: Nat) -> Real:
    return ms(ps_b(U1(I)), ps_b(U2(I)))
@table(NP_b)
def ux_b(I: Nat) -> Real:
    return mx(ps_b(U1(I)), px_b(U1(I)), ps_b(U2(I)), px_b(U2(I)))
@table(NP_b)
def uy_b(I: Nat) -> Real:
    return mx(ps_b(U1(I)), py_b(U1(I)), ps_b(U2(I)), py_b(U2(I)))
@table(NP_b)
def uz_b(I: Nat) -> Real:
    return mx(ps_b(U1(I)), pz_b(U1(I)), ps_b(U2(I)), pz_b(U2(I)))
@table(NP_b)
def um_b(I: Nat) -> Nat:
    return U1(I) if U2(I) <= U1(I) else U2(I)
def EE_b(I: Nat, J: Nat) -> Real:
    return uo_b(I) * uo_b(J) * B_b(us_b(I) + us_b(J), dd(ux_b(I), uy_b(I), uz_b(I), ux_b(J), uy_b(J), uz_b(J)))
@table(NP_b, NP_b)
def E0_b(I: Nat, J: Nat) -> Real:
    return EE_b(I, J) if um_b(J) < um_b(I) else (EE_b(I, J) / 2 if um_b(J) == um_b(I) else 0)
@table(NP_b, n_b(), M_b())
def T1_b(I: Nat, c: Nat, s: Nat) -> Real:
    return sum(C_b(s, d) * E0_b(I, pix_b(c, d)) for d in range(c)) + C_b(s, c) * E0_b(I, pix_b(c, c)) / 2 if c <= um_b(I) else 0
@table(NP_b, NM_b)
def T2_b(I: Nat, R: Nat) -> Real:
    return sum(C_b(U1(R), c) * T1_b(I, c, U2(R)) + C_b(U2(R), c) * T1_b(I, c, U1(R)) for c in range(um_b(I) + 1))
@table(NM_b, n_b(), M_b())
def T3_b(R: Nat, a: Nat, q: Nat) -> Real:
    return sum(C_b(q, b) * T2_b(pix_b(a, b), R) for b in range(a)) + C_b(q, a) * T2_b(pix_b(a, a), R) / 2
@table(NM_b, NM_b)
def T5_b(R: Nat, P: Nat) -> Real:
    return sum(C_b(U1(P), a) * T3_b(R, a, U2(P)) + C_b(U2(P), a) * T3_b(R, a, U1(P)) for a in range(n_b()))
@table(NM_b, NM_b)
def T4_b(R: Nat, P: Nat) -> Real:
    return T5_b(R, P) + T5_b(P, R)
def lab_b(p: Nat, q: Nat) -> Nat: ...
def pos_b(p: Nat, q: Nat) -> Nat: ...
def P1_b(l: Nat, i: Nat) -> Nat: ...
def P2_b(l: Nat, i: Nat) -> Nat: ...
def sz_b(l: Nat) -> Nat: ...
def ep_b() -> Real: ...
def XD_b(l: Nat, i: Nat) -> Real: ...
def Xu_b(y: Nat, i: Nat) -> Real: ...
def Xv_b(y: Nat, i: Nat) -> Real: ...
def Xs_b() -> Real: ...
def tc_b(b: Nat) -> Real: ...
def Yd_b(y: Nat, p: Nat, q: Nat) -> Real: ...
def nY_b() -> Nat: ...
em_b = real(M_b()) * real(M_b()) * ep_b()
assert 0 <= ep_b()  #ep
assert all(all(lab_b(p, q) < 4 and pos_b(p, q) < sz_b(lab_b(p, q)) and P1_b(lab_b(p, q), pos_b(p, q)) == p and P2_b(lab_b(p, q), pos_b(p, q)) == q for q in range(M_b())) for p in range(M_b()))  #bla
assert all(all(P1_b(l, i) < M_b() and P2_b(l, i) < M_b() and lab_b(P1_b(l, i), P2_b(l, i)) == l and pos_b(P1_b(l, i), P2_b(l, i)) == i for i in range(sz_b(l))) for l in range(4))  #blb
assert all(src_b(b) < nY_b() for b in range(nT_b()))  #src
def K_b(p: Nat, q: Nat, r: Nat, s: Nat) -> Real:
    return T4_b(pix_b(q, s), pix_b(p, r))
assert all(all(all(all(lab_b(p, q) == lab_b(r, s) or abs(K_b(p, q, r, s)) <= ep_b() for s in range(M_b())) for r in range(M_b())) for q in range(M_b())) for p in range(M_b()))  #Koff
def e4_b(a: Nat, b: Nat, c: Nat, d: Nat) -> Real:
    return ov_b(a, b) * ov_b(c, d) * B_b(ms(gs_b(a), gs_b(b)) + ms(gs_b(c), gs_b(d)), dd(mx(gs_b(a), gx_b(a), gs_b(b), gx_b(b)), mx(gs_b(a), gy_b(a), gs_b(b), gy_b(b)), mx(gs_b(a), gz_b(a), gs_b(b), gz_b(b)), mx(gs_b(c), gx_b(c), gs_b(d), gx_b(d)), mx(gs_b(c), gy_b(c), gs_b(d), gy_b(d)), mx(gs_b(c), gz_b(c), gs_b(d), gz_b(d))))
def I0_b(b: Nat, i: Nat, j: Nat) -> Real:
    return e4_b(nF_b + b, nP_b() + i, nF_b + b, nP_b() + j)
def I1_b(b: Nat, i: Nat, q: Nat) -> Real:
    return sum(C_b(q, j) * I0_b(b, i, j) for j in range(n_b()))
def I2_b(b: Nat, p: Nat, q: Nat) -> Real:
    return sum(C_b(p, i) * I1_b(b, i, q) for i in range(n_b()))
@table(nT_b(), nT_b())
def JJ_b(a: Nat, b: Nat) -> Real:
    return e4_b(nF_b + a, nF_b + b, nF_b + a, nF_b + b)
@table(M_b(), nT_b())
def PT_b(p: Nat, b: Nat) -> Real:
    return sum(C_b(p, i) * ov_b(nP_b() + i, nF_b + b) for i in range(n_b()))
@table(nT_b(), nT_b())
def RR_b(a: Nat, b: Nat) -> Real:
    return ov_b(nF_b + a, nF_b + b) + sum(mt_b(a, p) * PT_b(p, b) + mt_b(b, p) * PT_b(p, a) + mt_b(a, p) * mt_b(b, p) for p in range(M_b()))
@table(4, sz_b(0), sz_b(0))
def XB_b(l: Nat, i: Nat, j: Nat) -> Real:
    return XD_b(l, tri(i, j)) * Xs_b() + (sum(Xu_b(y, i) * Xv_b(y, j) for y in range(nY_b())) if l == 0 else 0)
@table(4, sz_b(0), sz_b(0))
def KB_b(l: Nat, i: Nat, j: Nat) -> Real:
    return K_b(P1_b(l, i), P2_b(l, i), P1_b(l, j), P2_b(l, j)) + (em_b if i == j else 0)
def KX_b(l: Nat, i: Nat, j: Nat) -> Real:
    return sum(XB_b(l, i, a) * KB_b(l, j, a) for a in range(sz_b(l)))
@table(sz_b(0), 4, sz_b(0))
def KY_b(i: Nat, l: Nat, j: Nat) -> Real:
    return KX_b(l, i, j) if i < sz_b(l) and j < sz_b(l) else 0
@table(sz_b(0), 4, sz_b(0))
def RY_b(i: Nat, l: Nat, j: Nat) -> Real:
    return sum(XB_b(l, i, a) * KY_b(j, l, a) for a in range(sz_b(l))) if j <= i and i < sz_b(l) else 0
def R0_b(l: Nat, i: Nat, j: Nat) -> Real:
    return (RY_b(i, l, j) if j <= i else RY_b(j, l, i)) if i < sz_b(l) and j < sz_b(l) else sum(XB_b(l, i, a) * KX_b(l, j, a) for a in range(sz_b(l)))
def tt_b(y: Nat, b: Nat) -> Real:
    return tc_b(b) if src_b(b) == y else 0
@table(n_b(), n_b(), nY_b())
def JY0_b(i: Nat, j: Nat, y: Nat) -> Real:
    return sum((tc_b(b) * I0_b(b, i, j) if src_b(b) == y else 0) for b in range(nT_b())) if j <= i else 0
@table(nY_b(), n_b(), M_b())
def JY1_b(y: Nat, i: Nat, q: Nat) -> Real:
    return sum(C_b(q, j) * (JY0_b(i, j, y) if j <= i else JY0_b(j, i, y)) for j in range(n_b()))
@table(nY_b(), M_b(), M_b())
def KT_b(y: Nat, p: Nat, q: Nat) -> Real:
    return sum(C_b(p, i) * JY1_b(y, i, q) for i in range(n_b()))
@table(nY_b(), nY_b())
def Kn_b(y: Nat, z: Nat) -> Real:
    return sum(tt_b(y, a) * sum(tt_b(z, b) * (JJ_b(a, b) + Gt_b(a, b) * RR_b(a, b) / 2) for b in range(nT_b())) for a in range(nT_b()))
@table(nY_b(), M_b(), M_b())
def Ys_b(y: Nat, p: Nat, q: Nat) -> Real:
    return Yd_b(y, p, q) + Yd_b(y, q, p)
@table(nY_b(), M_b(), M_b())
def V_b(y: Nat, p: Nat, q: Nat) -> Real:
    return 2 * sum(tt_b(y, b) * (mt_b(b, p) * mt_b(b, q)) for b in range(nT_b())) - 2 * sum(XB_b(lab_b(p, q), pos_b(p, q), a) * KT_b(y, P1_b(lab_b(p, q), a), P2_b(lab_b(p, q), a)) for a in range(sz_b(lab_b(p, q)))) - sum(Ys_b(z, p, q) * Kn_b(y, z) for z in range(nY_b()))
def R_b(p: Nat, q: Nat, r: Nat, s: Nat) -> Real:
    return ((2 * XB_b(lab_b(p, q), pos_b(p, q), pos_b(r, s)) - R0_b(lab_b(p, q), pos_b(p, q), pos_b(r, s)) if lab_b(p, q) == lab_b(r, s) else 0) + sum(Ys_b(y, p, q) * V_b(y, r, s) for y in range(nY_b()))) / 2
# semidefinite certificate
def zl_b(a: Nat, b: Nat) -> Nat: ...
def zp_b(a: Nat, b: Nat) -> Nat: ...
def zs_b(l: Nat) -> Nat: ...
def ZB_b(k: Nat, l: Nat, i: Nat, j: Nat) -> Real: ...
def A5_b(p: Nat, q: Nat) -> Real: ...
def A6_b(p: Nat, q: Nat) -> Real: ...
def A2_b(p: Nat, q: Nat) -> Real: ...
def zg_b(p: Nat, q: Nat) -> Real: ...
def a7_b() -> Real: ...
def Z_b(k: Nat, a: Nat, b: Nat, c: Nat, d: Nat) -> Real:
    return ZB_b(k, zl_b(a, b), zp_b(a, b), zp_b(c, d)) if zl_b(a, b) == zl_b(c, d) else 0
assert all(all(zl_b(a, b) < 5 and zp_b(a, b) < zs_b(zl_b(a, b)) for b in range(M_b())) for a in range(M_b()))  #zl
assert all(all(psd(zs_b(l), lambda i, j: ZB_b(k, l, i, j)) for l in range(5)) for k in range(2))  #ZB
assert psd(M_b(), lambda i, j: A5_b(i, j))  #A5
assert psd(M_b(), lambda i, j: A6_b(i, j))  #A6
assert psd(M_b(), lambda i, j: A2_b(i, j))  #A2
assert 0 <= a7_b()  #a7
def T_b(a: Nat, b: Nat, c: Nat, d: Nat) -> Real:
    return R_b(a, b, c, d) - Z_b(0, c, a, b, d) + 2 * Z_b(1, d, a, b, c) + Z_b(1, c, a, b, d) + (A5_b(a, c) - A6_b(a, c) - (a7_b() if a == c else 0) if b == d else 0)
def TS_b(a: Nat, b: Nat, c: Nat, d: Nat) -> Real:
    return T_b(a, b, c, d) + T_b(b, a, d, c)
assert psd(M_b(), lambda q, s: F_b(q, s) - sum(Z_b(0, p, q, p, s) for p in range(M_b())) - 3 * sum(Z_b(1, p, q, p, s) for p in range(M_b())) + sum(sum(Z_b(0, a, b, q, s) * zg_b(a, b) for b in range(M_b())) for a in range(M_b())) + sum(sum(Z_b(0, q, s, a, b) * zg_b(a, b) for b in range(M_b())) for a in range(M_b())) - 10 * (A5_b(q, s) - A6_b(q, s)) + A2_b(q, s) + (2 * sum(A6_b(p, p) for p in range(M_b())) + 20 * a7_b() if q == s else 0))  #p1
CC_b = sum(sum(sum(sum(Z_b(0, p, q, r, s) * zg_b(p, q) * zg_b(r, s) for s in range(M_b())) for r in range(M_b())) for q in range(M_b())) for p in range(M_b())) + 22 * sum(A6_b(p, p) for p in range(M_b())) + 110 * a7_b() + 2 * sum(A2_b(p, p) for p in range(M_b()))
assert all(all(all(all(lab_b(p, q) == lab_b(r, s) or abs(TS_b(p, q, r, s)) <= ep_b() for s in range(M_b())) for r in range(M_b())) for q in range(M_b())) for p in range(M_b()))  #Toff
assert all(psd(sz_b(l), lambda i, j: TS_b(P1_b(l, i), P2_b(l, i), P1_b(l, j), P2_b(l, j)) - (em_b if i == j else 0)) for l in range(4))  #Ton
assert L_b <= show(vnn(t_b) - CC_b - 11 * kap_b() - 11 * sum(c0_b(A) for A in range(5)) - 55 * c1_b() - MF_b)  #fin
t_u = 1.000000
L_u = -33.96153
# variational upper bound: a sum of Slater determinants
def n_u() -> Nat: ...
def M_u() -> Nat: ...
def nD_u() -> Nat: ...
def pl_u(a: Nat) -> Real: ...
def px_u(a: Nat) -> Real: ...
def py_u(a: Nat) -> Real: ...
def pz_u(a: Nat) -> Real: ...
@table(n_u())
def ps_u(a: Nat) -> Real:
    return exp(pl_u(a))
def B_u(S: Real, D: Real) -> Real:
    return pi * cb(S, D)
# orthonormal orbitals
def Cs_u(p: Nat, a: Nat) -> Real: ...
def pd_u(a: Nat, b: Nat) -> Real:
    return dd(px_u(a), py_u(a), pz_u(a), px_u(b), py_u(b), pz_u(b))
@table(n_u(), n_u())
def po_u(a: Nat, b: Nat) -> Real:
    return nn(ps_u(a) + ps_u(b), pd_u(a, b))
@table(M_u(), n_u())
def GB_u(q: Nat, a: Nat) -> Real:
    return sum(Cs_u(q, b) * po_u(a, b) for b in range(n_u()))
@table(M_u(), M_u())
def GS_u(p: Nat, q: Nat) -> Real:
    return sum(Cs_u(p, a) * GB_u(q, a) for a in range(n_u()))
@table(M_u(), M_u())
def GL_u(k: Nat, p: Nat) -> Real:
    return (GS_u(k, p) - sum(GL_u(j, k) * GL_u(j, p) for j in range(k))) / sqrt(GS_u(k, k) - sum(GL_u(j, k) * GL_u(j, k) for j in range(k)))
@table(M_u(), n_u())
def C_u(k: Nat, a: Nat) -> Real:
    return (Cs_u(k, a) - sum(GL_u(j, k) * C_u(j, a) for j in range(k))) / GL_u(k, k)
assert all(0 < GL_u(k, k) for k in range(M_u()))  #gs
# two-electron integrals
NP_u = n_u() * (n_u() + 1) // 2
NM_u = M_u() * (M_u() + 1) // 2
@table(n_u(), n_u())
def pix_u(a: Nat, b: Nat) -> Nat:
    return tri(a, b)
assert M_u() <= n_u()  #Mn
assert all(all((U1(pix_u(a, b)) == a and U2(pix_u(a, b)) == b) or (U1(pix_u(a, b)) == b and U2(pix_u(a, b)) == a) for b in range(n_u())) for a in range(n_u()))  #pix
@table(NP_u)
def uo_u(I: Nat) -> Real:
    return po_u(U1(I), U2(I))
@table(NP_u)
def us_u(I: Nat) -> Real:
    return ms(ps_u(U1(I)), ps_u(U2(I)))
@table(NP_u)
def ux_u(I: Nat) -> Real:
    return mx(ps_u(U1(I)), px_u(U1(I)), ps_u(U2(I)), px_u(U2(I)))
@table(NP_u)
def uy_u(I: Nat) -> Real:
    return mx(ps_u(U1(I)), py_u(U1(I)), ps_u(U2(I)), py_u(U2(I)))
@table(NP_u)
def uz_u(I: Nat) -> Real:
    return mx(ps_u(U1(I)), pz_u(U1(I)), ps_u(U2(I)), pz_u(U2(I)))
@table(NP_u)
def um_u(I: Nat) -> Nat:
    return U1(I) if U2(I) <= U1(I) else U2(I)
def EE_u(I: Nat, J: Nat) -> Real:
    return uo_u(I) * uo_u(J) * B_u(us_u(I) + us_u(J), dd(ux_u(I), uy_u(I), uz_u(I), ux_u(J), uy_u(J), uz_u(J)))
@table(NP_u, NP_u)
def E0_u(I: Nat, J: Nat) -> Real:
    return EE_u(I, J) if um_u(J) < um_u(I) else (EE_u(I, J) / 2 if um_u(J) == um_u(I) else 0)
@table(NP_u, n_u(), M_u())
def T1_u(I: Nat, c: Nat, s: Nat) -> Real:
    return sum(C_u(s, d) * E0_u(I, pix_u(c, d)) for d in range(c)) + C_u(s, c) * E0_u(I, pix_u(c, c)) / 2 if c <= um_u(I) else 0
@table(NP_u, NM_u)
def T2_u(I: Nat, R: Nat) -> Real:
    return sum(C_u(U1(R), c) * T1_u(I, c, U2(R)) + C_u(U2(R), c) * T1_u(I, c, U1(R)) for c in range(um_u(I) + 1))
@table(NM_u, n_u(), M_u())
def T3_u(R: Nat, a: Nat, q: Nat) -> Real:
    return sum(C_u(q, b) * T2_u(pix_u(a, b), R) for b in range(a)) + C_u(q, a) * T2_u(pix_u(a, a), R) / 2
@table(NM_u, NM_u)
def T5_u(R: Nat, P: Nat) -> Real:
    return sum(C_u(U1(P), a) * T3_u(R, a, U2(P)) + C_u(U2(P), a) * T3_u(R, a, U1(P)) for a in range(n_u()))
@table(NM_u, NM_u)
def T4_u(R: Nat, P: Nat) -> Real:
    return T5_u(R, P) + T5_u(P, R)
@table(n_u(), n_u())
def hc_u(a: Nat, b: Nat) -> Real:
    return kn(ps_u(a) + ps_u(b), pd_u(a, b)) / 2 - sum(ZN(A) * (po_u(a, b) * (pi * cb(ms(ps_u(a), ps_u(b)), dd(mx(ps_u(a), px_u(a), ps_u(b), px_u(b)), mx(ps_u(a), py_u(a), ps_u(b), py_u(b)), mx(ps_u(a), pz_u(a), ps_u(b), pz_u(b)), t_u * RX(A), 0, t_u * RZ(A))))) for A in range(5))
@table(M_u(), n_u())
def h1_u(q: Nat, a: Nat) -> Real:
    return sum(C_u(q, b) * hc_u(a, b) for b in range(n_u()))
@table(M_u(), M_u())
def h2_u(p: Nat, q: Nat) -> Real:
    return sum(C_u(p, a) * h1_u(q, a) for a in range(n_u()))
def D_u(d: Nat, m: Nat) -> Nat: ...
def wh_u(d: Nat, s: Nat, p: Nat) -> Nat: ...
def ci_u(d: Nat) -> Real: ...
assert all(all(D_u(d, m) < M_u() for m in range(11)) for d in range(nD_u()))  #hD
assert all(all(all((wh_u(d, k // 6, p) == k and p == D_u(d, k)) or (wh_u(d, k // 6, p) != k and p != D_u(d, k)) for p in range(M_u())) for k in range(11)) for d in range(nD_u()))  #hp
e0_u = vnn(t_u) - L_u
def H2_u(p: Nat, q: Nat, r: Nat, s: Nat) -> Real:
    return T4_u(pix_u(r, s), pix_u(p, q)) / 2 + (h2_u(p, q) / 10 + (e0_u / 110 if p == q else 0) if r == s else 0)
def pm_u(d: Nat, e: Nat, m: Nat) -> Nat:
    return wh_u(e, m // 6, D_u(d, m))
def fm_u(d: Nat, e: Nat, i: Nat, j: Nat, k: Nat, l: Nat, m: Nat) -> Nat:
    return k if m == i else l if m == j else pm_u(d, e, m)
def mi_u(d: Nat, e: Nat, m: Nat) -> Nat:
    return 1 if 11 <= pm_u(d, e, m) else 0
def ud_u(d: Nat, e: Nat, i: Nat, j: Nat, k: Nat) -> Nat:
    return sum((0 if m == i or m == j else 1) if pm_u(d, e, m) == k else 0 for m in range(11))
def bad_u(d: Nat, e: Nat, i: Nat, j: Nat, k: Nat, l: Nat) -> Nat:
    return sum(0 if fm_u(d, e, i, j, k, l, m) < 11 and fm_u(d, e, i, j, k, l, m) // 6 == m // 6 else 1 for m in range(11))
def cmp_u(a: Nat, b: Nat) -> Real:
    return 1 if a < b else 0 if a == b else -1
def sg_u(d: Nat, e: Nat, i: Nat, j: Nat, k: Nat, l: Nat) -> Real:
    return 0 if 0 < bad_u(d, e, i, j, k, l) else prod(prod(cmp_u(fm_u(d, e, i, j, k, l, a), fm_u(d, e, i, j, k, l, b)) for a in range(b)) for b in range(11))
def ml_u(d: Nat, e: Nat, cnt: Nat) -> Real:
    return 0 if 2 < cnt else sum(sum(0 if i == j or mi_u(d, e, i) + mi_u(d, e, j) < cnt else sum(0 if 0 < ud_u(d, e, i, j, k) else sum(0 if 0 < ud_u(d, e, i, j, l) else H2_u(D_u(d, i), D_u(e, k), D_u(d, j), D_u(e, l)) * sg_u(d, e, i, j, k, l) for l in range(11)) for k in range(11)) for j in range(11)) for i in range(11))
def Me_u(d: Nat, e: Nat) -> Real:
    return ml_u(d, e, sum(mi_u(d, e, m) for m in range(11)))
assert show(sum(ci_u(d) * sum(ci_u(e) * Me_u(d, e) for e in range(nD_u())) for d in range(nD_u()))) < 0  #neg
```

The certificate's arrays, by value or by size: U1: 8256; U2: 8256; nW_a = 73; nv_a = 5; nq_a = 15; nk_a = 16; nP_a = 824; n_a = 104; nb_a = 190; nT_a = 960; M_a = 54; tau_a = 0.499985599999; the_a = 0.27295903171448277; kap_a = 0.010594366999696172; wl_a: 148; wc_a: 148; wa_a: 148; eps_a = [2e-06, 1e-06, 2e-07, 2e-07, 2e-07]; c0_a = [0.004004062205299799, 0.002457529876660641, 0.001090909090909091, 0.001090909090909091, 0.0007622227365252045]; nR_a = 4000; Rl_a: 5 × 4001; kl_a: 16; kc_a: 16; k0_a = 745.9734876797075; c1_a = 0.0020201; vl_a = [2.859632414934344, 4.598924802518931, 6.584474991345089, 9.04217712927511, 12.6592134657267]; vc_a = [77.1613551088943, 561.7648035997163, 4914.015164480337, 75307.05785831409, 5002612.280329922]; nS_a = 9998; RS_a: 9999; gl_a: 2078; gc_a: 2078 × 3; cP_a: 824; nX_a = [274, 234, 318]; XG_a: 3 × 320; qn1_a = 502; qn2_a = 324; qnp_a = [56, 324]; qf1_a: 824; qf2_a: 502; qr1_a: 502; qr2_a: 324; qD_a = [2147483648, 1073741824]; qK0_a = [728039355, 153662274189593]; qS_a = [9.671406556917033e+24, 3.961408125713217e+28]; qsy_a: 2 × 824; qsz_a: 2 × 824; Cs_a: 54 × 104; rid_a: 2078; F_a: 244 × 244; mt_a: 960 × 244; src_a: 960; Gd_a: 960 × 960; msg_a: 4 × 2078; mwp_a: 4 × 73; lab_a: 54 × 54; pos_a: 54 × 54; P1_a: 4 × 1046; P2_a: 4 × 1046; sz_a = [1046, 750, 700, 420]; ep_a = 1e-09; XD_a: 4 × 547581; Xu_a: 2 × 1046; Xv_a: 2 × 1046; Xs_a = 6.988400755088397e-05; tc_a: 960; Yd_a: 2 × 54 × 54; nY_a = 2; zl_a: 54 × 54; zp_a: 54 × 54; zs_a = [357, 206, 232, 96, 1]; ZB_a: 2 × 5 × 357 × 357; A5_a: 54 × 54; A6_a: 54 × 54; A2_a: 54 × 54; zg_a: 54 × 54; a7_a = 0.09313208352725727; nW_b = 73; nv_b = 5; nq_b = 15; nk_b = 16; ….

The calls to `show` printed:

```text
[-32.27408974524874822320945 +/- 2.52e-24]
[-33.71028589368013645826202 +/- 2.30e-24]
[-5.187149691005409094509167e-6 +/- 3.18e-20]
```

## Proof

Comments that start with `-->` or `/->` are Lean's own output: what is new in the first goal and its hypotheses before the next tactic, apart from very long entries. In them, … is a subterm that hasn't changed since that goal or hypothesis was last shown.

```lean
noncomputable section
open MeasureTheory Real Finset
variable {E : Type*} [NormedAddCommGroup E] {f g : E → ℝ}

@[fun_prop] def Nice (f : E → ℝ) : Prop := Continuous f ∧ ∀ a : ℝ, ∃ C, ∀ x, |f x| * exp (a * ‖x‖) ≤ C
@[fun_prop] def Tame (f : E → ℝ) : Prop := Continuous f ∧ ∃ a C : ℝ, 0 ≤ C ∧ ∀ x, |f x| ≤ C * exp (a * ‖x‖)

lemma Nice.bdd (h : Nice f) : ∃ C, 0 ≤ C ∧ ∀ x, |f x| ≤ C := by
  obtain ⟨C, hC⟩ := h.2 0
  --> C : ℝ;  hC : ∀ (x : E), |f x| * rexp (0 * ‖x‖) ≤ C
  simp only [zero_mul, exp_zero, mul_one] at hC
  --> hC : ∀ (x : E), |f x| ≤ C
  exact ⟨C, (abs_nonneg _).trans (hC 0), hC⟩
lemma Tame.of_bdd (h : Continuous f) (C : ℝ) (hC : ∀ x, |f x| ≤ C) : Tame f :=
  ⟨h, 0, C, (abs_nonneg _).trans (hC 0), by simpa using hC⟩
@[fun_prop] lemma Nice.tame (h : Nice f) : Tame f := by
  obtain ⟨C, -, hC⟩ := h.bdd
  --> C : ℝ;  hC : ∀ (x : E), |f x| ≤ C
  exact Tame.of_bdd h.1 C hC
@[fun_prop] lemma Tame.const (c : ℝ) : Tame (fun _ : E => c) := Tame.of_bdd continuous_const |c| fun _ => le_rfl
@[fun_prop] lemma Tame.add (hf : Tame f) (hg : Tame g) : Tame (fun x => f x + g x) := by
  obtain ⟨h1, a, C, hC, h⟩ := hf
  --> h1 : Continuous f;  a C : ℝ;  hC : 0 ≤ C;  h : ∀ (x : E), |f x| ≤ C * rexp (a * ‖x‖)
  obtain ⟨h2, b, D, hD, h'⟩ := hg
  --> h2 : Continuous g;  b D : ℝ;  hD : 0 ≤ D;  h' : ∀ (x : E), |g x| ≤ D * rexp (b * ‖x‖)
  refine ⟨h1.add h2, max a b, C + D, by positivity, fun x => (abs_add_le _ _).trans ?_⟩
  --> x : E  ⊢ |f x| + |g x| ≤ (C + D) * rexp (max a b * ‖x‖)
  rw [add_mul]
  --> ⊢ |f x| + |g x| ≤ C * rexp (max a b * ‖x‖) + D * rexp (max a b * ‖x‖)
  refine add_le_add ((h x).trans ?_) ((h' x).trans ?_) <;> gcongr <;> simp
@[fun_prop] lemma Tame.mul (hf : Tame f) (hg : Tame g) : Tame (fun x => f x * g x) := by
  obtain ⟨h1, a, C, hC, h⟩ := hf
  --> h1 : Continuous f;  a C : ℝ;  hC : 0 ≤ C;  h : ∀ (x : E), |f x| ≤ C * rexp (a * ‖x‖)
  obtain ⟨h2, b, D, hD, h'⟩ := hg
  --> h2 : Continuous g;  b D : ℝ;  hD : 0 ≤ D;  h' : ∀ (x : E), |g x| ≤ D * rexp (b * ‖x‖)
  refine ⟨h1.mul h2, a + b, C * D, by positivity, fun x => ?_⟩
  --> x : E  ⊢ |(fun x => f x * g x) x| ≤ C * D * rexp ((a + b) * ‖x‖)
  rw [abs_mul, add_mul, exp_add]
  --> ⊢ |f x| * |g x| ≤ C * D * (rexp (a * ‖x‖) * rexp (b * ‖x‖))
  refine (mul_le_mul (h x) (h' x) (abs_nonneg _) (by positivity)).trans (le_of_eq (by ring))
@[fun_prop] lemma Tame.neg (hf : Tame f) : Tame (fun x => - f x) := by
  simpa using (Tame.const (-1)).mul hf
@[fun_prop] lemma Tame.sub (hf : Tame f) (hg : Tame g) : Tame (fun x => f x - g x) := by
  simpa [sub_eq_add_neg] using hf.add hg.neg
@[fun_prop] lemma Tame.div (hf : Tame f) (c : ℝ) : Tame (fun x => f x / c) := by
  simpa [div_eq_mul_inv] using hf.mul (Tame.const c⁻¹)
@[fun_prop] lemma Tame.pow (hf : Tame f) (n : ℕ) : Tame (fun x => f x ^ n) := …  -- left out, as it's much like another proof
@[fun_prop] lemma Tame.sum {ι : Type*} (s : Finset ι) {f : ι → E → ℝ} (hf : ∀ i, Tame (f i)) :
    Tame (fun x => ∑ i ∈ s, f i x) := …  -- left out, as it's much like another proof
lemma Tame.mono (hg : Tame g) (hf : Continuous f) (h : ∀ x, |f x| ≤ g x) : Tame f := by
  obtain ⟨-, a, C, hC, h'⟩ := hg
  --> a C : ℝ;  hC : 0 ≤ C;  h' : ∀ (x : E), |g x| ≤ C * rexp (a * ‖x‖)
  exact ⟨hf, a, C, hC, fun x => ((h x).trans (le_abs_self _)).trans (h' x)⟩
lemma Tame.norm : Tame (fun x : E => ‖x‖) :=
  ⟨continuous_norm, 1, 1, zero_le_one, fun x => by simp only [abs_norm, one_mul]; /-> ⊢ ‖x‖ ≤ rexp ‖x‖ -/ linarith [add_one_le_exp ‖x‖]⟩
lemma Tame.dist (c : E) : Tame (fun x : E => ‖x - c‖) :=
  (Tame.norm.add (Tame.const ‖c‖)).mono (by fun_prop) fun x => by simpa using norm_sub_le x c
lemma Nice.zero : Nice (fun _ : E => (0:ℝ)) := ⟨continuous_const, fun _ => ⟨0, by simp⟩⟩
@[fun_prop] lemma Nice.add (hf : Nice f) (hg : Nice g) : Nice (fun x => f x + g x) := by
  refine ⟨hf.1.add hg.1, fun a => ?_⟩
  --> a : ℝ  ⊢ ∃ C, ∀ (x : E), |(fun x => f x + g x) x| * rexp (a * ‖x‖) ≤ C
  obtain ⟨C, h⟩ := hf.2 a
  --> C : ℝ;  h : ∀ (x : E), |f x| * rexp (a * ‖x‖) ≤ C
  obtain ⟨D, h'⟩ := hg.2 a
  --> D : ℝ;  h' : ∀ (x : E), |g x| * rexp (a * ‖x‖) ≤ D
  exact ⟨C + D, fun x => by nlinarith [h x, h' x, abs_add_le (f x) (g x), exp_pos (a * ‖x‖)]⟩
@[fun_prop] lemma Nice.mul (hf : Nice f) (hg : Tame g) : Nice (fun x => f x * g x) := by
  obtain ⟨h2, b, D, hD, h'⟩ := hg
  --> h2 : Continuous g;  b D : ℝ;  hD : 0 ≤ D;  h' : ∀ (x : E), |g x| ≤ D * rexp (b * ‖x‖)
  refine ⟨hf.1.mul h2, fun a => ?_⟩
  --> a : ℝ  ⊢ ∃ C, ∀ (x : E), |(fun x => f x * g x) x| * rexp (a * ‖x‖) ≤ C
  obtain ⟨C, h⟩ := hf.2 (a + b)
  --> C : ℝ;  h : ∀ (x : E), |f x| * rexp ((a + b) * ‖x‖) ≤ C
  refine ⟨D * C, fun x => ?_⟩
  --> x : E  ⊢ |(fun x => f x * g x) x| * rexp (a * ‖x‖) ≤ D * C
  calc _ ≤ |f x| * (D * exp (b * ‖x‖)) * exp (a * ‖x‖) := by rw [abs_mul]; gcongr; /-> ⊢ |g x| ≤ D * rexp (b * ‖x‖) -/ exact h' x
    _ = D * (|f x| * exp ((a + b) * ‖x‖)) := by rw [add_mul, exp_add]; /-> ⊢ |f x| * (D * rexp (b * ‖x‖)) * rexp (a * ‖x‖) = D * (|f x| * (rexp (a * ‖x‖) * rexp (b * ‖x‖))) -/ ring
    _ ≤ _ := by gcongr; /-> ⊢ |f x| * rexp ((a + b) * ‖x‖) ≤ C -/ exact h x
@[fun_prop] lemma Nice.mul' (hf : Nice f) (hg : Tame g) : Nice (fun x => g x * f x) := by
  simpa [mul_comm] using hf.mul hg
@[fun_prop] lemma Nice.neg (hf : Nice f) : Nice (fun x => - f x) := by
  simpa using hf.mul (Tame.const (-1))
@[fun_prop] lemma Nice.sub (hf : Nice f) (hg : Nice g) : Nice (fun x => f x - g x) := by
  simpa [sub_eq_add_neg] using hf.add hg.neg
@[fun_prop] lemma Nice.div (hf : Nice f) (c : ℝ) : Nice (fun x => f x / c) := by
  simpa [div_eq_mul_inv] using hf.mul (Tame.const c⁻¹)
@[fun_prop] lemma Nice.sq (hf : Nice f) : Nice (fun x => f x ^ 2) := by
  simpa [pow_two] using hf.mul hf.tame
@[fun_prop] lemma Nice.sum {ι : Type*} (s : Finset ι) {f : ι → E → ℝ} (hf : ∀ i, Nice (f i)) :
    Nice (fun x => ∑ i ∈ s, f i x) := …  -- left out, as it's much like another proof
lemma Nice.mono (hg : Nice g) (hf : Continuous f) (h : ∀ x, |f x| ≤ g x) : Nice f := by
  refine ⟨hf, fun a => ?_⟩
  --> a : ℝ  ⊢ ∃ C, ∀ (x : E), |f x| * rexp (a * ‖x‖) ≤ C
  obtain ⟨C, h'⟩ := hg.2 a
  --> C : ℝ;  h' : ∀ (x : E), |g x| * rexp (a * ‖x‖) ≤ C
  exact ⟨C, fun x => le_trans (mul_le_mul_of_nonneg_right ((h x).trans (le_abs_self _)) (exp_pos _).le) (h' x)⟩
lemma Nice.abs (hf : Nice f) : Nice (fun x => |f x|) := ⟨hf.1.abs, by simpa using hf.2⟩

variable (E) in
def NS : Submodule ℝ (E → ℝ) where
  carrier := {f | Nice f}
  add_mem' := Nice.add
  zero_mem' := Nice.zero
  smul_mem' := fun c _ h => Nice.mul' h (Tame.const c)
/-- evaluation of a nice function -/
def ev (f : NS E) (x : E) : ℝ := f.1 x
@[fun_prop] lemma ev_nice (f : NS E) : Nice (fun x => ev f x) := f.2
@[fun_prop] lemma ev_tame (f : NS E) : Tame (fun x => ev f x) := (ev_nice f).tame
@[fun_prop] lemma ev_cont (f : NS E) : Continuous (fun x => ev f x) := (ev_nice f).1
lemma ev_ext {f g : NS E} (h : ∀ x, ev f x = ev g x) : f = g := Subtype.ext (funext h)
@[simp] lemma ev_add (f g : NS E) (x : E) : ev (f + g) x = ev f x + ev g x := rfl
@[simp] lemma ev_sub (f g : NS E) (x : E) : ev (f - g) x = ev f x - ev g x := rfl
@[simp] lemma ev_neg (f : NS E) (x : E) : ev (-f) x = - ev f x := rfl
@[simp] lemma ev_zero (x : E) : ev (0 : NS E) x = 0 := rfl
@[simp] lemma ev_smul (c : ℝ) (f : NS E) (x : E) : ev (c • f) x = c * ev f x := rfl
@[simp] lemma ev_sum {ι : Type*} (s : Finset ι) (f : ι → NS E) (x : E) : ev (∑ i ∈ s, f i) x = ∑ i ∈ s, ev (f i) x := by
  simp [ev]
def mkN (f : E → ℝ) (h : Nice f) : NS E := ⟨f, h⟩
@[simp] lemma ev_mkN (h : Nice f) (x : E) : ev (mkN f h) x = f x := rfl

variable [NormedSpace ℝ E]
lemma Tame.clm (L : E →L[ℝ] ℝ) : Tame (fun x => L x) :=
  ((Tame.const ‖L‖).mul Tame.norm).mono L.continuous fun x => L.le_opNorm x

def Sm (f : E → ℝ) : Prop := ContDiff ℝ (⊤ : ℕ∞) f ∧ Nice f ∧ ∀ v, Nice (fun x => fderiv ℝ f x v)
lemma Sm.diff (h : Sm f) : Differentiable ℝ f := h.1.differentiable (by simp)
variable (E) in
def SS : Submodule ℝ (E → ℝ) where
  carrier := {f | Sm f}
  add_mem' := fun {f g} hf hg => ⟨hf.1.add hg.1, hf.2.1.add hg.2.1, fun v => by
    --> ⊢ Nice fun x => (fderiv ℝ (f + g) x) v
    simpa [fun x => fderiv_add (Sm.diff hf x) (Sm.diff hg x)] using (hf.2.2 v).add (hg.2.2 v)⟩
  zero_mem' := ⟨contDiff_const, Nice.zero, fun v => by simpa using Nice.zero⟩
  smul_mem' := fun c f hf => ⟨hf.1.const_smul c, hf.2.1.mul' (Tame.const c), fun v => by
    --> ⊢ Nice fun x => (fderiv ℝ (c • f) x) v
    simpa [fun x => fderiv_const_smul (Sm.diff hf x) c] using (hf.2.2 v).mul' (Tame.const c)⟩
def toN : SS E →ₗ[ℝ] NS E := Submodule.inclusion fun _ h => h.2.1
lemma toN_sm (u : SS E) : Sm (ev (toN u)) := u.2
def dN (v : E) : SS E →ₗ[ℝ] NS E where
  toFun u := mkN (fun x => fderiv ℝ u.1 x v) (u.2.2.2 v)
  map_add' f g := ev_ext fun x => by simp [fderiv_add (Sm.diff f.2 x) (Sm.diff g.2 x)]
  map_smul' c f := ev_ext fun x => by simp [fderiv_const_smul (Sm.diff f.2 x) c]
lemma ev_dN (v : E) (u : SS E) (x : E) : ev (dN v u) x = fderiv ℝ (ev (toN u)) x v := rfl

lemma Nice.of_compact (h : Continuous f) (hc : HasCompactSupport f) : Nice f := by
  refine ⟨h, fun a => ?_⟩
  --> a : ℝ  ⊢ ∃ C, ∀ (x : E), |f x| * rexp (a * ‖x‖) ≤ C
  obtain ⟨C, hC⟩ := (hc.mul_right (f' := fun x => exp (a * ‖x‖))).exists_bound_of_continuous (h.mul (by fun_prop))
  --> C : ℝ;  hC : ∀ (x : E), ‖(f * fun x => rexp (a * ‖x‖)) x‖ ≤ C
  exact ⟨C, fun x => by simpa using hC x⟩
lemma Sm.of_compact (h : ContDiff ℝ (⊤ : ℕ∞) f) (hc : HasCompactSupport f) : Sm f :=
  ⟨h, Nice.of_compact h.continuous hc, fun v => Nice.of_compact
    ((h.continuous_fderiv (by simp)).clm_apply continuous_const) (hc.fderiv_apply ℝ v)⟩

variable [FiniteDimensional ℝ E] [MeasureSpace E] [BorelSpace E] [(volume : Measure E).IsAddHaarMeasure]
lemma integrable_exp_neg_norm : Integrable (fun x : E => exp (-((Module.finrank ℝ E + 1) * ‖x‖))) := by
  refine (integrable_one_add_norm (E := E) (μ := volume) (r := Module.finrank ℝ E + 1) (by linarith)).mono'
    (by fun_prop : Continuous _).aestronglyMeasurable (.of_forall fun x => ?_)
  --> x : E  ⊢ ‖rexp (-((↑(Module.finrank ℝ E) + 1) * ‖x‖))‖ ≤ (1 + ‖x‖) ^ (-(↑(Module.finrank ℝ E) + 1))
  rw [rpow_def_of_pos (by positivity), norm_of_nonneg (exp_pos _).le, exp_le_exp]
  --> ⊢ -((↑(Module.finrank ℝ E) + 1) * ‖x‖) ≤ log (1 + ‖x‖) * -(↑(Module.finrank ℝ E) + 1)
  have := log_le_sub_one_of_pos (show 0 < 1 + ‖x‖ by positivity)
  --> this : log (1 + ‖x‖) ≤ 1 + ‖x‖ - 1
  nlinarith [(Nat.cast_nonneg (Module.finrank ℝ E) : (0:ℝ) ≤ _)]
lemma Nice.integrable (h : Nice f) : Integrable f := by
  obtain ⟨C, hC⟩ := h.2 (Module.finrank ℝ E + 1)
  --> C : ℝ;  hC : ∀ (x : E), |f x| * rexp ((↑(Module.finrank ℝ E) + 1) * ‖x‖) ≤ C
  refine (integrable_exp_neg_norm.const_mul C).mono' h.1.aestronglyMeasurable (.of_forall fun x => ?_)
  --> x : E  ⊢ ‖f x‖ ≤ C * rexp (-((↑(Module.finrank ℝ E) + 1) * ‖x‖))
  rw [exp_neg, le_mul_inv_iff₀ (exp_pos _)]; /-> ⊢ ‖f x‖ * rexp ((↑(Module.finrank ℝ E) + 1) * ‖x‖) ≤ C -/ exact hC x
macro "intg" : tactic => `(tactic| first | assumption | (intros; first | assumption | exact Nice.integrable (by fun_prop)))

def ip : NS E →ₗ[ℝ] NS E →ₗ[ℝ] ℝ := LinearMap.mk₂ ℝ (fun f g => ∫ x, ev f x * ev g x)
  (fun f g h => by simp only [ev_add, add_mul]; /-> ⊢ ∫ (x : E), ev f x * ev h x + ev g x * ev h x = (∫ (x : E), ev f x * ev h x) + ∫ (x : E), ev g x * ev h x -/ exact integral_add (by intg) (by intg))
  (fun c f g => by simp [mul_assoc, integral_const_mul])
  (fun f g h => by simp only [ev_add, mul_add]; /-> ⊢ ∫ (x : E), ev f x * ev g x + ev f x * ev h x = (∫ (x : E), ev f x * ev g x) + ∫ (x : E), ev f x * ev h x -/ exact integral_add (by intg) (by intg))
  (fun c f g => by simp [mul_left_comm _ c, integral_const_mul])
lemma ip_def (f g : NS E) : ip f g = ∫ x, ev f x * ev g x := rfl
lemma ip_comm (f g : NS E) : ip f g = ip g f := by simp [ip_def, mul_comm]
lemma ip_nonneg (f : NS E) : 0 ≤ ip f f := integral_nonneg fun _ => mul_self_nonneg _

lemma ibp (v : E) {f' g' : E → ℝ} (hf : Nice f) (hg : Tame g) (hf' : Nice f') (hg' : Tame g')
    (df : Differentiable ℝ f) (dg : Differentiable ℝ g) (ef : ∀ x, fderiv ℝ f x v = f' x) (eg : ∀ x, fderiv ℝ g x v = g' x) :
    ∫ x, f x * g' x = - ∫ x, f' x * g x := by
  have := integral_mul_fderiv_eq_neg_fderiv_mul_of_integrable (μ := volume) (f := f) (g := g) (v := v)
  --> this : Integrable (fun x => (fderiv ℝ f x) v * g x) volume → Integrable (fun x => f x * (fderiv ℝ g x) v) volume → Integrable (fun x => f x * g x) volume → (∀ x ∈ tsupport g, DifferentiableAt ℝ f x) → (∀ x ∈ tsupport f, DifferentiableAt ℝ g x) → ∫ (x : E), f x * (fderiv ℝ g x) v = -∫ (x : E), (fderiv ℝ f x) v * g x
  simp only [ef, eg] at this
  --> this : Integrable (fun x => f' x * g x) volume → Integrable (fun x => f x * g' x) volume → … → … → … → ∫ (x : E), f x * g' x = -∫ (x : E), f' x * g x
  exact this (hf'.mul hg).integrable (hf.mul hg').integrable (hf.mul hg).integrable (fun x _ => df x) (fun x _ => dg x)
end

noncomputable section
open MeasureTheory Real Finset

def nn (s D : ℝ) : ℝ := exp (-D / s) / (π * s * √(π * s))
def kn (s D : ℝ) : ℝ := (6 / s - 4 * D / s ^ 2) * nn s D
def cb (s D : ℝ) : ℝ := 2 / (π * √π) * (Numerics.boys 0 (D / s) / √s)
def NN (s : ℝ) (c x : Space) : ℝ := nn s (‖x - c‖ ^ 2)
def ee (k : Fin 3) : Space := EuclideanSpace.single k 1

lemma nsq (x : Space) : ‖x‖ ^ 2 = x 0 ^ 2 + x 1 ^ 2 + x 2 ^ 2 := by
  rw [EuclideanSpace.norm_sq_eq]; simp [Fin.sum_univ_three]

variable {s s' : ℝ}
lemma nn_pos (h : 0 < s) (D : ℝ) : 0 < nn s D := by unfold nn; positivity
lemma NN_pos (h : 0 < s) (c x : Space) : 0 < NN s c x := nn_pos h _
lemma NN_comm (s : ℝ) (c x : Space) : NN s c x = NN s x c := by unfold NN; /-> ⊢ nn s (‖x - c‖ ^ 2) = nn s (‖c - x‖ ^ 2) -/ rw [norm_sub_rev]
@[fun_prop] lemma NN_cont (s : ℝ) (c : Space) : Continuous (NN s c) := by unfold NN nn; fun_prop
lemma nn_le (h : 0 < s) {D : ℝ} (hD : 0 ≤ D) : nn s D ≤ 1 / (π * s * √(π * s)) := by
  unfold nn; gcongr; rw [exp_le_one_iff, neg_div]; /-> ⊢ -(D / s) ≤ 0 -/ exact neg_nonpos.2 (by positivity)

lemma NN_nice (h : 0 < s) (c : Space) : Nice (NN s c) := by
  refine ⟨NN_cont s c, fun a => ⟨exp (|a| * ‖c‖ + a ^ 2 * s) / (π * s * √(π * s)), fun x => ?_⟩⟩
  --> a : ℝ;  x : Space  ⊢ |NN s c x| * rexp (a * ‖x‖) ≤ rexp (|a| * ‖c‖ + a ^ 2 * s) / (π * s * √(π * s))
  rw [abs_of_pos (NN_pos h c x)]; unfold NN nn
  --> ⊢ rexp (-‖x - c‖ ^ 2 / s) / (π * s * √(π * s)) * rexp (a * ‖x‖) ≤ …
  rw [div_mul_eq_mul_div, ← exp_add]; gcongr exp ?_ / _
  --> ⊢ -‖x - c‖ ^ 2 / s + a * ‖x‖ ≤ |a| * ‖c‖ + a ^ 2 * s
  have h1 : a * ‖x‖ ≤ |a| * (‖x - c‖ + ‖c‖) := by
    gcongr
    --> ⊢ a ≤ |a|
    · exact le_abs_self a
    --> ⊢ ‖x‖ ≤ ‖x - c‖ + ‖c‖
    · exact norm_le_norm_sub_add x c
  have h2 : |a| * ‖x - c‖ - a ^ 2 * s ≤ ‖x - c‖ ^ 2 / s := by
    rw [le_div_iff₀ h, ← sq_abs a]; /-> ⊢ (|a| * ‖x - c‖ - |a| ^ 2 * s) * s ≤ ‖x - c‖ ^ 2 -/ nlinarith [sq_nonneg (‖x - c‖ - |a| * s), sq_nonneg (‖x - c‖), sq_nonneg (|a| * s)]
  rw [neg_div]; /-> ⊢ -(‖x - c‖ ^ 2 / s) + a * ‖x‖ ≤ |a| * ‖c‖ + a ^ 2 * s -/ linarith

lemma NN_int (h : 0 < s) (c : Space) : ∫ x, NN s c x = 1 := …  -- left out, as it's proved elsewhere

lemma NN_mul (h : 0 < s) (h' : 0 < s') (c c' x : Space) : NN s c x * NN s' c' x =
    nn (s + s') (‖c - c'‖ ^ 2) * NN (s * s' / (s + s')) ((s + s')⁻¹ • (s' • c + s • c')) x := by
  unfold NN nn
  --> ⊢ rexp (-‖x - c‖ ^ 2 / s) / (π * s * √(π * s)) * (rexp (-‖x - c'‖ ^ 2 / s') / (π * s' * √(π * s'))) = rexp (-‖c - c'‖ ^ 2 / (s + s')) / (π * (s + s') * √(π * (s + s'))) * (rexp (-‖x - (s + s')⁻¹ • (s' • c + s • c')‖ ^ 2 / (s * s' / (s + s'))) / (π * (s * s' / (s + s')) * √(π * (s * s' / (s + s')))))
  rw [div_mul_div_comm, div_mul_div_comm, ← exp_add, ← exp_add]; congr 1
  --> ⊢ rexp (-‖x - c‖ ^ 2 / s + -‖x - c'‖ ^ 2 / s') = rexp (-‖c - c'‖ ^ 2 / (s + s') + … / (s * s' / (s + s')))
  · congr 1; simp only [nsq, PiLp.sub_apply, PiLp.add_apply, PiLp.smul_apply, smul_eq_mul]; field_simp; ring
  --> ⊢ π * s * √(π * s) * (π * s' * √(π * s')) = π * (s + s') * √(π * (s + s')) * …
  · have e : (π * s) * (π * s') = (π * (s + s')) * (π * (s * s' / (s + s'))) := by field_simp
    rw [mul_mul_mul_comm, ← sqrt_mul (by positivity), e, sqrt_mul (by positivity)]; /-> ⊢ π * (s + s') * (π * (s * s' / (s + s'))) * (√(π * (s + s')) * √(π * (s * s' / (s + s')))) = … -/ ring

lemma NN_ov (h : 0 < s) (h' : 0 < s') (c c' : Space) : ∫ x, NN s c x * NN s' c' x = nn (s + s') (‖c - c'‖ ^ 2) := by
  simp_rw [NN_mul h h']; rw [integral_const_mul, NN_int (by positivity), mul_one]

lemma NN_cd (s : ℝ) (c : Space) : ContDiff ℝ (⊤ : ℕ∞) (NN s c) :=
  ((((contDiff_id.sub contDiff_const).norm_sq ℝ).neg.div_const s).exp).div_const _
lemma NN_diff (s : ℝ) (c : Space) : Differentiable ℝ (NN s c) := (NN_cd s c).differentiable (by simp)

lemma NN_fd (s : ℝ) (c x v : Space) : fderiv ℝ (NN s c) x v = (-2 / s * ∑ k, (x k - c k) * v k) * NN s c x := by
  have h : HasFDerivAt (NN s c) _ x := (((((hasFDerivAt_id x).sub_const c).norm_sq).neg.mul_const s⁻¹).exp).mul_const (π * s * √(π * s))⁻¹
  --> h : HasFDerivAt (NN s c) ((π * s * √(π * s))⁻¹ • rexp ((-fun x => ‖id x - c‖ ^ 2) x * s⁻¹) • s⁻¹ • -(2 • (innerSL ℝ) (id x - c) ∘SL ContinuousLinearMap.id ℝ Space)) x
  rw [h.fderiv]; simp [NN, nn, PiLp.inner_apply, Fin.sum_univ_three, div_eq_mul_inv]; /-> ⊢ (√(π * s))⁻¹ * (s⁻¹ * π⁻¹) * (rexp (-(‖x - c‖ ^ 2 * s⁻¹)) * (s⁻¹ * (2 * (v.ofLp 0 * x.ofLp 0 + v.ofLp 1 * x.ofLp 1 + v.ofLp 2 * x.ofLp 2 - (v.ofLp 0 * c.ofLp 0 + v.ofLp 1 * c.ofLp 1 + v.ofLp 2 * c.ofLp 2))))) = 2 * s⁻¹ * ((x.ofLp 0 - c.ofLp 0) * v.ofLp 0 + (x.ofLp 1 - c.ofLp 1) * v.ofLp 1 + (x.ofLp 2 - c.ofLp 2) * v.ofLp 2) * (rexp (-(‖x - c‖ ^ 2 * s⁻¹)) * ((√(π * s))⁻¹ * (s⁻¹ * π⁻¹))) -/ ring

lemma NN_fde (s : ℝ) (c x : Space) (k : Fin 3) : fderiv ℝ (NN s c) x (ee k) = -2 / s * (x k - c k) * NN s c x := by
  rw [NN_fd]; /-> ⊢ (-2 / s * ∑ k_1, (x.ofLp k_1 - c.ofLp k_1) * (ee k).ofLp k_1) * NN s c x = … -/ simp [ee]

@[fun_prop] lemma Tame.coord (k : Fin 3) : Tame (fun x : Space => x k) := Tame.clm (EuclideanSpace.proj k : Space →L[ℝ] ℝ)

lemma NN_sm (h : 0 < s) (c : Space) : Sm (NN s c) := by
  refine ⟨NN_cd s c, NN_nice h c, fun v => ?_⟩
  --> v : Space  ⊢ Nice fun x => (fderiv ℝ (NN s c) x) v
  simp_rw [NN_fd, Fin.sum_univ_three]
  --> ⊢ Nice fun x => -2 / s * ((x.ofLp 0 - c.ofLp 0) * v.ofLp 0 + (x.ofLp 1 - c.ofLp 1) * v.ofLp 1 + (x.ofLp 2 - c.ofLp 2) * v.ofLp 2) * NN s c x
  refine (NN_nice h c).mul' ?_
  --> ⊢ Tame fun x => …
  have := Tame.coord 0; have := Tame.coord 1; have := Tame.coord 2
  --> this✝¹ : Tame fun x => x.ofLp 0;  this✝ : Tame fun x => x.ofLp 1;  this : Tame fun x => x.ofLp 2
  fun_prop

lemma NN_stein (h : 0 < s) (c : Space) (k : Fin 3) (L : Space →L[ℝ] ℝ) (b : ℝ) :
    ∫ x, NN s c x * ((x k - c k) * (L x + b)) = s / 2 * L (ee k) := by
  have := ibp (ee k) (f := NN s c) (g := fun x => L x + b) (f' := fun x => -2 / s * (x k - c k) * NN s c x) (g' := fun _ => L (ee k))
    (NN_nice h c) ((Tame.clm L).add (Tame.const b)) (by simpa only [NN_fde] using (NN_sm h c).2.2 (ee k)) (Tame.const _)
    (NN_diff s c) (by fun_prop) (fun x => NN_fde s c x k) (fun x => by simp)
  --> this : ∫ (x : Space), NN s c x * L (ee k) = -∫ (x : Space), -2 / s * (x.ofLp k - c.ofLp k) * NN s c x * (L x + b)
  rw [integral_mul_const, NN_int h, one_mul, ← integral_neg] at this
  --> this : L (ee k) = ∫ (a : Space), -(-2 / s * (a.ofLp k - c.ofLp k) * NN s c a * (L a + b))
  rw [this, ← integral_const_mul]; congr 1; ext x; /-> x : Space  ⊢ … = s / 2 * -(-2 / s * (x.ofLp k - c.ofLp k) * NN s c x * (L x + b)) -/ field_simp

lemma NN_mom (h : 0 < s) (c : Space) (k : Fin 3) (a b : ℝ) :
    ∫ x, NN s c x * ((x k - a) * (x k - b)) = s / 2 + (c k - a) * (c k - b) := by
  have h1 : ∫ x, NN s c x * ((x k - c k) * (x k + (c k - a - b))) = s / 2 := by
    simpa [ee] using NN_stein h c k (EuclideanSpace.proj k) (c k - a - b)
  have h2 : ∫ x, NN s c x * ((c k - a) * (c k - b)) = (c k - a) * (c k - b) := by rw [integral_mul_const, NN_int h, one_mul]
  rw [← h1, ← h2, ← integral_add]
  --> ⊢ … = ∫ (a_1 : Space), NN s c a_1 * ((a_1.ofLp k - c.ofLp k) * (a_1.ofLp k + (c.ofLp k - a - b))) + NN s c a_1 * ((c.ofLp k - a) * (c.ofLp k - b))
  · congr 1; ext x; /-> x : Space  ⊢ … = NN s c x * ((x.ofLp k - c.ofLp k) * (x.ofLp k + (c.ofLp k - a - b))) + NN s c x * ((c.ofLp k - a) * (c.ofLp k - b)) -/ ring
  --> ⊢ Integrable (fun x => NN s c x * ((x.ofLp k - c.ofLp k) * (x.ofLp k + (c.ofLp k - a - b)))) volume
  · exact ((NN_nice h c).mul (((Tame.coord k).sub (Tame.const _)).mul ((Tame.coord k).add (Tame.const _)))).integrable
  --> ⊢ Integrable (fun x => NN s c x * ((c.ofLp k - a) * (c.ofLp k - b))) volume
  · exact ((NN_nice h c).mul (Tame.const _)).integrable

structure Ga where
  s : ℝ
  x : ℝ
  y : ℝ
  z : ℝ
  pos : 0 < s

def kin : SS Space →ₗ[ℝ] SS Space →ₗ[ℝ] ℝ := ∑ k, (ip (E := Space)).compl₁₂ (dN (ee k)) (dN (ee k))
lemma kin_def (u v : SS Space) : kin u v = ∑ k, ip (dN (ee k) u) (dN (ee k) v) := by simp [kin]
lemma kin_comm (u v : SS Space) : kin u v = kin v u := by simp only [kin_def]; /-> ⊢ ∑ k, (ip ((dN (ee k)) u)) ((dN (ee k)) v) = ∑ k, (ip ((dN (ee k)) v)) ((dN (ee k)) u) -/ exact sum_congr rfl fun _ _ => ip_comm _ _
lemma kin_nonneg (u : SS Space) : 0 ≤ kin u u := by rw [kin_def]; /-> ⊢ 0 ≤ ∑ k, (ip ((dN (ee k)) u)) ((dN (ee k)) u) -/ exact sum_nonneg fun _ _ => ip_nonneg _

namespace Ga
variable (g h : Ga)
def c : Space := !₂[g.x, g.y, g.z]
def S : SS Space := ⟨NN g.s g.c, NN_sm g.pos g.c⟩
def N : NS Space := toN g.S
@[simp] lemma toN_S : toN g.S = g.N := rfl
lemma ev_N : ev g.N = NN g.s g.c := rfl
def d2 : ℝ := (g.x - h.x) ^ 2 + (g.y - h.y) ^ 2 + (g.z - h.z) ^ 2
lemma d2_eq : ‖g.c - h.c‖ ^ 2 = g.d2 h := by rw [nsq]; /-> ⊢ (g.c - h.c).ofLp 0 ^ 2 + (g.c - h.c).ofLp 1 ^ 2 + (g.c - h.c).ofLp 2 ^ 2 = g.d2 h -/ simp [c, d2]
lemma d2_comm : g.d2 h = h.d2 g := by unfold d2; /-> ⊢ (g.x - h.x) ^ 2 + (g.y - h.y) ^ 2 + (g.z - h.z) ^ 2 = (h.x - g.x) ^ 2 + (h.y - g.y) ^ 2 + (h.z - g.z) ^ 2 -/ ring
lemma d2_nonneg : 0 ≤ g.d2 h := by unfold d2; /-> ⊢ 0 ≤ (g.x - h.x) ^ 2 + (g.y - h.y) ^ 2 + (g.z - h.z) ^ 2 -/ positivity
def mul : Ga := ⟨g.s * h.s / (g.s + h.s), (h.s * g.x + g.s * h.x) / (g.s + h.s), (h.s * g.y + g.s * h.y) / (g.s + h.s),
  (h.s * g.z + g.s * h.z) / (g.s + h.s), by have := g.pos; have := h.pos; /-> this✝ : 0 < g.s;  this : 0 < h.s  ⊢ 0 < g.s * h.s / (g.s + h.s) -/ positivity⟩
def ov : ℝ := nn (g.s + h.s) (g.d2 h)
def ki : ℝ := kn (g.s + h.s) (g.d2 h)
def co : ℝ := cb (g.s + h.s) (g.d2 h)
lemma ov_comm : g.ov h = h.ov g := by unfold ov; /-> ⊢ nn (g.s + h.s) (g.d2 h) = nn (h.s + g.s) (h.d2 g) -/ rw [add_comm, d2_comm]
lemma co_comm : g.co h = h.co g := by unfold co; /-> ⊢ cb (g.s + h.s) (g.d2 h) = cb (h.s + g.s) (h.d2 g) -/ rw [add_comm, d2_comm]
lemma ki_comm : g.ki h = h.ki g := by unfold ki; /-> ⊢ kn (g.s + h.s) (g.d2 h) = kn (h.s + g.s) (h.d2 g) -/ rw [add_comm, d2_comm]
lemma ev_pos (x : Space) : 0 < ev g.N x := NN_pos g.pos _ _
lemma ev_mul (x : Space) : ev g.N x * ev h.N x = g.ov h * ev (g.mul h).N x := by
  simp only [ev_N]; rw [NN_mul g.pos h.pos, d2_eq]; congr 2
  --> ⊢ (g.s + h.s)⁻¹ • (h.s • g.c + g.s • h.c) = (g.mul h).c
  ext k; /-> k : Fin 3  ⊢ ((g.s + h.s)⁻¹ • (h.s • g.c + g.s • h.c)).ofLp k = (g.mul h).c.ofLp k -/ fin_cases k <;> simp [c, mul] <;> ring
lemma int_N : ∫ x, ev g.N x = 1 := NN_int g.pos _
lemma ip_N : ip g.N h.N = g.ov h := by rw [ip_def, ev_N, ev_N, NN_ov g.pos h.pos, d2_eq]; /-> ⊢ nn (g.s + h.s) (g.d2 h) = g.ov h -/ rfl
lemma ev_d (k : Fin 3) (x : Space) : ev (dN (ee k) g.S) x = -2 / g.s * (x k - g.c k) * ev g.N x := by
  rw [ev_dN]; /-> ⊢ (fderiv ℝ (ev (toN g.S)) x) (ee k) = -2 / g.s * (x.ofLp k - g.c.ofLp k) * ev g.N x -/ exact NN_fde _ _ _ _
lemma kin_S : kin g.S h.S = g.ki h := by
  have e : ∀ k, ip (dN (ee k) g.S) (dN (ee k) h.S) = 4 / (g.s * h.s) * g.ov h *
      ((g.mul h).s / 2 + ((g.mul h).c k - g.c k) * ((g.mul h).c k - h.c k)) := fun k => by
    --> k : Fin 3
    --> ⊢ (ip ((dN (ee k)) g.S)) ((dN (ee k)) h.S) = 4 / (g.s * h.s) * g.ov h * ((g.mul h).s / 2 + ((g.mul h).c.ofLp k - g.c.ofLp k) * ((g.mul h).c.ofLp k - h.c.ofLp k))
    rw [← NN_mom (g.mul h).pos, ← integral_const_mul, ip_def]; congr 1; ext x
    --> x : Space
    --> ⊢ ev ((dN (ee k)) g.S) x * ev ((dN (ee k)) h.S) x = 4 / (g.s * h.s) * g.ov h * (NN (g.mul h).s (g.mul h).c x * ((x.ofLp k - g.c.ofLp k) * (x.ofLp k - h.c.ofLp k)))
    rw [ev_d, ev_d, ← ev_N]; /-> ⊢ -2 / g.s * (x.ofLp k - g.c.ofLp k) * ev g.N x * (-2 / h.s * (x.ofLp k - h.c.ofLp k) * ev h.N x) = 4 / (g.s * h.s) * g.ov h * (ev (g.mul h).N x * …) -/ linear_combination (4 / (g.s * h.s) * (x k - g.c k) * (x k - h.c k)) * g.ev_mul h x
  have := g.pos; have := h.pos
  --> this✝ : 0 < g.s;  this : 0 < h.s
  simp only [kin_def, e, Fin.sum_univ_three, ki, kn, ov]
  generalize nn _ _ = q
  --> q : ℝ
  --> ⊢ 4 / (g.s * h.s) * q * ((g.mul h).s / 2 + ((g.mul h).c.ofLp 0 - g.c.ofLp 0) * ((g.mul h).c.ofLp 0 - h.c.ofLp 0)) + 4 / (g.s * h.s) * q * ((g.mul h).s / 2 + ((g.mul h).c.ofLp 1 - g.c.ofLp 1) * ((g.mul h).c.ofLp 1 - h.c.ofLp 1)) + 4 / (g.s * h.s) * q * ((g.mul h).s / 2 + ((g.mul h).c.ofLp 2 - g.c.ofLp 2) * ((g.mul h).c.ofLp 2 - h.c.ofLp 2)) = (6 / (g.s + h.s) - 4 * g.d2 h / (g.s + h.s) ^ 2) * q
  simp [c, mul, d2]; field_simp; ring
end Ga

lemma nn_deriv (h : 0 < s) (D : ℝ) : HasDerivAt (fun s => nn s D) (-kn s D / 4) s := …  -- left out, as it's proved elsewhere

lemma cb_eq (h : 0 < s) (D : ℝ) : cb s D = 2 / (π * √π) * ∫ u in (0:ℝ)..(√s)⁻¹, exp (-D * u ^ 2) := by
  unfold cb Numerics.boys; congr 1
  have h3 : 0 < √s := by positivity
  have := intervalIntegral.integral_comp_div (a := 0) (b := 1) (fun u => exp (-D * u ^ 2)) h3.ne'
  --> this : ∫ (x : ℝ) in 0..1, rexp (-D * (x / √s) ^ 2) = √s • ∫ (x : ℝ) in 0 / √s..1 / √s, rexp (-D * x ^ 2)
  rw [zero_div, one_div, smul_eq_mul] at this
  --> this : ∫ (x : ℝ) in 0..1, rexp (-D * (x / √s) ^ 2) = √s * ∫ (x : ℝ) in 0..(√s)⁻¹, rexp (-D * x ^ 2)
  rw [div_eq_iff h3.ne', mul_comm _ (√s), ← this]; congr 1; ext t
  --> t : ℝ  ⊢ t ^ (2 * 0) * rexp (-(D / s) * t ^ 2) = rexp (-D * (t / √s) ^ 2)
  rw [div_pow, sq_sqrt h.le]; simp; /-> ⊢ D / s * t ^ 2 = D * (t ^ 2 / s) -/ ring

lemma cb_deriv (h : 0 < s) (D : ℝ) : HasDerivAt (fun s => cb s D) (-nn s D) s := by
  have h3 : 0 < √s := by positivity
  have h1 := ((Continuous.integral_hasStrictDerivAt (f := fun u : ℝ => exp (-D * u ^ 2)) (by fun_prop) 0 (√s)⁻¹).hasDerivAt.comp s
    ((hasDerivAt_sqrt h.ne').fun_inv h3.ne')).const_mul (2 / (π * √π))
  --> h1 : HasDerivAt (fun y => 2 / (π * √π) * ((fun u => ∫ (x : ℝ) in 0..u, rexp (-D * x ^ 2)) ∘ fun i => (√i)⁻¹) y) (2 / (π * √π) * (rexp (-D * (√s)⁻¹ ^ 2) * (-(1 / (2 * √s)) / √s ^ 2))) s
  refine (h1.congr_deriv ?_).congr_of_eventuallyEq ((eventually_gt_nhds h).mono fun t ht => cb_eq ht D)
  --> ⊢ 2 / (π * √π) * (rexp (-D * (√s)⁻¹ ^ 2) * (-(1 / (2 * √s)) / √s ^ 2)) = -nn s D
  unfold nn; rw [inv_pow, sq_sqrt h.le, sqrt_mul pi_pos.le, ← div_eq_mul_inv]; /-> ⊢ 2 / (π * √π) * (rexp (-D / s) * (-(1 / (2 * √s)) / s)) = -(rexp (-D / s) / (π * s * (√π * √s))) -/ field_simp

open Filter Topology in
lemma cb_lim (D : ℝ) : Tendsto (fun s => cb s D) atTop (𝓝 0) := by
  have h1 := ((Continuous.integral_hasStrictDerivAt (f := fun u : ℝ => exp (-D * u ^ 2)) (by fun_prop) 0 0).hasDerivAt.continuousAt.tendsto.comp
    (tendsto_inv_atTop_zero.comp tendsto_sqrt_atTop)).const_mul (2 / (π * √π))
  --> h1 : Tendsto (fun x => 2 / (π * √π) * ((fun u => ∫ (x : ℝ) in 0..u, rexp (-D * x ^ 2)) ∘ (fun r => r⁻¹) ∘ fun x => √x) x) atTop (𝓝 (2 / (π * √π) * ∫ (x : ℝ) in 0..0, rexp (-D * x ^ 2)))
  rw [intervalIntegral.integral_same, mul_zero] at h1
  --> h1 : Tendsto … atTop (𝓝 0)
  exact h1.congr' ((eventually_gt_atTop 0).mono fun t ht => (cb_eq ht D).symm)

open Filter Topology in
lemma cb_int (h : 0 < s) (D : ℝ) : IntegrableOn (fun σ => nn (s + σ) D) (Set.Ioi 0) ∧ ∫ σ in Set.Ioi 0, nn (s + σ) D = cb s D := by
  have h1 : ∀ σ ∈ Set.Ici (0:ℝ), HasDerivAt (fun σ => -cb (s + σ) D) (nn (s + σ) D) σ := fun σ hσ => by
    --> σ : ℝ;  hσ : σ ∈ Set.Ici 0  ⊢ HasDerivAt (fun σ => -cb (s + σ) D) (nn (s + σ) D) σ
    simpa using ((cb_deriv (add_pos_of_pos_of_nonneg h hσ) D).comp_const_add s σ).fun_neg
  have h2 : ∀ σ ∈ Set.Ioi (0:ℝ), 0 ≤ nn (s + σ) D := fun σ hσ => (nn_pos (add_pos h hσ) D).le
  have h3 : Tendsto (fun σ => -cb (s + σ) D) atTop (𝓝 (-0)) := ((cb_lim D).comp (tendsto_atTop_add_const_left _ s tendsto_id)).neg
  exact ⟨integrableOn_Ioi_deriv_of_nonneg' h1 h2 h3, by rw [integral_Ioi_of_hasDerivAt_of_nonneg' h1 h2 h3]; /-> ⊢ -0 - -cb (s + 0) D = cb s D -/ simp⟩

lemma inv_int {r : ℝ} (h : 0 < r) : π * ∫ σ in Set.Ioi 0, nn σ (r ^ 2) = r⁻¹ := by
  rw [← integral_comp_rpow_Ioi (fun σ => nn σ (r ^ 2)) (p := -2) (by norm_num)]
  --> ⊢ π * ∫ (x : ℝ) in Set.Ioi 0, (|(-2)| * x ^ (-2 - 1)) • nn (x ^ (-2)) (r ^ 2) = r⁻¹
  rw [setIntegral_congr_fun measurableSet_Ioi (g := fun u => 2 / (π * √π) * exp (-r ^ 2 * u ^ 2))]
  --> ⊢ π * ∫ (x : ℝ) in Set.Ioi 0, 2 / (π * √π) * rexp (-r ^ 2 * x ^ 2) ∂volume = r⁻¹
  · rw [integral_const_mul, integral_gaussian_Ioi, sqrt_div pi_pos.le, sqrt_sq h.le]; /-> ⊢ π * (2 / (π * √π) * (√π / r / 2)) = r⁻¹ -/ field_simp
  --> ⊢ Set.EqOn (fun x => …) (fun u => 2 / (π * √π) * rexp (-r ^ 2 * u ^ 2)) (Set.Ioi 0)
  · intro u (hu : 0 < u)
    --> u : ℝ;  hu : 0 < u
    --> ⊢ (fun x => (|(-2)| * x ^ (-2 - 1)) • nn (x ^ (-2)) (r ^ 2)) u = (fun u => 2 / (π * √π) * rexp (-r ^ 2 * u ^ 2)) u
    have e1 : u ^ (-2 : ℝ) = (u ^ 2)⁻¹ := by rw [rpow_neg hu.le]; /-> ⊢ (u ^ 2)⁻¹ = (u ^ 2)⁻¹ -/ norm_cast
    have e2 : u ^ (-2 - 1 : ℝ) = (u ^ 2)⁻¹ / u := by rw [rpow_sub_one hu.ne', e1]
    simp only [nn, e1, e2, smul_eq_mul, abs_neg, abs_two, div_inv_eq_mul]
    --> ⊢ 2 * ((u ^ 2)⁻¹ / u) * (rexp (-r ^ 2 * u ^ 2) / (π * (u ^ 2)⁻¹ * √(π * (u ^ 2)⁻¹))) = …
    rw [sqrt_mul pi_pos.le, sqrt_inv, sqrt_sq hu.le]; /-> ⊢ 2 * ((u ^ 2)⁻¹ / u) * (rexp (-r ^ 2 * u ^ 2) / (π * (u ^ 2)⁻¹ * (√π * u⁻¹))) = … -/ field_simp

lemma NN_CB (h : 0 < s) (h' : 0 ≤ s') (c a : Space) :
    ∫ x, NN s c x * ∫ σ in Set.Ioi 0, nn (s' + σ) (‖x - a‖ ^ 2) = cb (s + s') (‖c - a‖ ^ 2) := by
  obtain ⟨h1, h2⟩ := cb_int (add_pos_of_pos_of_nonneg h h') (‖c - a‖ ^ 2)
  --> h1 : IntegrableOn (fun σ => nn (s + s' + σ) (‖c - a‖ ^ 2)) (Set.Ioi 0) volume
  --> h2 : ∫ (σ : ℝ) in Set.Ioi 0, nn (s + s' + σ) (‖c - a‖ ^ 2) = cb (s + s') (‖c - a‖ ^ 2)
  have hp : ∀ σ ∈ Set.Ioi (0:ℝ), 0 < s' + σ := fun σ hσ => add_pos_of_nonneg_of_pos h' hσ
  have e : ∀ σ ∈ Set.Ioi (0:ℝ), ∫ x, NN s c x * NN (s' + σ) a x = nn (s + s' + σ) (‖c - a‖ ^ 2) := fun σ hσ => by
    --> σ : ℝ;  hσ : σ ∈ Set.Ioi 0
    --> ⊢ ∫ (x : Space), NN s c x * NN (s' + σ) a x = nn (s + s' + σ) (‖c - a‖ ^ 2)
    rw [NN_ov h (hp σ hσ), add_assoc]
  rw [← h2, ← setIntegral_congr_fun measurableSet_Ioi e, integral_integral_swap]
  --> ⊢ … = ∫ (y : Space), ∫ (x : ℝ) in Set.Ioi 0, NN s c y * NN (s' + x) a y ∂volume
  · simp_rw [integral_const_mul]; /-> ⊢ … = ∫ (y : Space), NN s c y * ∫ (a_1 : ℝ) in Set.Ioi 0, NN (s' + a_1) a y ∂volume -/ rfl
  --> ⊢ Integrable (Function.uncurry fun x x_1 => NN s c x_1 * NN (s' + x) a x_1) ((volume.restrict (Set.Ioi 0)).prod volume)
  rw [integrable_prod_iff (Measurable.aestronglyMeasurable (by unfold Function.uncurry NN nn; /-> ⊢ Measurable fun a_1 => (fun x x_1 => rexp (-‖x_1 - c‖ ^ 2 / s) / (π * s * √(π * s)) * (rexp (-‖x_1 - a‖ ^ 2 / (s' + x)) / (π * (s' + x) * √(π * (s' + x))))) a_1.1 a_1.2 -/ fun_prop))]
  --> ⊢ (∀ᵐ (x : ℝ) ∂volume.restrict (Set.Ioi 0), Integrable (fun y => Function.uncurry (fun x x_1 => NN s c x_1 * NN (s' + x) a x_1) (x, y)) volume) ∧ Integrable (fun x => ∫ (y : Space), ‖Function.uncurry (fun x x_1 => NN s c x_1 * NN (s' + x) a x_1) (x, y)‖) (volume.restrict (Set.Ioi 0))
  refine ⟨(ae_restrict_mem measurableSet_Ioi).mono fun σ hσ => ((NN_nice h c).mul (NN_nice (hp σ hσ) a).tame).integrable,
    h1.congr_fun (fun σ hσ => ?_) measurableSet_Ioi⟩
  --> σ : ℝ;  hσ : σ ∈ Set.Ioi 0
  --> ⊢ (fun σ => nn (s + s' + σ) (‖c - a‖ ^ 2)) σ = ∫ (y : Space), ‖Function.uncurry … (σ, y)‖
  simp only [← e σ hσ]; congr 1; ext x
  --> x : Space
  --> ⊢ NN s c x * NN (s' + σ) a x = ‖Function.uncurry (fun x x_1 => NN s c x_1 * NN (s' + x) a x_1) (σ, x)‖
  exact (abs_of_pos (mul_pos (NN_pos h _ _) (NN_pos (hp σ hσ) _ _))).symm

lemma NN_cb (h : 0 < s) (h' : 0 < s') (c a : Space) : ∫ x, NN s c x * cb s' (‖x - a‖ ^ 2) = cb (s + s') (‖c - a‖ ^ 2) := by
  rw [← NN_CB h h'.le]; /-> ⊢ … = ∫ (x : Space), NN s c x * ∫ (σ : ℝ) in Set.Ioi 0, nn (s' + σ) (‖x - a‖ ^ 2) -/ simp_rw [(cb_int h' _).2]

lemma NN_coul (h : 0 < s) (c a : Space) : ∫ x, NN s c x / ‖x - a‖ = π * cb s (‖c - a‖ ^ 2) := by
  have := NN_CB h le_rfl c a
  --> this : ∫ (x : Space), NN s c x * ∫ (σ : ℝ) in Set.Ioi 0, nn (0 + σ) (‖x - a‖ ^ 2) = cb (s + 0) (‖c - a‖ ^ 2)
  simp only [add_zero, zero_add] at this
  --> this : ∫ (x : Space), NN s c x * ∫ (σ : ℝ) in Set.Ioi 0, nn σ (‖x - a‖ ^ 2) = cb s (‖c - a‖ ^ 2)
  rw [← this, ← integral_const_mul]
  --> ⊢ ∫ (x : Space), NN s c x / ‖x - a‖ = ∫ (a_1 : Space), π * (NN s c a_1 * ∫ (σ : ℝ) in Set.Ioi 0, nn σ (‖a_1 - a‖ ^ 2))
  refine integral_congr_ae ?_
  --> ⊢ (fun x => NN s c x / ‖x - a‖) =ᵐ[volume] fun a_1 => …
  filter_upwards [(Set.countable_singleton a).ae_notMem volume] with x hx
  --> x : Space;  hx : x ∉ {a}
  --> ⊢ NN s c x / ‖x - a‖ = π * (NN s c x * ∫ (σ : ℝ) in Set.Ioi 0, nn σ (‖x - a‖ ^ 2))
  rw [mul_left_comm, inv_int (norm_pos_iff.2 (sub_ne_zero.2 hx)), div_eq_mul_inv]
end

noncomputable section
open MeasureTheory Real Finset
namespace Poin
instance : (volume : Measure (Space × Space)).IsAddHaarMeasure := Measure.prod.instIsAddHaarMeasure _ _

def BC (v : Space → ℝ) : Prop := Continuous v ∧ ∃ C, ∀ x, |v x| ≤ C

lemma BC.tame {E : Type} [NormedAddCommGroup E] [NormedSpace ℝ E] {v : Space → ℝ} (h : BC v) (f : E → Space) (hf : Continuous f := by fun_prop) :
    Tame (fun p => v (f p)) := by
  obtain ⟨h, C, hC⟩ := h
  --> h : Continuous v;  C : ℝ;  hC : ∀ (x : Space), |v x| ≤ C
  exact Tame.of_bdd (h.comp hf) C fun x => hC _

def W (s : ℝ) (p : Space × Space) : ℝ := NN s 0 p.1 * NN s 0 p.2

variable {s θ : ℝ}

lemma W_nice (h : 0 < s) : Nice (W s) := by
  obtain ⟨hc, hb⟩ := NN_nice h 0
  --> hc : Continuous (NN s 0);  hb : ∀ (a : ℝ), ∃ C, ∀ (x : Space), |NN s 0 x| * rexp (a * ‖x‖) ≤ C
  refine ⟨(hc.comp continuous_fst).mul (hc.comp continuous_snd), fun a => ?_⟩
  --> a : ℝ  ⊢ ∃ C, ∀ (x : Space × Space), |W s x| * rexp (a * ‖x‖) ≤ C
  obtain ⟨C, hC⟩ := hb |a|
  --> C : ℝ;  hC : ∀ (x : Space), |NN s 0 x| * rexp (|a| * ‖x‖) ≤ C
  refine ⟨C * C, fun p => le_trans ?_ (mul_le_mul (hC p.1) (hC p.2) (by positivity) (le_trans (by positivity) (hC 0)))⟩
  --> p : Space × Space
  --> ⊢ |W s p| * rexp (a * ‖p‖) ≤ |NN s 0 p.1| * rexp (|a| * ‖p.1‖) * (|NN s 0 p.2| * rexp (|a| * ‖p.2‖))
  rw [W, abs_mul, mul_mul_mul_comm, ← exp_add, ← mul_add]
  --> ⊢ |NN s 0 p.1| * |NN s 0 p.2| * rexp (a * ‖p‖) ≤ |NN s 0 p.1| * |NN s 0 p.2| * rexp (|a| * (‖p.1‖ + ‖p.2‖))
  refine mul_le_mul_of_nonneg_left (exp_le_exp.2 (mul_le_mul (le_abs_self a) ?_ (norm_nonneg _) (abs_nonneg _))) (by positivity)
  --> ⊢ ‖p‖ ≤ ‖p.1‖ + ‖p.2‖
  rw [Prod.norm_def]
  --> ⊢ max ‖p.1‖ ‖p.2‖ ≤ ‖p.1‖ + ‖p.2‖
  exact max_le_add_of_nonneg (norm_nonneg _) (norm_nonneg _)

lemma W_pos (h : 0 < s) (p) : 0 < W s p := mul_pos (NN_pos h _ _) (NN_pos h _ _)

def R (θ : ℝ) (p : Space × Space) : Space × Space := (cos θ • p.1 + sin θ • p.2, cos θ • p.2 - sin θ • p.1)

lemma R_mp (h : 0 ≤ cos θ) : MeasurePreserving (R θ) := by
  have sh (a : ℝ) : MeasurePreserving (fun p : Space × Space => (p.1, p.2 + a • p.1)) :=
    (MeasurePreserving.id volume).skew_product (g := fun x y => y + a • x) (by fun_prop)
      (ae_of_all _ fun x => map_add_right_eq_self volume (a • x))
  have sw : MeasurePreserving (Prod.swap : Space × Space → _) := Measure.measurePreserving_swap
  --> sw : MeasurePreserving Prod.swap volume volume
  obtain ⟨a, h1, h2⟩ : ∃ a, cos θ = 1 + a * sin θ ∧ sin θ = -a * (1 + cos θ) := by
    refine ⟨-sin θ / (1 + cos θ), ?_, ?_⟩ <;> field_simp
    --> ⊢ cos θ * (1 + cos θ) = 1 + cos θ + -sin θ ^ 2
    linarith [sin_sq_add_cos_sq θ]
  convert (sh a).comp (sw.comp ((sh (sin θ)).comp (sw.comp (sh a)))) using 1
  --> ⊢ R θ = (fun p => (p.1, p.2 + a • p.1)) ∘ Prod.swap ∘ (fun p => (p.1, p.2 + sin θ • p.1)) ∘ Prod.swap ∘ fun p => (p.1, p.2 + a • p.1)
  ext p i <;> simp [R]
  --> p : Space × Space;  i : Fin 3
  --> ⊢ cos θ * p.1.ofLp i + sin θ * p.2.ofLp i = p.1.ofLp i + (sin θ * p.2.ofLp i + sin θ * (a * p.1.ofLp i))
  · linear_combination p.1 i * h1
  --> p : Space × Space;  i : Fin 3
  --> ⊢ cos θ * p.2.ofLp i - sin θ * p.1.ofLp i = p.2.ofLp i + a * p.1.ofLp i + (a * p.1.ofLp i + (a * (sin θ * p.2.ofLp i) + a * (sin θ * (a * p.1.ofLp i))))
  · linear_combination (p.2 i + a * p.1 i) * h1 - p.1 i * h2

lemma W_R (p) : W s (R θ p) = W s p := by
  simp only [W, NN, nn, sub_zero, div_mul_div_comm, ← exp_add, ← add_div, nsq, R]
  congr 3
  --> ⊢ -((cos θ • p.1 + sin θ • p.2).ofLp 0 ^ 2 + (cos θ • p.1 + sin θ • p.2).ofLp 1 ^ 2 + (cos θ • p.1 + sin θ • p.2).ofLp 2 ^ 2) + -((cos θ • p.2 - sin θ • p.1).ofLp 0 ^ 2 + (cos θ • p.2 - sin θ • p.1).ofLp 1 ^ 2 + (cos θ • p.2 - sin θ • p.1).ofLp 2 ^ 2) = -(p.1.ofLp 0 ^ 2 + p.1.ofLp 1 ^ 2 + p.1.ofLp 2 ^ 2) + -(p.2.ofLp 0 ^ 2 + p.2.ofLp 1 ^ 2 + p.2.ofLp 2 ^ 2)
  simp
  --> ⊢ -(cos θ * p.1.ofLp 2 + sin θ * p.2.ofLp 2) ^ 2 + (-(cos θ * p.1.ofLp 1 + sin θ * p.2.ofLp 1) ^ 2 + -(cos θ * p.1.ofLp 0 + sin θ * p.2.ofLp 0) ^ 2) + (-(cos θ * p.2.ofLp 2 - sin θ * p.1.ofLp 2) ^ 2 + (-(cos θ * p.2.ofLp 1 - sin θ * p.1.ofLp 1) ^ 2 + -(cos θ * p.2.ofLp 0 - sin θ * p.1.ofLp 0) ^ 2)) = -p.1.ofLp 2 ^ 2 + (-p.1.ofLp 1 ^ 2 + -p.1.ofLp 0 ^ 2) + (-p.2.ofLp 2 ^ 2 + (-p.2.ofLp 1 ^ 2 + -p.2.ofLp 0 ^ 2))
  linear_combination -(p.1 0 ^ 2 + p.1 1 ^ 2 + p.1 2 ^ 2 + p.2 0 ^ 2 + p.2 1 ^ 2 + p.2 2 ^ 2) * sin_sq_add_cos_sq θ

lemma rot (h : 0 < s) (hθ : 0 ≤ cos θ) (F : Space × Space → ℝ) (hF : Continuous F) :
    ∫ p, W s p * F (R θ p) = ∫ p, W s p * F p := by
  conv_rhs => rw [← (R_mp hθ).map_eq]
  --> ⊢ ∫ (p : Space × Space), W s p * F (R θ p) = ∫ (p : Space × Space), W s p * F p ∂Measure.map (R θ) volume
  rw [integral_map (R_mp hθ).aemeasurable (by exact ((W_nice h).1.mul hF).aestronglyMeasurable)]
  --> ⊢ ∫ (p : Space × Space), W s p * F (R θ p) = ∫ (x : Space × Space), W s (R θ x) * F (R θ x) ∂volume
  simp only [W_R]

lemma R_inv (p) : cos θ • (R θ p).1 + (-sin θ) • (R θ p).2 = p.1 := by
  ext i
  --> i : Fin 3  ⊢ (cos θ • (R θ p).1 + -sin θ • (R θ p).2).ofLp i = p.1.ofLp i
  simp [R]
  --> ⊢ cos θ * (cos θ * p.1.ofLp i) + cos θ * (sin θ * p.2.ofLp i) + -(sin θ * (cos θ * p.2.ofLp i - sin θ * p.1.ofLp i)) = p.1.ofLp i
  linear_combination p.1 i * sin_sq_add_cos_sq θ

lemma W_mul (f g : Space → ℝ) : ∫ p, W s p * (f p.1 * g p.2) = (∫ x, NN s 0 x * f x) * ∫ x, NN s 0 x * g x := by
  rw [← integral_prod_mul]
  --> ⊢ … = ∫ (z : Space × Space), NN s 0 z.1 * f z.1 * (NN s 0 z.2 * g z.2) ∂volume.prod volume
  congr 1; ext p; unfold W; /-> p : Space × Space  ⊢ NN s 0 p.1 * NN s 0 p.2 * (f p.1 * g p.2) = NN s 0 p.1 * f p.1 * (NN s 0 p.2 * g p.2) -/ ring

lemma W_it (h : 0 < s) (f : Space → ℝ) (F : Space × Space → ℝ) (hF : Tame fun p => f p.1 * F p) :
    ∫ p, W s p * (f p.1 * F p) = ∫ x, NN s 0 x * f x * ∫ y, NN s 0 y * F (x, y) := by
  refine (integral_prod _ ((W_nice h).mul hF).integrable).trans ?_
  --> ⊢ ∫ (x : Space) (y : Space), W s (x, y) * (f (x, y).1 * F (x, y)) = …
  congr 1; ext x
  --> x : Space
  --> ⊢ ∫ (y : Space), W s (x, y) * (f (x, y).1 * F (x, y)) = NN s 0 x * f x * ∫ (y : Space), NN s 0 y * F (x, y)
  rw [← integral_const_mul]
  --> ⊢ ∫ (y : Space), W s (x, y) * (f (x, y).1 * F (x, y)) = ∫ (a : Space), NN s 0 x * f x * (NN s 0 a * F (x, a))
  congr 1; ext y; unfold W; /-> y : Space  ⊢ NN s 0 (x, y).1 * NN s 0 (x, y).2 * (f (x, y).1 * F (x, y)) = NN s 0 x * f x * (NN s 0 y * F (x, y)) -/ ring

lemma stein (h : 0 < s) {v d : Space → ℝ} (k : Fin 3) (hv : BC v) (hd : BC d) (dv : Differentiable ℝ v)
    (e : ∀ x, fderiv ℝ v x (ee k) = d x) (a : Space) (b : ℝ) :
    ∫ y, NN s 0 y * (y k * v (a + b • y)) = s / 2 * b * ∫ y, NN s 0 y * d (a + b • y) := by
  have n := NN_nice h 0
  --> n : Nice (NN s 0)
  have t1 := hd.tame (fun y : Space => a + b • y)
  --> t1 : Tame fun p => d (a + b • p)
  have t2 := Tame.coord k
  --> t2 : Tame fun x => x.ofLp k
  have := ibp (ee k) (f' := fun y => NN s 0 y * (-2 / s * y k)) (g' := fun y => b * d (a + b • y)) n
    (hv.tame (fun y : Space => a + b • y)) (n.mul (by fun_prop)) (Tame.mul (by fun_prop) t1) (NN_diff _ _) (by fun_prop)
    (fun x => by rw [NN_fde]; simp; ring) (fun x => by
      --> x : Space  ⊢ (fderiv ℝ (fun p => v (a + b • p)) x) (ee k) = b * d (a + b • x)
      have := (dv (a + b • x)).hasFDerivAt.comp x (((hasFDerivAt_id (𝕜 := ℝ) x).const_smul b).const_add a)
      --> this : HasFDerivAt (v ∘ fun x => a + (b • id) x) (fderiv ℝ v (a + b • x) ∘SL (b • ContinuousLinearMap.id ℝ Space)) x
      erw [this.fderiv]
      --> ⊢ (fderiv ℝ v (a + b • x) ∘SL (b • ContinuousLinearMap.id ℝ Space)) (ee k) = b * d (a + b • x)
      simp [e])
  --> this : ∫ (x : Space), NN s 0 x * (b * d (a + b • x)) = -∫ (x : Space), NN s 0 x * (-2 / s * x.ofLp k) * v (a + b • x)
  have e1 : ∀ y, NN s 0 y * (-2 / s * y k) * v (a + b • y) = -2 / s * (NN s 0 y * (y k * v (a + b • y))) := fun y => by ring
  simp only [e1, mul_left_comm _ b, integral_const_mul] at this
  --> this : b * ∫ (a_1 : Space), NN s 0 a_1 * d (a + b • a_1) = -(-2 / s * ∫ (a_1 : Space), NN s 0 a_1 * (a_1.ofLp k * v (a + b • a_1)))
  rw [mul_assoc, this]; /-> ⊢ … = s / 2 * -(-2 / s * ∫ (a_1 : Space), NN s 0 a_1 * (a_1.ofLp k * v (a + b • a_1))) -/ field_simp

lemma key (h : 0 < s) (hc : 0 ≤ cos θ) (hs : 0 ≤ sin θ) {v d : Space → ℝ} (k : Fin 3) (hv : BC v) (hd : BC d) (dv : Differentiable ℝ v)
    (e : ∀ x, fderiv ℝ v x (ee k) = d x) :
    s / 2 * -sin θ * ∫ x, NN s 0 x * d x ^ 2 ≤ ∫ p, W s p * (d (R θ p).1 * ((R θ p).2 k * v p.1)) := by
  have c1 := hv.1
  --> c1 : Continuous v
  have c2 := hd.1
  --> c2 : Continuous d
  have n := W_nice h
  --> n : Nice (W s)
  have t1 := hd.tame (fun p : Space × Space => p.1)
  --> t1 : Tame fun p => d p.1
  have t2 := hd.tame (fun p : Space × Space => cos θ • p.1 + (-sin θ) • p.2)
  --> t2 : Tame fun p => d (cos θ • p.1 + -sin θ • p.2)
  have t3 := hv.tame (fun p : Space × Space => cos θ • p.1 + (-sin θ) • p.2)
  --> t3 : Tame fun p => v (cos θ • p.1 + -sin θ • p.2)
  have t4 : Tame fun p : Space × Space => p.2 k := Tame.clm ((EuclideanSpace.proj k).comp (ContinuousLinearMap.snd ℝ Space Space))
  have r1 := rot h hc (fun p => d p.1 * (p.2 k * v (cos θ • p.1 + (-sin θ) • p.2))) (by fun_prop)
  --> r1 : ∫ (p : Space × Space), W s p * (d (R θ p).1 * ((R θ p).2.ofLp k * v (cos θ • (R θ p).1 + -sin θ • (R θ p).2))) = ∫ (p : Space × Space), W s p * (d p.1 * (p.2.ofLp k * v (cos θ • p.1 + -sin θ • p.2)))
  have r2 := rot h hc (fun p => d (cos θ • p.1 + (-sin θ) • p.2) ^ 2) (by fun_prop)
  --> r2 : ∫ (p : Space × Space), W s p * d (cos θ • (R θ p).1 + -sin θ • (R θ p).2) ^ 2 = ∫ (p : Space × Space), W s p * d (cos θ • p.1 + -sin θ • p.2) ^ 2
  have r3 := W_mul (s := s) (fun x => d x ^ 2) (fun _ => 1)
  --> r3 : ∫ (p : Space × Space), W s p * (d p.1 ^ 2 * 1) = (∫ (x : Space), NN s 0 x * d x ^ 2) * ∫ (x : Space), NN s 0 x * 1
  simp only [R_inv, mul_one, NN_int h] at r1 r2 r3
  --> r1 : ∫ (p : Space × Space), W s p * (d (R θ p).1 * ((R θ p).2.ofLp k * v p.1)) = …
  --> r2 : ∫ (p : Space × Space), W s p * d p.1 ^ 2 = ∫ (p : Space × Space), W s p * d (cos θ • p.1 + -sin θ • p.2) ^ 2
  --> r3 : ∫ (p : Space × Space), W s p * d p.1 ^ 2 = ∫ (x : Space), NN s 0 x * d x ^ 2
  rw [r1, W_it h d _ (t1.mul (t4.mul t3))]
  --> ⊢ … ≤ ∫ (x : Space), NN s 0 x * d x * ∫ (y : Space), NN s 0 y * ((x, y).2.ofLp k * v (cos θ • (x, y).1 + -sin θ • (x, y).2))
  simp only [stein h k hv hd dv e, mul_left_comm _ (s / 2 * -sin θ)]
  --> ⊢ … ≤ ∫ (x : Space), s / 2 * -sin θ * (NN s 0 x * d x * ∫ (y : Space), NN s 0 y * d (cos θ • x + -sin θ • y))
  rw [integral_const_mul, ← W_it h d _ (t1.mul t2)]
  --> ⊢ … ≤ s / 2 * -sin θ * ∫ (p : Space × Space), W s p * (d p.1 * d (cos θ • p.1 + -sin θ • p.2))
  refine mul_le_mul_of_nonpos_left ?_ (by nlinarith)
  --> ⊢ ∫ (p : Space × Space), W s p * (d p.1 * d (cos θ • p.1 + -sin θ • p.2)) ≤ ∫ (x : Space), NN s 0 x * d x ^ 2
  have i1 := (n.mul (t1.pow 2)).integrable
  --> i1 : Integrable (fun x => W s x * d x.1 ^ 2) volume
  have i2 := (n.mul (t2.pow 2)).integrable
  --> i2 : Integrable (fun x => W s x * d (cos θ • x.1 + -sin θ • x.2) ^ 2) volume
  have := integral_mono ((n.mul (t1.mul t2)).integrable.const_mul 2) (i1.add i2) (fun p => by
    --> p : Space × Space
    --> ⊢ 2 * (W s p * …) ≤ ((fun x => W s x * d x.1 ^ 2) + fun x => W s x * d (cos θ • x.1 + -sin θ • x.2) ^ 2) p
    have := mul_nonneg (W_pos h p).le (sq_nonneg (d p.1 - d (cos θ • p.1 + (-sin θ) • p.2)))
    --> this : 0 ≤ W s p * (d p.1 - d (cos θ • p.1 + -sin θ • p.2)) ^ 2
    simp only [Pi.add_apply]; /-> ⊢ … ≤ W s p * d p.1 ^ 2 + W s p * d (cos θ • p.1 + -sin θ • p.2) ^ 2 -/ linarith)
  --> this : ∫ (x : Space × Space), 2 * (W s x * (d x.1 * d (cos θ • x.1 + -sin θ • x.2))) ≤ ∫ (x : Space × Space), ((fun x => W s x * d x.1 ^ 2) + fun x => W s x * d (cos θ • x.1 + -sin θ • x.2) ^ 2) x
  rw [integral_const_mul, integral_add' i1 i2] at this
  --> this : 2 * ∫ (a : Space × Space), W s a * (d a.1 * d (cos θ • a.1 + -sin θ • a.2)) ≤ (∫ (a : Space × Space), W s a * d a.1 ^ 2) + ∫ (a : Space × Space), W s a * d (cos θ • a.1 + -sin θ • a.2) ^ 2
  linarith

lemma fd_sum (L : Space →L[ℝ] ℝ) (y : Space) : L y = ∑ k, L (ee k) * y k := by
  have : y = ∑ k, y k • ee k := by ext i; /-> i : Fin 3  ⊢ y.ofLp i = (∑ k, y.ofLp k • ee k).ofLp i -/ simp [ee, Pi.single_apply]
  conv_lhs => rw [this]
  --> ⊢ L (∑ k, y.ofLp k • ee k) = ∑ k, L (ee k) * y.ofLp k
  simp [mul_comm]

lemma main0 (h : 0 < s) {v : Space → ℝ} {d : Fin 3 → Space → ℝ} (hv : BC v) (hd : ∀ k, BC (d k)) (dv : Differentiable ℝ v)
    (e : ∀ k x, fderiv ℝ v x (ee k) = d k x) :
    ∫ x, NN s 0 x * v x ^ 2 ≤ (∫ x, NN s 0 x * v x) ^ 2 + s / 2 * ∑ k, ∫ x, NN s 0 x * d k x ^ 2 := by
  have n := W_nice h
  --> n : Nice (W s)
  have t1 := hv.tame (fun p : Space × Space => p.1)
  --> t1 : Tame fun p => v p.1
  have t2 (θ) := hv.tame (fun p => (R θ p).1) (by unfold R; /-> θ : ℝ  ⊢ Continuous fun p => (cos θ • p.1 + sin θ • p.2, cos θ • p.2 - sin θ • p.1).1 -/ fun_prop)
  --> t2 : ∀ (θ : ℝ), Tame fun p => v (R θ p).1
  have t3 (θ k) := (hd k).tame (fun p => (R θ p).1) (by unfold R; /-> θ : ℝ;  k : Fin 3  ⊢ Continuous fun p => (cos θ • p.1 + sin θ • p.2, cos θ • p.2 - sin θ • p.1).1 -/ fun_prop)
  --> t3 : ∀ (θ : ℝ) (k : Fin 3), Tame fun p => d k (R θ p).1
  have t4 (θ k) : Tame fun p => (R θ p).2 k := Tame.clm ((EuclideanSpace.proj k).comp
    (cos θ • ContinuousLinearMap.snd ℝ Space Space - sin θ • ContinuousLinearMap.fst ℝ Space Space))
  have i1 (θ k) := (n.mul ((t3 θ k).mul ((t4 θ k).mul t1))).integrable
  --> i1 : ∀ (θ : ℝ) (k : Fin 3), Integrable (fun x => W s x * (d k (R θ x).1 * ((R θ x).2.ofLp k * v x.1))) volume
  have i2 (θ) := (n.mul (t1.mul (t2 θ))).integrable
  --> i2 : ∀ (θ : ℝ), Integrable (fun x => W s x * (v x.1 * v (R θ x).1)) volume
  obtain ⟨C, hC⟩ := hv.2
  --> C : ℝ;  hC : ∀ (x : Space), |v x| ≤ C
  choose D hD using fun k => (hd k).2
  --> D : Fin 3 → ℝ;  hD : ∀ (k : Fin 3) (x : Space), |d k x| ≤ D k
  have t5 : Tame fun p : Space × Space => ‖p‖ := Tame.norm
  have hder (θ) : HasDerivAt (fun θ => ∫ p, W s p * (v p.1 * v (R θ p).1))
      (∑ k, ∫ p, W s p * (d k (R θ p).1 * ((R θ p).2 k * v p.1))) θ := by
    rw [← integral_finsetSum _ fun k _ => i1 θ k]
    --> ⊢ HasDerivAt … (∫ (a : Space × Space), ∑ i, W s a * (d i (R θ a).1 * ((R θ a).2.ofLp i * v a.1))) θ
    refine (hasDerivAt_integral_of_dominated_loc_of_deriv_le (bound := fun p => ∑ k, W s p * (D k * ((1 * ‖p‖ + 1 * ‖p‖) * C)))
      (F' := fun θ p => ∑ k, W s p * (d k (R θ p).1 * ((R θ p).2 k * v p.1))) Filter.univ_mem
      (.of_forall fun θ => (i2 θ).1) (i2 θ) (integrable_finsetSum _ fun k _ => i1 θ k).1 (ae_of_all _ fun p θ _ => ?_)
      (integrable_finsetSum _ fun k _ => (n.mul (by fun_prop)).integrable) (ae_of_all _ fun p θ _ => ?_)).2
    --> p : Space × Space;  x✝ : θ ∈ Set.univ
    --> ⊢ ‖∑ k, W s p * (d k (R θ p).1 * ((R θ p).2.ofLp k * v p.1))‖ ≤ ∑ k, W s p * (D k * ((1 * ‖p‖ + 1 * ‖p‖) * C))
    · refine (norm_sum_le _ _).trans (sum_le_sum fun k _ => ?_)
      --> k : Fin 3;  x✝ : k ∈ univ
      --> ⊢ ‖W s p * (d k (R θ p).1 * ((R θ p).2.ofLp k * v p.1))‖ ≤ W s p * (D k * ((1 * ‖p‖ + 1 * ‖p‖) * C))
      simp only [norm_eq_abs, abs_mul, abs_of_pos (W_pos h p)]
      --> ⊢ W s p * (|d k (R θ p).1| * (|(R θ p).2.ofLp k| * |v p.1|)) ≤ W s p * (D k * ((1 * ‖p‖ + 1 * ‖p‖) * C))
      have := W_pos h p
      --> this : 0 < W s p
      have := (abs_nonneg _).trans (hD k 0)
      --> this : 0 ≤ D k
      gcongr
      --> ⊢ |d k (R θ p).1| ≤ D k
      · exact hD _ _
      --> ⊢ |(R θ p).2.ofLp k| ≤ 1 * ‖p‖ + 1 * ‖p‖
      · refine (PiLp.norm_apply_le (R θ p).2 k).trans ((norm_sub_le _ _).trans ?_)
        --> ⊢ ‖cos θ • p.2‖ + ‖sin θ • p.1‖ ≤ 1 * ‖p‖ + 1 * ‖p‖
        rw [norm_smul, norm_smul]
        --> ⊢ ‖cos θ‖ * ‖p.2‖ + ‖sin θ‖ * ‖p.1‖ ≤ 1 * ‖p‖ + 1 * ‖p‖
        gcongr
        --> ⊢ ‖cos θ‖ ≤ 1
        exacts [abs_cos_le_one _, norm_snd_le p, abs_sin_le_one _, norm_fst_le p]
      --> ⊢ |v p.1| ≤ C
      · exact hC _
    --> p : Space × Space;  x✝ : θ ∈ Set.univ
    --> ⊢ HasDerivAt (fun x => W s p * (v p.1 * v (R x p).1)) (∑ k, W s p * (d k (R θ p).1 * ((R θ p).2.ofLp k * v p.1))) θ
    · have := (((dv _).hasFDerivAt.comp_hasDerivAt θ (((hasDerivAt_cos θ).smul_const p.1).add
        ((hasDerivAt_sin θ).smul_const p.2))).const_mul (v p.1)).const_mul (W s p)
      --> this : HasDerivAt (fun y => W s p * (v p.1 * (v ∘ ((fun y => cos y • p.1) + fun y => sin y • p.2)) y)) (W s p * (v p.1 * (fderiv ℝ v (((fun y => cos y • p.1) + fun y => sin y • p.2) θ)) (-sin θ • p.1 + cos θ • p.2))) θ
      refine this.congr_deriv ?_
      --> ⊢ W s p * (v p.1 * (fderiv ℝ v (((fun y => cos y • p.1) + fun y => sin y • p.2) θ)) (-sin θ • p.1 + cos θ • p.2)) = ∑ k, …
      rw [fd_sum, mul_sum, mul_sum]
      --> ⊢ ∑ i, W s p * (v p.1 * (… (ee i) * (-sin θ • p.1 + cos θ • p.2).ofLp i)) = …
      refine sum_congr rfl fun k _ => ?_
      --> k : Fin 3;  x✝ : k ∈ univ  ⊢ W s p * (v p.1 * (… (ee k) * (-sin θ • p.1 + cos θ • p.2).ofLp k)) = …
      simp only [e, R]; simp only [Pi.add_apply, PiLp.add_apply, PiLp.sub_apply, PiLp.smul_apply, smul_eq_mul]; /-> ⊢ W s p * (v p.1 * (d k (cos θ • p.1 + sin θ • p.2) * (-sin θ * p.1.ofLp k + cos θ * p.2.ofLp k))) = W s p * (d k (cos θ • p.1 + sin θ • p.2) * ((cos θ * p.2.ofLp k - sin θ * p.1.ofLp k) * v p.1)) -/ ring
  have h2 (θ) := (hder θ).sub (((hasDerivAt_cos θ).const_mul (s / 2)).mul_const (∑ k, ∫ x, NN s 0 x * d k x ^ 2))
  --> h2 : ∀ (θ : ℝ), HasDerivAt ((fun θ => ∫ (p : Space × Space), W s p * (v p.1 * v (R θ p).1)) - fun y => s / 2 * cos y * ∑ k, ∫ (x : Space), NN s 0 x * d k x ^ 2) ((∑ k, ∫ (p : Space × Space), W s p * (d k (R θ p).1 * ((R θ p).2.ofLp k * v p.1))) - s / 2 * -sin θ * ∑ k, ∫ (x : Space), NN s 0 x * d k x ^ 2) θ
  obtain ⟨θ, hθ, e2⟩ := exists_hasDerivAt_eq_slope _ _ pi_div_two_pos (fun θ _ => (h2 θ).continuousAt.continuousWithinAt) (fun θ _ => h2 θ)
  --> θ : ℝ;  hθ : θ ∈ Set.Ioo 0 (π / 2)
  have h3 := sum_le_sum fun k (_ : k ∈ univ) => key (θ := θ) h (cos_nonneg_of_mem_Icc ⟨by linarith [hθ.1, pi_pos], hθ.2.le⟩)
    (sin_nonneg_of_nonneg_of_le_pi hθ.1.le (by linarith [hθ.2, pi_pos])) k hv (hd k) dv (e k)
  --> h3 : ∑ i, s / 2 * -sin θ * ∫ (x : Space), NN s 0 x * d i x ^ 2 ≤ ∑ i, ∫ (p : Space × Space), W s p * (d i (R θ p).1 * ((R θ p).2.ofLp i * v p.1))
  rw [← mul_sum, ← sub_nonneg, e2, le_div_iff₀ (by linarith [pi_pos])] at h3
  --> h3 : 0 * (π / 2 - 0) ≤ ((fun θ => ∫ (p : Space × Space), W s p * (v p.1 * v (R θ p).1)) - fun y => s / 2 * cos y * ∑ k, ∫ (x : Space), NN s 0 x * d k x ^ 2) (π / 2) - ((fun θ => ∫ (p : Space × Space), W s p * (v p.1 * v (R θ p).1)) - fun y => s / 2 * cos y * ∑ k, ∫ (x : Space), NN s 0 x * d k x ^ 2) 0
  have r3 := W_mul (s := s) (fun x => v x ^ 2) (fun _ => 1)
  --> r3 : ∫ (p : Space × Space), W s p * (v p.1 ^ 2 * 1) = (∫ (x : Space), NN s 0 x * v x ^ 2) * ∫ (x : Space), NN s 0 x * 1
  simp only [mul_one, NN_int h] at r3
  --> r3 : ∫ (p : Space × Space), W s p * v p.1 ^ 2 = ∫ (x : Space), NN s 0 x * v x ^ 2
  simp only [Pi.sub_apply, R, cos_pi_div_two, sin_pi_div_two, cos_zero, sin_zero, zero_smul, one_smul, zero_add, add_zero, W_mul, ← sq, r3] at h3
  --> h3 : 0 * (π / 2 - 0) ≤ ((∫ (x : Space), NN s 0 x * v x) ^ 2 - s / 2 * 0 * …) - ((∫ (x : Space), NN s 0 x * v x ^ 2) - s / 2 * 1 * …)
  linarith
end Poin

lemma Ga.poin (g : Ga) (u : SS Space) :
    ∫ x, ev g.N x * ev (toN u) x ^ 2 ≤ (ip g.N (toN u)) ^ 2 + g.s / 2 * ∑ k, ∫ x, ev g.N x * ev (dN (ee k) u) x ^ 2 := by
  have b (f : NS Space) : Poin.BC fun x => ev f (x + g.c) := by
    have n : Nice (ev f) := by fun_prop
    obtain ⟨C, _, h⟩ := n.bdd
    --> C : ℝ;  left✝ : 0 ≤ C;  h : ∀ (x : Space), |ev f x| ≤ C
    exact ⟨n.1.comp (by fun_prop), C, fun x => h _⟩
  have := Poin.main0 g.pos (b (toN u)) (fun k => b (dN (ee k) u)) ((toN_sm u).diff.comp (by fun_prop))
    (fun k x => by rw [ev_dN, fderiv_comp_add_right])
  --> this : ∫ (x : Space), NN g.s 0 x * ev (toN u) (x + g.c) ^ 2 ≤ (∫ (x : Space), NN g.s 0 x * ev (toN u) (x + g.c)) ^ 2 + g.s / 2 * ∑ k, ∫ (x : Space), NN g.s 0 x * ev ((dN (ee k)) u) (x + g.c) ^ 2
  have e (f : Space → ℝ) : ∫ x, ev g.N x * f x = ∫ x, NN g.s 0 x * f (x + g.c) := by
    rw [← integral_add_right_eq_self _ g.c]
    --> ⊢ ∫ (x : Space), ev g.N (x + g.c) * f (x + g.c) ∂volume = ∫ (x : Space), NN g.s 0 x * f (x + g.c)
    simp [Ga.ev_N, NN]
  simpa only [ip_def, e] using this
end

noncomputable section
open MeasureTheory Real Finset
namespace Ga
variable (g h : Ga) {S σ : ℝ}

def sh (σ : ℝ) : Ga := ⟨g.s + |σ|, g.x, g.y, g.z, add_pos_of_pos_of_nonneg g.pos (abs_nonneg _)⟩

lemma sh_cont : Continuous fun p : Space × ℝ => ev (g.sh p.2).N p.1 := by
  have := g.pos
  --> this : 0 < g.s
  simp only [ev_N, NN, nn]
  --> ⊢ Continuous fun p => rexp (-‖p.1 - (g.sh p.2).c‖ ^ 2 / (g.sh p.2).s) / (π * (g.sh p.2).s * √(π * (g.sh p.2).s))
  show Continuous fun p : Space × ℝ => exp (-‖p.1 - g.c‖ ^ 2 / (g.s + |p.2|)) / (π * (g.s + |p.2|) * √(π * (g.s + |p.2|)))
  fun_prop (disch := intros; positivity)

lemma sh_le (hS : 0 ≤ S) : ∃ b : Space → ℝ, Nice b ∧ ∀ σ ∈ Set.Ioc 0 S, ∀ x, |ev (g.sh σ).N x| ≤ b x := by
  have := g.pos
  --> this : 0 < g.s
  refine ⟨fun x => NN (g.s + S) g.c x * (π * (g.s + S) * √(π * (g.s + S)) / (π * g.s * √(π * g.s))),
    (NN_nice (by positivity) _).mul (by fun_prop), fun σ ⟨h1, h2⟩ x => ?_⟩
  --> σ : ℝ;  x✝ : σ ∈ Set.Ioc 0 S;  x : Space;  h1 : 0 < σ;  h2 : σ ≤ S
  --> ⊢ |ev (g.sh σ).N x| ≤ (fun x => NN (g.s + S) g.c x * (π * (g.s + S) * √(π * (g.s + S)) / (π * g.s * √(π * g.s)))) x
  rw [abs_of_pos (ev_pos _ _), ev_N]
  --> ⊢ NN (g.sh σ).s (g.sh σ).c x ≤ …
  show NN (g.s + |σ|) g.c x ≤ _
  --> ⊢ NN (g.s + |σ|) g.c x ≤ …
  simp only [NN, nn, abs_of_pos h1]
  --> ⊢ rexp (-‖x - g.c‖ ^ 2 / (g.s + σ)) / (π * (g.s + σ) * √(π * (g.s + σ))) ≤ rexp (-‖x - g.c‖ ^ 2 / (g.s + S)) / (π * (g.s + S) * √(π * (g.s + S))) * …
  rw [div_mul_div_cancel₀ (by positivity), neg_div, neg_div]
  --> ⊢ rexp (-(‖x - g.c‖ ^ 2 / (g.s + σ))) / (π * (g.s + σ) * √(π * (g.s + σ))) ≤ rexp (-(‖x - g.c‖ ^ 2 / (g.s + S))) / (π * g.s * √(π * g.s))
  gcongr <;> linarith

lemma fam (hS : 0 ≤ S) (P : Space → ℝ → ℝ) (hP : Continuous fun p : Space × ℝ => P p.1 p.2) (t : Space → ℝ) (ht : Tame t)
    (hb : ∀ x σ, |P x σ| ≤ t x) : Nice (fun x => ∫ σ in 0..S, P x σ * ev (g.sh σ).N x) ∧ ∀ f : NS Space,
    IntervalIntegrable (fun σ => ∫ x, P x σ * ev (g.sh σ).N x * ev f x) volume 0 S ∧
    ∫ x, (∫ σ in 0..S, P x σ * ev (g.sh σ).N x) * ev f x = ∫ σ in 0..S, ∫ x, P x σ * ev (g.sh σ).N x * ev f x := by
  obtain ⟨b, nb, hb2⟩ := g.sh_le hS
  --> b : Space → ℝ;  nb : Nice b;  hb2 : ∀ σ ∈ Set.Ioc 0 S, ∀ (x : Space), |ev (g.sh σ).N x| ≤ b x
  have hc : Continuous fun p : Space × ℝ => P p.1 p.2 * ev (g.sh p.2).N p.1 := hP.mul g.sh_cont
  have bd : ∀ x, ∀ σ ∈ Set.Ioc 0 S, ‖P x σ * ev (g.sh σ).N x‖ ≤ b x * t x := fun x σ hσ => by
    --> x : Space;  σ : ℝ;  hσ : σ ∈ Set.Ioc 0 S  ⊢ ‖P x σ * ev (g.sh σ).N x‖ ≤ b x * t x
    rw [norm_mul, mul_comm]
    --> ⊢ ‖ev (g.sh σ).N x‖ * ‖P x σ‖ ≤ b x * t x
    exact mul_le_mul (hb2 σ hσ x) (hb x σ) (abs_nonneg _) ((abs_nonneg _).trans (hb2 σ hσ x))
  refine ⟨Nice.mono (g := fun x => b x * t x * |S - 0|) ((nb.mul ht).mul (by fun_prop))
    (intervalIntegral.continuous_parametric_intervalIntegral_of_continuous' hc _ _)
    fun x => intervalIntegral.norm_integral_le_of_norm_le_const (by rw [Set.uIoc_of_le hS]; exact bd x), fun f => ?_⟩
  --> f : ↥(NS Space)
  have nf : Nice (ev f) := by fun_prop
  have I : Integrable (fun p : Space × ℝ => P p.1 p.2 * ev (g.sh p.2).N p.1 * ev f p.1) (volume.prod (volume.restrict (Set.Ioc 0 S))) := by
    refine (((nb.mul ht).mul nf.abs.tame).integrable.comp_fst _).mono' (hc.mul (nf.1.comp continuous_fst)).aestronglyMeasurable ?_
    --> ⊢ ∀ᵐ (a : Space × ℝ) ∂volume.prod (volume.restrict (Set.Ioc 0 S)), ‖P a.1 a.2 * ev (g.sh a.2).N a.1 * ev f a.1‖ ≤ b a.1 * t a.1 * |ev f a.1|
    filter_upwards [Measure.quasiMeasurePreserving_snd.ae (ae_restrict_mem (μ := volume) (measurableSet_Ioc (a := 0) (b := S)))] with p hp
    --> p : Space × ℝ;  hp : p.2 ∈ Set.Ioc 0 S
    --> ⊢ ‖P p.1 p.2 * ev (g.sh p.2).N p.1 * ev f p.1‖ ≤ b p.1 * t p.1 * |ev f p.1|
    rw [norm_mul]
    --> ⊢ ‖P p.1 p.2 * ev (g.sh p.2).N p.1‖ * ‖ev f p.1‖ ≤ b p.1 * t p.1 * |ev f p.1|
    exact mul_le_mul_of_nonneg_right (bd _ _ hp) (abs_nonneg _)
  refine ⟨(intervalIntegrable_iff_integrableOn_Ioc_of_le hS).2 I.integral_prod_right, ?_⟩
  --> ⊢ ∫ (x : Space), (∫ (σ : ℝ) in 0..S, P x σ * ev (g.sh σ).N x) * ev f x = ∫ (σ : ℝ) in 0..S, ∫ (x : Space), P x σ * ev (g.sh σ).N x * ev f x
  simp only [intervalIntegral.integral_of_le hS, ← integral_mul_const]
  --> ⊢ ∫ (x : Space), ∫ (a : ℝ) in Set.Ioc 0 S, P x a * ev (g.sh a).N x * ev f x ∂volume = ∫ (σ : ℝ) in Set.Ioc 0 S, … ∂volume
  exact integral_integral_swap I

lemma kin_eq (u : SS Space) : kin g.S u = ∫ x, (6 / g.s - 4 * ‖x - g.c‖ ^ 2 / g.s ^ 2) * ev g.N x * ev (toN u) x := by
  have n := NN_nice g.pos g.c
  --> n : Nice (NN g.s g.c)
  have n1 (k) : Nice fun x : Space => NN g.s g.c x * (-2 / g.s + 4 / g.s ^ 2 * (x k - g.c k) ^ 2) := by
    have := Tame.coord k
    --> this : Tame fun x => x.ofLp k
    exact n.mul (by fun_prop)
  have nu : Nice (ev (toN u)) := by fun_prop
  have e (k) : ip (dN (ee k) g.S) (dN (ee k) u) = -∫ x, ev (toN u) x * (NN g.s g.c x * (-2 / g.s + 4 / g.s ^ 2 * (x k - g.c k) ^ 2)) := by
    have d (x : Space) : HasFDerivAt (ev (dN (ee k) g.S)) _ x := ((((EuclideanSpace.proj (𝕜 := ℝ) k).hasFDerivAt.sub_const (g.c k)).const_mul (-2 / g.s)).mul
      (NN_diff g.s g.c x).hasFDerivAt).congr_of_eventuallyEq (.of_forall fun y => by rw [ev_d, ev_N]; /-> x : Space;  y : EuclideanSpace ℝ (Fin 3)  ⊢ -2 / g.s * (y.ofLp k - g.c.ofLp k) * NN g.s g.c y = ((fun y => -2 / g.s * ((EuclideanSpace.proj k) y - g.c.ofLp k)) * NN g.s g.c) y -/ rfl)
    --> d : ∀ (x : Space), HasFDerivAt (ev ((dN (ee k)) g.S)) ((-2 / g.s * ((EuclideanSpace.proj k) x - g.c.ofLp k)) • fderiv ℝ (NN g.s g.c) x + NN g.s g.c x • (-2 / g.s) • EuclideanSpace.proj k) x
    rw [ibp (ee k) (f' := ev (dN (ee k) u)) (g := ev (dN (ee k) g.S)) nu (by fun_prop) (by fun_prop) (n1 k).tame (toN_sm u).diff
      (fun x => (d x).differentiableAt) (fun x => by rw [ev_dN]) (fun x => by
        --> x : Space  ⊢ (fderiv ℝ (ev ((dN (ee k)) g.S)) x) (ee k) = NN g.s g.c x * …
        rw [(d x).fderiv]; simp [NN_fde]; simp [ee]; ring), neg_neg, ip_comm, ip_def]
  simp only [kin_def, e]
  --> ⊢ ∑ x, -∫ (x_1 : Space), ev (toN u) x_1 * (NN g.s g.c x_1 * (-2 / g.s + 4 / g.s ^ 2 * (x_1.ofLp x - g.c.ofLp x) ^ 2)) = …
  rw [sum_neg_distrib, ← integral_finsetSum _ fun k _ => (nu.mul (n1 k).tame).integrable, ← integral_neg]
  --> ⊢ ∫ (a : Space), -∑ i, ev (toN u) a * (NN g.s g.c a * (-2 / g.s + 4 / g.s ^ 2 * (a.ofLp i - g.c.ofLp i) ^ 2)) = …
  congr 1; ext x
  --> x : Space
  --> ⊢ -∑ i, ev (toN u) x * (NN g.s g.c x * (-2 / g.s + 4 / g.s ^ 2 * (x.ofLp i - g.c.ofLp i) ^ 2)) = …
  simp only [Fin.sum_univ_three, nsq, ev_N, PiLp.sub_apply]; /-> ⊢ -(ev (toN u) x * (NN g.s g.c x * (-2 / g.s + 4 / g.s ^ 2 * (x.ofLp 0 - g.c.ofLp 0) ^ 2)) + ev (toN u) x * (NN g.s g.c x * (-2 / g.s + 4 / g.s ^ 2 * (x.ofLp 1 - g.c.ofLp 1) ^ 2)) + ev (toN u) x * (NN g.s g.c x * (-2 / g.s + 4 / g.s ^ 2 * (x.ofLp 2 - g.c.ofLp 2) ^ 2))) = (6 / g.s - 4 * ((x.ofLp 0 - g.c.ofLp 0) ^ 2 + (x.ofLp 1 - g.c.ofLp 1) ^ 2 + (x.ofLp 2 - g.c.ofLp 2) ^ 2) / g.s ^ 2) * NN g.s g.c x * ev (toN u) x -/ ring

lemma int_kin (hS : 0 ≤ S) (u : SS Space) : ∫ σ in 0..S, kin (g.sh σ).S u = 4 * (ip g.N (toN u) - ip (g.sh S).N (toN u)) := by
  have := g.pos
  --> this : 0 < g.s
  have t := Tame.dist g.c
  --> t : Tame fun x => ‖x - g.c‖
  simp only [kin_eq]
  --> ⊢ ∫ (σ : ℝ) in 0..S, ∫ (x : Space), (6 / (g.sh σ).s - 4 * ‖x - (g.sh σ).c‖ ^ 2 / (g.sh σ).s ^ 2) * ev (g.sh σ).N x * ev (toN u) x = …
  refine (((g.fam hS (fun x σ => 6 / (g.s + |σ|) - 4 * ‖x - g.c‖ ^ 2 / (g.s + |σ|) ^ 2) (by fun_prop (disch := intros; positivity))
    (fun x => 6 / g.s + 4 * ‖x - g.c‖ ^ 2 / g.s ^ 2) (Tame.add (by fun_prop) ((Tame.mul (by fun_prop) (t.pow 2)).mul (by fun_prop))) fun x σ => ?_).2 (toN u)).2).symm.trans ?_
  --> x : Space;  σ : ℝ
  --> ⊢ |6 / (g.s + |σ|) - 4 * ‖x - g.c‖ ^ 2 / (g.s + |σ|) ^ 2| ≤ 6 / g.s + 4 * ‖x - g.c‖ ^ 2 / g.s ^ 2
  · refine (abs_sub _ _).trans (add_le_add ?_ ?_) <;> rw [abs_of_nonneg (by positivity)] <;> gcongr <;> linarith [abs_nonneg σ]
  --> ⊢ ∫ (x : Space), (∫ (σ : ℝ) in 0..S, (6 / (g.s + |σ|) - 4 * ‖x - g.c‖ ^ 2 / (g.s + |σ|) ^ 2) * ev (g.sh σ).N x) * ev (toN u) x = …
  rw [← LinearMap.sub_apply, ← map_sub, ip_def, ← integral_const_mul]
  --> ⊢ … = ∫ (a : Space), 4 * (ev (g.N - (g.sh S).N) a * ev (toN u) a)
  congr 1; ext x
  --> x : Space  ⊢ … = 4 * (ev (g.N - (g.sh S).N) x * ev (toN u) x)
  rw [← mul_assoc]; congr 1
  --> ⊢ ∫ (σ : ℝ) in 0..S, … = 4 * ev (g.N - (g.sh S).N) x
  rw [intervalIntegral.integral_eq_sub_of_hasDerivAt (f := fun σ => -4 * nn (g.s + σ) (‖x - g.c‖ ^ 2))]
  --> ⊢ -4 * nn (g.s + S) (‖x - g.c‖ ^ 2) - -4 * nn (g.s + 0) (‖x - g.c‖ ^ 2) = 4 * ev (g.N - (g.sh S).N) x
  · simp only [ev_sub, ev_N, NN, add_zero]
    --> ⊢ -4 * nn (g.s + S) (‖x - g.c‖ ^ 2) - -4 * nn g.s (‖x - g.c‖ ^ 2) = 4 * (nn g.s (‖x - g.c‖ ^ 2) - nn (g.sh S).s (‖x - (g.sh S).c‖ ^ 2))
    show _ = 4 * (_ - nn (g.s + |S|) (‖x - g.c‖ ^ 2))
    --> ⊢ … = 4 * (nn g.s (‖x - g.c‖ ^ 2) - nn (g.s + |S|) (‖x - g.c‖ ^ 2))
    rw [abs_of_nonneg hS]; /-> ⊢ … = 4 * (nn g.s (‖x - g.c‖ ^ 2) - nn (g.s + S) (‖x - g.c‖ ^ 2)) -/ ring
  --> ⊢ ∀ x_1 ∈ Set.uIcc 0 S, HasDerivAt (fun σ => -4 * nn (g.s + σ) (‖x - g.c‖ ^ 2)) ((6 / (g.s + |x_1|) - 4 * ‖x - g.c‖ ^ 2 / (g.s + |x_1|) ^ 2) * ev (g.sh x_1).N x) x_1
  · rw [Set.uIcc_of_le hS]
    --> ⊢ ∀ x_1 ∈ Set.Icc 0 S, …
    rintro σ ⟨h1, -⟩
    --> σ : ℝ;  h1 : 0 ≤ σ
    --> ⊢ HasDerivAt … ((6 / (g.s + |σ|) - 4 * ‖x - g.c‖ ^ 2 / (g.s + |σ|) ^ 2) * ev (g.sh σ).N x) σ
    refine (((nn_deriv (by positivity) _).comp_const_add g.s σ).const_mul (-4)).congr_deriv ?_
    --> ⊢ -4 * (-kn (g.s + σ) (‖x - g.c‖ ^ 2) / 4) = … * ev (g.sh σ).N x
    rw [ev_N]
    --> ⊢ … = … * NN (g.sh σ).s (g.sh σ).c x
    show _ = _ * nn (g.s + |σ|) (‖x - g.c‖ ^ 2)
    --> ⊢ … = … * nn (g.s + |σ|) (‖x - g.c‖ ^ 2)
    rw [abs_of_nonneg h1, kn]; /-> ⊢ -4 * (-((6 / (g.s + σ) - 4 * ‖x - g.c‖ ^ 2 / (g.s + σ) ^ 2) * nn (g.s + σ) (‖x - g.c‖ ^ 2)) / 4) = (6 / (g.s + σ) - 4 * ‖x - g.c‖ ^ 2 / (g.s + σ) ^ 2) * nn (g.s + σ) (‖x - g.c‖ ^ 2) -/ ring
  --> ⊢ IntervalIntegrable (fun σ => …) volume 0 S
  · exact (Continuous.mul (by fun_prop (disch := intros; positivity)) (g.sh_cont.comp (Continuous.prodMk_right x))).intervalIntegrable _ _

lemma exA (hS : 0 ≤ S) : ∃ A : Fin 3 → NS Space, ∀ f : Fin 3 → NS Space,
    ∑ k, ip (A k) (f k) = ∫ σ in 0..S, ∑ k, ip (dN (ee k) (g.sh σ).S) (f k) := by
  have := g.pos
  --> this : 0 < g.s
  have F (k : Fin 3) := g.fam hS (fun x σ => -2 / (g.s + |σ|) * (x k - g.c k)) (by fun_prop (disch := intros; /-> k : Fin 3;  x✝ : Space × ℝ  ⊢ g.s + |x✝.2| ≠ 0 -/ positivity))
    (fun x => 2 / g.s * ‖x - g.c‖) (Tame.mul (by fun_prop) (Tame.dist g.c)) fun x σ => by
      --> k : Fin 3;  x : Space;  σ : ℝ  ⊢ |-2 / (g.s + |σ|) * (x.ofLp k - g.c.ofLp k)| ≤ 2 / g.s * ‖x - g.c‖
      rw [abs_mul, neg_div, abs_neg, abs_of_nonneg (by positivity)]
      --> ⊢ 2 / (g.s + |σ|) * |x.ofLp k - g.c.ofLp k| ≤ 2 / g.s * ‖x - g.c‖
      gcongr
      --> ⊢ g.s ≤ g.s + |σ|
      · linarith [abs_nonneg σ]
      --> ⊢ |x.ofLp k - g.c.ofLp k| ≤ ‖x - g.c‖
      · exact PiLp.norm_apply_le (x - g.c) k
  refine ⟨fun k => mkN _ (F k).1, fun f => ?_⟩
  --> f : Fin 3 → ↥(NS Space)
  --> ⊢ ∑ k, (ip ((fun k => mkN (fun x => ∫ (σ : ℝ) in 0..S, -2 / (g.s + |σ|) * (x.ofLp k - g.c.ofLp k) * ev (g.sh σ).N x) ⋯) k)) (f k) = …
  simp only [ip_def, ev_d, ev_mkN]
  --> ⊢ ∑ k, ∫ (x : Space), (∫ (σ : ℝ) in 0..S, …) * ev (f k) x = ∫ (σ : ℝ) in 0..S, ∑ k, ∫ (x : Space), -2 / (g.sh σ).s * (x.ofLp k - (g.sh σ).c.ofLp k) * ev (g.sh σ).N x * ev (f k) x
  exact (sum_congr rfl fun k _ => ((F k).2 (f k)).2).trans (intervalIntegral.integral_finsetSum fun k _ => ((F k).2 (f k)).1).symm

lemma int_nn {s : ℝ} (hs : 0 < s) (hS : 0 ≤ S) (D : ℝ) : ∫ σ in 0..S, 4 * (nn (s + |σ|) D - nn (s + S + |σ|) D) =
    4 * (cb s D - 2 * cb (s + S) D + cb (s + S + S) D) := by
  rw [intervalIntegral.integral_eq_sub_of_hasDerivAt (f := fun σ => -4 * (cb (s + σ) D - cb (s + S + σ) D))]
  --> ⊢ -4 * (cb (s + S) D - cb (s + S + S) D) - -4 * (cb (s + 0) D - cb (s + S + 0) D) = …
  · simp only [add_zero]; /-> ⊢ … - -4 * (cb s D - cb (s + S) D) = … -/ ring
  --> ⊢ ∀ x ∈ Set.uIcc 0 S, HasDerivAt (fun σ => -4 * (cb (s + σ) D - cb (s + S + σ) D)) (4 * (nn (s + |x|) D - nn (s + S + |x|) D)) x
  · rw [Set.uIcc_of_le hS]
    --> ⊢ ∀ x ∈ Set.Icc 0 S, …
    rintro σ ⟨h1, -⟩
    --> σ : ℝ;  h1 : 0 ≤ σ
    --> ⊢ HasDerivAt (fun σ => -4 * (cb (s + σ) D - cb (s + S + σ) D)) (4 * (nn (s + |σ|) D - nn (s + S + |σ|) D)) σ
    refine ((((cb_deriv (by positivity) _).comp_const_add s σ).sub ((cb_deriv (by positivity) _).comp_const_add (s + S) σ)).const_mul (-4)).congr_deriv ?_
    --> ⊢ -4 * (-nn (s + σ) D - -nn (s + S + σ) D) = 4 * (nn (s + |σ|) D - nn (s + S + |σ|) D)
    rw [abs_of_nonneg h1]; /-> ⊢ -4 * (-nn (s + σ) D - -nn (s + S + σ) D) = 4 * (nn (s + σ) D - nn (s + S + σ) D) -/ ring
  --> ⊢ IntervalIntegrable (fun σ => 4 * (nn (s + |σ|) D - nn (s + S + |σ|) D)) volume 0 S
  · refine Continuous.intervalIntegrable ?_ _ _
    --> ⊢ Continuous fun σ => 4 * (nn (s + |σ|) D - nn (s + S + |σ|) D)
    unfold nn
    --> ⊢ Continuous fun σ => 4 * (rexp (-D / (s + |σ|)) / (π * (s + |σ|) * √(π * (s + |σ|))) - rexp (-D / (s + S + |σ|)) / (π * (s + S + |σ|) * √(π * (s + S + |σ|))))
    fun_prop (disch := intros; positivity)

open Filter Topology in
lemma sh_lim (f : NS Space) : Tendsto (fun S => ip (g.sh S).N f) atTop (𝓝 0) := by
  have nf : Nice (ev f) := by fun_prop
  have t : Tendsto (fun S => π * (g.s + |S|)) atTop atTop := (tendsto_atTop_add_const_left _ _ tendsto_abs_atTop_atTop).const_mul_atTop pi_pos
  have t2 := ((t.atTop_mul_atTop₀ (tendsto_sqrt_atTop.comp t)).const_div_atTop 1).mul_const (∫ x, |ev f x|)
  --> t2 : Tendsto (fun x => 1 / (π * (g.s + |x|) * ((fun x => √x) ∘ fun S => π * (g.s + |S|)) x) * ∫ (x : Space), |ev f x|) atTop (𝓝 (0 * ∫ (x : Space), |ev f x|))
  rw [zero_mul] at t2
  --> t2 : Tendsto … atTop (𝓝 0)
  refine squeeze_zero_norm (fun S => ?_) t2
  --> S : ℝ
  --> ⊢ ‖(ip (g.sh S).N) f‖ ≤ 1 / (π * (g.s + |S|) * ((fun x => √x) ∘ fun S => π * (g.s + |S|)) S) * ∫ (x : Space), |ev f x|
  rw [ip_def, ← integral_const_mul]
  --> ⊢ ‖∫ (x : Space), ev (g.sh S).N x * ev f x‖ ≤ ∫ (a : Space), … * |ev f a|
  refine norm_integral_le_of_norm_le (nf.abs.integrable.const_mul _) (ae_of_all _ fun x => ?_)
  --> x : Space
  --> ⊢ ‖ev (g.sh S).N x * ev f x‖ ≤ 1 / (π * (g.s + |S|) * ((fun x => √x) ∘ fun S => π * (g.s + |S|)) S) * |ev f x|
  rw [norm_mul, norm_of_nonneg (ev_pos _ _).le, ev_N]
  --> ⊢ NN (g.sh S).s (g.sh S).c x * ‖ev f x‖ ≤ …
  exact mul_le_mul_of_nonneg_right (nn_le (g.sh S).pos (sq_nonneg _)) (abs_nonneg _)

open Filter Topology in
lemma dual {ι : Type} (I : Finset ι) (g : ι → Ga) (r : ι → ℝ) (u : SS Space) :
    2 * ∑ i ∈ I, r i * ip (g i).N (toN u) ≤ kin u u + (∑ i ∈ I, ∑ j ∈ I, r i * r j * (g i).co (g j)) / 4 := by
  have t1 := (tendsto_finsetSum I fun i _ => (((g i).sh_lim (toN u)).const_sub (ip (g i).N (toN u))).const_mul (r i)).const_mul 2
  --> t1 : Tendsto (fun x => 2 * ∑ c ∈ I, r c * ((ip (g c).N) (toN u) - (ip ((g c).sh x).N) (toN u))) atTop (𝓝 (2 * ∑ c ∈ I, r c * ((ip (g c).N) (toN u) - 0)))
  have t0 (s D : ℝ) : Tendsto (fun S => cb s D - 2 * cb (s + S) D + cb (s + S + S) D) atTop (𝓝 (cb s D)) := by
    have a : Tendsto (fun S => s + S) atTop atTop := tendsto_atTop_add_const_left _ _ tendsto_id
    simpa using ((((cb_lim D).comp a).const_mul 2).const_sub (cb s D)).add ((cb_lim D).comp (a.atTop_add_atTop tendsto_id))
  have t2 := ((tendsto_finsetSum I fun i _ => tendsto_finsetSum I fun j _ =>
    (t0 ((g i).s + (g j).s) ((g i).d2 (g j))).const_mul (r i * r j)).div_const 4).const_add (kin u u)
  --> t2 : Tendsto (fun x => (kin u) u + (∑ c ∈ I, ∑ c_1 ∈ I, r c * r c_1 * (cb ((g c).s + (g c_1).s) ((g c).d2 (g c_1)) - 2 * cb ((g c).s + (g c_1).s + x) ((g c).d2 (g c_1)) + cb ((g c).s + (g c_1).s + x + x) ((g c).d2 (g c_1)))) / 4) atTop (𝓝 ((kin u) u + (∑ c ∈ I, ∑ c_1 ∈ I, r c * r c_1 * cb ((g c).s + (g c_1).s) ((g c).d2 (g c_1))) / 4))
  simp only [sub_zero] at t1
  --> t1 : Tendsto … atTop (𝓝 (2 * ∑ x ∈ I, r x * (ip (g x).N) (toN u)))
  refine le_of_tendsto_of_tendsto t1 t2 ?_
  --> ⊢ (fun x => 2 * ∑ c ∈ I, r c * ((ip (g c).N) (toN u) - (ip ((g c).sh x).N) (toN u))) ≤ᶠ[atTop] fun x => (kin u) u + (∑ c ∈ I, ∑ c_1 ∈ I, r c * r c_1 * (cb ((g c).s + (g c_1).s) ((g c).d2 (g c_1)) - 2 * cb ((g c).s + (g c_1).s + x) ((g c).d2 (g c_1)) + cb ((g c).s + (g c_1).s + x + x) ((g c).d2 (g c_1)))) / 4
  filter_upwards [eventually_ge_atTop 0] with S hS
  --> S : ℝ;  hS : 0 ≤ S
  --> ⊢ 2 * ∑ c ∈ I, r c * ((ip (g c).N) (toN u) - (ip ((g c).sh S).N) (toN u)) ≤ (kin u) u + (∑ c ∈ I, ∑ c_1 ∈ I, r c * r c_1 * (… - 2 * cb ((g c).s + (g c_1).s + S) ((g c).d2 (g c_1)) + cb ((g c).s + (g c_1).s + S + S) ((g c).d2 (g c_1)))) / 4
  choose A hA using fun i => (g i).exA hS
  --> A : ι → Fin 3 → ↥(NS Space)
  --> hA : ∀ (i : ι) (f : Fin 3 → ↥(NS Space)), ∑ k, (ip (A i k)) (f k) = ∫ (σ : ℝ) in 0..S, ∑ k, (ip ((dN (ee k)) ((g i).sh σ).S)) (f k)
  have h1 (i) (u : SS Space) : ∑ k, ip (A i k) (dN (ee k) u) = 4 * (ip (g i).N (toN u) - ip ((g i).sh S).N (toN u)) := by
    rw [hA, ← int_kin _ hS]; /-> ⊢ ∫ (σ : ℝ) in 0..S, ∑ k, (ip ((dN (ee k)) ((g i).sh σ).S)) ((dN (ee k)) u) = ∫ (σ : ℝ) in 0..S, (kin ((g i).sh σ).S) u -/ simp only [kin_def]
  have h2 (i j) := int_nn (add_pos (g i).pos (g j).pos) hS ((g i).d2 (g j))
  --> h2 : ∀ (i j : ι), ∫ (σ : ℝ) in 0..S, 4 * (nn ((g i).s + (g j).s + |σ|) ((g i).d2 (g j)) - nn ((g i).s + (g j).s + S + |σ|) ((g i).d2 (g j))) = 4 * (cb ((g i).s + (g j).s) ((g i).d2 (g j)) - 2 * cb ((g i).s + (g j).s + S) ((g i).d2 (g j)) + cb ((g i).s + (g j).s + S + S) ((g i).d2 (g j)))
  have h3 (i j) : ∑ k, ip (A j k) (A i k) = _ := Eq.trans (by
    --> i j : ι
    --> ⊢ ∑ k, (ip (A j k)) (A i k) = ∫ (σ : ℝ) in 0..S, 4 * (nn ((g i).s + (g j).s + |σ|) ((g i).d2 (g j)) - nn ((g i).s + (g j).s + S + |σ|) ((g i).d2 (g j)))
    rw [hA]; congr 1; ext σ
    --> σ : ℝ  ⊢ ∑ k, (ip ((dN (ee k)) ((g j).sh σ).S)) (A i k) = …
    simp only [ip_comm _ (A i _), h1, toN_S, ip_N, ov, sh, d2, abs_of_nonneg hS]
    congr 3 <;> ring) (h2 i j)
  --> h3 : ∀ (i j : ι), ∑ k, (ip (A j k)) (A i k) = 4 * (cb ((g i).s + (g j).s) ((g i).d2 (g j)) - 2 * cb ((g i).s + (g j).s + S) ((g i).d2 (g j)) + cb ((g i).s + (g j).s + S + S) ((g i).d2 (g j)))
  have p := sum_nonneg fun k (_ : k ∈ univ) => ip_nonneg ((4 : ℝ) • dN (ee k) u - ∑ i ∈ I, r i • A i k)
  --> p : 0 ≤ ∑ i, (ip (4 • (dN (ee i)) u - ∑ i_1 ∈ I, r i_1 • A i_1 i)) (4 • (dN (ee i)) u - ∑ i_1 ∈ I, r i_1 • A i_1 i)
  have e1 : ∑ k, ip (∑ i ∈ I, r i • A i k) (dN (ee k) u) = ∑ i ∈ I, r i * ∑ k, ip (A i k) (dN (ee k) u) := by
    simp only [map_sum, LinearMap.sum_apply, map_smul, LinearMap.smul_apply, smul_eq_mul, mul_sum]
    --> ⊢ ∑ x, ∑ x_1 ∈ I, r x_1 * (ip (A x_1 x)) ((dN (ee x)) u) = ∑ x ∈ I, ∑ i, r x * (ip (A x i)) ((dN (ee i)) u)
    exact sum_comm
  have e2 : ∑ k, ip (∑ i ∈ I, r i • A i k) (∑ i ∈ I, r i • A i k) = ∑ i ∈ I, ∑ j ∈ I, r i * r j * ∑ k, ip (A j k) (A i k) := by
    simp only [map_sum, LinearMap.sum_apply, map_smul, LinearMap.smul_apply, smul_eq_mul, mul_sum, mul_assoc]
    --> ⊢ ∑ x, ∑ x_1 ∈ I, ∑ i ∈ I, r x_1 * (r i * (ip (A i x)) (A x_1 x)) = ∑ x ∈ I, ∑ x_1 ∈ I, ∑ x_2, r x * (r x_1 * (ip (A x_1 x_2)) (A x x_2))
    rw [sum_comm]; /-> ⊢ ∑ y ∈ I, ∑ x, ∑ i ∈ I, r y * (r i * (ip (A i x)) (A y x)) = … -/ exact sum_congr rfl fun _ _ => sum_comm
  simp only [h1, h3, mul_left_comm _ (4 : ℝ), ← mul_sum] at e1 e2
  --> e1 : … = 4 * ∑ i ∈ I, r i * ((ip (g i).N) (toN u) - (ip ((g i).sh S).N) (toN u))
  --> e2 : … = 4 * ∑ i ∈ I, ∑ i_1 ∈ I, r i * r i_1 * (cb ((g i).s + (g i_1).s) ((g i).d2 (g i_1)) - 2 * cb ((g i).s + (g i_1).s + S) ((g i).d2 (g i_1)) + cb ((g i).s + (g i_1).s + S + S) ((g i).d2 (g i_1)))
  simp only [map_sub, LinearMap.sub_apply, map_smul, LinearMap.smul_apply, smul_eq_mul, sum_sub_distrib, ← mul_sum, ← kin_def, ip_comm (dN _ u) (∑ i ∈ I, _), e1, e2] at p
  --> p : 0 ≤ 4 * (4 * (kin u) u - 4 * ∑ i ∈ I, r i * ((ip (g i).N) (toN u) - (ip ((g i).sh S).N) (toN u))) - (4 * (4 * ∑ i ∈ I, r i * ((ip (g i).N) (toN u) - (ip ((g i).sh S).N) (toN u))) - 4 * ∑ i ∈ I, ∑ i_1 ∈ I, r i * r i_1 * (cb ((g i).s + (g i_1).s) ((g i).d2 (g i_1)) - 2 * cb ((g i).s + (g i_1).s + S) ((g i).d2 (g i_1)) + cb ((g i).s + (g i_1).s + S + S) ((g i).d2 (g i_1))))
  linarith
end Ga
end

noncomputable section
open MeasureTheory Real Finset

def Psd {ι : Type*} (s : Finset ι) (A : ι → ι → ℝ) : Prop :=
  ∀ x : ι → ℝ, 0 ≤ ∑ i ∈ s, ∑ j ∈ s, x i * A i j * x j

section
variable {ι κ : Type*} {s : Finset ι} {t : Finset κ} {A B : ι → ι → ℝ}

lemma Psd.congr (h : Psd s A) (e : ∀ i ∈ s, ∀ j ∈ s, B i j = A i j) : Psd s B := by
  intro x
  --> x : ι → ℝ  ⊢ 0 ≤ ∑ i ∈ s, ∑ j ∈ s, x i * B i j * x j
  refine (h x).trans_eq (sum_congr rfl fun i hi => sum_congr rfl fun j hj => ?_)
  --> i : ι;  hi : i ∈ s;  j : ι;  hj : j ∈ s  ⊢ x i * A i j * x j = x i * B i j * x j
  rw [e i hi j hj]

lemma Psd.add (h : Psd s A) (h' : Psd s B) : Psd s fun i j => A i j + B i j := by
  intro x
  simp only [mul_add, add_mul, sum_add_distrib]
  exact add_nonneg (h x) (h' x)

lemma Psd.smul (h : Psd s A) {c : ℝ} (hc : 0 ≤ c) : Psd s fun i j => c * A i j := by
  intro x
  --> x : ι → ℝ  ⊢ 0 ≤ ∑ i ∈ s, ∑ j ∈ s, x i * (fun i j => c * A i j) i j * x j
  refine (mul_nonneg hc (h x)).trans_eq ?_
  --> ⊢ c * ∑ i ∈ s, ∑ j ∈ s, x i * A i j * x j = ∑ i ∈ s, ∑ j ∈ s, x i * (fun i j => c * A i j) i j * x j
  simp only [mul_sum]
  --> ⊢ ∑ x_1 ∈ s, ∑ i ∈ s, c * (x x_1 * A x_1 i * x i) = ∑ x_1 ∈ s, ∑ x_2 ∈ s, x x_1 * (c * A x_1 x_2) * x x_2
  exact sum_congr rfl fun i _ => sum_congr rfl fun j _ => by ring

lemma Psd.sum {A : κ → ι → ι → ℝ} (h : ∀ k ∈ t, Psd s (A k)) :
    Psd s fun i j => ∑ k ∈ t, A k i j := by
  classical
  induction t using Finset.induction_on with
  --> h : ∀ k ∈ ∅, Psd s (A k)  ⊢ Psd s fun i j => ∑ k ∈ ∅, A k i j
  | empty => intro x; /-> x : ι → ℝ  ⊢ 0 ≤ ∑ i ∈ s, ∑ j ∈ s, x i * (fun i j => ∑ k ∈ ∅, A k i j) i j * x j -/ simp
  | insert a t ha ih =>
    --> a : κ;  ha : a ∉ t;  ih : (∀ k ∈ t, Psd s (A k)) → Psd s fun i j => ∑ k ∈ t, A k i j
    --> h : ∀ k ∈ insert a t, Psd s (A k)  ⊢ Psd s fun i j => ∑ k ∈ insert a t, A k i j
    simp only [sum_insert ha]
    --> ⊢ Psd s fun i j => A a i j + ∑ k ∈ t, A k i j
    exact (h a (by simp)).add (ih fun k hk => h k (by simp [hk]))

lemma Psd.transpose (h : Psd s A) : Psd s fun i j => A j i := by
  intro x
  --> x : ι → ℝ  ⊢ 0 ≤ ∑ i ∈ s, ∑ j ∈ s, x i * (fun i j => A j i) i j * x j
  refine (h x).trans_eq ?_
  --> ⊢ ∑ i ∈ s, ∑ j ∈ s, x i * A i j * x j = ∑ i ∈ s, ∑ j ∈ s, x i * (fun i j => A j i) i j * x j
  rw [sum_comm]
  --> ⊢ ∑ y ∈ s, ∑ x_1 ∈ s, x x_1 * A x_1 y * x y = ∑ i ∈ s, ∑ j ∈ s, x i * (fun i j => A j i) i j * x j
  exact sum_congr rfl fun i _ => sum_congr rfl fun j _ => by ring

lemma Psd.pull {C : κ → κ → ℝ} (h : Psd t C) (f : ι → κ) (hf : ∀ i ∈ s, f i ∈ t) :
    Psd s fun i j => C (f i) (f j) := by
  classical
  intro x
  --> x : ι → ℝ  ⊢ 0 ≤ ∑ i ∈ s, ∑ j ∈ s, x i * (fun i j => C (f i) (f j)) i j * x j
  refine (h fun a => ∑ i ∈ s with f i = a, x i).trans_eq ?_
  --> ⊢ ∑ i ∈ t, ∑ j ∈ t, (∑ i ∈ s with f i = i, x i) * C i j * ∑ i ∈ s with f i = j, x i = …
  rw [← sum_fiberwise_of_maps_to hf]
  --> ⊢ … = ∑ j ∈ t, ∑ i ∈ s with f i = j, …
  refine sum_congr rfl fun a _ => ?_
  --> a : κ;  x✝ : a ∈ t
  --> ⊢ ∑ j ∈ t, (∑ i ∈ s with f i = a, x i) * C a j * ∑ i ∈ s with f i = j, x i = ∑ i ∈ s with f i = a, …
  simp only [sum_mul]
  --> ⊢ ∑ x_1 ∈ t, ∑ i ∈ s with f i = a, x i * C a x_1 * ∑ i ∈ s with f i = x_1, x i = ∑ x_1 ∈ s with f x_1 = a, ∑ x_2 ∈ s, x x_1 * C (f x_1) (f x_2) * x x_2
  rw [sum_comm]
  --> ⊢ ∑ y ∈ s with f y = a, ∑ x_1 ∈ t, x y * C a x_1 * ∑ i ∈ s with f i = x_1, x i = …
  refine sum_congr rfl fun i hi => ?_
  --> i : ι;  hi : i ∈ {i ∈ s | f i = a}
  --> ⊢ ∑ x_1 ∈ t, x i * C a x_1 * ∑ i ∈ s with f i = x_1, x i = ∑ x_1 ∈ s, x i * C (f i) (f x_1) * x x_1
  rw [← sum_fiberwise_of_maps_to hf]
  --> ⊢ … = ∑ j ∈ t, ∑ i_1 ∈ s with f i_1 = j, x i * C (f i) (f i_1) * x i_1
  refine sum_congr rfl fun b _ => ?_
  --> b : κ;  x✝ : b ∈ t
  --> ⊢ x i * C a b * ∑ i ∈ s with f i = b, x i = ∑ i_1 ∈ s with f i_1 = b, x i * C (f i) (f i_1) * x i_1
  rw [mul_sum]
  --> ⊢ ∑ i_1 ∈ s with f i_1 = b, x i * C a b * x i_1 = ∑ i_1 ∈ s with f i_1 = b, x i * C (f i) (f i_1) * x i_1
  refine sum_congr rfl fun j hj => ?_
  --> j : ι;  hj : j ∈ {i ∈ s | f i = b}  ⊢ x i * C a b * x j = x i * C (f i) (f j) * x j
  rw [(mem_filter.1 hi).2, (mem_filter.1 hj).2]

lemma Psd.block {nL : ℕ} {sz : ℕ → ℕ} {C : ℕ → ℕ → ℕ → ℝ}
    (h : ∀ l < nL, Psd (range (sz l)) (C l)) (lab pos : ι → ℕ)
    (hl : ∀ i ∈ s, lab i < nL ∧ pos i < sz (lab i)) :
    Psd s fun i j => if lab i = lab j then C (lab i) (pos i) (pos j) else 0 := by
  classical
  intro x
  --> x : ι → ℝ
  --> ⊢ 0 ≤ ∑ i ∈ s, ∑ j ∈ s, x i * (fun i j => if lab i = lab j then C (lab i) (pos i) (pos j) else 0) i j * x j
  rw [← sum_fiberwise_of_maps_to (t := range nL) (g := lab) fun i hi => mem_range.2 (hl i hi).1]
  --> ⊢ 0 ≤ ∑ j ∈ range nL, ∑ i ∈ s with lab i = j, …
  refine sum_nonneg fun l hl' => ?_
  --> l : ℕ;  hl' : l ∈ range nL  ⊢ 0 ≤ ∑ i ∈ s with lab i = l, …
  have := (h l (mem_range.1 hl')).pull (s := s.filter fun i => lab i = l) pos (by
    --> ⊢ ∀ i ∈ {i ∈ s | lab i = l}, pos i ∈ range (sz l)
    intro i hi
    --> i : ι;  hi : i ∈ {i ∈ s | lab i = l}
    obtain ⟨h1, rfl⟩ := mem_filter.1 hi
    --> h1 : i ∈ s;  hl' : lab i ∈ range nL;  hi : i ∈ {i_1 ∈ s | lab i_1 = lab i}
    --> ⊢ pos i ∈ range (sz (lab i))
    exact mem_range.2 (hl i h1).2) x
  --> this : 0 ≤ ∑ i ∈ s with lab i = l, ∑ j ∈ s with lab j = l, x i * (fun i j => C l (pos i) (pos j)) i j * x j
  refine this.trans_eq (sum_congr rfl fun i hi => ?_)
  --> i : ι;  hi : i ∈ {i ∈ s | lab i = l}
  --> ⊢ ∑ j ∈ s with lab j = l, x i * (fun i j => C l (pos i) (pos j)) i j * x j = …
  obtain ⟨h1, rfl⟩ := mem_filter.1 hi
  --> h1 : i ∈ s;  hl' : lab i ∈ range nL
  --> this : 0 ≤ ∑ i_1 ∈ s with lab i_1 = lab i, ∑ j ∈ s with lab j = lab i, x i_1 * (fun i_2 j => C (lab i) (pos i_2) (pos j)) i_1 j * x j
  --> hi : i ∈ {i_1 ∈ s | lab i_1 = lab i}
  --> ⊢ ∑ j ∈ s with lab j = lab i, x i * (fun i_1 j => C (lab i) (pos i_1) (pos j)) i j * x j = …
  rw [sum_filter]
  --> ⊢ (∑ a ∈ s, if lab a = lab i then x i * … i a * x a else 0) = …
  refine sum_congr rfl fun j _ => ?_
  --> j : ι;  x✝ : j ∈ s  ⊢ (if lab j = lab i then x i * … i j * x j else 0) = …
  by_cases e : lab j = lab i
  --> e : lab j = lab i
  · simp [e]
  --> e : ¬lab j = lab i
  · simp [e, Ne.symm e]

lemma Psd.eps [DecidableEq ι] (h : Psd s B) {ε : ℝ}
    (e : ∀ i ∈ s, ∀ j ∈ s, |A i j - B i j| ≤ ε) :
    Psd s fun i j => A i j + if i = j then s.card * ε else 0 := by
  intro x
  --> x : ι → ℝ
  --> ⊢ 0 ≤ ∑ i ∈ s, ∑ j ∈ s, x i * (fun i j => A i j + if i = j then ↑(#s) * ε else 0) i j * x j
  have h1 : ∑ i ∈ s, ∑ j ∈ s, x i * B i j * x j ≤
      ∑ i ∈ s, ∑ j ∈ s, (x i * A i j * x j + (ε / 2 * x i ^ 2 + ε / 2 * x j ^ 2)) := by
    refine sum_le_sum fun i hi => sum_le_sum fun j hj => ?_
    --> i : ι;  hi : i ∈ s;  j : ι;  hj : j ∈ s
    --> ⊢ x i * B i j * x j ≤ x i * A i j * x j + (ε / 2 * x i ^ 2 + ε / 2 * x j ^ 2)
    obtain ⟨a, b⟩ := abs_le.1 (e i hi j hj)
    --> a : -ε ≤ A i j - B i j;  b : A i j - B i j ≤ ε
    nlinarith [mul_nonneg (sub_nonneg.2 a) (sq_nonneg (x i + x j)),
      mul_nonneg (sub_nonneg.2 b) (sq_nonneg (x i - x j))]
  refine ((h x).trans h1).trans_eq ?_
  --> ⊢ ∑ i ∈ s, ∑ j ∈ s, (x i * A i j * x j + (ε / 2 * x i ^ 2 + ε / 2 * x j ^ 2)) = …
  simp only [mul_add, add_mul, sum_add_distrib]
  --> ⊢ ∑ x_1 ∈ s, ∑ x_2 ∈ s, x x_1 * A x_1 x_2 * x x_2 + (∑ x_1 ∈ s, ∑ x_2 ∈ s, ε / 2 * x x_1 ^ 2 + ∑ x_1 ∈ s, ∑ x_2 ∈ s, ε / 2 * x x_2 ^ 2) = ∑ x_1 ∈ s, ∑ x_2 ∈ s, x x_1 * A x_1 x_2 * x x_2 + ∑ x_1 ∈ s, ∑ x_2 ∈ s, (x x_1 * if x_1 = x_2 then ↑(#s) * ε else 0) * x x_2
  congr 1
  --> ⊢ ∑ x_1 ∈ s, ∑ x_2 ∈ s, ε / 2 * x x_1 ^ 2 + ∑ x_1 ∈ s, ∑ x_2 ∈ s, ε / 2 * x x_2 ^ 2 = ∑ x_1 ∈ s, ∑ x_2 ∈ s, (x x_1 * if x_1 = x_2 then ↑(#s) * ε else 0) * x x_2
  rw [sum_comm (f := fun i j => ε / 2 * x j ^ 2), ← sum_add_distrib]
  --> ⊢ ∑ x_1 ∈ s, (∑ x_2 ∈ s, ε / 2 * x x_1 ^ 2 + ∑ x_2 ∈ s, ε / 2 * x x_1 ^ 2) = …
  refine sum_congr rfl fun i hi => ?_
  --> i : ι;  hi : i ∈ s
  --> ⊢ ∑ x_1 ∈ s, ε / 2 * x i ^ 2 + ∑ x_1 ∈ s, ε / 2 * x i ^ 2 = ∑ x_1 ∈ s, (x i * if i = x_1 then ↑(#s) * ε else 0) * x x_1
  simp [hi]; /-> ⊢ ↑(#s) * (ε / 2 * x i ^ 2) + ↑(#s) * (ε / 2 * x i ^ 2) = x i * (↑(#s) * ε) * x i -/ ring

lemma Psd.schur (hA : Psd s A) (hB : Psd s B) (sy : ∀ i ∈ s, ∀ j ∈ s, B i j = B j i) :
    0 ≤ ∑ i ∈ s, ∑ j ∈ s, A i j * B i j := by
  classical
  have ext : ∀ {A : ι → ι → ℝ}, Psd s A → ∀ x : s → ℝ, 0 ≤ ∑ i : s, ∑ j : s, x i * A i j * x j := by
    intro A h x
    --> hA : Psd s A✝;  h : Psd s A;  x : ↥s → ℝ
    refine (h fun i => if h : i ∈ s then x ⟨i, h⟩ else 0).trans_eq ?_
    --> ⊢ (∑ i ∈ s, ∑ j ∈ s, (if h : i ∈ s then x ⟨i, h⟩ else 0) * A i j * if h : j ∈ s then x ⟨j, h⟩ else 0) = ∑ i, ∑ j, x i * A ↑i ↑j * x j
    rw [← sum_coe_sort s]
    --> ⊢ (∑ i, ∑ j ∈ s, (if h : ↑i ∈ s then x ⟨↑i, h⟩ else 0) * A (↑i) j * if h : j ∈ s then x ⟨j, h⟩ else 0) = ∑ i, ∑ j, x i * A ↑i ↑j * x j
    refine sum_congr rfl fun i _ => ?_
    --> i : ↥s;  x✝ : i ∈ univ  ⊢ (∑ j ∈ s, …) = ∑ j, x i * A ↑i ↑j * x j
    rw [← sum_coe_sort s]
    --> ⊢ (∑ i_1, … * A ↑i ↑i_1 * if h : ↑i_1 ∈ s then x ⟨↑i_1, h⟩ else 0) = ∑ j, x i * A ↑i ↑j * x j
    simp
  have hP : (Matrix.of fun i j : s => B i j).PosSemidef := by
    refine Matrix.PosSemidef.of_dotProduct_mulVec_nonneg ?_ fun x => ?_
    --> ⊢ (Matrix.of fun i j => B ↑i ↑j).IsHermitian
    · ext i j; /-> i j : ↥s  ⊢ (Matrix.of fun i j => B ↑i ↑j).conjTranspose i j = Matrix.of (fun i j => B ↑i ↑j) i j -/ simpa using sy j j.2 i i.2
    --> x : ↥s → ℝ  ⊢ 0 ≤ star x ⬝ᵥ (Matrix.of fun i j => B ↑i ↑j).mulVec x
    · simpa only [dotProduct, Matrix.mulVec, mul_sum, mul_assoc, star_trivial, Matrix.of_apply] using ext hB x
  obtain ⟨m, v, hv⟩ := Matrix.posSemidef_iff_eq_sum_vecMulVec.1 hP
  --> m : ℕ;  v : Fin m → ↥s → ℝ
  --> hv : (Matrix.of fun i j => B ↑i ↑j) = ∑ i, Matrix.vecMulVec (v i) (star (v i))
  have e : ∀ i j : s, B i j = ∑ k, v k i * v k j := fun i j => by
    --> i j : ↥s  ⊢ B ↑i ↑j = ∑ k, v k i * v k j
    simpa [Matrix.sum_apply, Matrix.vecMulVec_apply] using congrFun (congrFun hv i) j
  refine (sum_nonneg (s := univ) fun k _ => ext hA (v k)).trans_eq ?_
  --> ⊢ ∑ i, ∑ i_1, ∑ j, v i i_1 * A ↑i_1 ↑j * v i j = ∑ i ∈ s, ∑ j ∈ s, A i j * B i j
  rw [sum_comm, ← sum_coe_sort s]
  --> ⊢ ∑ y, ∑ x, ∑ j, v x y * A ↑y ↑j * v x j = ∑ i, ∑ j ∈ s, A (↑i) j * B (↑i) j
  refine sum_congr rfl fun i _ => ?_
  --> i : ↥s;  x✝ : i ∈ univ  ⊢ ∑ x, ∑ j, v x i * A ↑i ↑j * v x j = ∑ j ∈ s, A (↑i) j * B (↑i) j
  rw [sum_comm, ← sum_coe_sort s]
  --> ⊢ ∑ y, ∑ x, v x i * A ↑i ↑y * v x y = ∑ i_1, A ↑i ↑i_1 * B ↑i ↑i_1
  refine sum_congr rfl fun j _ => ?_
  --> j : ↥s;  x✝ : j ∈ univ  ⊢ ∑ x, v x i * A ↑i ↑j * v x j = A ↑i ↑j * B ↑i ↑j
  rw [e, mul_sum]
  --> ⊢ ∑ x, v x i * A ↑i ↑j * v x j = ∑ i_1, A ↑i ↑j * (v i_1 i * v i_1 j)
  exact sum_congr rfl fun k _ => by ring

lemma dual_solve (G : ι → ι → ℝ) (l : ι → ℝ) (Q : ℝ) (sy : ∀ i ∈ s, ∀ j ∈ s, G i j = G j i)
    (h : ∀ x : ι → ℝ, 2 * ∑ i ∈ s, x i * l i ≤ Q + ∑ i ∈ s, ∑ j ∈ s, x i * G i j * x j) :
    ∃ x : ι → ℝ, ∀ i ∈ s, ∑ j ∈ s, G i j * x j = l i := by
  classical
  let F : (ι → ℝ) → (ι → ℝ) →ₗ[ℝ] ℝ := fun a => ∑ j ∈ s, a j • LinearMap.proj j
  have hF : ∀ a x, F a x = ∑ j ∈ s, a j * x j := fun a x => by simp [F]
  have : F l ∈ Submodule.span ℝ (Set.range fun i : s => F (G i)) := by
    apply mem_span_of_iInf_ker_le_ker
    --> ⊢ ⨅ i, (F (G ↑i)).ker ≤ (F l).ker
    intro x hx
    --> x : ι → ℝ;  hx : x ∈ ⨅ i, (F (G ↑i)).ker  ⊢ x ∈ (F l).ker
    simp only [Submodule.mem_iInf, LinearMap.mem_ker, hF] at hx ⊢
    --> hx : ∀ (i : ↥s), ∑ j ∈ s, G (↑i) j * x j = 0  ⊢ ∑ j ∈ s, l j * x j = 0
    by_contra hne
    --> hne : ¬∑ j ∈ s, l j * x j = 0  ⊢ False
    have h1 : ∀ c : ℝ, 2 * (c * ∑ j ∈ s, l j * x j) ≤ Q := fun c => by
      --> c : ℝ  ⊢ 2 * (c * ∑ j ∈ s, l j * x j) ≤ Q
      have := h fun i => c * x i
      --> this : 2 * ∑ i ∈ s, c * x i * l i ≤ Q + ∑ i ∈ s, ∑ j ∈ s, c * x i * G i j * (c * x j)
      rw [sum_eq_zero (f := fun i => ∑ j ∈ s, c * x i * G i j * (c * x j))] at this
      --> this : 2 * ∑ i ∈ s, c * x i * l i ≤ Q + 0
      · convert this using 2
        --> ⊢ c * ∑ j ∈ s, l j * x j = ∑ i ∈ s, c * x i * l i
        · rw [mul_sum]; /-> ⊢ ∑ i ∈ s, c * (l i * x i) = ∑ i ∈ s, c * x i * l i -/ exact sum_congr rfl fun k _ => by ring
        --> ⊢ Q = Q + 0
        · simp
      --> ⊢ ∀ x_1 ∈ s, ∑ j ∈ s, c * x x_1 * G x_1 j * (c * x j) = 0
      · intro i hi
        --> i : ι;  hi : i ∈ s  ⊢ ∑ j ∈ s, c * x i * G i j * (c * x j) = 0
        have e := congrArg (c * c * x i * ·) (hx ⟨i, hi⟩)
        --> e : c * c * x i * ∑ j ∈ s, G (↑⟨i, hi⟩) j * x j = c * c * x i * 0
        simp only [mul_sum, mul_zero] at e
        --> e : ∑ i_1 ∈ s, c * c * x i * (G i i_1 * x i_1) = 0
        rw [← e]; /-> ⊢ ∑ j ∈ s, c * x i * G i j * (c * x j) = ∑ i_1 ∈ s, c * c * x i * (G i i_1 * x i_1) -/ exact sum_congr rfl fun k _ => by ring
    have := h1 ((Q / 2 + 1) / ∑ j ∈ s, l j * x j)
    --> this : 2 * (((Q / 2 + 1) / ∑ j ∈ s, l j * x j) * ∑ j ∈ s, l j * x j) ≤ Q
    rw [div_mul_cancel₀ _ hne] at this
    --> this : 2 * (Q / 2 + 1) ≤ Q
    linarith
  obtain ⟨c, hc⟩ := (Submodule.mem_span_range_iff_exists_fun ℝ).1 this
  --> c : ↥s → ℝ;  hc : ∑ i, c i • F (G ↑i) = F l
  refine ⟨fun i => if h : i ∈ s then c ⟨i, h⟩ else 0, fun i hi => ?_⟩
  --> i : ι;  hi : i ∈ s  ⊢ ∑ j ∈ s, G i j * (fun i => if h : i ∈ s then c ⟨i, h⟩ else 0) j = l i
  have e := LinearMap.congr_fun hc fun j => if j = i then 1 else 0
  --> e : ((∑ i, c i • F (G ↑i)) fun j => if j = i then 1 else 0) = (F l) fun j => if j = i then 1 else 0
  simp only [LinearMap.sum_apply, LinearMap.smul_apply, hF, mul_ite, mul_one, mul_zero, sum_ite_eq', hi, if_true] at e
  --> e : ∑ x, c x • G (↑x) i = l i
  rw [← e, ← sum_coe_sort s]
  --> ⊢ ∑ i_1, G i ↑i_1 * (fun i => if h : i ∈ s then c ⟨i, h⟩ else 0) ↑i_1 = ∑ x, c x • G (↑x) i
  refine sum_congr rfl fun j _ => ?_
  --> j : ↥s;  x✝ : j ∈ univ  ⊢ G i ↑j * (fun i => if h : i ∈ s then c ⟨i, h⟩ else 0) ↑j = c j • G (↑j) i
  simp [sy i hi j j.2, mul_comm]

variable {V : Type*} [AddCommGroup V] [Module ℝ V]

lemma bil_sum (b : V →ₗ[ℝ] V →ₗ[ℝ] ℝ) (x : ι → ℝ) (y : κ → ℝ) (v : ι → V) (w : κ → V) :
    b (∑ i ∈ s, x i • v i) (∑ j ∈ t, y j • w j) = ∑ i ∈ s, ∑ j ∈ t, x i * b (v i) (w j) * y j := by
  rw [map_sum b, LinearMap.sum_apply]
  --> ⊢ ∑ d ∈ s, (b (x d • v d)) (∑ j ∈ t, y j • w j) = ∑ i ∈ s, ∑ j ∈ t, x i * (b (v i)) (w j) * y j
  refine sum_congr rfl fun i _ => ?_
  --> i : ι;  x✝ : i ∈ s  ⊢ (b (x i • v i)) (∑ j ∈ t, y j • w j) = ∑ j ∈ t, x i * (b (v i)) (w j) * y j
  rw [map_sum]
  --> ⊢ ∑ x_1 ∈ t, (b (x i • v i)) (y x_1 • w x_1) = ∑ j ∈ t, x i * (b (v i)) (w j) * y j
  refine sum_congr rfl fun j _ => ?_
  --> j : κ;  x✝ : j ∈ t  ⊢ (b (x i • v i)) (y j • w j) = x i * (b (v i)) (w j) * y j
  simp; /-> ⊢ y j * (x i * (b (v i)) (w j)) = x i * (b (v i)) (w j) * y j -/ ring

lemma Psd.gram (b : V →ₗ[ℝ] V →ₗ[ℝ] ℝ) (h : ∀ v, 0 ≤ b v v) (v : ι → V) :
    Psd s fun i j => b (v i) (v j) := fun x => (h _).trans_eq (bil_sum b x x v v)

lemma gram_schmidt (b : V →ₗ[ℝ] V →ₗ[ℝ] ℝ) (sy : ∀ u v, b u v = b v u) (M : ℕ) (v φ : ℕ → V)
    (S L : ℕ → ℕ → ℝ) (hS : ∀ p q, b (v p) (v q) = S p q)
    (hL : ∀ k p, L k p = (S k p - ∑ j ∈ range k, L j k * L j p) / √(S k k - ∑ j ∈ range k, L j k * L j k))
    (hφ : ∀ k, φ k = (L k k)⁻¹ • (v k - ∑ j ∈ range k, L j k • φ j))
    (pos : ∀ k < M, 0 < L k k) :
    ∀ p < M, ∀ q < M, b (φ p) (φ q) = if p = q then 1 else 0 := by
  have h1 : ∀ k p, b (φ k) (v p) = L k p := by
    intro k
    --> k : ℕ  ⊢ ∀ (p : ℕ), (b (φ k)) (v p) = L k p
    induction k using Nat.strong_induction_on with
    | _ k ih =>
      --> ih : ∀ m < k, ∀ (p : ℕ), (b (φ m)) (v p) = L m p
      intro p
      --> p : ℕ
      rw [hφ k, hL k p, hL k k, Real.div_sqrt]
      --> ⊢ (b ((√(S k k - ∑ j ∈ range k, L j k * L j k))⁻¹ • (v k - ∑ j ∈ range k, L j k • φ j))) (v p) = (S k p - ∑ j ∈ range k, L j k * L j p) / √(S k k - ∑ j ∈ range k, L j k * L j k)
      simp only [map_smul, map_sub, map_sum, LinearMap.smul_apply, LinearMap.sub_apply,
        LinearMap.sum_apply, smul_eq_mul, hS]
      --> ⊢ … * (S k p - ∑ x ∈ range k, L x k * (b (φ x)) (v p)) = …
      rw [inv_mul_eq_div]
      --> ⊢ … / … = (S k p - ∑ j ∈ range k, L j k * L j p) / √(S k k - ∑ j ∈ range k, L j k * L j k)
      congr 2
      --> ⊢ ∑ x ∈ range k, L x k * (b (φ x)) (v p) = ∑ j ∈ range k, L j k * L j p
      exact sum_congr rfl fun j hj => by rw [ih j (mem_range.1 hj)]
  have h2 : ∀ k < M, ∀ j ≤ k, b (φ j) (φ k) = if j = k then 1 else 0 := by
    intro k
    --> k : ℕ  ⊢ k < M → ∀ j ≤ k, (b (φ j)) (φ k) = if j = k then 1 else 0
    induction k using Nat.strong_induction_on with
    | _ k ih =>
      --> ih : ∀ m < k, m < M → ∀ j ≤ m, (b (φ j)) (φ m) = if j = m then 1 else 0
      intro hk
      --> hk : k < M
      have e : ∀ j, b (φ j) (φ k) = (L k k)⁻¹ * (L j k - ∑ i ∈ range k, L i k * b (φ j) (φ i)) := by
        intro j
        --> j : ℕ
        rw [hφ k]; /-> ⊢ (b (φ j)) ((L k k)⁻¹ • (v k - ∑ j ∈ range k, L j k • φ j)) = … -/ simp [h1]
      have h3 : ∀ j < k, b (φ j) (φ k) = 0 := by
        intro j hj
        --> j : ℕ;  hj : j < k
        rw [e, sum_eq_single_of_mem j (mem_range.2 hj), ih j hj (by omega) j le_rfl]
        --> ⊢ (L k k)⁻¹ * (L j k - L j k * if j = j then 1 else 0) = 0
        · simp
        --> ⊢ ∀ b_1 ∈ range k, b_1 ≠ j → L b_1 k * (b (φ j)) (φ b_1) = 0
        · intro i hi ne
          --> i : ℕ;  hi : i ∈ range k;  ne : i ≠ j  ⊢ L i k * (b (φ j)) (φ i) = 0
          have hi := mem_range.1 hi
          --> hi : i < k
          rcases le_total i j with h | h
          --> h : i ≤ j
          · rw [sy, ih j hj (by omega) i h]; /-> ⊢ (L i k * if i = j then 1 else 0) = 0 -/ simp [ne]
          --> h : j ≤ i
          · rw [ih i hi (by omega) j h]; /-> ⊢ (L i k * if j = i then 1 else 0) = 0 -/ simp [ne.symm]
      intro j hj
      --> j : ℕ;  hj : j ≤ k
      rcases hj.lt_or_eq with hj | rfl
      --> hj : j < k
      · simp [h3 j hj, hj.ne]
      --> ih : ∀ m < j, m < M → ∀ j ≤ m, (b (φ j)) (φ m) = if j = m then 1 else 0;  hk : j < M
      --> e : ∀ (j_1 : ℕ), (b (φ j_1)) (φ j) = (L j j)⁻¹ * (L j_1 j - ∑ i ∈ range j, L i j * (b (φ j_1)) (φ i))
      --> h3 : ∀ j_1 < j, (b (φ j_1)) (φ j) = 0;  hj : j ≤ j  ⊢ (b (φ j)) (φ j) = if j = j then 1 else 0
      · rw [e, sum_eq_zero fun i hi => by rw [sy, h3 i (mem_range.1 hi), mul_zero]]
        --> ⊢ (L j j)⁻¹ * (L j j - 0) = if j = j then 1 else 0
        simp [(pos j hk).ne']
  intro p hp q hq
  --> p : ℕ;  hp : p < M;  q : ℕ;  hq : q < M
  rcases le_total p q with h | h
  --> h : p ≤ q
  · exact h2 q hq p h
  --> h : q ≤ p
  · rw [sy, h2 p hp q h]; /-> ⊢ (if q = p then 1 else 0) = if p = q then 1 else 0 -/ simp [eq_comm]
end
end

noncomputable section
open MeasureTheory Real Finset

def glo (c s m D : ℝ) : ℝ := min (c * nn s D) (c * (nn s m * (1 - (D - m) / s)))
def gup (s a b : ℝ) : ℝ :=
  if (b - a) ^ 2 ≤ s then exp (((b - a) ^ 2 / 4 - a ^ 2) / s)
  else exp (-(max 0 (max (min a b) (-max a b))) ^ 2 / s)
def gdn (p q : ℝ) : ℝ :=
  exp (min ((p + q) / 2) (min p q + 1)) * (1 + p - min ((p + q) / 2) (min p q + 1))
def gvx (e s l a r : ℝ) (i n : ℕ) : ℝ :=
  if 0 ≤ e then max (gup s a l) (gup s a r)
  else if i = 0 ∨ i = n then 0 else min (gdn (-a ^ 2 / s) (-l ^ 2 / s)) (gdn (-a ^ 2 / s) (-r ^ 2 / s))

lemma find_cell (X : ℕ → ℝ) (n : ℕ) (x : ℝ) (h0 : X 0 ≤ x) (hn : x < X n) :
    ∃ i < n, ∃ l : ℝ, 0 ≤ l ∧ l ≤ 1 ∧ x = (1 - l) * X i + l * X (i + 1) := by
  induction n with
  --> hn : x < X 0  ⊢ ∃ i < 0, ∃ l, 0 ≤ l ∧ l ≤ 1 ∧ x = (1 - l) * X i + l * X (i + 1)
  | zero => linarith
  | succ n ih =>
    --> ih : x < X n → ∃ i < n, ∃ l, 0 ≤ l ∧ l ≤ 1 ∧ x = (1 - l) * X i + l * X (i + 1);  hn : x < X (n + 1)
    --> ⊢ ∃ i < n + 1, ∃ l, 0 ≤ l ∧ l ≤ 1 ∧ x = (1 - l) * X i + l * X (i + 1)
    rcases lt_or_ge x (X n) with h | h
    --> h : x < X n
    · obtain ⟨i, hi, r⟩ := ih h
      --> i : ℕ;  hi : i < n;  r : ∃ l, 0 ≤ l ∧ l ≤ 1 ∧ x = (1 - l) * X i + l * X (i + 1)
      exact ⟨i, by omega, r⟩
    --> h : X n ≤ x
    · have p : 0 < X (n + 1) - X n := by linarith
      refine ⟨n, by omega, (x - X n) / (X (n + 1) - X n), div_nonneg (by linarith) p.le,
        (div_le_one p).2 (by linarith), ?_⟩
      --> ⊢ x = (1 - (x - X n) / (X (n + 1) - X n)) * X n + (x - X n) / (X (n + 1) - X n) * X (n + 1)
      field_simp; /-> ⊢ x * (X (n + 1) - X n) = X n * (X (n + 1) - X n - (x - X n)) + (x - X n) * X (n + 1) -/ ring

lemma exp_cvx {l : ℝ} (h0 : 0 ≤ l) (h1 : l ≤ 1) (a b : ℝ) :
    exp ((1 - l) * a + l * b) ≤ (1 - l) * exp a + l * exp b :=
  convexOn_exp.2 (Set.mem_univ a) (Set.mem_univ b) (sub_nonneg.2 h1) h0 (by ring)

lemma exp_tan (m x : ℝ) : exp m * (1 + x - m) ≤ exp x := by
  calc _ ≤ exp m * exp (x - m) := by gcongr; linarith [add_one_le_exp (x - m)]
    _ = _ := by rw [← exp_add]; simp

lemma mix_le {l a b a' b' : ℝ} (h0 : 0 ≤ l) (h1 : l ≤ 1) (ha : a ≤ a') (hb : b ≤ b') :
    (1 - l) * a + l * b ≤ (1 - l) * a' + l * b' := by nlinarith

lemma glo_le {s l : ℝ} (hs : 0 < s) (h0 : 0 ≤ l) (h1 : l ≤ 1) (c m a b : ℝ) :
    (1 - l) * glo c s m a + l * glo c s m b ≤ c * nn s ((1 - l) * a + l * b) := by
  have hK : 0 < π * s * √(π * s) := by positivity
  rcases le_total 0 c with hc | hc
  --> hc : 0 ≤ c
  · refine (mix_le h0 h1 (min_le_right _ _) (min_le_right _ _)).trans ?_
    --> ⊢ (1 - l) * (c * (nn s m * (1 - (a - m) / s))) + l * (c * (nn s m * (1 - (b - m) / s))) ≤ c * nn s ((1 - l) * a + l * b)
    have := mul_le_mul_of_nonneg_left (exp_tan (-m / s) (-((1 - l) * a + l * b) / s)) (div_nonneg hc hK.le)
    --> this : c / (π * s * √(π * s)) * (rexp (-m / s) * (1 + -((1 - l) * a + l * b) / s - -m / s)) ≤ c / (π * s * √(π * s)) * rexp (-((1 - l) * a + l * b) / s)
    unfold nn
    --> ⊢ (1 - l) * (c * (rexp (-m / s) / (π * s * √(π * s)) * (1 - (a - m) / s))) + l * (c * (rexp (-m / s) / (π * s * √(π * s)) * (1 - (b - m) / s))) ≤ c * (rexp (-((1 - l) * a + l * b) / s) / (π * s * √(π * s)))
    convert this using 1 <;> ring
  --> hc : c ≤ 0
  · refine (mix_le h0 h1 (min_le_left _ _) (min_le_left _ _)).trans ?_
    --> ⊢ (1 - l) * (c * nn s a) + l * (c * nn s b) ≤ c * nn s ((1 - l) * a + l * b)
    have := mul_le_mul_of_nonpos_left (exp_cvx h0 h1 (-a / s) (-b / s)) (div_nonpos_of_nonpos_of_nonneg hc hK.le)
    --> this : c / (π * s * √(π * s)) * ((1 - l) * rexp (-a / s) + l * rexp (-b / s)) ≤ c / (π * s * √(π * s)) * rexp ((1 - l) * (-a / s) + l * (-b / s))
    unfold nn
    --> ⊢ (1 - l) * (c * (rexp (-a / s) / (π * s * √(π * s)))) + l * (c * (rexp (-b / s) / (π * s * √(π * s)))) ≤ c * (rexp (-((1 - l) * a + l * b) / s) / (π * s * √(π * s)))
    rw [show -((1 - l) * a + l * b) / s = (1 - l) * (-a / s) + l * (-b / s) by ring]
    --> ⊢ … ≤ c * (rexp ((1 - l) * (-a / s) + l * (-b / s)) / (π * s * √(π * s)))
    convert this using 1 <;> ring

section
variable {s : ℕ → ℝ} (hs : ∀ j, 0 < s j) (n : ℕ) (c : ℕ → ℝ)
include hs
lemma glo_sum {l : ℝ} (h0 : 0 ≤ l) (h1 : l ≤ 1) (m a b : ℝ) :
    (1 - l) * ∑ j ∈ range n, glo (c j) (s j) m a + l * ∑ j ∈ range n, glo (c j) (s j) m b ≤
      ∑ j ∈ range n, c j * nn (s j) ((1 - l) * a + l * b) := by
  rw [mul_sum, mul_sum, ← sum_add_distrib]
  --> ⊢ ∑ x ∈ range n, ((1 - l) * glo (c x) (s x) m a + l * glo (c x) (s x) m b) ≤ …
  exact sum_le_sum fun j _ => glo_le (hs j) h0 h1 _ _ _ _

lemma far_sum {a D : ℝ} (h : a ≤ D) :
    ∑ j ∈ range n, min (c j * nn (s j) a) 0 ≤ ∑ j ∈ range n, c j * nn (s j) D := by
  refine sum_le_sum fun j _ => ?_
  --> j : ℕ;  x✝ : j ∈ range n  ⊢ min (c j * nn (s j) a) 0 ≤ c j * nn (s j) D
  have := hs j
  --> this : 0 < s j
  rcases le_total 0 (c j) with hc | hc
  --> hc : 0 ≤ c j
  · exact (min_le_right _ _).trans (by unfold nn; /-> ⊢ 0 ≤ c j * (rexp (-D / s j) / (π * s j * √(π * s j))) -/ positivity)
  --> hc : c j ≤ 0
  · refine (min_le_left _ _).trans (mul_le_mul_of_nonpos_left ?_ hc)
    --> ⊢ nn (s j) D ≤ nn (s j) a
    unfold nn; /-> ⊢ rexp (-D / s j) / (π * s j * √(π * s j)) ≤ rexp (-a / s j) / (π * s j * √(π * s j)) -/ gcongr
end

lemma inv_tan {r m : ℝ} (hr : 0 < r) (hm : 0 < m) : (3 - r ^ 2 / m ^ 2) / (2 * m) ≤ 1 / r := by
  have : 1 / r - (3 - r ^ 2 / m ^ 2) / (2 * m) = (r - m) ^ 2 * (r + 2 * m) / (2 * r * m ^ 3) := by
    field_simp; /-> ⊢ m ^ 3 * 2 - r * (3 * m ^ 2 - r ^ 2) = (r - m) ^ 2 * (r + m * 2) -/ ring
  rw [← sub_nonneg, this]; /-> ⊢ 0 ≤ (r - m) ^ 2 * (r + 2 * m) / (2 * r * m ^ 3) -/ positivity

lemma inv_tan2 {r m : ℝ} (hr : 0 < r) (hm : 0 < m) : (2 - r / m) / m ≤ 1 / r := by
  have : 1 / r - (2 - r / m) / m = (r - m) ^ 2 / (r * m ^ 2) := by field_simp; /-> ⊢ m ^ 2 - r * (2 * m - r) = (r - m) ^ 2 -/ ring
  rw [← sub_nonneg, this]; /-> ⊢ 0 ≤ (r - m) ^ 2 / (r * m ^ 2) -/ positivity

/-- Upper bound for the attraction of one nucleus. -/
lemma radial1 {s : ℕ → ℝ} (hs : ∀ j, 0 < s j) (n : ℕ) (c : ℕ → ℝ) (Z ε c0 : ℝ) (hZ : 0 ≤ Z)
    (N : ℕ) (R : ℕ → ℝ) (hR : ∀ i, 0 < R i) (f : ℝ → ℝ → ℝ)
    (hf : ∀ m r, f m r = c0 + ∑ j ∈ range n, glo (c j) (s j) m (r ^ 2) + ε * ((2 - r ^ 2 / m) / m) - Z / r)
    (h0 : Z * R 0 ≤ ε) (h1 : 0 ≤ c0 + ∑ j ∈ range n, glo (c j) (s j) 0 0)
    (h2 : 0 ≤ c0 + ∑ j ∈ range n, glo (c j) (s j) 0 (R 0 ^ 2))
    (h3 : ∀ i < N, 0 ≤ f (R i * R (i + 1)) (R i) ∧ 0 ≤ f (R i * R (i + 1)) (R (i + 1)))
    (h4 : Z / R N ≤ c0 + ∑ j ∈ range n, min (c j * nn (s j) (R N ^ 2)) 0)
    {r : ℝ} (hr : 0 < r) : Z / r ≤ c0 + ∑ j ∈ range n, c j * nn (s j) (r ^ 2) + ε / r ^ 2 := by
  have R0 := hR 0
  --> R0 : 0 < R 0
  have he : 0 ≤ ε := le_trans (by positivity) h0
  rcases le_total r (R 0) with a | a
  --> a : r ≤ R 0
  · have l0 : 0 ≤ r ^ 2 / R 0 ^ 2 := by positivity
    have l1 : r ^ 2 / R 0 ^ 2 ≤ 1 := (div_le_one (by positivity)).2 (by gcongr)
    have b := glo_sum hs n c l0 l1 0 0 (R 0 ^ 2)
    --> b : (1 - r ^ 2 / R 0 ^ 2) * ∑ j ∈ range n, glo (c j) (s j) 0 0 + r ^ 2 / R 0 ^ 2 * ∑ j ∈ range n, glo (c j) (s j) 0 (R 0 ^ 2) ≤ ∑ j ∈ range n, c j * nn (s j) ((1 - r ^ 2 / R 0 ^ 2) * 0 + r ^ 2 / R 0 ^ 2 * R 0 ^ 2)
    rw [mul_zero, zero_add, div_mul_cancel₀ _ (by positivity)] at b
    --> b : … ≤ ∑ j ∈ range n, c j * nn (s j) (r ^ 2)
    have d := mix_le l0 l1 h1 h2
    --> d : (1 - r ^ 2 / R 0 ^ 2) * 0 + r ^ 2 / R 0 ^ 2 * 0 ≤ (1 - r ^ 2 / R 0 ^ 2) * (c0 + ∑ j ∈ range n, glo (c j) (s j) 0 0) + r ^ 2 / R 0 ^ 2 * (c0 + ∑ j ∈ range n, glo (c j) (s j) 0 (R 0 ^ 2))
    have : Z / r ≤ ε / r ^ 2 := by
      rw [show Z / r = Z * r / r ^ 2 by field_simp]
      --> ⊢ Z * r / r ^ 2 ≤ ε / r ^ 2
      gcongr; /-> ⊢ Z * r ≤ ε -/ nlinarith
    linarith
  --> a : R 0 ≤ r
  rcases le_or_gt (R N) r with b | b
  --> b : R N ≤ r
  · have RN := hR N
    --> RN : 0 < R N
    have d := far_sum hs n c (show R N ^ 2 ≤ r ^ 2 by gcongr)
    --> d : ∑ j ∈ range n, min (c j * nn (s j) (R N ^ 2)) 0 ≤ ∑ j ∈ range n, c j * nn (s j) (r ^ 2)
    have : Z / r ≤ Z / R N := by gcongr
    have : 0 ≤ ε / r ^ 2 := by positivity
    linarith
  --> b : r < R N
  obtain ⟨i, hi, l, l0, l1, e⟩ := find_cell (fun i => R i ^ 2) N (r ^ 2) (by gcongr) (by gcongr)
  --> i : ℕ;  hi : i < N;  l : ℝ;  l0 : 0 ≤ l;  l1 : l ≤ 1
  --> e : r ^ 2 = (1 - l) * R i ^ 2 + l * R (i + 1) ^ 2
  have d := mix_le l0 l1 (h3 i hi).1 (h3 i hi).2
  --> d : (1 - l) * 0 + l * 0 ≤ (1 - l) * f (R i * R (i + 1)) (R i) + l * f (R i * R (i + 1)) (R (i + 1))
  have hm := mul_pos (hR i) (hR (i + 1))
  --> hm : 0 < R i * R (i + 1)
  generalize R i * R (i + 1) = m at d hm
  --> m : ℝ;  d : (1 - l) * 0 + l * 0 ≤ (1 - l) * f m (R i) + l * f m (R (i + 1));  hm : 0 < m
  have g := glo_sum hs n c l0 l1 m (R i ^ 2) (R (i + 1) ^ 2)
  --> g : (1 - l) * ∑ j ∈ range n, glo (c j) (s j) m (R i ^ 2) + l * ∑ j ∈ range n, glo (c j) (s j) m (R (i + 1) ^ 2) ≤ ∑ j ∈ range n, c j * nn (s j) ((1 - l) * R i ^ 2 + l * R (i + 1) ^ 2)
  rw [← e] at g
  --> g : … ≤ ∑ j ∈ range n, c j * nn (s j) (r ^ 2)
  rw [hf, hf] at d
  --> d : (1 - l) * 0 + l * 0 ≤ (1 - l) * (c0 + ∑ j ∈ range n, glo (c j) (s j) m (R i ^ 2) + ε * ((2 - R i ^ 2 / m) / m) - Z / R i) + l * (c0 + ∑ j ∈ range n, glo (c j) (s j) m (R (i + 1) ^ 2) + ε * ((2 - R (i + 1) ^ 2 / m) / m) - Z / R (i + 1))
  have t1 := mul_le_mul_of_nonneg_left (mix_le l0 l1 (inv_tan (hR i) hr) (inv_tan (hR (i + 1)) hr)) hZ
  --> t1 : Z * ((1 - l) * ((3 - R i ^ 2 / r ^ 2) / (2 * r)) + l * ((3 - R (i + 1) ^ 2 / r ^ 2) / (2 * r))) ≤ Z * ((1 - l) * (1 / R i) + l * (1 / R (i + 1)))
  have t2 := mul_le_mul_of_nonneg_left (inv_tan2 (pow_pos hr 2) hm) he
  --> t2 : ε * ((2 - r ^ 2 / m) / m) ≤ ε * (1 / r ^ 2)
  have t3 : Z / r = Z * ((3 - r ^ 2 / r ^ 2) / (2 * r)) := by field_simp; /-> ⊢ Z * 2 = Z * (3 - 1) -/ ring
  linear_combination d + g + t1 + t2 + t3 + (ε / m / m - Z / r ^ 2 / (2 * r)) * e

/-- Lower bound for the repulsion of two electrons. -/
lemma radial2 {s s' : ℕ → ℝ} (hs : ∀ j, 0 < s j) (hs' : ∀ j, 0 < s' j) (n n' : ℕ) (c c' : ℕ → ℝ) (k0 c0 : ℝ)
    (N : ℕ) (R : ℕ → ℝ) (R0 : R 0 = 0) (k v : ℝ → ℝ → ℝ)
    (hk : ∀ m r, k m r = k0 + ∑ j ∈ range n, glo (c j) (s j) (m ^ 2) (r ^ 2))
    (hv : ∀ m r, v m r = c0 + ∑ j ∈ range n', glo (c' j) (s' j) (m ^ 2) (r ^ 2) + (3 - r ^ 2 / m ^ 2) / (2 * m))
    (m : ℕ → ℝ)
    (h3 : ∀ i < N, ∀ e < 2, 0 < m i ∧ 0 < k (m i) (R (i + e)) ∧ 1 ≤ v (m i) (R (i + e)) * k (m i) (R (i + e)))
    (h4 : 0 < k0 + ∑ j ∈ range n, min (c j * nn (s j) (R N ^ 2)) 0)
    (h5 : 1 ≤ (c0 + ∑ j ∈ range n', min (c' j * nn (s' j) (R N ^ 2)) 0) *
      (k0 + ∑ j ∈ range n, min (c j * nn (s j) (R N ^ 2)) 0)) :
    ∃ δ > 0, ∀ r : ℝ, δ ≤ k0 + ∑ j ∈ range n, c j * nn (s j) (r ^ 2) ∧ (0 < r →
      1 / (k0 + ∑ j ∈ range n, c j * nn (s j) (r ^ 2)) ≤ c0 + ∑ j ∈ range n', c' j * nn (s' j) (r ^ 2) + 1 / r) := by
  have : ∀ᶠ δ in nhdsWithin (0 : ℝ) (Set.Ioi 0), 0 < δ ∧ δ ≤ k0 + ∑ j ∈ range n, min (c j * nn (s j) (R N ^ 2)) 0 ∧
      ∀ i ∈ range N, ∀ e ∈ range 2, δ ≤ k (m i) (R (i + e)) := by
    refine Filter.Eventually.and self_mem_nhdsWithin (Filter.Eventually.filter_mono nhdsWithin_le_nhds ?_)
    --> ⊢ ∀ᶠ (x : ℝ) in nhds 0, x ≤ … ∧ ∀ i ∈ range N, ∀ e ∈ range 2, x ≤ k (m i) (R (i + e))
    refine (eventually_le_nhds h4).and ?_
    --> ⊢ ∀ᶠ (x : ℝ) in nhds 0, ∀ i ∈ range N, ∀ e ∈ range 2, x ≤ k (m i) (R (i + e))
    simp only [Filter.eventually_all_finset]
    --> ⊢ ∀ i ∈ range N, ∀ i_1 ∈ range 2, ∀ᶠ (x : ℝ) in nhds 0, x ≤ k (m i) (R (i + i_1))
    exact fun i hi e he => eventually_le_nhds (h3 i (mem_range.1 hi) e (mem_range.1 he)).2.1
  obtain ⟨δ, d0, d1, d2⟩ := this.exists
  --> δ : ℝ;  d0 : 0 < δ;  d1 : δ ≤ k0 + ∑ j ∈ range n, min (c j * nn (s j) (R N ^ 2)) 0
  --> d2 : ∀ i ∈ range N, ∀ e ∈ range 2, δ ≤ k (m i) (R (i + e))
  refine ⟨δ, d0, fun r => ?_⟩
  --> r : ℝ
  rcases le_or_gt (R N ^ 2) (r ^ 2) with b | b
  --> b : R N ^ 2 ≤ r ^ 2
  · have a1 := far_sum hs n c b
    --> a1 : ∑ j ∈ range n, min (c j * nn (s j) (R N ^ 2)) 0 ≤ ∑ j ∈ range n, c j * nn (s j) (r ^ 2)
    have a2 := far_sum hs' n' c' b
    --> a2 : ∑ j ∈ range n', min (c' j * nn (s' j) (R N ^ 2)) 0 ≤ ∑ j ∈ range n', c' j * nn (s' j) (r ^ 2)
    refine ⟨by linarith, fun hr => ?_⟩
    --> hr : 0 < r
    --> ⊢ 1 / (k0 + ∑ j ∈ range n, c j * nn (s j) (r ^ 2)) ≤ c0 + ∑ j ∈ range n', c' j * nn (s' j) (r ^ 2) + 1 / r
    have a3 := (div_le_iff₀ h4).2 h5
    --> a3 : 1 / (k0 + ∑ j ∈ range n, min (c j * nn (s j) (R N ^ 2)) 0) ≤ c0 + ∑ j ∈ range n', min (c' j * nn (s' j) (R N ^ 2)) 0
    refine (one_div_le_one_div_of_le h4 (by linarith)).trans ?_
    --> ⊢ 1 / (k0 + ∑ j ∈ range n, min (c j * nn (s j) (R N ^ 2)) 0) ≤ …
    have : 0 ≤ 1 / r := by positivity
    linarith
  --> b : r ^ 2 < R N ^ 2
  obtain ⟨i, hi, l, l0, l1, e⟩ := find_cell (fun i => R i ^ 2) N (r ^ 2) (by simp [R0, sq_nonneg]) b
  --> i : ℕ;  hi : i < N;  l : ℝ;  l0 : 0 ≤ l;  l1 : l ≤ 1
  --> e : r ^ 2 = (1 - l) * R i ^ 2 + l * R (i + 1) ^ 2
  have g := glo_sum hs n c l0 l1 (m i ^ 2) (R i ^ 2) (R (i + 1) ^ 2)
  --> g : (1 - l) * ∑ j ∈ range n, glo (c j) (s j) (m i ^ 2) (R i ^ 2) + l * ∑ j ∈ range n, glo (c j) (s j) (m i ^ 2) (R (i + 1) ^ 2) ≤ ∑ j ∈ range n, c j * nn (s j) ((1 - l) * R i ^ 2 + l * R (i + 1) ^ 2)
  have g' := glo_sum hs' n' c' l0 l1 (m i ^ 2) (R i ^ 2) (R (i + 1) ^ 2)
  --> g' : (1 - l) * ∑ j ∈ range n', glo (c' j) (s' j) (m i ^ 2) (R i ^ 2) + l * ∑ j ∈ range n', glo (c' j) (s' j) (m i ^ 2) (R (i + 1) ^ 2) ≤ ∑ j ∈ range n', c' j * nn (s' j) ((1 - l) * R i ^ 2 + l * R (i + 1) ^ 2)
  rw [← e] at g g'
  --> g : … ≤ ∑ j ∈ range n, c j * nn (s j) (r ^ 2);  g' : … ≤ ∑ j ∈ range n', c' j * nn (s' j) (r ^ 2)
  obtain ⟨hm, ka, va⟩ := h3 i hi 0 (by omega)
  --> hm : 0 < m i;  ka : 0 < k (m i) (R (i + 0));  va : 1 ≤ v (m i) (R (i + 0)) * k (m i) (R (i + 0))
  obtain ⟨-, kb, vb⟩ := h3 i hi 1 (by omega)
  --> kb : 0 < k (m i) (R (i + 1));  vb : 1 ≤ v (m i) (R (i + 1)) * k (m i) (R (i + 1))
  have d := mix_le l0 l1 (d2 i (mem_range.2 hi) 0 (by simp)) (d2 i (mem_range.2 hi) 1 (by simp))
  --> d : (1 - l) * δ + l * δ ≤ (1 - l) * k (m i) (R (i + 0)) + l * k (m i) (R (i + 1))
  rw [add_zero] at ka va d
  --> ka : 0 < k (m i) (R i);  va : 1 ≤ v (m i) (R i) * k (m i) (R i)
  --> d : (1 - l) * δ + l * δ ≤ (1 - l) * k (m i) (R i) + l * k (m i) (R (i + 1))
  have K1 : (1 - l) * k (m i) (R i) + l * k (m i) (R (i + 1)) ≤ k0 + ∑ j ∈ range n, c j * nn (s j) (r ^ 2) := by
    rw [hk, hk]; /-> ⊢ (1 - l) * (k0 + ∑ j ∈ range n, glo (c j) (s j) (m i ^ 2) (R i ^ 2)) + l * (k0 + ∑ j ∈ range n, glo (c j) (s j) (m i ^ 2) (R (i + 1) ^ 2)) ≤ … -/ linarith
  refine ⟨by linarith, fun hr => ?_⟩
  --> hr : 0 < r
  --> ⊢ 1 / (k0 + ∑ j ∈ range n, c j * nn (s j) (r ^ 2)) ≤ c0 + ∑ j ∈ range n', c' j * nn (s' j) (r ^ 2) + 1 / r
  have K0 : 0 < (1 - l) * k (m i) (R i) + l * k (m i) (R (i + 1)) := by linarith
  refine (one_div_le_one_div_of_le K0 K1).trans ?_
  --> ⊢ 1 / ((1 - l) * k (m i) (R i) + l * k (m i) (R (i + 1))) ≤ …
  have t := mix_le l0 l1 ((inv_tan2 ka K0).trans ((div_le_iff₀ ka).2 va)) ((inv_tan2 kb K0).trans ((div_le_iff₀ kb).2 vb))
  --> t : (1 - l) * ((2 - k (m i) (R i) / ((1 - l) * k (m i) (R i) + l * k (m i) (R (i + 1)))) / ((1 - l) * k (m i) (R i) + l * k (m i) (R (i + 1)))) + l * ((2 - k (m i) (R (i + 1)) / ((1 - l) * k (m i) (R i) + l * k (m i) (R (i + 1)))) / ((1 - l) * k (m i) (R i) + l * k (m i) (R (i + 1)))) ≤ (1 - l) * v (m i) (R i) + l * v (m i) (R (i + 1))
  generalize eK : (1 - l) * k (m i) (R i) + l * k (m i) (R (i + 1)) = K at K0 t
  --> K : ℝ;  eK : (1 - l) * k (m i) (R i) + l * k (m i) (R (i + 1)) = K;  K0 : 0 < K
  --> t : (1 - l) * ((2 - k (m i) (R i) / K) / K) + l * ((2 - k (m i) (R (i + 1)) / K) / K) ≤ …
  --> ⊢ 1 / K ≤ c0 + ∑ j ∈ range n', c' j * nn (s' j) (r ^ 2) + 1 / r
  rw [hv, hv] at t
  --> t : … ≤ (1 - l) * (c0 + ∑ j ∈ range n', glo (c' j) (s' j) (m i ^ 2) (R i ^ 2) + (3 - R i ^ 2 / m i ^ 2) / (2 * m i)) + l * (c0 + ∑ j ∈ range n', glo (c' j) (s' j) (m i ^ 2) (R (i + 1) ^ 2) + (3 - R (i + 1) ^ 2 / m i ^ 2) / (2 * m i))
  have t3 : 1 / K = (2 - K / K) / K := by field_simp; /-> ⊢ 1 = 2 - 1 -/ ring
  linear_combination t + g' + inv_tan hr hm + t3 + 1 / K / K * eK + 1 / m i ^ 2 / (2 * m i) * e

lemma gup_pos (s a b : ℝ) : 0 < gup s a b := by unfold gup; /-> ⊢ 0 < if (b - a) ^ 2 ≤ s then rexp (((b - a) ^ 2 / 4 - a ^ 2) / s) else rexp (-max 0 (max (min a b) (-max a b)) ^ 2 / s) -/ split_ifs <;> positivity

lemma gdn_nonneg (p q : ℝ) : 0 ≤ gdn p q :=
  mul_nonneg (exp_pos _).le (by linarith [min_le_right ((p + q) / 2) (min p q + 1), min_le_left p q])

lemma gvx_nonneg (e s l a r : ℝ) (i n : ℕ) : 0 ≤ gvx e s l a r i n := by
  unfold gvx; split_ifs
  --> h✝ : 0 ≤ e  ⊢ 0 ≤ max (gup s a l) (gup s a r)
  · exact le_max_of_le_left (gup_pos _ _ _).le
  --> h✝¹ : ¬0 ≤ e;  h✝ : i = 0 ∨ i = n  ⊢ 0 ≤ 0
  · rfl
  --> h✝¹ : ¬0 ≤ e;  h✝ : ¬(i = 0 ∨ i = n)
  --> ⊢ 0 ≤ min (gdn (-a ^ 2 / s) (-l ^ 2 / s)) (gdn (-a ^ 2 / s) (-r ^ 2 / s))
  · exact le_min (gdn_nonneg _ _) (gdn_nonneg _ _)

lemma le_gup {s l : ℝ} (hs : 0 < s) (h0 : 0 ≤ l) (h1 : l ≤ 1) (a b : ℝ) :
    exp (-((1 - l) * a + l * b) ^ 2 / s) ≤ (1 - l) * gup s a b + l * gup s b a := by
  unfold gup
  --> ⊢ … ≤ ((1 - l) * if (b - a) ^ 2 ≤ s then rexp (((b - a) ^ 2 / 4 - a ^ 2) / s) else rexp (-max 0 (max (min a b) (-max a b)) ^ 2 / s)) + l * if (a - b) ^ 2 ≤ s then rexp (((a - b) ^ 2 / 4 - b ^ 2) / s) else rexp (-max 0 (max (min b a) (-max b a)) ^ 2 / s)
  rw [show (a - b) ^ 2 = (b - a) ^ 2 by ring, min_comm b, max_comm b]
  --> ⊢ … ≤ … + l * if (b - a) ^ 2 ≤ s then rexp (((b - a) ^ 2 / 4 - b ^ 2) / s) else rexp (-max 0 (max (min a b) (-max a b)) ^ 2 / s)
  split_ifs
  --> h✝ : (b - a) ^ 2 ≤ s  ⊢ … ≤ (1 - l) * … + l * …
  · refine le_trans (exp_le_exp.2 ?_) (exp_cvx h0 h1 _ _)
    --> ⊢ -((1 - l) * a + l * b) ^ 2 / s ≤ (1 - l) * (((b - a) ^ 2 / 4 - a ^ 2) / s) + l * (((b - a) ^ 2 / 4 - b ^ 2) / s)
    have : 0 ≤ ((l - 1 / 2) * (b - a)) ^ 2 / s := by positivity
    linear_combination this
  --> h✝ : ¬(b - a) ^ 2 ≤ s  ⊢ … ≤ (1 - l) * … + l * …
  · rw [← add_mul, sub_add_cancel, one_mul, ← sq_abs ((1 - l) * a + l * b)]
    --> ⊢ rexp (-|(1 - l) * a + l * b| ^ 2 / s) ≤ rexp (-max 0 (max (min a b) (-max a b)) ^ 2 / s)
    gcongr
    --> ⊢ max 0 (max (min a b) (-max a b)) ≤ |(1 - l) * a + l * b|
    refine max_le (abs_nonneg _) (max_le ?_ ?_)
    --> ⊢ min a b ≤ |(1 - l) * a + l * b|
    · linarith [mix_le h0 h1 (min_le_left a b) (min_le_right a b), le_abs_self ((1 - l) * a + l * b)]
    --> ⊢ -max a b ≤ |(1 - l) * a + l * b|
    · linarith [mix_le h0 h1 (le_max_left a b) (le_max_right a b), neg_le_abs ((1 - l) * a + l * b)]

lemma gdn_le {s l : ℝ} (hs : 0 < s) (h0 : 0 ≤ l) (h1 : l ≤ 1) (a b : ℝ) :
    (1 - l) * gdn (-a ^ 2 / s) (-b ^ 2 / s) + l * gdn (-b ^ 2 / s) (-a ^ 2 / s) ≤
      exp (-((1 - l) * a + l * b) ^ 2 / s) := by
  unfold gdn
  --> ⊢ (1 - l) * (rexp (min ((-a ^ 2 / s + -b ^ 2 / s) / 2) (min (-a ^ 2 / s) (-b ^ 2 / s) + 1)) * (1 + -a ^ 2 / s - min ((-a ^ 2 / s + -b ^ 2 / s) / 2) (min (-a ^ 2 / s) (-b ^ 2 / s) + 1))) + l * (rexp (min ((-b ^ 2 / s + -a ^ 2 / s) / 2) (min (-b ^ 2 / s) (-a ^ 2 / s) + 1)) * (1 + -b ^ 2 / s - min ((-b ^ 2 / s + -a ^ 2 / s) / 2) (min (-b ^ 2 / s) (-a ^ 2 / s) + 1))) ≤ …
  rw [add_comm (-b ^ 2 / s), min_comm (-b ^ 2 / s)]
  --> ⊢ … + l * (rexp (min ((-a ^ 2 / s + -b ^ 2 / s) / 2) (min (-a ^ 2 / s) (-b ^ 2 / s) + 1)) * (1 + -b ^ 2 / s - min ((-a ^ 2 / s + -b ^ 2 / s) / 2) (min (-a ^ 2 / s) (-b ^ 2 / s) + 1))) ≤ …
  generalize min ((-a ^ 2 / s + -b ^ 2 / s) / 2) _ = m
  --> m : ℝ  ⊢ (1 - l) * (rexp m * (1 + -a ^ 2 / s - m)) + l * (rexp m * (1 + -b ^ 2 / s - m)) ≤ …
  refine le_trans ?_ (exp_tan m _)
  --> ⊢ … ≤ rexp m * (1 + -((1 - l) * a + l * b) ^ 2 / s - m)
  have h1 := sub_nonneg.2 h1
  --> h1 : 0 ≤ 1 - l
  have : 0 ≤ exp m * (l * (1 - l) * (b - a) ^ 2 / s) := by positivity
  linear_combination this

def gv (X : ℕ → ℝ) (n : ℕ) (e s c : ℝ) (i : ℕ) : ℝ :=
  gvx e s (X (i - 1) - c) (X i - c) (X (i + 1) - c) i n

lemma grid_cell (X : ℕ → ℝ) (n : ℕ) (x : ℝ) : ∃ i < n + 1, ∃ j < n + 1, ∃ l : ℝ, 0 ≤ l ∧ l ≤ 1 ∧
    ∀ e s c, 0 < s → X 0 ≤ c → c ≤ X n →
      (0 ≤ e → exp (-(x - c) ^ 2 / s) ≤ (1 - l) * gv X n e s c i + l * gv X n e s c j) ∧
      (¬ 0 ≤ e → (1 - l) * gv X n e s c i + l * gv X n e s c j ≤ exp (-(x - c) ^ 2 / s)) := by
  have out : ∀ i e s c, 0 < s → (i = 0 ∨ i = n) → (X i - c) ^ 2 ≤ (x - c) ^ 2 →
      (0 ≤ e → exp (-(x - c) ^ 2 / s) ≤ (1 - 0) * gv X n e s c i + 0 * gv X n e s c i) ∧
      (¬ 0 ≤ e → (1 - 0) * gv X n e s c i + 0 * gv X n e s c i ≤ exp (-(x - c) ^ 2 / s)) := by
    intro i e s c hs hi h
    --> i : ℕ;  e s c : ℝ;  hs : 0 < s;  hi : i = 0 ∨ i = n;  h : (X i - c) ^ 2 ≤ (x - c) ^ 2
    simp only [sub_zero, one_mul, zero_mul, add_zero, gv, gvx, if_pos hi]
    --> ⊢ (0 ≤ e → rexp (-(x - c) ^ 2 / s) ≤ if 0 ≤ e then max (gup s (X i - c) (X (i - 1) - c)) (gup s (X i - c) (X (i + 1) - c)) else 0) ∧ (¬0 ≤ e → (if 0 ≤ e then max (gup s (X i - c) (X (i - 1) - c)) (gup s (X i - c) (X (i + 1) - c)) else 0) ≤ rexp (-(x - c) ^ 2 / s))
    refine ⟨fun he => ?_, fun he => ?_⟩
    --> he : 0 ≤ e
    --> ⊢ rexp (-(x - c) ^ 2 / s) ≤ if 0 ≤ e then max (gup s (X i - c) (X (i - 1) - c)) (gup s (X i - c) (X (i + 1) - c)) else 0
    · rw [if_pos he]
      --> ⊢ rexp (-(x - c) ^ 2 / s) ≤ max (gup s (X i - c) (X (i - 1) - c)) (gup s (X i - c) (X (i + 1) - c))
      have := le_gup hs le_rfl zero_le_one (X i - c) (X (i - 1) - c)
      --> this : rexp (-((1 - 0) * (X i - c) + 0 * (X (i - 1) - c)) ^ 2 / s) ≤ (1 - 0) * gup s (X i - c) (X (i - 1) - c) + 0 * gup s (X (i - 1) - c) (X i - c)
      simp only [sub_zero, one_mul, zero_mul, add_zero] at this
      --> this : rexp (-(X i - c) ^ 2 / s) ≤ gup s (X i - c) (X (i - 1) - c)
      exact le_max_of_le_left (le_trans (exp_le_exp.2 (div_le_div_of_nonneg_right (neg_le_neg h) hs.le)) this)
    --> he : ¬0 ≤ e
    --> ⊢ (if 0 ≤ e then max (gup s (X i - c) (X (i - 1) - c)) (gup s (X i - c) (X (i + 1) - c)) else 0) ≤ rexp (-(x - c) ^ 2 / s)
    · rw [if_neg he]; /-> ⊢ 0 ≤ rexp (-(x - c) ^ 2 / s) -/ positivity
  rcases le_total x (X 0) with a | a
  --> a : x ≤ X 0
  · exact ⟨0, by omega, 0, by omega, 0, le_rfl, zero_le_one, fun e s c hs h _ =>
      out 0 e s c hs (by simp) (by nlinarith)⟩
  --> a : X 0 ≤ x
  rcases le_or_gt (X n) x with b | b
  --> b : X n ≤ x
  · exact ⟨n, by omega, n, by omega, 0, le_rfl, zero_le_one, fun e s c hs _ h =>
      out n e s c hs (by simp) (by nlinarith)⟩
  --> b : x < X n
  obtain ⟨i, hi, l, l0, l1, ex⟩ := find_cell X n x a b
  --> i : ℕ;  hi : i < n;  l : ℝ;  l0 : 0 ≤ l;  l1 : l ≤ 1;  ex : x = (1 - l) * X i + l * X (i + 1)
  refine ⟨i, by omega, i + 1, by omega, l, l0, l1, fun e s c hs _ _ => ?_⟩
  --> e s c : ℝ;  hs : 0 < s;  x✝¹ : X 0 ≤ c;  x✝ : c ≤ X n
  --> ⊢ (0 ≤ e → rexp (-(x - c) ^ 2 / s) ≤ (1 - l) * gv X n e s c i + l * gv X n e s c (i + 1)) ∧ (¬0 ≤ e → (1 - l) * gv X n e s c i + l * gv X n e s c (i + 1) ≤ rexp (-(x - c) ^ 2 / s))
  rw [show x - c = (1 - l) * (X i - c) + l * (X (i + 1) - c) by rw [ex]; /-> ⊢ (1 - l) * X i + l * X (i + 1) - c = (1 - l) * (X i - c) + l * (X (i + 1) - c) -/ ring]
  --> ⊢ (0 ≤ e → rexp (-((1 - l) * (X i - c) + l * (X (i + 1) - c)) ^ 2 / s) ≤ …) ∧ (¬0 ≤ e → … ≤ rexp (-((1 - l) * (X i - c) + l * (X (i + 1) - c)) ^ 2 / s))
  refine ⟨fun he => ?_, fun he => ?_⟩
  --> he : 0 ≤ e
  --> ⊢ rexp (-((1 - l) * (X i - c) + l * (X (i + 1) - c)) ^ 2 / s) ≤ (1 - l) * gv X n e s c i + l * gv X n e s c (i + 1)
  · simp only [gv, gvx, if_pos he, Nat.add_sub_cancel]
    --> ⊢ … ≤ (1 - l) * max (gup s (X i - c) (X (i - 1) - c)) (gup s (X i - c) (X (i + 1) - c)) + l * max (gup s (X (i + 1) - c) (X i - c)) (gup s (X (i + 1) - c) (X (i + 1 + 1) - c))
    exact (le_gup hs l0 l1 _ _).trans (mix_le l0 l1 (le_max_right _ _) (le_max_left _ _))
  --> he : ¬0 ≤ e
  --> ⊢ (1 - l) * gv X n e s c i + l * gv X n e s c (i + 1) ≤ rexp (-((1 - l) * (X i - c) + l * (X (i + 1) - c)) ^ 2 / s)
  · simp only [gv, gvx, if_neg he, Nat.add_sub_cancel]
    --> ⊢ (((1 - l) * if i = 0 ∨ i = n then 0 else min (gdn (-(X i - c) ^ 2 / s) (-(X (i - 1) - c) ^ 2 / s)) (gdn (-(X i - c) ^ 2 / s) (-(X (i + 1) - c) ^ 2 / s))) + l * if i + 1 = 0 ∨ i + 1 = n then 0 else min (gdn (-(X (i + 1) - c) ^ 2 / s) (-(X i - c) ^ 2 / s)) (gdn (-(X (i + 1) - c) ^ 2 / s) (-(X (i + 1 + 1) - c) ^ 2 / s))) ≤ …
    refine le_trans (mix_le l0 l1 ?_ ?_) (gdn_le hs l0 l1 _ _)
    --> ⊢ (if i = 0 ∨ i = n then 0 else …) ≤ gdn (-(X i - c) ^ 2 / s) (-(X (i + 1) - c) ^ 2 / s)
    · split_ifs
      --> h✝ : i = 0 ∨ i = n  ⊢ 0 ≤ gdn (-(X i - c) ^ 2 / s) (-(X (i + 1) - c) ^ 2 / s)
      exacts [gdn_nonneg _ _, min_le_right _ _]
    --> ⊢ (if i + 1 = 0 ∨ i + 1 = n then 0 else …) ≤ gdn (-(X (i + 1) - c) ^ 2 / s) (-(X i - c) ^ 2 / s)
    · split_ifs <;> first | exact gdn_nonneg _ _ | exact min_le_left _ _

lemma grid1 (X : ℕ → ℝ) (n m : ℕ) (e a s c : ℕ → ℝ) (K : ℝ) (ha : ∀ b, 0 ≤ a b) (hs : ∀ b, 0 < s b)
    (hc : ∀ b < m, X 0 ≤ c b ∧ c b ≤ X n)
    (h : ∀ i < n + 1, ∑ b ∈ range m, e b * a b * gv X n (e b) (s b) (c b) i ≤ K) (x : ℝ) :
    ∑ b ∈ range m, e b * a b * exp (-(x - c b) ^ 2 / s b) ≤ K := by
  obtain ⟨i, hi, j, hj, l, l0, l1, H⟩ := grid_cell X n x
  --> i : ℕ;  hi : i < n + 1;  j : ℕ;  hj : j < n + 1;  l : ℝ;  l0 : 0 ≤ l;  l1 : l ≤ 1
  --> H : ∀ (e s c : ℝ), 0 < s → X 0 ≤ c → c ≤ X n → (0 ≤ e → rexp (-(x - c) ^ 2 / s) ≤ (1 - l) * gv X n e s c i + l * gv X n e s c j) ∧ (¬0 ≤ e → (1 - l) * gv X n e s c i + l * gv X n e s c j ≤ rexp (-(x - c) ^ 2 / s))
  refine le_trans ?_ ((mix_le l0 l1 (h i hi) (h j hj)).trans_eq (by ring))
  --> ⊢ … ≤ (1 - l) * ∑ b ∈ range m, e b * a b * gv X n (e b) (s b) (c b) i + l * ∑ b ∈ range m, e b * a b * gv X n (e b) (s b) (c b) j
  rw [mul_sum, mul_sum, ← sum_add_distrib]
  --> ⊢ … ≤ ∑ x ∈ range m, ((1 - l) * (e x * a x * gv X n (e x) (s x) (c x) i) + l * (e x * a x * gv X n (e x) (s x) (c x) j))
  refine sum_le_sum fun b hb => ?_
  --> b : ℕ;  hb : b ∈ range m
  --> ⊢ … ≤ (1 - l) * (e b * a b * gv X n (e b) (s b) (c b) i) + l * (e b * a b * gv X n (e b) (s b) (c b) j)
  have hb := hc b (mem_range.1 hb)
  --> hb : X 0 ≤ c b ∧ c b ≤ X n
  obtain ⟨h1, h2⟩ := H (e b) (s b) (c b) (hs b) hb.1 hb.2
  --> h1 : 0 ≤ e b → rexp (-(x - c b) ^ 2 / s b) ≤ (1 - l) * gv X n (e b) (s b) (c b) i + l * gv X n (e b) (s b) (c b) j
  --> h2 : ¬0 ≤ e b → (1 - l) * gv X n (e b) (s b) (c b) i + l * gv X n (e b) (s b) (c b) j ≤ rexp (-(x - c b) ^ 2 / s b)
  by_cases he : 0 ≤ e b
  --> he : 0 ≤ e b
  · linarith [mul_le_mul_of_nonneg_left (h1 he) (mul_nonneg he (ha b))]
  --> he : ¬0 ≤ e b
  · linarith [mul_le_mul_of_nonpos_left (h2 he) (mul_nonpos_of_nonpos_of_nonneg (not_le.1 he).le (ha b))]

lemma grid3 (X Y Z : ℕ → ℝ) (nx ny nz m : ℕ) (g : ℕ → Ga) (e : ℕ → ℝ) (K : ℝ)
    (hx : ∀ b < m, X 0 ≤ (g b).x ∧ (g b).x ≤ X nx) (hy : ∀ b < m, Y 0 ≤ (g b).y ∧ (g b).y ≤ Y ny)
    (hz : ∀ b < m, Z 0 ≤ (g b).z ∧ (g b).z ≤ Z nz)
    (h : ∀ i < nx + 1, ∀ j < ny + 1, ∀ k < nz + 1, ∑ b ∈ range m, e b * nn (g b).s 0 * gv X nx (e b) (g b).s (g b).x i *
      gv Y ny (e b) (g b).s (g b).y j * gv Z nz (e b) (g b).s (g b).z k ≤ K) (x : Space) :
    ∑ b ∈ range m, e b * ev (g b).N x ≤ K := by
  have p : ∀ b, 0 ≤ nn (g b).s 0 := fun b => by have := (g b).pos; unfold nn; /-> b : ℕ;  this : 0 < (g b).s  ⊢ 0 ≤ rexp (-0 / (g b).s) / (π * (g b).s * √(π * (g b).s)) -/ positivity
  have q : ∀ X n e s c i, 0 ≤ gv X n e s c i := fun _ _ _ _ _ _ => gvx_nonneg ..
  refine le_of_eq_of_le ?_ (grid1 X nx m e (fun b => nn (g b).s 0 * exp (-(x 2 - (g b).z) ^ 2 / (g b).s) * exp (-(x 1 - (g b).y) ^ 2 / (g b).s))
    (fun b => (g b).s) _ K (fun b => by have := p b; positivity) (fun b => (g b).pos) hx (fun i hi => ?_) (x 0))
  --> ⊢ ∑ b ∈ range m, e b * ev (g b).N x = ∑ b ∈ range m, e b * (nn (g b).s 0 * rexp (-(x.ofLp 2 - (g b).z) ^ 2 / (g b).s) * rexp (-(x.ofLp 1 - (g b).y) ^ 2 / (g b).s)) * rexp (-(x.ofLp 0 - (g b).x) ^ 2 / (g b).s)
  · refine sum_congr rfl fun b _ => ?_
    --> b : ℕ;  x✝ : b ∈ range m  ⊢ e b * ev (g b).N x = …
    have : ‖x - (g b).c‖ ^ 2 = (x 0 - (g b).x) ^ 2 + (x 1 - (g b).y) ^ 2 + (x 2 - (g b).z) ^ 2 := by
      rw [nsq]; /-> ⊢ (x - (g b).c).ofLp 0 ^ 2 + (x - (g b).c).ofLp 1 ^ 2 + (x - (g b).c).ofLp 2 ^ 2 = … -/ simp [Ga.c]
    simp only [Ga.ev_N, NN, nn, this, neg_add, add_div, exp_add, neg_zero, zero_div, exp_zero]
    --> ⊢ e b * (… * rexp (-(x.ofLp 1 - (g b).y) ^ 2 / (g b).s) * rexp (-(x.ofLp 2 - (g b).z) ^ 2 / (g b).s) / (π * (g b).s * √(π * (g b).s))) = e b * (1 / (π * (g b).s * √(π * (g b).s)) * rexp (-(x.ofLp 2 - (g b).z) ^ 2 / (g b).s) * rexp (-(x.ofLp 1 - (g b).y) ^ 2 / (g b).s)) * rexp (-(x.ofLp 0 - (g b).x) ^ 2 / (g b).s)
    ring
  --> i : ℕ;  hi : i < nx + 1
  --> ⊢ ∑ b ∈ range m, e b * (nn (g b).s 0 * rexp (-(x.ofLp 2 - (g b).z) ^ 2 / (g b).s) * rexp (-(x.ofLp 1 - (g b).y) ^ 2 / (g b).s)) * gv X nx (e b) (g b).s (g b).x i ≤ K
  refine le_of_eq_of_le (sum_congr rfl fun b _ => by ring) (grid1 Y ny m e (fun b => nn (g b).s 0 * exp (-(x 2 - (g b).z) ^ 2 / (g b).s) * gv X nx (e b) (g b).s (g b).x i)
    (fun b => (g b).s) _ K (fun b => mul_nonneg (mul_nonneg (p b) (exp_pos _).le) (q ..)) (fun b => (g b).pos) hy (fun j hj => ?_) (x 1))
  --> j : ℕ;  hj : j < ny + 1
  --> ⊢ ∑ b ∈ range m, e b * (… * gv X nx (e b) (g b).s (g b).x i) * gv Y ny (e b) (g b).s (g b).y j ≤ K
  refine le_of_eq_of_le (sum_congr rfl fun b _ => by ring) (grid1 Z nz m e (fun b => nn (g b).s 0 * gv Y ny (e b) (g b).s (g b).y j * gv X nx (e b) (g b).s (g b).x i)
    (fun b => (g b).s) _ K (fun b => mul_nonneg (mul_nonneg (p b) (q ..)) (q ..)) (fun b => (g b).pos) hz (fun k hk => ?_) (x 2))
  --> k : ℕ;  hk : k < nz + 1
  --> ⊢ ∑ b ∈ range m, e b * (nn (g b).s 0 * gv Y ny (e b) (g b).s (g b).y j * gv X nx (e b) (g b).s (g b).x i) * gv Z nz (e b) (g b).s (g b).z k ≤ K
  exact le_of_eq_of_le (sum_congr rfl fun b _ => by ring) (h i hi j hj k hk)
end

noncomputable section
open MeasureTheory Real Finset

section
variable {E : Type*} [NormedAddCommGroup E] [NormedSpace ℝ E]
def mulN : NS E →ₗ[ℝ] NS E →ₗ[ℝ] NS E := LinearMap.mk₂ ℝ
  (fun f g => mkN (fun x => ev f x * ev g x) (by fun_prop))
  (fun f f' g => ev_ext fun x => by simp [add_mul])
  (fun c f g => ev_ext fun x => by simp [mul_assoc])
  (fun f g g' => ev_ext fun x => by simp [mul_add])
  (fun c f g => ev_ext fun x => by simp [mul_left_comm])
@[simp] lemma ev_mulN (f g : NS E) (x : E) : ev (mulN f g) x = ev f x * ev g x := rfl
end

lemma ip_mulN (W u v : NS Space) : ip (mulN W u) v = ip (mulN W v) u := by
  simp only [ip_def, ev_mulN, mul_right_comm]

lemma Ga.mulN (g h : Ga) : mulN g.N h.N = g.ov h • (g.mul h).N :=
  ev_ext fun x => by rw [ev_mulN, ev_smul, Ga.ev_mul]

/-- a finite sum of Gaussians -/
def gsum (n : ℕ) (c : ℕ → ℝ) (g : ℕ → Ga) : NS Space := ∑ a ∈ range n, c a • (g a).N

lemma ev_gsum (n : ℕ) (c : ℕ → ℝ) (g : ℕ → Ga) (x : Space) :
    ev (gsum n c g) x = ∑ a ∈ range n, c a * ev (g a).N x := by
  simp only [gsum, ev_sum, ev_smul]

lemma ip_gsum (n : ℕ) (c : ℕ → ℝ) (g : ℕ → Ga) (u : NS Space) :
    ip (gsum n c g) u = ∑ a ∈ range n, c a * ip (g a).N u := by
  simp [gsum]

def qf (τ κ : ℝ) (W : NS Space) (u : SS Space) : ℝ :=
  τ * kin u u + κ * ip (toN u) (toN u) - ip (mulN W (toN u)) (toN u)

lemma apriori (θ κ : ℝ) (W : NS Space) (nP : ℕ) (c : ℕ → ℝ) (g : ℕ → Ga)
    (hc : ∀ b < nP, 0 ≤ c b)
    (h1 : ∀ x, ev W x ≤ κ + ∑ b ∈ range nP, c b * ev (g b).N x)
    (h2 : ∀ x, ∑ b ∈ range nP, c b * (g b).s / 2 * ev (g b).N x ≤ θ) (u : SS Space) :
    0 ≤ qf θ κ W u + ∑ b ∈ range nP, c b * ip (g b).N (toN u) ^ 2 := by
  have a1 : ip (mulN W (toN u)) (toN u) ≤ κ * ip (toN u) (toN u) +
      ∑ b ∈ range nP, c b * ∫ x, ev (g b).N x * ev (toN u) x ^ 2 := by
    simp only [ip_def, ev_mulN, ← integral_const_mul]
    --> ⊢ ∫ (x : Space), ev W x * ev (toN u) x * ev (toN u) x ≤ (∫ (a : Space), κ * (ev (toN u) a * ev (toN u) a)) + ∑ x ∈ range nP, ∫ (a : Space), c x * (ev (g x).N a * ev (toN u) a ^ 2)
    rw [← integral_finsetSum _ (fun _ _ => by intg), ← integral_add (by intg) (by intg)]
    --> ⊢ … ≤ ∫ (a : Space), κ * (ev (toN u) a * ev (toN u) a) + ∑ i ∈ range nP, c i * (ev (g i).N a * ev (toN u) a ^ 2)
    refine integral_mono (by intg) (by intg) fun x => ?_
    --> x : Space
    --> ⊢ … ≤ κ * (ev (toN u) x * ev (toN u) x) + ∑ i ∈ range nP, c i * (ev (g i).N x * ev (toN u) x ^ 2)
    simp only [← mul_assoc, ← sum_mul]
    --> ⊢ … ≤ κ * ev (toN u) x * ev (toN u) x + (∑ i ∈ range nP, c i * ev (g i).N x) * ev (toN u) x ^ 2
    nlinarith [mul_le_mul_of_nonneg_right (h1 x) (sq_nonneg (ev (toN u) x))]
  have a2 : ∀ v : NS Space, ∑ b ∈ range nP, c b * (g b).s / 2 * ∫ x, ev (g b).N x * ev v x ^ 2
      ≤ θ * ip v v := by
    intro v
    --> v : ↥(NS Space)
    simp only [ip_def, ← integral_const_mul]
    --> ⊢ ∑ x ∈ range nP, ∫ (a : Space), c x * (g x).s / 2 * (ev (g x).N a * ev v a ^ 2) ≤ ∫ (a : Space), θ * (ev v a * ev v a)
    rw [← integral_finsetSum _ (fun _ _ => by intg)]
    --> ⊢ ∫ (a : Space), ∑ i ∈ range nP, c i * (g i).s / 2 * (ev (g i).N a * ev v a ^ 2) ≤ …
    refine integral_mono (by intg) (by intg) fun x => ?_
    --> x : Space  ⊢ ∑ i ∈ range nP, c i * (g i).s / 2 * (ev (g i).N x * ev v x ^ 2) ≤ θ * (ev v x * ev v x)
    simp only [← mul_assoc, ← sum_mul]
    --> ⊢ (∑ i ∈ range nP, c i * (g i).s / 2 * ev (g i).N x) * ev v x ^ 2 ≤ θ * ev v x * ev v x
    nlinarith [mul_le_mul_of_nonneg_right (h2 x) (sq_nonneg (ev v x))]
  have a3 := sum_le_sum fun k (_ : k ∈ univ) => a2 (dN (ee k) u)
  --> a3 : ∑ i, ∑ b ∈ range nP, c b * (g b).s / 2 * ∫ (x : Space), ev (g b).N x * ev ((dN (ee i)) u) x ^ 2 ≤ ∑ i, θ * (ip ((dN (ee i)) u)) ((dN (ee i)) u)
  rw [← mul_sum, ← kin_def, sum_comm] at a3
  --> a3 : ∑ y ∈ range nP, ∑ x, c y * (g y).s / 2 * ∫ (x_1 : Space), ev (g y).N x_1 * ev ((dN (ee x)) u) x_1 ^ 2 ≤ θ * (kin u) u
  simp only [← mul_sum] at a3
  --> a3 : ∑ x ∈ range nP, c x * (g x).s / 2 * ∑ i, ∫ (x_1 : Space), ev (g x).N x_1 * ev ((dN (ee i)) u) x_1 ^ 2 ≤ θ * (kin u) u
  have a4 : ∑ b ∈ range nP, c b * ∫ x, ev (g b).N x * ev (toN u) x ^ 2 ≤
      ∑ b ∈ range nP, c b * ip (g b).N (toN u) ^ 2 + ∑ b ∈ range nP, c b * (g b).s / 2 *
        ∑ k, ∫ x, ev (g b).N x * ev (dN (ee k) u) x ^ 2 := by
    rw [← sum_add_distrib]
    --> ⊢ … ≤ ∑ x ∈ range nP, (c x * (ip (g x).N) (toN u) ^ 2 + c x * (g x).s / 2 * ∑ k, ∫ (x_1 : Space), ev (g x).N x_1 * ev ((dN (ee k)) u) x_1 ^ 2)
    refine sum_le_sum fun b hb => ?_
    --> b : ℕ;  hb : b ∈ range nP
    --> ⊢ … ≤ c b * (ip (g b).N) (toN u) ^ 2 + c b * (g b).s / 2 * ∑ k, ∫ (x : Space), ev (g b).N x * ev ((dN (ee k)) u) x ^ 2
    nlinarith [mul_le_mul_of_nonneg_left ((g b).poin u) (hc b (mem_range.1 hb))]
  unfold qf; /-> ⊢ 0 ≤ θ * (kin u) u + κ * (ip (toN u)) (toN u) - (ip ((mulN W) (toN u))) (toN u) + … -/ linarith

lemma symm_tri {T f : ℕ → ℕ → ℝ} (h : ∀ i j, j ≤ i → T i j = f i j) (s : ∀ i j, f i j = f j i)
    (i j : ℕ) : (if j ≤ i then T i j else T j i) = f i j := by
  split_ifs with k
  --> k : j ≤ i  ⊢ T i j = f i j
  · exact h _ _ k
  --> k : ¬j ≤ i  ⊢ T j i = f i j
  · rw [h _ _ (by omega), s]

/-- the dual bound, for families -/
lemma dual_family (τ θ : ℝ) (hs : θ < τ) (mm : NS Space →ₗ[ℝ] NS Space →ₗ[ℝ] ℝ)
    (sy : ∀ u v, mm u v = mm v u) (ap : ∀ w : SS Space, 0 ≤ θ * kin w w + mm (toN w) (toN w))
    (nr : ℕ → ℕ) (rc : ℕ → ℕ → ℝ) (rg : ℕ → ℕ → Ga) (ρ : ℕ → NS Space)
    (hρ : ∀ I, ρ I = gsum (nr I) (rc I) (rg I)) (χ : ℕ → SS Space) (s : Finset ℕ) (x : ℕ → ℝ)
    (u : SS Space) :
    2 * ∑ I ∈ s, x I * (ip (ρ I) (toN u) + mm (toN (χ I)) (toN u)) ≤
      τ * kin u u + mm (toN u) (toN u) + ∑ I ∈ s, ∑ J ∈ s, x I *
        ((∑ a ∈ range (nr I), rc I a * ∑ b ∈ range (nr J), rc J b * (rg I a).co (rg J b)) / (4 * (τ - θ))
          - θ / (τ - θ) * (ip (ρ I) (toN (χ J)) + ip (ρ J) (toN (χ I)))
          + (θ * τ / (τ - θ) * kin (χ I) (χ J) + mm (toN (χ I)) (toN (χ J)))) * x J := by
  have s0 : 0 < τ - θ := by linarith
  set X := ∑ I ∈ s, x I • χ I with hX
  set R := ∑ I ∈ s, x I • ρ I with hR
  have tX : toN X = ∑ I ∈ s, x I • toN (χ I) := by simp [hX]
  set CC := ∑ I ∈ s, ∑ J ∈ s, x I *
    (∑ a ∈ range (nr I), rc I a * ∑ b ∈ range (nr J), rc J b * (rg I a).co (rg J b)) * x J with hC
  have d : ∀ v : SS Space, 2 * ip R (toN v) ≤ kin v v + CC / 4 := by
    intro v
    --> v : ↥(SS Space)
    have := Ga.dual (s.sigma fun I => range (nr I)) (fun k => rg k.1 k.2) (fun k => x k.1 * rc k.1 k.2) v
    --> this : 2 * ∑ i ∈ s.sigma fun I => range (nr I), x i.fst * rc i.fst i.snd * (ip (rg i.fst i.snd).N) (toN v) ≤ (kin v) v + (∑ i ∈ s.sigma fun I => range (nr I), ∑ j ∈ s.sigma fun I => range (nr I), x i.fst * rc i.fst i.snd * (x j.fst * rc j.fst j.snd) * (rg i.fst i.snd).co (rg j.fst j.snd)) / 4
    simp only [sum_sigma] at this
    --> this : 2 * ∑ x_1 ∈ s, ∑ x_2 ∈ range (nr x_1), x x_1 * rc x_1 x_2 * (ip (rg x_1 x_2).N) (toN v) ≤ (kin v) v + (∑ x_1 ∈ s, ∑ x_2 ∈ range (nr x_1), ∑ x_3 ∈ s, ∑ x_4 ∈ range (nr x_3), x x_1 * rc x_1 x_2 * (x x_3 * rc x_3 x_4) * (rg x_1 x_2).co (rg x_3 x_4)) / 4
    convert this using 2
    --> ⊢ (ip R) (toN v) = ∑ x_1 ∈ s, ∑ x_2 ∈ range (nr x_1), x x_1 * rc x_1 x_2 * (ip (rg x_1 x_2).N) (toN v)
    · simp [hR, hρ, ip_gsum, mul_sum, mul_assoc]
    --> ⊢ CC / 4 = (∑ x_1 ∈ s, ∑ x_2 ∈ range (nr x_1), ∑ x_3 ∈ s, ∑ x_4 ∈ range (nr x_3), x x_1 * rc x_1 x_2 * (x x_3 * rc x_3 x_4) * (rg x_1 x_2).co (rg x_3 x_4)) / 4
    · congr 1
      --> ⊢ CC = ∑ x_1 ∈ s, …
      refine sum_congr rfl fun I _ => ?_
      --> I : ℕ;  x✝ : I ∈ s
      --> ⊢ ∑ J ∈ s, (x I * ∑ a ∈ range (nr I), rc I a * ∑ b ∈ range (nr J), rc J b * (rg I a).co (rg J b)) * x J = ∑ x_1 ∈ range (nr I), ∑ x_2 ∈ s, ∑ x_3 ∈ range (nr x_2), x I * rc I x_1 * (x x_2 * rc x_2 x_3) * (rg I x_1).co (rg x_2 x_3)
      rw [sum_comm]
      --> ⊢ … = ∑ y ∈ s, ∑ x_1 ∈ range (nr I), ∑ x_2 ∈ range (nr y), x I * rc I x_1 * (x y * rc y x_2) * (rg I x_1).co (rg y x_2)
      simp only [mul_sum, sum_mul]
      --> ⊢ ∑ x_1 ∈ s, ∑ x_2 ∈ range (nr I), ∑ i ∈ range (nr x_1), x I * (rc I x_2 * (rc x_1 i * (rg I x_2).co (rg x_1 i))) * x x_1 = …
      exact sum_congr rfl fun _ _ => sum_congr rfl fun _ _ => sum_congr rfl fun _ _ => by ring
  have e1 : ∑ I ∈ s, x I * (ip (ρ I) (toN u) + mm (toN (χ I)) (toN u)) =
      ip R (toN u) + mm (toN X) (toN u) := by
    simp [tX, hR, mul_add, sum_add_distrib]
  have key : 2 * (ip R (toN u) + mm (toN X) (toN u)) ≤ τ * kin u u + mm (toN u) (toN u) +
      (CC / (4 * (τ - θ)) - θ / (τ - θ) * (ip R (toN X) + ip (toN X) R)
        + (θ * τ / (τ - θ) * kin X X + mm (toN X) (toN X))) := by
    clear_value X R CC
    have a := ap (u - X)
    --> a : 0 ≤ θ * (kin (u - X)) (u - X) + (mm (toN (u - X))) (toN (u - X))
    have b := d ((τ - θ) • u + θ • X)
    --> b : 2 * (ip R) (toN ((τ - θ) • u + θ • X)) ≤ (kin ((τ - θ) • u + θ • X)) ((τ - θ) • u + θ • X) + CC / 4
    simp only [map_sub, map_add, map_smul, LinearMap.sub_apply, LinearMap.add_apply,
      LinearMap.smul_apply, smul_eq_mul] at a b
    --> a : 0 ≤ θ * ((kin u) u - (kin X) u - ((kin u) X - (kin X) X)) + ((mm (toN u)) (toN u) - (mm (toN X)) (toN u) - ((mm (toN u)) (toN X) - (mm (toN X)) (toN X)))
    --> b : 2 * ((τ - θ) * (ip R) (toN u) + θ * (ip R) (toN X)) ≤ (τ - θ) * ((τ - θ) * (kin u) u + θ * (kin X) u) + θ * ((τ - θ) * (kin u) X + θ * (kin X) X) + CC / 4
    rw [kin_comm u X] at a b
    --> a : 0 ≤ θ * ((kin u) u - (kin X) u - ((kin X) u - (kin X) X)) + …
    --> b : … ≤ … + θ * ((τ - θ) * (kin X) u + θ * (kin X) X) + CC / 4
    rw [sy (toN u) (toN X)] at a
    --> a : 0 ≤ … + (… - ((mm (toN X)) (toN u) - (mm (toN X)) (toN X)))
    rw [ip_comm (toN X) R]
    --> ⊢ … ≤ … + (CC / (4 * (τ - θ)) - θ / (τ - θ) * ((ip R) (toN X) + (ip R) (toN X)) + …)
    have a' := mul_nonneg s0.le a
    --> a' : 0 ≤ (τ - θ) * (θ * ((kin u) u - (kin X) u - ((kin X) u - (kin X) X)) + ((mm (toN u)) (toN u) - (mm (toN X)) (toN u) - ((mm (toN X)) (toN u) - (mm (toN X)) (toN X))))
    field_simp
    --> ⊢ … * 4 * (τ - θ) ≤ (τ * (kin u) u + (mm (toN u)) (toN u)) * 4 * (τ - θ) + (CC - 4 * θ * (ip R) (toN X) * (1 + 1) + 4 * (τ * θ * (kin X) X + (τ - θ) * (mm (toN X)) (toN X)))
    nlinarith
  rw [e1]
  --> ⊢ 2 * ((ip R) (toN u) + (mm (toN X)) (toN u)) ≤ …
  refine key.trans (le_of_eq ?_)
  --> ⊢ … + (CC / (4 * (τ - θ)) - θ / (τ - θ) * ((ip R) (toN X) + (ip (toN X)) R) + (θ * τ / (τ - θ) * (kin X) X + (mm (toN X)) (toN X))) = τ * (kin u) u + (mm (toN u)) (toN u) + …
  congr 1
  --> ⊢ CC / (4 * (τ - θ)) - θ / (τ - θ) * ((ip R) (toN X) + (ip (toN X)) R) + (θ * τ / (τ - θ) * (kin X) X + (mm (toN X)) (toN X)) = ∑ I ∈ s, ∑ J ∈ s, x I * ((∑ a ∈ range (nr I), rc I a * ∑ b ∈ range (nr J), rc J b * (rg I a).co (rg J b)) / (4 * (τ - θ)) - θ / (τ - θ) * ((ip (ρ I)) (toN (χ J)) + (ip (ρ J)) (toN (χ I))) + (θ * τ / (τ - θ) * (kin (χ I)) (χ J) + (mm (toN (χ I))) (toN (χ J)))) * x J
  rw [tX, hX, hR, hC]
  simp only [bil_sum]
  simp only [← sum_add_distrib, sum_div (s := s), mul_sum (s := s), ← sum_sub_distrib]
  --> ⊢ ∑ x_1 ∈ s, ∑ x_2 ∈ s, ((x x_1 * ∑ a ∈ range (nr x_1), rc x_1 a * ∑ b ∈ range (nr x_2), rc x_2 b * (rg x_1 a).co (rg x_2 b)) * x x_2 / (4 * (τ - θ)) - θ / (τ - θ) * (x x_1 * (ip (ρ x_1)) (toN (χ x_2)) * x x_2 + x x_1 * (ip (toN (χ x_1))) (ρ x_2) * x x_2) + (θ * τ / (τ - θ) * (x x_1 * (kin (χ x_1)) (χ x_2) * x x_2) + x x_1 * (mm (toN (χ x_1))) (toN (χ x_2)) * x x_2)) = …
  refine sum_congr rfl fun I _ => sum_congr rfl fun J _ => ?_
  --> I : ℕ;  x✝¹ : I ∈ s;  J : ℕ;  x✝ : J ∈ s
  --> ⊢ (x I * ∑ a ∈ range (nr I), …) * x J / (4 * (τ - θ)) - θ / (τ - θ) * (x I * (ip (ρ I)) (toN (χ J)) * x J + x I * (ip (toN (χ I))) (ρ J) * x J) + (θ * τ / (τ - θ) * (x I * (kin (χ I)) (χ J) * x J) + x I * (mm (toN (χ I))) (toN (χ J)) * x J) = x I * ((∑ a ∈ range (nr I), rc I a * ∑ b ∈ range (nr J), rc J b * (rg I a).co (rg J b)) / (4 * (τ - θ)) - … + …) * x J
  rw [ip_comm (toN (χ I))]; /-> ⊢ … - θ / (τ - θ) * (x I * (ip (ρ I)) (toN (χ J)) * x J + x I * (ip (ρ J)) (toN (χ I)) * x J) + … = … -/ ring

lemma sum_range_ite {M M' : ℕ} (h : M ≤ M') (f : ℕ → ℝ) :
    ∑ p ∈ range M', (if p < M then f p else 0) = ∑ p ∈ range M, f p := by
  rw [← sum_filter]; congr 1; ext p; simp; omega

lemma sum_range_tail (nF nT : ℕ) (f : ℕ → ℝ) :
    ∑ p ∈ range (nF + nT), (if p < nF then 0 else f p) = ∑ b ∈ range nT, f (nF + b) := by
  rw [sum_range_add, sum_eq_zero (fun p hp => if_pos (mem_range.1 hp))]; /-> ⊢ (0 + ∑ x ∈ range nT, if nF + x < nF then 0 else f (nF + x)) = ∑ b ∈ range nT, f (nF + b) -/ simp

lemma ob_core (nF nT nP M M' : ℕ) (hP : nP ≤ nF) (hM : M ≤ M') (G L F m Gt : ℕ → ℕ → ℝ)
    (l c cP : ℕ → ℝ) (Q : ℝ) (sy : ∀ I J, G I J = G J I)
    (h : ∀ x : ℕ → ℝ, 2 * ∑ I ∈ range (nF + nT), x I * l I ≤
      Q + ∑ I ∈ range (nF + nT), ∑ J ∈ range (nF + nT), x I * G I J * x J)
    (hL : ∀ x : ℕ → ℝ, (∀ I < nF, ∑ J ∈ range (nF + nT), x J * G J I = l I) →
      ∀ p < M', ∑ J ∈ range (nF + nT), x J * L J p = if p < M then c p else 0)
    (ps : Psd (range (nF + nT)) fun I J => (if I < nF then G I J else
        (if J < nF then 0 else Gt (I - nF) (J - nF)) - G I J)
      - ∑ b ∈ range nP, cP b * G I b * G J b
      + ∑ p ∈ range M', ((if I < nF then 0 else 2 * m (I - nF) p) - ∑ q ∈ range M', L I q * F q p) * L J p)
    (y : ℕ → ℝ) :
    ∑ p ∈ range M, ∑ q ∈ range M, c p * F p q * c q
      + 2 * ∑ b ∈ range nT, y b * (l (nF + b) - ∑ p ∈ range M, m b p * c p)
      ≤ Q - ∑ b ∈ range nP, cP b * l b ^ 2 + ∑ a ∈ range nT, ∑ b ∈ range nT, y a * Gt a b * y b := by
  set s := range (nF + nT) with hs
  have sp : ∀ (x f : ℕ → ℝ), ∑ I ∈ s, (if I < nF then x I else y (I - nF)) * f I =
      ∑ I ∈ range nF, x I * f I + ∑ b ∈ range nT, y b * f (nF + b) := by
    intro x f
    --> x f : ℕ → ℝ
    rw [sum_range_add]; congr 1
    --> ⊢ ∑ x_1 ∈ range nF, (if x_1 < nF then x x_1 else y (x_1 - nF)) * f x_1 = ∑ I ∈ range nF, x I * f I
    · exact sum_congr rfl fun I hI => by rw [if_pos (mem_range.1 hI)]
    --> ⊢ ∑ x_1 ∈ range nT, (if nF + x_1 < nF then x (nF + x_1) else y (nF + x_1 - nF)) * f (nF + x_1) = ∑ b ∈ range nT, y b * f (nF + b)
    · simp
  have qd : ∀ (s t : Finset ℕ) (x x' : ℕ → ℝ) (A : ℕ → ℕ → ℝ),
      ∑ I ∈ s, ∑ J ∈ t, x I * A I J * x' J = ∑ I ∈ s, x I * ∑ J ∈ t, x' J * A I J := by
    intros; simp only [mul_sum]; /-> ⊢ ∑ I ∈ s✝, ∑ J ∈ t✝, x✝ I * A✝ I J * x'✝ J = ∑ x ∈ s✝, ∑ i ∈ t✝, x✝ x * (x'✝ i * A✝ x i) -/ exact sum_congr rfl fun _ _ => sum_congr rfl fun _ _ => by ring
  obtain ⟨x0, hx0⟩ := dual_solve (s := range nF) G (fun I => l I - ∑ b ∈ range nT, y b * G I (nF + b))
    (Q + ∑ a ∈ range nT, y a * ∑ b ∈ range nT, y b * G (nF + a) (nF + b)
      - 2 * ∑ b ∈ range nT, y b * l (nF + b)) (fun i _ j _ => sy i j) (fun x => by
      --> x : ℕ → ℝ
      --> ⊢ 2 * ∑ i ∈ range nF, x i * (l i - ∑ b ∈ range nT, y b * G i (nF + b)) ≤ Q + ∑ a ∈ range nT, y a * ∑ b ∈ range nT, y b * G (nF + a) (nF + b) - 2 * ∑ b ∈ range nT, y b * l (nF + b) + ∑ i ∈ range nF, ∑ j ∈ range nF, x i * G i j * x j
      have := h fun I => if I < nF then x I else y (I - nF)
      --> this : 2 * ∑ I ∈ s, (if I < nF then x I else y (I - nF)) * l I ≤ Q + ∑ I ∈ s, ∑ J ∈ s, (if I < nF then x I else y (I - nF)) * G I J * if J < nF then x J else y (J - nF)
      have e : ∑ b ∈ range nT, y b * ∑ I ∈ range nF, x I * G (nF + b) I =
          ∑ I ∈ range nF, x I * ∑ b ∈ range nT, y b * G I (nF + b) := by
        simp only [mul_sum]; rw [sum_comm]
        --> ⊢ ∑ y_1 ∈ range nF, ∑ x_1 ∈ range nT, y x_1 * (x y_1 * G (nF + x_1) y_1) = ∑ x_1 ∈ range nF, ∑ i ∈ range nT, x x_1 * (y i * G x_1 (nF + i))
        exact sum_congr rfl fun _ _ => sum_congr rfl fun _ _ => by rw [sy]; /-> x✝² : x✝³ ∈ range nF;  x✝ : x✝¹ ∈ range nT  ⊢ y x✝¹ * (x x✝³ * G x✝³ (nF + x✝¹)) = x x✝³ * (y x✝¹ * G x✝³ (nF + x✝¹)) -/ ring
      rw [qd] at this ⊢
      --> this : … ≤ Q + ∑ I ∈ s, … * ∑ J ∈ s, (if J < nF then x J else y (J - nF)) * G I J
      --> ⊢ … ≤ … + ∑ I ∈ range nF, x I * ∑ J ∈ range nF, x J * G I J
      simp only [sp] at this
      --> this : 2 * (∑ I ∈ range nF, x I * l I + ∑ b ∈ range nT, y b * l (nF + b)) ≤ Q + (∑ I ∈ range nF, x I * (∑ I_1 ∈ range nF, x I_1 * G I I_1 + ∑ b ∈ range nT, y b * G I (nF + b)) + ∑ b ∈ range nT, y b * (∑ I ∈ range nF, x I * G (nF + b) I + ∑ b_1 ∈ range nT, y b_1 * G (nF + b) (nF + b_1)))
      simp only [mul_add, mul_sub, sum_add_distrib, sum_sub_distrib] at this ⊢
      --> this : 2 * ∑ I ∈ range nF, x I * l I + 2 * ∑ b ∈ range nT, y b * l (nF + b) ≤ Q + (∑ x_1 ∈ range nF, x x_1 * ∑ I ∈ range nF, x I * G x_1 I + ∑ x_1 ∈ range nF, x x_1 * ∑ b ∈ range nT, y b * G x_1 (nF + b) + (∑ x_1 ∈ range nT, y x_1 * ∑ I ∈ range nF, x I * G (nF + x_1) I + ∑ x ∈ range nT, y x * ∑ b ∈ range nT, y b * G (nF + x) (nF + b)))
      --> ⊢ 2 * ∑ x_1 ∈ range nF, x x_1 * l x_1 - 2 * ∑ x_1 ∈ range nF, x x_1 * ∑ b ∈ range nT, y b * G x_1 (nF + b) ≤ …
      linarith)
  --> x0 : ℕ → ℝ
  --> hx0 : ∀ i ∈ range nF, ∑ j ∈ range nF, G i j * x0 j = l i - ∑ b ∈ range nT, y b * G i (nF + b)
  obtain ⟨x, hy, hx⟩ : ∃ x : ℕ → ℝ, (∀ b, x (nF + b) = y b) ∧ ∀ I < nF, ∑ J ∈ s, x J * G J I = l I := by
    refine ⟨fun I => if I < nF then x0 I else y (I - nF), by simp, fun I hI => ?_⟩
    --> I : ℕ;  hI : I < nF  ⊢ ∑ J ∈ s, (fun I => if I < nF then x0 I else y (I - nF)) J * G J I = l I
    have := hx0 I (mem_range.2 hI)
    --> this : ∑ j ∈ range nF, G I j * x0 j = l I - ∑ b ∈ range nT, y b * G I (nF + b)
    simp only [sp, sy _ I, mul_comm (x0 _)]; /-> ⊢ ∑ x ∈ range nF, G I x * x0 x + ∑ b ∈ range nT, y b * G I (nF + b) = l I -/ linarith
  have hc := hL x hx
  --> hc : ∀ p < M', ∑ J ∈ s, x J * L J p = if p < M then c p else 0
  have a := h x
  --> a : 2 * ∑ I ∈ s, x I * l I ≤ Q + ∑ I ∈ s, ∑ J ∈ s, x I * G I J * x J
  have b := ps x
  --> b : 0 ≤ ∑ i ∈ s, ∑ j ∈ s, x i * (fun I J => (if I < nF then G I J else (if J < nF then 0 else Gt (I - nF) (J - nF)) - G I J) - ∑ b ∈ range nP, cP b * G I b * G J b + ∑ p ∈ range M', ((if I < nF then 0 else 2 * m (I - nF) p) - ∑ q ∈ range M', L I q * F q p) * L J p) i j * x j
  have r1 : ∀ (t : Finset ℕ) (A B : ℕ → ℕ → ℝ), ∑ I ∈ s, ∑ J ∈ s, x I * (∑ p ∈ t, A I p * B J p) * x J
      = ∑ p ∈ t, (∑ I ∈ s, x I * A I p) * ∑ J ∈ s, x J * B J p := by
    intro t A B
    --> t : Finset ℕ;  A B : ℕ → ℕ → ℝ
    simp only [sum_mul_sum]
    --> ⊢ … = ∑ x_1 ∈ t, ∑ i ∈ s, ∑ j ∈ s, x i * A i x_1 * (x j * B j x_1)
    rw [sum_comm (s := t)]; refine sum_congr rfl fun I _ => ?_
    --> I : ℕ;  x✝ : I ∈ s
    --> ⊢ ∑ J ∈ s, (x I * ∑ p ∈ t, A I p * B J p) * x J = ∑ x_1 ∈ t, ∑ j ∈ s, x I * A I x_1 * (x j * B j x_1)
    rw [sum_comm (s := t)]; refine sum_congr rfl fun J _ => ?_
    --> J : ℕ;  x✝ : J ∈ s
    --> ⊢ (x I * ∑ p ∈ t, A I p * B J p) * x J = ∑ x_1 ∈ t, x I * A I x_1 * (x J * B J x_1)
    rw [mul_sum, sum_mul]; /-> ⊢ ∑ i ∈ t, x I * (A I i * B J i) * x J = ∑ x_1 ∈ t, x I * A I x_1 * (x J * B J x_1) -/ exact sum_congr rfl fun _ _ => by ring
  have sp3 : ∀ a b c d e : ℝ, a * (b - c + d) * e = a * b * e - a * c * e + a * d * e := by intros; /-> ⊢ a✝ * (b✝ - c✝ + d✝) * e✝ = a✝ * b✝ * e✝ - a✝ * c✝ * e✝ + a✝ * d✝ * e✝ -/ ring
  simp only [sp3, sum_add_distrib] at b
  --> b : 0 ≤ ∑ x_1 ∈ s, ∑ x_2 ∈ s, ((x x_1 * if x_1 < nF then G x_1 x_2 else (if x_2 < nF then 0 else Gt (x_1 - nF) (x_2 - nF)) - G x_1 x_2) * x x_2 - (x x_1 * ∑ b ∈ range nP, cP b * G x_1 b * G x_2 b) * x x_2) + ∑ x_1 ∈ s, ∑ x_2 ∈ s, (x x_1 * ∑ p ∈ range M', ((if x_1 < nF then 0 else 2 * m (x_1 - nF) p) - ∑ q ∈ range M', L x_1 q * F q p) * L x_2 p) * x x_2
  simp only [sum_sub_distrib] at b
  --> b : 0 ≤ ∑ x_1 ∈ s, ∑ x_2 ∈ s, … - ∑ x_1 ∈ s, ∑ x_2 ∈ s, … + …
  rw [r1, r1, qd] at b
  --> b : 0 ≤ (∑ I ∈ s, x I * ∑ J ∈ s, x J * if I < nF then G I J else (if J < nF then 0 else Gt (I - nF) (J - nF)) - G I J) - ∑ p ∈ range nP, (∑ I ∈ s, x I * (cP p * G I p)) * ∑ J ∈ s, x J * G J p + ∑ p ∈ range M', (∑ I ∈ s, x I * ((if I < nF then 0 else 2 * m (I - nF) p) - ∑ q ∈ range M', L I q * F q p)) * ∑ J ∈ s, x J * L J p
  rw [qd] at a
  --> a : 2 * ∑ I ∈ s, x I * l I ≤ Q + ∑ I ∈ s, x I * ∑ J ∈ s, x J * G I J
  have e1 : ∑ p ∈ range nP, (∑ I ∈ s, x I * (cP p * G I p)) * ∑ J ∈ s, x J * G J p =
      ∑ b ∈ range nP, cP b * l b ^ 2 := sum_congr rfl fun p hp => by
    --> p : ℕ;  hp : p ∈ range nP  ⊢ (∑ I ∈ s, x I * (cP p * G I p)) * ∑ J ∈ s, x J * G J p = cP p * l p ^ 2
    simp only [mul_left_comm (x _), ← mul_sum, hx p ((mem_range.1 hp).trans_le hP)]; /-> ⊢ cP p * l p * l p = cP p * l p ^ 2 -/ ring
  have e2 : ∀ p, ∑ I ∈ s, x I * ((if I < nF then 0 else 2 * m (I - nF) p) - ∑ q ∈ range M', L I q * F q p)
      = 2 * ∑ b ∈ range nT, y b * m b p - ∑ q ∈ range M, c q * F q p := by
    intro p
    --> p : ℕ
    simp only [mul_sub, sum_sub_distrib, mul_ite, mul_zero, mul_sum]
    --> ⊢ (∑ x_1 ∈ s, if x_1 < nF then 0 else x x_1 * (2 * m (x_1 - nF) p)) - ∑ x_1 ∈ s, ∑ i ∈ range M', x x_1 * (L x_1 i * F i p) = ∑ i ∈ range nT, 2 * (y i * m i p) - ∑ q ∈ range M, c q * F q p
    rw [sum_range_tail, sum_comm, ← sum_range_ite hM]; congr 1
    --> ⊢ ∑ b ∈ range nT, x (nF + b) * (2 * m (nF + b - nF) p) = ∑ i ∈ range nT, 2 * (y i * m i p)
    · simp [hy, mul_left_comm]
    --> ⊢ ∑ y ∈ range M', ∑ x_1 ∈ s, x x_1 * (L x_1 y * F y p) = ∑ p_1 ∈ range M', if p_1 < M then c p_1 * F p_1 p else 0
    · refine sum_congr rfl fun q hq => ?_
      --> q : ℕ;  hq : q ∈ range M'  ⊢ ∑ x_1 ∈ s, x x_1 * (L x_1 q * F q p) = if q < M then c q * F q p else 0
      simp only [← mul_assoc, ← sum_mul, hc q (mem_range.1 hq)]; /-> ⊢ (if q < M then c q else 0) * F q p = if q < M then c q * F q p else 0 -/ simp
  have e3 : ∑ p ∈ range M', (2 * ∑ b ∈ range nT, y b * m b p - ∑ q ∈ range M, c q * F q p) * ∑ J ∈ s, x J * L J p
      = 2 * ∑ b ∈ range nT, y b * ∑ p ∈ range M, m b p * c p - ∑ p ∈ range M, ∑ q ∈ range M, c p * F p q * c q := by
    rw [sum_congr rfl fun p hp => by rw [hc p (mem_range.1 hp), mul_ite, mul_zero], sum_range_ite hM]
    --> ⊢ ∑ p ∈ range M, … * c p = …
    simp only [sub_mul, sum_sub_distrib, mul_sum, sum_mul]
    --> ⊢ ∑ x ∈ range M, ∑ i ∈ range nT, 2 * (y i * m i x) * c x - ∑ x ∈ range M, ∑ i ∈ range M, c i * F i x * c x = ∑ x ∈ range nT, ∑ i ∈ range M, 2 * (y x * (m x i * c i)) - …
    congr 1 <;> rw [sum_comm]
    --> ⊢ ∑ y_1 ∈ range nT, ∑ x ∈ range M, 2 * (y y_1 * m y_1 x) * c x = …
    simp only [mul_assoc]
  have e4 : ∑ I ∈ s, x I * ∑ J ∈ s, x J * (if I < nF then G I J else
        (if J < nF then 0 else Gt (I - nF) (J - nF)) - G I J) =
      2 * ∑ I ∈ s, x I * l I - ∑ I ∈ s, x I * ∑ J ∈ s, x J * G I J + ∑ I ∈ s, if I < nF then 0 else
        x I * ∑ b ∈ range nT, y b * Gt (I - nF) b - 2 * (x I * l I) := by
    rw [mul_sum, ← sum_sub_distrib, ← sum_add_distrib]
    --> ⊢ … = ∑ x_1 ∈ s, (2 * (x x_1 * l x_1) - x x_1 * ∑ J ∈ s, x J * G x_1 J + if x_1 < nF then 0 else x x_1 * ∑ b ∈ range nT, y b * Gt (x_1 - nF) b - 2 * (x x_1 * l x_1))
    refine sum_congr rfl fun I _ => ?_
    --> I : ℕ;  x✝ : I ∈ s
    --> ⊢ (x I * …) = 2 * (x I * l I) - x I * ∑ J ∈ s, x J * G I J + if I < nF then 0 else x I * ∑ b ∈ range nT, y b * Gt (I - nF) b - 2 * (x I * l I)
    split_ifs with k
    --> k : I < nF
    --> ⊢ x I * ∑ x_1 ∈ s, x x_1 * G I x_1 = 2 * (x I * l I) - x I * ∑ x_1 ∈ s, x x_1 * G I x_1 + 0
    · simp only [sy I, hx I k]; /-> ⊢ x I * l I = 2 * (x I * l I) - x I * l I + 0 -/ ring
    --> k : ¬I < nF
    --> ⊢ x I * ∑ x_1 ∈ s, x x_1 * ((if x_1 < nF then 0 else Gt (I - nF) (x_1 - nF)) - G I x_1) = … + (… - 2 * (x I * l I))
    · simp only [mul_sub, sum_sub_distrib, mul_ite, mul_zero]
      --> ⊢ (x I * ∑ x_1 ∈ s, if x_1 < nF then 0 else x x_1 * Gt (I - nF) (x_1 - nF)) - x I * ∑ x_1 ∈ s, x x_1 * G I x_1 = …
      rw [sum_range_tail]; simp only [hy, Nat.add_sub_cancel_left]; /-> ⊢ x I * ∑ x ∈ range nT, y x * Gt (I - nF) x - x I * ∑ x_1 ∈ s, x x_1 * G I x_1 = … -/ ring
  simp only [e2] at b
  --> b : 0 ≤ … + ∑ x_1 ∈ range M', (2 * ∑ b ∈ range nT, y b * m b x_1 - ∑ q ∈ range M, c q * F q x_1) * ∑ J ∈ s, x J * L J x_1
  rw [e1, e3, e4, sum_range_tail] at b
  --> b : 0 ≤ 2 * ∑ I ∈ s, x I * l I - ∑ I ∈ s, x I * ∑ J ∈ s, x J * G I J + ∑ b ∈ range nT, (x (nF + b) * ∑ b_1 ∈ range nT, y b_1 * Gt (nF + b - nF) b_1 - 2 * (x (nF + b) * l (nF + b))) - ∑ b ∈ range nP, cP b * l b ^ 2 + (2 * ∑ b ∈ range nT, y b * ∑ p ∈ range M, m b p * c p - ∑ p ∈ range M, ∑ q ∈ range M, c p * F p q * c q)
  simp only [hy, Nat.add_sub_cancel_left, sum_sub_distrib, ← mul_sum] at b
  --> b : 0 ≤ … + (∑ x ∈ range nT, y x * ∑ x_1 ∈ range nT, y x_1 * Gt x x_1 - 2 * ∑ i ∈ range nT, y i * l (nF + i)) - ∑ b ∈ range nP, cP b * l b ^ 2 + …
  rw [qd (range nT)]
  --> ⊢ … ≤ Q - ∑ b ∈ range nP, cP b * l b ^ 2 + ∑ I ∈ range nT, y I * ∑ J ∈ range nT, y J * Gt I J
  simp only [mul_sub, sum_sub_distrib]
  --> ⊢ … + (2 * ∑ x ∈ range nT, y x * l (nF + x) - 2 * ∑ x ∈ range nT, y x * ∑ p ∈ range M, m x p * c p) ≤ …
  linarith

def OB (τ κ : ℝ) (W : NS Space) (M nT : ℕ) (φ d : ℕ → NS Space) (F Gt : ℕ → ℕ → ℝ) : Prop :=
  ∀ (u : SS Space) (y : ℕ → ℝ), ∑ p ∈ range M, ∑ q ∈ range M, ip (φ p) (toN u) * F p q * ip (φ q) (toN u)
    + 2 * ∑ b ∈ range nT, y b * ip (d b) (toN u) ≤
    qf τ κ W u + ∑ a ∈ range nT, ∑ b ∈ range nT, y a * Gt a b * y b

theorem one_body {nP n nZ nF nT nG nW M M' : ℕ} {g wg : ℕ → Ga} {wc cP rid : ℕ → ℝ} {τ θ κ : ℝ}
    {C F m Gt G G0 L RO rc S H PP : ℕ → ℕ → ℝ} {nr : ℕ → ℕ} {rg : ℕ → ℕ → Ga}
    (hn : nZ = nP + n ∧ nZ ≤ nF ∧ nG = nF + nT ∧ M' + nZ = M + nF) (hs : θ < τ)
    (ap : ∀ u, 0 ≤ qf θ κ (gsum nW wc wg) u + ∑ b ∈ range nP, cP b * ip (g b).N (toN u) ^ 2)
    (hnr : ∀ I, nr I = if nZ ≤ I ∧ I < nF then nW else 0)
    (hrg : ∀ I a, rg I a = if a < nr I then (wg a).mul (g I) else g I)
    (hrc : ∀ I a, rc I a = if a < nr I then wc a * (wg a).ov (g I) else if nZ ≤ I ∧ I < nF then -κ else 1)
    (hRO : ∀ I J, RO I J = if nZ ≤ J ∧ J < nF then ∑ a ∈ range (nr I + 1), rc I a * (rg I a).ov (g J) else 0)
    (hS : ∀ I b, S I b = (g b).ov (g I))
    (hG0 : ∀ I J, G0 I J = if J ≤ I then
      (∑ a ∈ range (nr I + 1), rc I a * ∑ b ∈ range (nr J + 1), rc J b * (rg I a).co (rg J b)) / (4 * (τ - θ))
      - θ / (τ - θ) * (RO I J + RO J I) + (if (nZ ≤ J ∧ I < nF) then
        θ * τ / (τ - θ) * (g I).ki (g J) - RO I J + ∑ b ∈ range nP, cP b * S I b * S J b else 0)
      + (if I = J then rid I ^ 2 else 0) else 0)
    (hG : ∀ I J, G I J = if J ≤ I then G0 I J else G0 J I)
    (hL : ∀ J p, L J p = if p < M then ∑ i ∈ range n, C p i * G J (nP + i) else
      G J (nZ + (p - M)) - ∑ b ∈ range nP, cP b * S (nZ + (p - M)) b * G J b)
    (hH : ∀ I p, H I p = (if I < nF then 0 else 2 * m (I - nF) p) - ∑ q ∈ range M', L I q * F q p)
    (hPP : ∀ I J, PP I J = if J ≤ I then ∑ b ∈ range nP, cP b * G I b * G J b else 0)
    (ps : Psd (range nG) fun I J => (if I < nF then G I J else
        (if J < nF then 0 else Gt (I - nF) (J - nF)) - G I J)
      - (if J ≤ I then PP I J else PP J I) + ∑ p ∈ range M', H I p * L J p) :
    OB τ κ (gsum nW wc wg) M nT (fun p => gsum n (C p) fun i => g (nP + i))
      (fun b => (g (nF + b)).N - ∑ p ∈ range M, m b p • gsum n (C p) fun i => g (nP + i)) F Gt := by
  obtain ⟨n1, n2, rfl, n3⟩ := hn
  --> n1 : nZ = nP + n;  n2 : nZ ≤ nF;  n3 : M' + nZ = M + nF;  ps : Psd (range (nF + nT)) …
  intro u y
  --> u : ↥(SS Space);  y : ℕ → ℝ
  --> ⊢ ∑ p ∈ range M, ∑ q ∈ range M, (ip (… p)) (toN u) * F p q * (ip ((fun p => gsum n (C p) fun i => g (nP + i)) q)) (toN u) + 2 * ∑ b ∈ range nT, y b * (ip (… b)) (toN u) ≤ qf τ κ (gsum nW wc wg) u + ∑ a ∈ range nT, ∑ b ∈ range nT, y a * Gt a b * y b
  set W := gsum nW wc wg with hW
  --> ⊢ … ≤ qf τ κ W u + …
  obtain ⟨mm, hm⟩ : ∃ mm : NS Space →ₗ[ℝ] NS Space →ₗ[ℝ] ℝ, ∀ u v, mm u v =
      κ * ip u v - ip (mulN W u) v + ∑ b ∈ range nP, cP b * ip (g b).N u * ip (g b).N v :=
    ⟨κ • ip - ip ∘ₗ mulN W + ∑ b ∈ range nP, cP b • (ip (g b).N).smulRight (ip (g b).N),
      fun u v => by simp [mul_assoc]⟩
  have sy : ∀ u v, mm u v = mm v u := fun u v => by
    --> u v : ↥(NS Space)  ⊢ (mm u) v = (mm v) u
    rw [hm, hm, ip_comm u v, ip_mulN]; /-> ⊢ κ * (ip v) u - (ip ((mulN W) v)) u + ∑ b ∈ range nP, cP b * (ip (g b).N) u * (ip (g b).N) v = κ * (ip v) u - (ip ((mulN W) v)) u + ∑ b ∈ range nP, cP b * (ip (g b).N) v * (ip (g b).N) u -/ simp only [mul_right_comm]
  have hq : ∀ t w, t * kin w w + mm (toN w) (toN w) =
      qf t κ W w + ∑ b ∈ range nP, cP b * ip (g b).N (toN w) ^ 2 := fun t w => by
    --> t : ℝ;  w : ↥(SS Space)
    --> ⊢ t * (kin w) w + (mm (toN w)) (toN w) = qf t κ W w + ∑ b ∈ range nP, cP b * (ip (g b).N) (toN w) ^ 2
    simp only [hm, qf, sq, mul_assoc]; /-> ⊢ t * (kin w) w + (κ * (ip (toN w)) (toN w) - (ip ((mulN W) (toN w))) (toN w) + ∑ x ∈ range nP, cP x * ((ip (g x).N) (toN w) * (ip (g x).N) (toN w))) = t * (kin w) w + κ * (ip (toN w)) (toN w) - (ip ((mulN W) (toN w))) (toN w) + ∑ x ∈ range nP, cP x * ((ip (g x).N) (toN w) * (ip (g x).N) (toN w)) -/ ring
  obtain ⟨ρ, hρ⟩ : ∃ ρ : ℕ → NS Space, ∀ I, ρ I = gsum (nr I + 1) (rc I) (rg I) := ⟨_, fun _ => rfl⟩
  obtain ⟨χ, hχ⟩ : ∃ χ : ℕ → SS Space, ∀ I, χ I = if nZ ≤ I ∧ I < nF then (g I).S else 0 := ⟨_, fun _ => rfl⟩
  have eρ : ∀ I, ρ I = if nZ ≤ I ∧ I < nF then mulN W (g I).N - κ • (g I).N else (g I).N := by
    intro I
    --> I : ℕ
    rw [hρ, gsum, sum_range_succ, hrc, hrg, if_neg (lt_irrefl _), if_neg (lt_irrefl _),
      sum_congr rfl fun a ha => by rw [hrc, hrg, if_pos (mem_range.1 ha), if_pos (mem_range.1 ha)], hnr]
    --> ⊢ ∑ a ∈ range (if nZ ≤ I ∧ I < nF then nW else 0), (wc a * (wg a).ov (g I)) • ((wg a).mul (g I)).N + (if nZ ≤ I ∧ I < nF then -κ else 1) • (g I).N = …
    split_ifs
    --> h✝ : nZ ≤ I ∧ I < nF
    --> ⊢ ∑ x ∈ range nW, (wc x * (wg x).ov (g I)) • ((wg x).mul (g I)).N + -κ • (g I).N = (mulN W) (g I).N - κ • (g I).N
    · simp [hW, gsum, Ga.mulN, mul_smul, sub_eq_add_neg]
      --> ⊢ -κ • (g I).N = -(κ • (g I).N)
      exact neg_smul κ (g I).N
    --> h✝ : ¬(nZ ≤ I ∧ I < nF)
    --> ⊢ ∑ x ∈ range 0, (wc x * (wg x).ov (g I)) • ((wg x).mul (g I)).N + 1 • (g I).N = (g I).N
    · simp
  have eRO : ∀ I J, RO I J = ip (ρ I) (toN (χ J)) := fun I J => by
    --> I J : ℕ  ⊢ RO I J = (ip (ρ I)) (toN (χ J))
    rw [hRO, hχ]; /-> ⊢ (if nZ ≤ J ∧ J < nF then ∑ a ∈ range (nr I + 1), rc I a * (rg I a).ov (g J) else 0) = (ip (ρ I)) (toN (if nZ ≤ J ∧ J < nF then (g J).S else 0)) -/ split_ifs <;> simp [hρ, ip_gsum, Ga.ip_N]
  have D := fun x => dual_family τ θ hs mm sy (fun w => hq θ w ▸ ap w) (fun I => nr I + 1) rc rg ρ hρ χ
    (range (nF + nT)) x u
  obtain ⟨G1, h1⟩ : ∃ G1 : ℕ → ℕ → ℝ, ∀ I J, G1 I J =
    (∑ a ∈ range (nr I + 1), rc I a * ∑ b ∈ range (nr J + 1), rc J b * (rg I a).co (rg J b)) / (4 * (τ - θ))
          - θ / (τ - θ) * (ip (ρ I) (toN (χ J)) + ip (ρ J) (toN (χ I)))
          + (θ * τ / (τ - θ) * kin (χ I) (χ J) + mm (toN (χ I)) (toN (χ J))) := ⟨_, fun _ _ => rfl⟩
  obtain ⟨l, hl⟩ : ∃ l : ℕ → ℝ, ∀ I, l I = ip (ρ I) (toN u) + mm (toN (χ I)) (toN u) := ⟨_, fun _ => rfl⟩
  simp only [← h1, ← hl, hq] at D
  --> D : ∀ (x : ℕ → ℝ), 2 * ∑ x_1 ∈ range (nF + nT), x x_1 * l x_1 ≤ qf τ κ W u + ∑ b ∈ range nP, cP b * (ip (g b).N) (toN u) ^ 2 + ∑ x_1 ∈ range (nF + nT), ∑ x_2 ∈ range (nF + nT), x x_1 * G1 x_1 x_2 * x x_2
  have s1 : ∀ I J, G1 I J + (if I = J then rid I ^ 2 else 0) = G1 J I + (if J = I then rid J ^ 2 else 0) := by
    intro I J
    --> I J : ℕ
    by_cases k : I = J
    --> k : I = J
    · rw [k]
    --> k : ¬I = J
    rw [if_neg k, if_neg (Ne.symm k), h1, h1, kin_comm (χ I), sy (toN (χ I)), add_comm (ip (ρ I) _)]
    congr 4
    --> ⊢ ∑ a ∈ range (nr I + 1), rc I a * ∑ b ∈ range (nr J + 1), rc J b * (rg I a).co (rg J b) = ∑ a ∈ range (nr J + 1), rc J a * ∑ b ∈ range (nr I + 1), rc I b * (rg J a).co (rg I b)
    simp only [mul_sum]; rw [sum_comm]
    --> ⊢ ∑ y ∈ range (nr J + 1), ∑ x ∈ range (nr I + 1), rc I x * (rc J y * (rg I x).co (rg J y)) = ∑ x ∈ range (nr J + 1), ∑ i ∈ range (nr I + 1), rc J x * (rc I i * (rg J x).co (rg I i))
    exact sum_congr rfl fun _ _ => sum_congr rfl fun _ _ => by rw [Ga.co_comm]; /-> x✝² : x✝³ ∈ range (nr J + 1);  x✝ : x✝¹ ∈ range (nr I + 1)  ⊢ rc I x✝¹ * (rc J x✝³ * (rg J x✝³).co (rg I x✝¹)) = rc J x✝³ * (rc I x✝¹ * (rg J x✝³).co (rg I x✝¹)) -/ ring
  have eG : ∀ I J, G I J = G1 I J + if I = J then rid I ^ 2 else 0 := by
    intro I J
    --> I J : ℕ
    rw [hG]
    --> ⊢ (if J ≤ I then G0 I J else G0 J I) = G1 I J + if I = J then rid I ^ 2 else 0
    refine symm_tri (f := fun I J => G1 I J + if I = J then rid I ^ 2 else 0) (fun I J k => ?_) s1 I J
    --> k : J ≤ I  ⊢ G0 I J = G1 I J + if I = J then rid I ^ 2 else 0
    rw [hG0, if_pos k, h1, eRO, eRO]
    congr 2
    --> ⊢ (if nZ ≤ J ∧ I < nF then θ * τ / (τ - θ) * (g I).ki (g J) - (ip (ρ I)) (toN (χ J)) + ∑ b ∈ range nP, cP b * S I b * S J b else 0) = θ * τ / (τ - θ) * (kin (χ I)) (χ J) + (mm (toN (χ I))) (toN (χ J))
    split_ifs with z
    --> z : nZ ≤ J ∧ I < nF
    --> ⊢ θ * τ / (τ - θ) * (g I).ki (g J) - (ip (ρ I)) (toN (χ J)) + ∑ b ∈ range nP, cP b * S I b * S J b = θ * τ / (τ - θ) * (kin (χ I)) (χ J) + (mm (toN (χ I))) (toN (χ J))
    · have zI : nZ ≤ I ∧ I < nF := by omega
      have zJ : nZ ≤ J ∧ J < nF := by omega
      simp [eρ, hχ, zI, zJ, hm, Ga.kin_S, hS, Ga.ip_N]; /-> ⊢ θ * τ / (τ - θ) * (g I).ki (g J) - ((ip ((mulN W) (g I).N)) (g J).N - κ * (g I).ov (g J)) + ∑ x ∈ range nP, cP x * (g x).ov (g I) * (g x).ov (g J) = θ * τ / (τ - θ) * (g I).ki (g J) + (κ * (g I).ov (g J) - (ip ((mulN W) (g I).N)) (g J).N + ∑ x ∈ range nP, cP x * (g x).ov (g I) * (g x).ov (g J)) -/ ring
    --> z : ¬(nZ ≤ J ∧ I < nF)  ⊢ 0 = θ * τ / (τ - θ) * (kin (χ I)) (χ J) + (mm (toN (χ I))) (toN (χ J))
    · by_cases zI : nZ ≤ I ∧ I < nF
      --> zI : nZ ≤ I ∧ I < nF
      · rw [hχ J, if_neg (by omega)]; /-> ⊢ 0 = θ * τ / (τ - θ) * (kin (χ I)) 0 + (mm (toN (χ I))) (toN 0) -/ simp
      --> zI : ¬(nZ ≤ I ∧ I < nF)
      · rw [hχ I, if_neg zI]; /-> ⊢ 0 = θ * τ / (τ - θ) * (kin 0) (χ J) + (mm (toN 0)) (toN (χ J)) -/ simp
  have l1 : ∀ I, ¬(nZ ≤ I ∧ I < nF) → l I = ip (g I).N (toN u) := fun I z => by
    --> I : ℕ;  z : ¬(nZ ≤ I ∧ I < nF)  ⊢ l I = (ip (g I).N) (toN u)
    rw [hl, eρ, hχ, if_neg z, if_neg z]; /-> ⊢ (ip (g I).N) (toN u) + (mm (toN 0)) (toN u) = (ip (g I).N) (toN u) -/ simp
  have sw : ∀ (s t : Finset ℕ) (x a : ℕ → ℝ) (A : ℕ → ℕ → ℝ), ∑ J ∈ s, x J * ∑ i ∈ t, a i * A J i =
      ∑ i ∈ t, a i * ∑ J ∈ s, x J * A J i := by
    intros; simp only [mul_sum]; rw [sum_comm]; /-> s✝ t✝ : Finset ℕ  ⊢ ∑ y ∈ t✝, ∑ x ∈ s✝, x✝ x * (a✝ y * A✝ x y) = ∑ x ∈ t✝, ∑ i ∈ s✝, a✝ x * (x✝ i * A✝ i x) -/ simp only [mul_left_comm]
  have K := ob_core nF nT nP M M' (by omega) (by omega) G L F m Gt l
    (fun p => ip (gsum n (C p) fun i => g (nP + i)) (toN u)) cP
    (qf τ κ W u + ∑ b ∈ range nP, cP b * ip (g b).N (toN u) ^ 2) (fun I J => by rw [eG, eG, s1])
    (fun x => (D x).trans (by
      --> x : ℕ → ℝ
      --> ⊢ qf τ κ W u + ∑ b ∈ range nP, cP b * (ip (g b).N) (toN u) ^ 2 + ∑ x_1 ∈ range (nF + nT), ∑ x_2 ∈ range (nF + nT), x x_1 * G1 x_1 x_2 * x x_2 ≤ qf τ κ W u + ∑ b ∈ range nP, cP b * (ip (g b).N) (toN u) ^ 2 + ∑ I ∈ range (nF + nT), ∑ J ∈ range (nF + nT), x I * G I J * x J
      refine add_le_add le_rfl (sum_le_sum fun I _ => sum_le_sum fun J _ => ?_)
      --> I : ℕ;  x✝¹ : I ∈ range (nF + nT);  J : ℕ;  x✝ : J ∈ range (nF + nT)
      --> ⊢ x I * G1 I J * x J ≤ x I * G I J * x J
      rw [eG]; split_ifs with k
      --> k : I = J  ⊢ x I * G1 I J * x J ≤ x I * (G1 I J + rid I ^ 2) * x J
      · subst k; /-> ⊢ x I * G1 I I * x I ≤ x I * (G1 I I + rid I ^ 2) * x I -/ nlinarith [sq_nonneg (x I * rid I)]
      --> k : ¬I = J  ⊢ x I * G1 I J * x J ≤ x I * (G1 I J + 0) * x J
      · simp))
    (fun x hx p hp => by
      --> x : ℕ → ℝ;  hx : ∀ I < nF, ∑ J ∈ range (nF + nT), x J * G J I = l I;  p : ℕ;  hp : p < M'
      --> ⊢ ∑ J ∈ range (nF + nT), x J * L J p = if p < M then (ip (gsum n (C p) fun i => g (nP + i))) (toN u) else 0
      simp only [hL]
      --> ⊢ (∑ x_1 ∈ range (nF + nT), x x_1 * if p < M then ∑ i ∈ range n, C p i * G x_1 (nP + i) else G x_1 (nZ + (p - M)) - ∑ b ∈ range nP, cP b * S (nZ + (p - M)) b * G x_1 b) = …
      split_ifs with k
      --> k : p < M  ⊢ ∑ x_1 ∈ range (nF + nT), x x_1 * … = …
      · rw [sw, ip_gsum]
        --> ⊢ ∑ i ∈ range n, C p i * ∑ J ∈ range (nF + nT), x J * G J (nP + i) = ∑ a ∈ range n, C p a * (ip (g (nP + a)).N) (toN u)
        refine sum_congr rfl fun i hi => ?_
        --> i : ℕ;  hi : i ∈ range n
        --> ⊢ C p i * ∑ J ∈ range (nF + nT), x J * G J (nP + i) = C p i * (ip (g (nP + i)).N) (toN u)
        have := mem_range.1 hi
        --> this : i < n
        rw [hx _ (by omega), l1 _ (by omega)]
      --> k : ¬p < M  ⊢ ∑ x_1 ∈ range (nF + nT), x x_1 * (G x_1 (nZ + (p - M)) - …) = 0
      · simp only [mul_sub, sum_sub_distrib]
        --> ⊢ ∑ x_1 ∈ range (nF + nT), x x_1 * G x_1 (nZ + (p - M)) - ∑ x_1 ∈ range (nF + nT), x x_1 * … = 0
        rw [sw, hx _ (by omega), sub_eq_zero, hl, eρ, hχ, if_pos (by omega), if_pos (by omega), hm]
        --> ⊢ (ip ((mulN W) (g (nZ + (p - M))).N - κ • (g (nZ + (p - M))).N)) (toN u) + (κ * (ip (toN (g (nZ + (p - M))).S)) (toN u) - (ip ((mulN W) (toN (g (nZ + (p - M))).S))) (toN u) + ∑ b ∈ range nP, cP b * (ip (g b).N) (toN (g (nZ + (p - M))).S) * (ip (g b).N) (toN u)) = ∑ i ∈ range nP, cP i * S (nZ + (p - M)) i * ∑ J ∈ range (nF + nT), x J * G J i
        simp only [map_sub, map_smul, LinearMap.sub_apply, LinearMap.smul_apply, smul_eq_mul, Ga.toN_S]
        --> ⊢ (ip ((mulN W) (g (nZ + (p - M))).N)) (toN u) - κ * (ip (g (nZ + (p - M))).N) (toN u) + (κ * (ip (g (nZ + (p - M))).N) (toN u) - (ip ((mulN W) (g (nZ + (p - M))).N)) (toN u) + ∑ b ∈ range nP, cP b * (ip (g b).N) (g (nZ + (p - M))).N * (ip (g b).N) (toN u)) = …
        rw [← add_assoc, sub_add_sub_cancel, sub_self, zero_add]
        --> ⊢ ∑ b ∈ range nP, cP b * (ip (g b).N) (g (nZ + (p - M))).N * (ip (g b).N) (toN u) = ∑ i ∈ range nP, cP i * S (nZ + (p - M)) i * ∑ J ∈ range (nF + nT), x J * G J i
        refine sum_congr rfl fun i hi => ?_
        --> i : ℕ;  hi : i ∈ range nP  ⊢ cP i * (ip (g i).N) (g (nZ + (p - M))).N * (ip (g i).N) (toN u) = …
        have := mem_range.1 hi
        --> this : i < nP
        rw [hx _ (by omega), l1 _ (by omega), hS, Ga.ip_N])
    (ps.congr fun I _ J _ => by
      --> I : ℕ;  x✝¹ : I ∈ range (nF + nT);  J : ℕ;  x✝ : J ∈ range (nF + nT)
      --> ⊢ (if I < nF then G I J else (if J < nF then 0 else Gt (I - nF) (J - nF)) - G I J) - ∑ b ∈ range nP, cP b * G I b * G J b + ∑ p ∈ range M', ((if I < nF then 0 else 2 * m (I - nF) p) - ∑ q ∈ range M', L I q * F q p) * L J p = ((if I < nF then G I J else (if J < nF then 0 else Gt (I - nF) (J - nF)) - G I J) - if J ≤ I then PP I J else PP J I) + ∑ p ∈ range M', H I p * L J p
      rw [symm_tri (T := PP) (f := fun I J => ∑ b ∈ range nP, cP b * G I b * G J b)
        (fun I J k => by rw [hPP, if_pos k]) (fun I J => by simp only [mul_right_comm])]
      --> ⊢ … = … - ∑ b ∈ range nP, cP b * G I b * G J b + ∑ p ∈ range M', H I p * L J p
      simp only [hH]) y
  --> K : ∑ p ∈ range M, ∑ q ∈ range M, (ip (gsum n (C p) fun i => g (nP + i))) (toN u) * F p q * (ip (gsum n (C q) fun i => g (nP + i))) (toN u) + 2 * ∑ b ∈ range nT, y b * (l (nF + b) - ∑ p ∈ range M, m b p * (ip (gsum n (C p) fun i => g (nP + i))) (toN u)) ≤ qf τ κ W u + ∑ b ∈ range nP, cP b * (ip (g b).N) (toN u) ^ 2 - ∑ b ∈ range nP, cP b * l b ^ 2 + ∑ a ∈ range nT, ∑ b ∈ range nT, y a * Gt a b * y b
  rw [sum_congr (s₁ := range nP) (f := fun b => cP b * l b ^ 2) rfl
    fun b hb => by rw [l1 b (by have := mem_range.1 hb; omega)], add_sub_cancel_right] at K
  --> K : … ≤ qf τ κ W u + …
  refine le_trans (le_of_eq ?_) K
  --> ⊢ … = ∑ p ∈ range M, ∑ q ∈ range M, (ip (gsum n (C p) fun i => g (nP + i))) (toN u) * F p q * (ip (gsum n (C q) fun i => g (nP + i))) (toN u) + 2 * ∑ b ∈ range nT, y b * (l (nF + b) - ∑ p ∈ range M, m b p * (ip (gsum n (C p) fun i => g (nP + i))) (toN u))
  congr 2
  --> ⊢ ∑ b ∈ range nT, y b * (ip ((fun b => (g (nF + b)).N - ∑ p ∈ range M, m b p • gsum n (C p) fun i => g (nP + i)) b)) (toN u) = ∑ b ∈ range nT, y b * (l (nF + b) - ∑ p ∈ range M, m b p * (ip (gsum n (C p) fun i => g (nP + i))) (toN u))
  refine sum_congr rfl fun b _ => ?_
  --> b : ℕ;  x✝ : b ∈ range nT
  --> ⊢ y b * (ip ((fun b => (g (nF + b)).N - ∑ p ∈ range M, m b p • gsum n (C p) fun i => g (nP + i)) b)) (toN u) = y b * (l (nF + b) - ∑ p ∈ range M, m b p * (ip (gsum n (C p) fun i => g (nP + i))) (toN u))
  rw [l1 _ (by omega)]; /-> ⊢ … = y b * ((ip (g (nF + b)).N) (toN u) - …) -/ simp

end

noncomputable section
open MeasureTheory Real Finset

section
variable {E E' : Type*} [NormedAddCommGroup E] [NormedAddCommGroup E']
lemma Nice.of_pos {f : E → ℝ} (hc : Continuous f) (h : ∀ a : ℝ, 0 ≤ a → ∃ C, ∀ x, |f x| * exp (a * ‖x‖) ≤ C) : Nice f := by
  refine ⟨hc, fun a => ?_⟩
  --> a : ℝ  ⊢ ∃ C, ∀ (x : E), |f x| * rexp (a * ‖x‖) ≤ C
  obtain ⟨C, hC⟩ := h |a| (abs_nonneg _)
  --> C : ℝ;  hC : ∀ (x : E), |f x| * rexp (|a| * ‖x‖) ≤ C
  refine ⟨C, fun x => le_trans ?_ (hC x)⟩
  --> x : E  ⊢ |f x| * rexp (a * ‖x‖) ≤ |f x| * rexp (|a| * ‖x‖)
  gcongr; /-> ⊢ a ≤ |a| -/ exact le_abs_self a
lemma Nice.pull {f : E → ℝ} (h : Nice f) (T : E' → E) (hT : Continuous T) (hn : ∀ y, ‖y‖ ≤ ‖T y‖) : Nice (fun y => f (T y)) := by
  refine Nice.of_pos (h.1.comp hT) fun a ha => ?_
  --> a : ℝ;  ha : 0 ≤ a  ⊢ ∃ C, ∀ (x : E'), |f (T x)| * rexp (a * ‖x‖) ≤ C
  obtain ⟨C, hC⟩ := h.2 a
  --> C : ℝ;  hC : ∀ (x : E), |f x| * rexp (a * ‖x‖) ≤ C
  refine ⟨C, fun x => le_trans ?_ (hC (T x))⟩
  --> x : E'  ⊢ |f (T x)| * rexp (a * ‖x‖) ≤ |f (T x)| * rexp (a * ‖T x‖)
  gcongr; /-> ⊢ ‖x‖ ≤ ‖T x‖ -/ exact hn x
lemma Nice.tpull {f : E → ℝ} (h : Nice f) (T : E' → E) (hT : Continuous T) : Tame (fun y => f (T y)) := by
  obtain ⟨C, -, hC⟩ := h.bdd
  --> C : ℝ;  hC : ∀ (x : E), |f x| ≤ C
  exact Tame.of_bdd (h.1.comp hT) C fun x => hC _
lemma Nice.tp {f : E → ℝ} {g : E' → ℝ} (hf : Nice f) (hg : Nice g) : Nice (fun p : E × E' => f p.1 * g p.2) := by
  refine Nice.of_pos ((hf.1.comp continuous_fst).mul (hg.1.comp continuous_snd)) fun a ha => ?_
  --> a : ℝ;  ha : 0 ≤ a  ⊢ ∃ C, ∀ (x : E × E'), |f x.1 * g x.2| * rexp (a * ‖x‖) ≤ C
  obtain ⟨C, hC⟩ := hf.2 a
  --> C : ℝ;  hC : ∀ (x : E), |f x| * rexp (a * ‖x‖) ≤ C
  obtain ⟨D, hD⟩ := hg.2 a
  --> D : ℝ;  hD : ∀ (x : E'), |g x| * rexp (a * ‖x‖) ≤ D
  refine ⟨C * D, fun p => ?_⟩
  --> p : E × E'  ⊢ |f p.1 * g p.2| * rexp (a * ‖p‖) ≤ C * D
  have : ‖p‖ ≤ ‖p.1‖ + ‖p.2‖ := max_le_add_of_nonneg (norm_nonneg _) (norm_nonneg _)
  calc _ ≤ |f p.1 * g p.2| * exp (a * (‖p.1‖ + ‖p.2‖)) := by gcongr
    _ = (|f p.1| * exp (a * ‖p.1‖)) * (|g p.2| * exp (a * ‖p.2‖)) := by rw [mul_add, exp_add, abs_mul]; /-> ⊢ |f p.1| * |g p.2| * (rexp (a * ‖p.1‖) * rexp (a * ‖p.2‖)) = … -/ ring
    _ ≤ _ := mul_le_mul (hC _) (hD _) (by positivity) (le_trans (by positivity) (hC 0))
def tp : NS E →ₗ[ℝ] NS E' →ₗ[ℝ] NS (E × E') := LinearMap.mk₂ ℝ (fun f g => mkN (fun p => ev f p.1 * ev g p.2) (Nice.tp f.2 g.2))
  (fun f f' g => ev_ext fun x => by simp [add_mul]) (fun c f g => ev_ext fun x => by simp [mul_assoc])
  (fun f g g' => ev_ext fun x => by simp [mul_add]) (fun c f g => ev_ext fun x => by simp [mul_left_comm])
@[simp] lemma ev_tp (f : NS E) (g : NS E') (p) : ev (tp f g) p = ev f p.1 * ev g p.2 := rfl
lemma evN (f : NS E) : Nice (ev f) := f.2

variable [NormedSpace ℝ E] [FiniteDimensional ℝ E] [MeasureSpace E] [BorelSpace E] [(volume : Measure E).IsAddHaarMeasure]
lemma Nice.part {H : E' × E → ℝ} (h : Nice H) : Nice (fun x => ∫ y, H (x, y)) := by
  have key : ∀ a : ℝ, 0 ≤ a → ∃ C, ∀ x y, ‖H (x, y) * exp (a * ‖x‖)‖ ≤ C * exp (-((Module.finrank ℝ E + 1) * ‖y‖)) := fun a ha => by
    --> a : ℝ;  ha : 0 ≤ a
    --> ⊢ ∃ C, ∀ (x : E') (y : E), ‖H (x, y) * rexp (a * ‖x‖)‖ ≤ C * rexp (-((↑(Module.finrank ℝ E) + 1) * ‖y‖))
    obtain ⟨C, hC⟩ := h.2 (a + (Module.finrank ℝ E + 1))
    --> C : ℝ;  hC : ∀ (x : E' × E), |H x| * rexp ((a + (↑(Module.finrank ℝ E) + 1)) * ‖x‖) ≤ C
    refine ⟨C, fun x y => ?_⟩
    --> x : E';  y : E
    rw [exp_neg, le_mul_inv_iff₀ (exp_pos _), norm_mul, norm_eq_abs, norm_eq_abs, abs_exp, mul_assoc, ← exp_add]
    --> ⊢ |H (x, y)| * rexp (a * ‖x‖ + (↑(Module.finrank ℝ E) + 1) * ‖y‖) ≤ C
    refine le_trans ?_ (hC (x, y))
    --> ⊢ … ≤ |H (x, y)| * rexp ((a + (↑(Module.finrank ℝ E) + 1)) * ‖(x, y)‖)
    rw [add_mul a]
    --> ⊢ … ≤ |H (x, y)| * rexp (a * ‖(x, y)‖ + (↑(Module.finrank ℝ E) + 1) * ‖(x, y)‖)
    gcongr
    --> ⊢ ‖x‖ ≤ ‖(x, y)‖
    exacts [norm_fst_le (x, y), norm_snd_le (x, y)]
  have hc := h.1
  --> hc : Continuous H
  refine Nice.of_pos ?_ fun a ha => ?_
  --> ⊢ Continuous fun x => ∫ (y : E), H (x, y)
  · obtain ⟨C, hC⟩ := key 0 le_rfl
    --> C : ℝ
    --> hC : ∀ (x : E') (y : E), ‖H (x, y) * rexp (0 * ‖x‖)‖ ≤ C * rexp (-((↑(Module.finrank ℝ E) + 1) * ‖y‖))
    simp only [zero_mul, exp_zero, mul_one] at hC
    --> hC : ∀ (x : E') (y : E), ‖H (x, y)‖ ≤ C * rexp (-((↑(Module.finrank ℝ E) + 1) * ‖y‖))
    exact continuous_of_dominated (fun x => (hc.comp (Continuous.prodMk_right x)).aestronglyMeasurable) (fun x => ae_of_all _ (hC x))
      (integrable_exp_neg_norm.const_mul C) (ae_of_all _ fun y => hc.comp (Continuous.prodMk_left y))
  --> a : ℝ;  ha : 0 ≤ a  ⊢ ∃ C, ∀ (x : E'), |∫ (y : E), H (x, y)| * rexp (a * ‖x‖) ≤ C
  · obtain ⟨C, hC⟩ := key a ha
    --> C : ℝ
    --> hC : ∀ (x : E') (y : E), ‖H (x, y) * rexp (a * ‖x‖)‖ ≤ C * rexp (-((↑(Module.finrank ℝ E) + 1) * ‖y‖))
    refine ⟨∫ y : E, C * exp (-((Module.finrank ℝ E + 1) * ‖y‖)), fun x => ?_⟩
    --> x : E'
    --> ⊢ |∫ (y : E), H (x, y)| * rexp (a * ‖x‖) ≤ ∫ (y : E), C * rexp (-((↑(Module.finrank ℝ E) + 1) * ‖y‖))
    have := norm_integral_le_of_norm_le (integrable_exp_neg_norm.const_mul C) (ae_of_all _ (hC x))
    --> this : ‖∫ (x_1 : E), H (x, x_1) * rexp (a * ‖x‖)‖ ≤ ∫ (x : E), C * rexp (-((↑(Module.finrank ℝ E) + 1) * ‖x‖))
    rwa [integral_mul_const, norm_mul, norm_eq_abs, norm_eq_abs, abs_exp] at this

lemma invol_int (T : E → E) (hl : IsLinearMap ℝ T) (hT : Function.Involutive T) (F : E → ℝ) : ∫ x, F (T x) = ∫ x, F x := …  -- left out, as it's proved elsewhere

lemma fatou_real {f : ℕ → E → ℝ} {F : E → ℝ} {B : ℝ} (hi : ∀ n, Integrable (f n)) (h0 : ∀ n x, 0 ≤ f n x)
    (ht : ∀ x, Filter.Tendsto (fun n => f n x) Filter.atTop (nhds (F x))) (hb : ∀ n, ∫ x, f n x ≤ B) : Integrable F ∧ ∫ x, F x ≤ B := by
  have hm : AEStronglyMeasurable F volume := aestronglyMeasurable_of_tendsto_ae _ (fun n => (hi n).1) (ae_of_all _ ht)
  have hF : 0 ≤ᵐ[volume] F := ae_of_all _ fun x => ge_of_tendsto' (ht x) fun n => h0 n x
  have h1 : ∫⁻ x, ENNReal.ofReal (F x) ≤ ENNReal.ofReal B := by
    have := lintegral_liminf_le' (μ := volume) (u := Filter.atTop) (f := fun n x => ENNReal.ofReal (f n x)) fun n => (hi n).1.aemeasurable.ennreal_ofReal
    --> this : ∫⁻ (a : E), Filter.liminf (fun i => ENNReal.ofReal (f i a)) Filter.atTop ≤ Filter.liminf (fun i => ∫⁻ (a : E), ENNReal.ofReal (f i a)) Filter.atTop
    simp only [fun x => (ENNReal.tendsto_ofReal (ht x)).liminf_eq] at this
    --> this : ∫⁻ (a : E), ENNReal.ofReal (F a) ≤ Filter.liminf (fun i => ∫⁻ (a : E), ENNReal.ofReal (f i a)) Filter.atTop
    refine this.trans (Filter.liminf_le_of_frequently_le' (Filter.Frequently.of_forall fun n => ?_))
    --> n : ℕ  ⊢ ∫⁻ (a : E), ENNReal.ofReal (f n a) ≤ ENNReal.ofReal B
    rw [← ofReal_integral_eq_lintegral_ofReal (hi n) (ae_of_all _ (h0 n))]
    --> ⊢ ENNReal.ofReal (∫ (x : E), f n x) ≤ ENNReal.ofReal B
    exact ENNReal.ofReal_le_ofReal (hb n)
  refine ⟨⟨hm, (hasFiniteIntegral_iff_ofReal hF).2 (h1.trans_lt ENNReal.ofReal_lt_top)⟩, ?_⟩
  --> ⊢ ∫ (x : E), F x ≤ B
  rw [integral_eq_lintegral_of_nonneg_ae hF hm]
  --> ⊢ (∫⁻ (a : E), ENNReal.ofReal (F a)).toReal ≤ B
  exact ENNReal.toReal_le_of_le_ofReal ((integral_nonneg (h0 0)).trans (hb 0)) h1

lemma hardy_reg (L : E →L[ℝ] Space) (c : Space) (v : Fin 3 → E) (hv : ∀ k, L (v k) = ee k) (ψ : SS E) {δ : ℝ} (hδ : 0 < δ) :
    Integrable (fun x => ev (toN ψ) x ^ 2 * (‖L x - c‖ ^ 2 * (‖L x - c‖ ^ 2 + δ)⁻¹ ^ 2)) ∧
    ∫ x, ev (toN ψ) x ^ 2 * (‖L x - c‖ ^ 2 * (‖L x - c‖ ^ 2 + δ)⁻¹ ^ 2) ≤ 4 * ∑ k, ip (dN (v k) ψ) (dN (v k) ψ) := by
  have hq : ∀ x, 0 < ‖L x - c‖ ^ 2 + δ := fun x => by positivity
  obtain ⟨w, hw⟩ : ∃ w : E → ℝ, ∀ x, (‖L x - c‖ ^ 2 + δ)⁻¹ = w x := ⟨_, fun _ => rfl⟩
  obtain ⟨D, hD⟩ : ∃ D : Fin 3 → E → ℝ, ∀ k x, (L x - c) k = D k x := ⟨_, fun _ _ => rfl⟩
  have Tw : Tame w := by
    rw [← funext hw]
    --> ⊢ Tame fun x => (‖L x - c‖ ^ 2 + δ)⁻¹
    refine Tame.of_bdd (Continuous.inv₀ (by fun_prop) fun x => (hq x).ne') δ⁻¹ fun x => ?_
    --> x : E  ⊢ |(‖L x - c‖ ^ 2 + δ)⁻¹| ≤ δ⁻¹
    rw [abs_of_pos (inv_pos.2 (hq x))]; gcongr; /-> ⊢ δ ≤ ‖L x - c‖ ^ 2 + δ -/ exact le_add_of_nonneg_left (by positivity)
  have TD : ∀ k, Tame (D k) := fun k => by
    --> k : Fin 3  ⊢ Tame (D k)
    rw [← funext (hD k)]
    --> ⊢ Tame fun x => (L x - c).ofLp k
    exact (Tame.clm ((EuclideanSpace.proj k).comp L)).sub (Tame.const (c k))
  have hr : ∀ x, ‖L x - c‖ ^ 2 = D 0 x ^ 2 + D 1 x ^ 2 + D 2 x ^ 2 := fun x => by
    --> x : E  ⊢ ‖L x - c‖ ^ 2 = D 0 x ^ 2 + D 1 x ^ 2 + D 2 x ^ 2
    rw [EuclideanSpace.norm_sq_eq, Fin.sum_univ_three]; /-> ⊢ ‖(L x - c).ofLp 0‖ ^ 2 + ‖(L x - c).ofLp 1‖ ^ 2 + ‖(L x - c).ofLp 2‖ ^ 2 = D 0 x ^ 2 + D 1 x ^ 2 + D 2 x ^ 2 -/ simp only [hD, norm_eq_abs, sq_abs]
  have T0 := TD 0; have T1 := TD 1; have T2 := TD 2
  --> T0 : Tame (D 0);  T1 : Tame (D 1);  T2 : Tame (D 2)
  have Tr : Tame (fun x => ‖L x - c‖ ^ 2) := by simp only [hr]; /-> ⊢ Tame fun x => D 0 x ^ 2 + D 1 x ^ 2 + D 2 x ^ 2 -/ fun_prop
  have I0 : Integrable (fun x => ev (toN ψ) x ^ 2 * (‖L x - c‖ ^ 2 * w x ^ 2)) := by simp only [hr]; /-> ⊢ Integrable (fun x => ev (toN ψ) x ^ 2 * ((D 0 x ^ 2 + D 1 x ^ 2 + D 2 x ^ 2) * w x ^ 2)) volume -/ intg
  simp only [hw]
  --> ⊢ Integrable (fun x => ev (toN ψ) x ^ 2 * (‖L x - c‖ ^ 2 * w x ^ 2)) volume ∧ ∫ (x : E), ev (toN ψ) x ^ 2 * (‖L x - c‖ ^ 2 * w x ^ 2) ≤ …
  refine ⟨I0, ?_⟩
  --> ⊢ ∫ (x : E), ev (toN ψ) x ^ 2 * (‖L x - c‖ ^ 2 * w x ^ 2) ≤ 4 * ∑ k, (ip ((dN (v k)) ψ)) ((dN (v k)) ψ)
  have key : ∀ k, ∫ x, ev (toN ψ) x ^ 2 * (2 * w x - 5 * D k x ^ 2 * w x ^ 2) ≤ 4 * ip (dN (v k) ψ) (dN (v k) ψ) := fun k => by
    --> k : Fin 3
    --> ⊢ ∫ (x : E), ev (toN ψ) x ^ 2 * (2 * w x - 5 * D k x ^ 2 * w x ^ 2) ≤ 4 * (ip ((dN (v k)) ψ)) ((dN (v k)) ψ)
    have Tk := TD k
    --> Tk : Tame (D k)
    have d0 := fun x => (L.hasFDerivAt (x := x)).sub_const c
    --> d0 : ∀ (x : E), HasFDerivAt (fun x => L x - c) L x
    have d1 : ∀ x, HasFDerivAt (fun x => (L x - c) k * (‖L x - c‖ ^ 2 + δ)⁻¹) _ x := fun x =>
      ((EuclideanSpace.proj k : Space →L[ℝ] ℝ).hasFDerivAt.comp x (d0 x)).mul
      ((hasDerivAt_inv (hq x).ne').comp_hasFDerivAt x ((d0 x).norm_sq.add_const δ))
    --> d1 : ∀ (x : E), HasFDerivAt (fun x => (L x - c).ofLp k * (‖L x - c‖ ^ 2 + δ)⁻¹) ((⇑(EuclideanSpace.proj k) ∘ fun x => L x - c) x • -((‖L x - c‖ ^ 2 + δ) ^ 2)⁻¹ • 2 • (innerSL ℝ) (L x - c) ∘SL L + (‖L x - c‖ ^ 2 + δ)⁻¹ • EuclideanSpace.proj k ∘SL L) x
    have d2 := fun x => ((toN_sm ψ).diff x).hasFDerivAt.pow 2
    --> d2 : ∀ (x : E), HasFDerivAt (fun x => ev (toN ψ) x ^ 2) ((2 • ev (toN ψ) x ^ (2 - 1)) • fderiv ℝ (ev (toN ψ)) x) x
    have := ibp (f := fun x => ev (toN ψ) x ^ 2) (g := fun x => (L x - c) k * (‖L x - c‖ ^ 2 + δ)⁻¹) (v k)
      (f' := fun x => ev (toN ψ) x * (2 * ev (dN (v k) ψ) x)) (g' := fun x => w x - 2 * D k x ^ 2 * w x ^ 2)
      (by fun_prop) (by simp only [hD, hw]; fun_prop) (by fun_prop) (by fun_prop) (fun x => (d2 x).differentiableAt) (fun x => (d1 x).differentiableAt)
      (fun x => by rw [(d2 x).fderiv, ev_dN]; simp; /-> x : E  ⊢ 2 * ev (toN ψ) x * (fderiv ℝ (ev (toN ψ)) x) (v k) = ev (toN ψ) x * (2 * (fderiv ℝ (ev (toN ψ)) x) (v k)) -/ ring)
      (fun x => by
        --> x : E
        --> ⊢ (fderiv ℝ (fun x => (L x - c).ofLp k * (‖L x - c‖ ^ 2 + δ)⁻¹) x) (v k) = w x - 2 * D k x ^ 2 * w x ^ 2
        rw [(d1 x).fderiv, ← hw, ← hD]
        --> ⊢ ((⇑(EuclideanSpace.proj k) ∘ fun x => L x - c) x • -((‖L x - c‖ ^ 2 + δ) ^ 2)⁻¹ • 2 • (innerSL ℝ) (L x - c) ∘SL L + (‖L x - c‖ ^ 2 + δ)⁻¹ • EuclideanSpace.proj k ∘SL L) (v k) = (‖L x - c‖ ^ 2 + δ)⁻¹ - 2 * (L x - c).ofLp k ^ 2 * (‖L x - c‖ ^ 2 + δ)⁻¹ ^ 2
        simp [hv, ee, EuclideanSpace.inner_single_right]; /-> ⊢ -(((L x).ofLp k - c.ofLp k) * (((‖L x - c‖ ^ 2 + δ) ^ 2)⁻¹ * (2 * ((L x).ofLp k - c.ofLp k)))) + (‖L x - c‖ ^ 2 + δ)⁻¹ = (‖L x - c‖ ^ 2 + δ)⁻¹ - 2 * ((L x).ofLp k - c.ofLp k) ^ 2 * ((‖L x - c‖ ^ 2 + δ) ^ 2)⁻¹ -/ ring)
    --> this : ∫ (x : E), ev (toN ψ) x ^ 2 * (w x - 2 * D k x ^ 2 * w x ^ 2) = -∫ (x : E), ev (toN ψ) x * (2 * ev ((dN (v k)) ψ) x) * ((L x - c).ofLp k * (‖L x - c‖ ^ 2 + δ)⁻¹)
    simp only [hD, hw] at this
    --> this : … = -∫ (x : E), … * (D k x * w x)
    have h2 : 0 ≤ ∫ x, 4 * (ev (dN (v k) ψ) x * ev (dN (v k) ψ) x) + 2 * (ev (toN ψ) x ^ 2 * (w x - 2 * D k x ^ 2 * w x ^ 2) + ev (toN ψ) x * (2 * ev (dN (v k) ψ) x) * (D k x * w x))
        - ev (toN ψ) x ^ 2 * (2 * w x - 5 * D k x ^ 2 * w x ^ 2) := integral_nonneg fun x => by
      --> x : E
      --> ⊢ 0 x ≤ 4 * (ev ((dN (v k)) ψ) x * ev ((dN (v k)) ψ) x) + 2 * (ev (toN ψ) x ^ 2 * (w x - 2 * D k x ^ 2 * w x ^ 2) + ev (toN ψ) x * (2 * ev ((dN (v k)) ψ) x) * (D k x * w x)) - …
      show (0:ℝ) ≤ _
      --> ⊢ 0 ≤ 4 * (ev ((dN (v k)) ψ) x * ev ((dN (v k)) ψ) x) + 2 * (ev (toN ψ) x ^ 2 * (w x - 2 * D k x ^ 2 * w x ^ 2) + ev (toN ψ) x * (2 * ev ((dN (v k)) ψ) x) * (D k x * w x)) - ev (toN ψ) x ^ 2 * (2 * w x - 5 * D k x ^ 2 * w x ^ 2)
      nlinarith [sq_nonneg (2 * ev (dN (v k) ψ) x + ev (toN ψ) x * D k x * w x)]
    rw [integral_sub (by intg) (by intg), integral_add (by intg) (by intg), integral_const_mul, integral_const_mul, integral_add (by intg) (by intg)] at h2
    --> h2 : 0 ≤ (4 * ∫ (a : E), ev ((dN (v k)) ψ) a * ev ((dN (v k)) ψ) a) + 2 * ((∫ (a : E), ev (toN ψ) a ^ 2 * (w a - 2 * D k a ^ 2 * w a ^ 2)) + ∫ (a : E), ev (toN ψ) a * (2 * ev ((dN (v k)) ψ) a) * (D k a * w a)) - ∫ (a : E), ev (toN ψ) a ^ 2 * (2 * w a - 5 * D k a ^ 2 * w a ^ 2)
    rw [ip_def]; /-> ⊢ … ≤ 4 * ∫ (x : E), ev ((dN (v k)) ψ) x * ev ((dN (v k)) ψ) x -/ linarith
  rw [mul_sum]
  --> ⊢ ∫ (x : E), ev (toN ψ) x ^ 2 * (‖L x - c‖ ^ 2 * w x ^ 2) ≤ ∑ i, 4 * (ip ((dN (v i)) ψ)) ((dN (v i)) ψ)
  refine le_trans ?_ (sum_le_sum fun k _ => key k)
  --> ⊢ … ≤ ∑ i, ∫ (x : E), ev (toN ψ) x ^ 2 * (2 * w x - 5 * D i x ^ 2 * w x ^ 2)
  rw [← integral_finsetSum _ fun k _ => by have := TD k; /-> k : Fin 3;  x✝ : k ∈ univ;  this : Tame (D k)  ⊢ Integrable (fun x => ev (toN ψ) x ^ 2 * (2 * w x - 5 * D k x ^ 2 * w x ^ 2)) volume -/ intg]
  --> ⊢ … ≤ ∫ (a : E), ∑ i, ev (toN ψ) a ^ 2 * (2 * w a - 5 * D i a ^ 2 * w a ^ 2)
  simp only [Fin.sum_univ_three]
  --> ⊢ … ≤ ∫ (a : E), ev (toN ψ) a ^ 2 * (2 * w a - 5 * D 0 a ^ 2 * w a ^ 2) + ev (toN ψ) a ^ 2 * (2 * w a - 5 * D 1 a ^ 2 * w a ^ 2) + ev (toN ψ) a ^ 2 * (2 * w a - 5 * D 2 a ^ 2 * w a ^ 2)
  refine integral_mono I0 (by intg) fun x => ?_
  --> x : E
  --> ⊢ … ≤ ev (toN ψ) x ^ 2 * (2 * w x - 5 * D 0 x ^ 2 * w x ^ 2) + ev (toN ψ) x ^ 2 * (2 * w x - 5 * D 1 x ^ 2 * w x ^ 2) + ev (toN ψ) x ^ 2 * (2 * w x - 5 * D 2 x ^ 2 * w x ^ 2)
  have h1 : w x * (‖L x - c‖ ^ 2 + δ) = 1 := by rw [← hw]; /-> ⊢ (‖L x - c‖ ^ 2 + δ)⁻¹ * (‖L x - c‖ ^ 2 + δ) = 1 -/ exact inv_mul_cancel₀ (hq x).ne'
  have h2 : 0 ≤ ev (toN ψ) x ^ 2 * w x ^ 2 * δ := by positivity
  simp only [hr] at h1 ⊢
  --> h1 : w x * (D 0 x ^ 2 + D 1 x ^ 2 + D 2 x ^ 2 + δ) = 1
  --> ⊢ ev (toN ψ) x ^ 2 * ((D 0 x ^ 2 + D 1 x ^ 2 + D 2 x ^ 2) * w x ^ 2) ≤ …
  linear_combination 6 * h2 + 6 * ev (toN ψ) x ^ 2 * w x * h1

lemma hardy (L : E →L[ℝ] Space) (c : Space) (v : Fin 3 → E) (hv : ∀ k, L (v k) = ee k) (ψ : SS E) :
    Integrable (fun x => ev (toN ψ) x ^ 2 / ‖L x - c‖ ^ 2) ∧ ∫ x, ev (toN ψ) x ^ 2 / ‖L x - c‖ ^ 2 ≤ 4 * ∑ k, ip (dN (v k) ψ) (dN (v k) ψ) := by
  have h := fun n : ℕ => hardy_reg L c v hv ψ (δ := 1 / ((n:ℝ) + 1)) (by positivity)
  --> h : ∀ (n : ℕ), Integrable (fun x => ev (toN ψ) x ^ 2 * (‖L x - c‖ ^ 2 * (‖L x - c‖ ^ 2 + 1 / (↑n + 1))⁻¹ ^ 2)) volume ∧ ∫ (x : E), ev (toN ψ) x ^ 2 * (‖L x - c‖ ^ 2 * (‖L x - c‖ ^ 2 + 1 / (↑n + 1))⁻¹ ^ 2) ≤ 4 * ∑ k, (ip ((dN (v k)) ψ)) ((dN (v k)) ψ)
  refine fatou_real (fun n => (h n).1) (fun n x => by positivity) (fun x => ?_) fun n => (h n).2
  --> x : E
  --> ⊢ Filter.Tendsto (fun n => ev (toN ψ) x ^ 2 * (‖L x - c‖ ^ 2 * (‖L x - c‖ ^ 2 + 1 / (↑n + 1))⁻¹ ^ 2)) Filter.atTop (nhds (ev (toN ψ) x ^ 2 / ‖L x - c‖ ^ 2))
  generalize ‖L x - c‖ ^ 2 = r
  --> r : ℝ
  --> ⊢ Filter.Tendsto (fun n => ev (toN ψ) x ^ 2 * (r * (r + 1 / (↑n + 1))⁻¹ ^ 2)) Filter.atTop (nhds (ev (toN ψ) x ^ 2 / r))
  by_cases h0 : r = 0
  --> h0 : r = 0
  · simp [h0]
  --> h0 : ¬r = 0
  convert ((((tendsto_one_div_add_atTop_nhds_zero_nat.const_add r).inv₀ (by simpa using h0)).pow 2).const_mul r).const_mul (ev (toN ψ) x ^ 2) using 2
  --> ⊢ ev (toN ψ) x ^ 2 / r = ev (toN ψ) x ^ 2 * (r * (r + 0)⁻¹ ^ 2)
  rw [add_zero]; /-> ⊢ ev (toN ψ) x ^ 2 / r = ev (toN ψ) x ^ 2 * (r * r⁻¹ ^ 2) -/ field_simp

lemma coul_int (L : E →L[ℝ] Space) (c : Space) (v : Fin 3 → E) (hv : ∀ k, L (v k) = ee k) (ψ : SS E) (χ : NS E) :
    Integrable (fun x => ev (toN ψ) x * ev χ x / ‖L x - c‖) := by
  refine ((hardy L c v hv ψ).1.add (show Integrable (fun x => ev χ x ^ 2) by intg)).mono' ?_ (ae_of_all _ fun x => ?_)
  --> ⊢ AEStronglyMeasurable (fun x => ev (toN ψ) x * ev χ x / ‖L x - c‖) volume
  · exact (Measurable.div (Continuous.measurable (by fun_prop)) (Continuous.measurable (by fun_prop))).aestronglyMeasurable
  --> x : E
  --> ⊢ ‖ev (toN ψ) x * ev χ x / ‖L x - c‖‖ ≤ ((fun x => ev (toN ψ) x ^ 2 / ‖L x - c‖ ^ 2) + fun x => ev χ x ^ 2) x
  · rw [Pi.add_apply, ← div_pow, mul_div_right_comm, norm_eq_abs, abs_le]
    --> ⊢ -((ev (toN ψ) x / ‖L x - c‖) ^ 2 + ev χ x ^ 2) ≤ ev (toN ψ) x / ‖L x - c‖ * ev χ x ∧ ev (toN ψ) x / ‖L x - c‖ * ev χ x ≤ (ev (toN ψ) x / ‖L x - c‖) ^ 2 + ev χ x ^ 2
    generalize ev (toN ψ) x / ‖L x - c‖ = a
    --> a : ℝ  ⊢ -(a ^ 2 + ev χ x ^ 2) ≤ a * ev χ x ∧ a * ev χ x ≤ a ^ 2 + ev χ x ^ 2
    constructor <;> nlinarith [sq_nonneg (a + ev χ x), sq_nonneg (a - ev χ x)]

lemma ae_off (L : E →L[ℝ] Space) (c : Space) (hL : Function.Surjective L) : ∀ᵐ x : E, 0 < ‖L x - c‖ := by
  obtain ⟨z, rfl⟩ := hL c
  --> z : E  ⊢ ∀ᵐ (x : E), 0 < ‖L x - L z‖
  obtain ⟨v, hv⟩ := hL (ee 0)
  --> v : E;  hv : L v = ee 0
  have := Measure.addHaar_submodule volume (LinearMap.ker L.toLinearMap) fun h => by
    --> h : (↑L).ker = ⊤  ⊢ False
    have : L v = 0 := (h ▸ Submodule.mem_top : v ∈ LinearMap.ker L.toLinearMap)
    simp [hv, ee] at this
  --> this : volume ↑(↑L).ker = 0
  rw [← measure_preimage_add_right volume (-z)] at this
  --> this : volume ((fun h => h + -z) ⁻¹' ↑(↑L).ker) = 0
  rw [ae_iff]; convert this using 2
  --> ⊢ {a | ¬0 < ‖L a - L z‖} = (fun h => h + -z) ⁻¹' ↑(↑L).ker
  ext x; /-> x : E  ⊢ x ∈ {a | ¬0 < ‖L a - L z‖} ↔ x ∈ (fun h => h + -z) ⁻¹' ↑(↑L).ker -/ simp [sub_eq_add_neg]

def Av (w f : E → ℝ) (r : ℝ) : Prop := Integrable (fun x => w x ^ 2 * f x) ∧ ∫ x, w x ^ 2 * f x = r
variable {w f g : E → ℝ} {r s : ℝ}
lemma Av.add (h : Av w f r) (h' : Av w g s) : Av w (fun x => f x + g x) (r + s) := by
  simp only [Av, mul_add]; /-> ⊢ Integrable (fun x => w x ^ 2 * f x + w x ^ 2 * g x) volume ∧ ∫ (x : E), w x ^ 2 * f x + w x ^ 2 * g x = r + s -/ exact ⟨h.1.add h'.1, by rw [integral_add h.1 h'.1, h.2, h'.2]⟩
lemma Av.sub (h : Av w f r) (h' : Av w g s) : Av w (fun x => f x - g x) (r - s) := by
  simp only [Av, mul_sub]; /-> ⊢ Integrable (fun x => w x ^ 2 * f x - w x ^ 2 * g x) volume ∧ ∫ (x : E), w x ^ 2 * f x - w x ^ 2 * g x = r - s -/ exact ⟨h.1.sub h'.1, by rw [integral_sub h.1 h'.1, h.2, h'.2]⟩
lemma Av.mul (c : ℝ) (h : Av w f r) : Av w (fun x => c * f x) (c * r) := by
  simp only [Av, mul_left_comm _ c]; /-> ⊢ Integrable (fun x => c * (w x ^ 2 * f x)) volume ∧ ∫ (x : E), c * (w x ^ 2 * f x) = c * r -/ exact ⟨h.1.const_mul c, by rw [integral_const_mul, h.2]⟩
lemma Av.sum {ι : Type*} (I : Finset ι) {f : ι → E → ℝ} {r : ι → ℝ} (h : ∀ i ∈ I, Av w (f i) (r i)) : Av w (fun x => ∑ i ∈ I, f i x) (∑ i ∈ I, r i) := by
  simp only [Av, mul_sum]
  --> ⊢ Integrable (fun x => ∑ i ∈ I, w x ^ 2 * f i x) volume ∧ ∫ (x : E), ∑ i ∈ I, w x ^ 2 * f i x = ∑ i ∈ I, r i
  exact ⟨integrable_finsetSum _ fun i hi => (h i hi).1, by rw [integral_finsetSum _ fun i hi => (h i hi).1]; /-> ⊢ ∑ i ∈ I, ∫ (a : E), w a ^ 2 * f i a = ∑ i ∈ I, r i -/ exact sum_congr rfl fun i hi => (h i hi).2⟩
lemma Av.ae (h : Av w f r) (h' : Av w g s) (l : ∀ᵐ x : E, f x ≤ g x) : r ≤ s := by
  rw [← h.2, ← h'.2]; /-> ⊢ ∫ (x : E), w x ^ 2 * f x ≤ ∫ (x : E), w x ^ 2 * g x -/ exact integral_mono_ae h.1 h'.1 (l.mono fun x hx => mul_le_mul_of_nonneg_left hx (sq_nonneg _))
lemma Av.le (h : Av w f r) (h' : Av w g s) (l : ∀ x, f x ≤ g x) : r ≤ s := h.ae h' (ae_of_all _ l)
lemma Av.mk' {F : E → ℝ} (hF : Integrable F) (hr : ∫ x, F x = r) (h : ∀ x, w x ^ 2 * f x = F x) : Av w f r := by
  simp only [Av, h]; /-> ⊢ Integrable (fun x => F x) volume ∧ ∫ (x : E), F x = r -/ exact ⟨hF, hr⟩
end

abbrev XX (N : ℕ) := Fin N → Space
variable {N : ℕ}
instance haar_ss : (volume : Measure (Space × Space)).IsAddHaarMeasure := Measure.prod.instIsAddHaarMeasure _ _
instance haar_xs : (volume : Measure (XX N × Space)).IsAddHaarMeasure := Measure.prod.instIsAddHaarMeasure _ _
open Function (update)

def exch (i : Fin N) (p : XX N × Space) : XX N × Space := (update p.1 i p.2, p.1 i)
lemma exch_int (i : Fin N) (H : XX N × Space → ℝ) : ∫ p, H (exch i p) = ∫ p, H p :=
  invol_int (exch i) ⟨fun p q => by simp [exch, Function.update_add], fun c p => by simp [exch, Function.update_smul]⟩ (fun p => by simp [exch]) H
lemma le_update (i : Fin N) (x : XX N) (y : Space) : ‖y‖ ≤ ‖update x i y‖ := by simpa using norm_le_pi_norm (update x i y) i
lemma exch_nice (i : Fin N) {F : XX N → ℝ} {ρ : Space → ℝ} (hF : Nice F) (hρ : Nice ρ) : Nice (fun p : XX N × Space => F (update p.1 i p.2) * ρ (p.1 i)) := by
  refine (hF.tp hρ).pull (exch i) (by unfold exch; fun_prop) fun p => max_le ?_ (le_max_of_le_left (le_update _ _ _))
  --> p : XX N × Space  ⊢ ‖p.1‖ ≤ ‖exch i p‖
  refine (pi_norm_le_iff_of_nonneg (norm_nonneg _)).2 fun j => ?_
  --> j : Fin N  ⊢ ‖p.1 j‖ ≤ ‖exch i p‖
  by_cases h : j = i
  --> h : j = i
  · rw [h]; /-> ⊢ ‖p.1 i‖ ≤ ‖exch i p‖ -/ exact norm_snd_le (exch i p)
  --> h : ¬j = i
  · exact le_trans (by simpa [exch, h] using norm_le_pi_norm (update p.1 i p.2) j) (norm_fst_le (exch i p))
lemma tr_nice (i : Fin N) {F : XX N → ℝ} {ρ : Space → ℝ} (hF : Nice F) (hρ : Nice ρ) : Nice (fun x : XX N => (∫ y, F (update x i y)) * ρ (x i)) := by
  simpa only [integral_mul_const] using (exch_nice i hF hρ).part
lemma tr_int (i : Fin N) {F : XX N → ℝ} {ρ : Space → ℝ} (hF : Nice F) (hρ : Nice ρ) : ∫ x : XX N, (∫ y, F (update x i y)) * ρ (x i) = (∫ x, F x) * ∫ y, ρ y := by
  have := integral_prod _ (exch_nice i hF hρ).integrable
  --> this : ∫ (z : XX N × Space), F (update z.1 i z.2) * ρ (z.1 i) ∂volume.prod volume = ∫ (x : XX N) (y : Space), F (update (x, y).1 i (x, y).2) * ρ ((x, y).1 i)
  simp only [integral_mul_const] at this
  --> this : … = ∫ (x : XX N), (∫ (a : Space), F (update x i a)) * ρ (x i)
  rw [← this, ← integral_prod_mul]
  --> ⊢ ∫ (z : XX N × Space), F (update z.1 i z.2) * ρ (z.1 i) ∂volume.prod volume = ∫ (z : XX N × Space), F z.1 * ρ z.2 ∂volume.prod volume
  exact exch_int i fun p => F p.1 * ρ p.2

def sl (i : Fin N) (x : XX N) : NS (XX N) →ₗ[ℝ] NS Space where
  toFun ψ := mkN (fun y => ev ψ (update x i y)) ((evN ψ).pull _ (by fun_prop) (le_update i x))
  map_add' _ _ := rfl
  map_smul' _ _ := rfl
@[simp] lemma ev_sl (i : Fin N) (x ψ y) : ev (sl i x ψ) y = ev ψ (update x i y) := rfl
def sl2 {i j : Fin N} (h : i ≠ j) (x : XX N) (ψ : NS (XX N)) : NS (Space × Space) :=
  mkN (fun p => ev ψ (update (update x i p.1) j p.2)) ((evN ψ).pull _ (by fun_prop) fun p =>
    max_le (by rw [Function.update_comm h]; exact le_update _ _ _) (le_update _ _ _))
@[simp] lemma ev_sl2 {i j : Fin N} (h : i ≠ j) (x ψ p) : ev (sl2 h x ψ) p = ev ψ (update (update x i p.1) j p.2) := rfl
lemma tame_at (f : NS Space) (i : Fin N) : Tame (fun x : XX N => ev f (x i)) := (evN f).tpull _ (continuous_apply i)

def eo (i : Fin N) (f g : NS Space) : NS (XX N) →ₗ[ℝ] NS (XX N) where
  toFun ψ := mkN (fun x => ip g (sl i x ψ) * ev f (x i)) (by
    --> ⊢ Nice fun x => (ip g) ((sl i x) ψ) * ev f (x i)
    simpa [ip_def] using tr_nice i ((evN ψ).mul' (tame_at g i)) (evN f))
  map_add' _ _ := ev_ext fun x => by simp [add_mul]
  map_smul' _ _ := ev_ext fun x => by simp [mul_assoc]
lemma ev_eo (i : Fin N) (f g ψ x) : ev (eo i f g ψ) x = ip g (sl i x ψ) * ev f (x i) := rfl
lemma eo_sum_l {ι : Type*} (I : Finset ι) (i : Fin N) (c : ι → ℝ) (f : ι → NS Space) (g ψ) : eo i (∑ a ∈ I, c a • f a) g ψ = ∑ a ∈ I, c a • eo i (f a) g ψ :=
  ev_ext fun x => by simp [ev_eo, mul_sum, mul_left_comm]
lemma eo_sum_r {ι : Type*} (I : Finset ι) (i : Fin N) (c : ι → ℝ) (g : ι → NS Space) (f ψ) : eo i f (∑ a ∈ I, c a • g a) ψ = ∑ a ∈ I, c a • eo i f (g a) ψ :=
  ev_ext fun x => by simp [ev_eo, sum_mul, mul_assoc]
lemma eo_adj (i : Fin N) (f g ψ χ) : ip (eo i f g ψ) χ = ip ψ (eo i g f χ) := by
  have key : ∀ f g ψ χ, ip (eo i f g ψ) χ = ∫ p : XX N × Space, ev χ p.1 * ev f (p.1 i) * ev g p.2 * ev ψ (update p.1 i p.2) := fun f g ψ χ => by
    --> ⊢ (ip ((eo i f g) ψ)) χ = ∫ (p : XX N × Space), ev χ p.1 * ev f (p.1 i) * ev g p.2 * ev ψ (update p.1 i p.2)
    refine Eq.trans ?_ (integral_prod _ ((((evN χ).mul (tame_at f i)).tp (evN g)).mul ((evN ψ).tpull (fun p : XX N × Space => update p.1 i p.2) (by fun_prop))).integrable).symm
    --> ⊢ (ip ((eo i f g) ψ)) χ = ∫ (x : XX N) (y : Space), ev χ (x, y).1 * ev f ((x, y).1 i) * ev g (x, y).2 * ev ψ (update (x, y).1 i (x, y).2)
    simp only [ip_def, ev_eo, ev_sl, ← integral_mul_const]
    --> ⊢ ∫ (x : XX N) (a : Space), ev g a * ev ψ (update x i a) * ev f (x i) * ev χ x = ∫ (x : XX N) (y : Space), ev χ x * ev f (x i) * ev g y * ev ψ (update x i y)
    congr! 4; /-> x✝¹ : XX N;  x✝ : Space  ⊢ ev g x✝ * ev ψ (update x✝¹ i x✝) * ev f (x✝¹ i) * ev χ x✝¹ = ev χ x✝¹ * ev f (x✝¹ i) * ev g x✝ * ev ψ (update x✝¹ i x✝) -/ ring
  rw [ip_comm ψ, key, key, ← exch_int i]
  --> ⊢ ∫ (p : XX N × Space), ev χ (exch i p).1 * ev f ((exch i p).1 i) * ev g (exch i p).2 * ev ψ (update (exch i p).1 i (exch i p).2) = ∫ (p : XX N × Space), ev ψ p.1 * ev g (p.1 i) * ev f p.2 * ev χ (update p.1 i p.2)
  congr! 2; simp [exch]; /-> x✝ : XX N × Space  ⊢ ev χ (update x✝.1 i x✝.2) * ev f x✝.2 * ev g (x✝.1 i) * ev ψ x✝.1 = ev ψ x✝.1 * ev g (x✝.1 i) * ev f x✝.2 * ev χ (update x✝.1 i x✝.2) -/ ring
lemma eo_eo (i : Fin N) (f g f' g' ψ) : eo i f g (eo i f' g' ψ) = ip g f' • eo i f g' ψ := ev_ext fun x => by
  --> ⊢ ev ((eo i f g) ((eo i f' g') ψ)) x = ev ((ip g) f' • (eo i f g') ψ) x
  have : sl i x (eo i f' g' ψ) = ip g' (sl i x ψ) • f' := ev_ext fun y => by simp [ev_eo, ip_def]
  simp [ev_eo, this]; /-> ⊢ (ip g') ((sl i x) ψ) * (ip g) f' * ev f (x i) = (ip g) f' * ((ip g') ((sl i x) ψ) * ev f (x i)) -/ ring
lemma ev_eo2 {i j : Fin N} (h : i ≠ j) (f g f' g' ψ x) : ev (eo i f g (eo j f' g' ψ)) x = ip (tp g g') (sl2 h x ψ) * (ev f (x i) * ev f' (x j)) := by
  rw [ip_def, Measure.volume_eq_prod, integral_prod _ (show Integrable (fun p => ev (tp g g') p * ev (sl2 h x ψ) p) by intg)]
  --> ⊢ ev ((eo i f g) ((eo j f' g') ψ)) x = (∫ (x_1 : Space) (y : Space), ev ((tp g) g') (x_1, y) * ev (sl2 h x ψ) (x_1, y)) * (ev f (x i) * ev f' (x j))
  simp only [ev_eo, ip_def, ev_sl, ev_tp, ev_sl2, Function.update_of_ne h.symm, ← integral_mul_const, ← integral_const_mul]
  --> ⊢ ∫ (a : Space) (a_1 : Space), ev g a * (ev g' a_1 * ev ψ (update (update x i a) j a_1) * ev f' (x j)) * ev f (x i) = ∫ (a : Space) (a_1 : Space), ev g a * ev g' a_1 * ev ψ (update (update x i a) j a_1) * (ev f (x i) * ev f' (x j))
  congr! 4; /-> x✝¹ x✝ : Space  ⊢ ev g x✝¹ * (ev g' x✝ * ev ψ (update (update x i x✝¹) j x✝) * ev f' (x j)) * ev f (x i) = ev g x✝¹ * ev g' x✝ * ev ψ (update (update x i x✝¹) j x✝) * (ev f (x i) * ev f' (x j)) -/ ring
lemma eo_comm {i j : Fin N} (h : i ≠ j) (f g f' g' ψ) : eo i f g (eo j f' g' ψ) = eo j f' g' (eo i f g ψ) := ev_ext fun x => by
  --> ⊢ ev ((eo i f g) ((eo j f' g') ψ)) x = ev ((eo j f' g') ((eo i f g) ψ)) x
  rw [ev_eo2 h, ev_eo2 h.symm, mul_comm (ev f _), ip_def, ip_def, Measure.volume_eq_prod, ← integral_prod_swap]
  --> ⊢ (∫ (z : Space × Space), ev ((tp g) g') z.swap * ev (sl2 h x ψ) z.swap ∂volume.prod volume) * (ev f' (x j) * ev f (x i)) = (∫ (x_1 : Space × Space), ev ((tp g') g) x_1 * ev (sl2 ⋯ x ψ) x_1 ∂volume.prod volume) * (ev f' (x j) * ev f (x i))
  congr! 3; /-> x✝ : Space × Space  ⊢ ev ((tp g) g') x✝.swap * ev (sl2 h x ψ) x✝.swap = ev ((tp g') g) x✝ * ev (sl2 ⋯ x ψ) x✝ -/ simp [Function.update_comm h, mul_comm]

def sw (i j : Fin N) : NS (XX N) →ₗ[ℝ] NS (XX N) where
  toFun ψ := mkN (fun x => ev ψ (x ∘ Equiv.swap i j)) ((evN ψ).pull _ (by fun_prop) fun x =>
    (pi_norm_le_iff_of_nonneg (norm_nonneg _)).2 fun l => by simpa using norm_le_pi_norm (x ∘ Equiv.swap i j) (Equiv.swap i j l))
  map_add' _ _ := rfl
  map_smul' _ _ := rfl
lemma ev_sw (i j : Fin N) (ψ x) : ev (sw i j ψ) x = ev ψ (x ∘ Equiv.swap i j) := rfl
lemma sw_sw (i j : Fin N) (ψ) : sw i j (sw i j ψ) = ψ := ev_ext fun x => by simp [ev_sw, Function.comp_def]
lemma sw_symm (i j : Fin N) (ψ) : sw i j ψ = sw j i ψ := ev_ext fun x => by simp [ev_sw, Equiv.swap_comm]
lemma sw_conj (i j k l : Fin N) (ψ) : sw i j (sw k l ψ) = sw (Equiv.swap i j k) (Equiv.swap i j l) (sw i j ψ) := ev_ext fun x => by
  --> ⊢ ev ((sw i j) ((sw k l) ψ)) x = ev ((sw ((Equiv.swap i j) k) ((Equiv.swap i j) l)) ((sw i j) ψ)) x
  simp [ev_sw, Function.comp_def, Equiv.swap_apply_apply]
lemma sw_adj (i j : Fin N) (ψ χ) : ip (sw i j ψ) χ = ip ψ (sw i j χ) := by
  rw [ip_def, ip_def, ← invol_int (fun x : XX N => x ∘ Equiv.swap i j) ⟨fun _ _ => rfl, fun _ _ => rfl⟩ fun x => by simp [Function.comp_def]]
  --> ⊢ ∫ (x : XX N), ev ((sw i j) ψ) (x ∘ ⇑(Equiv.swap i j)) * ev χ (x ∘ ⇑(Equiv.swap i j)) = ∫ (x : XX N), ev ψ x * ev ((sw i j) χ) x
  simp [ev_sw, Function.comp_def]
lemma sw_eo (i j l : Fin N) (f g ψ) : sw i j (eo l f g ψ) = eo (Equiv.swap i j l) f g (sw i j ψ) := ev_ext fun x => by
  --> ⊢ ev ((sw i j) ((eo l f g) ψ)) x = ev ((eo ((Equiv.swap i j) l) f g) ((sw i j) ψ)) x
  simp [ev_sw, ev_eo, ip_def, Function.update_comp_equiv]
lemma eo_anti {i j : Fin N} (h : i ≠ j) (f g f' g' ψ) : eo i f g (eo j f' g' (sw i j ψ)) = eo i f g' (eo j f' g ψ) := ev_ext fun x => by
  --> ⊢ ev ((eo i f g) ((eo j f' g') ((sw i j) ψ))) x = ev ((eo i f g') ((eo j f' g) ψ)) x
  rw [eo_comm h f g', ev_eo2 h, ev_eo2 h.symm, mul_comm (ev f _)]
  --> ⊢ (ip ((tp g) g')) (sl2 h x ((sw i j) ψ)) * (ev f' (x j) * ev f (x i)) = (ip ((tp g) g')) (sl2 ⋯ x ψ) * (ev f' (x j) * ev f (x i))
  congr 2; refine ev_ext fun p => ?_
  --> p : Space × Space  ⊢ ev (sl2 h x ((sw i j) ψ)) p = ev (sl2 ⋯ x ψ) p
  simp only [ev_sl2, ev_sw]; congr 1; funext l
  --> l : Fin N  ⊢ (update (update x i p.1) j p.2 ∘ ⇑(Equiv.swap i j)) l = update (update x j p.1) i p.2 l
  simp only [Function.comp, Function.update_apply, Equiv.swap_apply_def]; /-> ⊢ (if (if l = i then j else if l = j then i else l) = j then p.2 else if (if l = i then j else if l = j then i else l) = i then p.1 else x (if l = i then j else if l = j then i else l)) = if l = i then p.2 else if l = j then p.1 else x l -/ grind

lemma ex_oo : ∃ o : NS Space, ip o o = 1 := by
  let g : Ga := ⟨1, 0, 0, 0, one_pos⟩
  have : 0 < ip g.N g.N := by rw [Ga.ip_N]; /-> ⊢ 0 < g.ov g -/ exact nn_pos (add_pos g.pos g.pos) _
  refine ⟨(√(ip g.N g.N))⁻¹ • g.N, ?_⟩
  --> ⊢ (ip ((√((ip g.N) g.N))⁻¹ • g.N)) ((√((ip g.N) g.N))⁻¹ • g.N) = 1
  simp only [map_smul, LinearMap.smul_apply, smul_eq_mul]
  --> ⊢ (√((ip g.N) g.N))⁻¹ * ((√((ip g.N) g.N))⁻¹ * (ip g.N) g.N) = 1
  rw [← mul_assoc, ← mul_inv, mul_self_sqrt this.le, inv_mul_cancel₀ this.ne']
def oo : NS Space := ex_oo.choose
@[simp] lemma ip_oo : ip oo oo = 1 := ex_oo.choose_spec
lemma int_oo : ∫ y, ev oo y ^ 2 = 1 := by simpa only [ip_def, sq] using ip_oo
lemma ip_eo (i : Fin N) (f g f' g' ψ χ) : ip (eo i f g ψ) (eo i f' g' χ) = ip f f' * ip ψ (eo i g g' χ) := by
  rw [eo_adj, eo_eo, map_smul, smul_eq_mul]

lemma av_int (i : Fin N) {F : XX N → ℝ} (hF : Nice F) : Av (fun x : XX N => ev oo (x i)) (fun x => ∫ y, F (update x i y)) (∫ x, F x) :=
  Av.mk' (tr_nice i hF (evN oo).sq).integrable (by rw [tr_int i hF (evN oo).sq, int_oo, mul_one]) fun x => mul_comm _ _
lemma av_ip (i : Fin N) (ψ χ) : Av (fun x : XX N => ev oo (x i)) (fun x => ip (sl i x ψ) (sl i x χ)) (ip ψ χ) := by
  simpa only [ip_def, ev_sl] using av_int i (F := fun x => ev ψ x * ev χ x) (by fun_prop)
lemma av_eo (i : Fin N) (f g ψ χ) : Av (fun x : XX N => ev oo (x i)) (fun x => ip f (sl i x ψ) * ip g (sl i x χ)) (ip ψ (eo i f g χ)) :=
  Av.mk' (F := fun x => ev (eo i oo f ψ) x * ev (eo i oo g χ) x) (by intg) (by rw [← ip_def, ip_eo, ip_oo, one_mul]) fun x => by simp only [ev_eo]; /-> ⊢ ev oo (x i) ^ 2 * ((ip f) ((sl i x) ψ) * (ip g) ((sl i x) χ)) = (ip f) ((sl i x) ψ) * ev oo (x i) * ((ip g) ((sl i x) χ) * ev oo (x i)) -/ ring
lemma av2_int {i j : Fin N} (h : i ≠ j) (F : NS (XX N)) : Av (fun x : XX N => ev oo (x i) * ev oo (x j)) (fun x => ∫ p, ev (sl2 h x F) p) (∫ x, ev F x) := by
  have h1 := av_int i (tr_nice j (evN F) (evN oo).sq)
  --> h1 : Av (fun x => ev oo (x i)) (fun x => ∫ (y : Space), (∫ (y_1 : Space), ev F (update (update x i y) j y_1)) * ev oo (update x i y j) ^ 2) (∫ (x : XX N), (∫ (y : Space), ev F (update x j y)) * ev oo (x j) ^ 2)
  rw [tr_int j (evN F) (evN oo).sq, int_oo, mul_one] at h1
  --> h1 : Av (fun x => ev oo (x i)) … (∫ (x : XX N), ev F x)
  refine Av.mk' h1.1 h1.2 fun x => ?_
  --> x : XX N
  --> ⊢ (ev oo (x i) * ev oo (x j)) ^ 2 * … = (fun x => ev oo (x i)) x ^ 2 * (fun x => ∫ (y : Space), (∫ (y_1 : Space), ev F (update (update x i y) j y_1)) * ev oo (update x i y j) ^ 2) x
  rw [Measure.volume_eq_prod, integral_prod _ (evN (sl2 h x F)).integrable]
  --> ⊢ (ev oo (x i) * ev oo (x j)) ^ 2 * ∫ (x_1 : Space) (y : Space), ev (sl2 h x F) (x_1, y) = …
  simp only [Function.update_of_ne h.symm, integral_mul_const, ev_sl2]; /-> ⊢ (ev oo (x i) * ev oo (x j)) ^ 2 * ∫ (x_1 : Space) (y : Space), ev F (update (update x i x_1) j y) = ev oo (x i) ^ 2 * ((∫ (x_1 : Space) (y : Space), ev F (update (update x i x_1) j y)) * ev oo (x j) ^ 2) -/ ring
lemma av2_eo {i j : Fin N} (h : i ≠ j) (f g f' g' ψ) : Av (fun x : XX N => ev oo (x i) * ev oo (x j))
    (fun x => ip (tp f g) (sl2 h x ψ) * ip (tp f' g') (sl2 h x ψ)) (ip (eo i oo f (eo j oo g ψ)) (eo i oo f' (eo j oo g' ψ))) :=
  Av.mk' (by intg) (ip_def _ _).symm fun x => by simp only [ev_eo2 h]; /-> ⊢ (ev oo (x i) * ev oo (x j)) ^ 2 * ((ip ((tp f) g)) (sl2 h x ψ) * (ip ((tp f') g')) (sl2 h x ψ)) = (ip ((tp f) g)) (sl2 h x ψ) * (ev oo (x i) * ev oo (x j)) * ((ip ((tp f') g')) (sl2 h x ψ) * (ev oo (x i) * ev oo (x j))) -/ ring

def kinI (i : Fin N) (ψ : SS (XX N)) : ℝ := ∑ k, ip (dN (Pi.single i (ee k)) ψ) (dN (Pi.single i (ee k)) ψ)
lemma ex_slS (i : Fin N) (x : XX N) (ψ : SS (XX N)) : ∃ u : SS Space, toN u = sl i x (toN ψ) ∧ ∀ v, dN v u = sl i x (dN (Pi.single i v) ψ) := by
  have hd : ∀ v y, fderiv ℝ (ev (sl i x (toN ψ))) y v = ev (sl i x (dN (Pi.single i v) ψ)) y := fun v y => by
    --> v y : Space  ⊢ (fderiv ℝ (ev ((sl i x) (toN ψ))) y) v = ev ((sl i x) ((dN (Pi.single i v)) ψ)) y
    have : HasFDerivAt (ev (sl i x (toN ψ))) _ y := ((toN_sm ψ).diff (update x i y)).hasFDerivAt.comp y (hasFDerivAt_update (𝕜 := ℝ) x y)
    --> this : HasFDerivAt (ev ((sl i x) (toN ψ))) (fderiv ℝ (ev (toN ψ)) (update x i y) ∘SL ContinuousLinearMap.pi (Pi.single i (ContinuousLinearMap.id ℝ Space))) y
    rw [this.fderiv, ev_sl, ev_dN, ContinuousLinearMap.comp_apply]
    --> ⊢ (fderiv ℝ (ev (toN ψ)) (update x i y)) ((ContinuousLinearMap.pi (Pi.single i (ContinuousLinearMap.id ℝ Space))) v) = (fderiv ℝ (ev (toN ψ)) (update x i y)) (Pi.single i v)
    congr 1; funext l; /-> l : Fin N  ⊢ (ContinuousLinearMap.pi (Pi.single i (ContinuousLinearMap.id ℝ Space))) v l = Pi.single i v l -/ by_cases h : l = i <;> simp [h]
  refine ⟨⟨ev (sl i x (toN ψ)), (toN_sm ψ).1.comp (contDiff_update _ x i), evN _, fun v => ?_⟩, rfl, fun v => ev_ext (hd v)⟩
  --> v : Space  ⊢ Nice fun x_1 => (fderiv ℝ (ev ((sl i x) (toN ψ))) x_1) v
  simp only [hd]; /-> ⊢ Nice fun x_1 => ev ((sl i x) ((dN (Pi.single i v)) ψ)) x_1 -/ exact evN _
lemma OB.lift {τ κ W M nT φ d F Gt} (h : OB τ κ W M nT φ d F Gt) (i : Fin N) (ψ : SS (XX N)) (Y : ℕ → NS (XX N)) :
    ∑ p ∈ range M, ∑ q ∈ range M, F p q * ip (toN ψ) (eo i (φ p) (φ q) (toN ψ)) + 2 * ∑ b ∈ range nT, ip (Y b) (eo i oo (d b) (toN ψ)) ≤
    τ * kinI i ψ + κ * ip (toN ψ) (toN ψ) - (∫ x, ev (toN ψ) x ^ 2 * ev W (x i)) + ∑ a ∈ range nT, ∑ b ∈ range nT, Gt a b * ip (Y a) (eo i oo oo (Y b)) := by
  refine Av.le (.add (.sum _ fun p _ => .sum _ fun q _ => .mul _ (av_eo i _ _ _ _)) (.mul _ (.sum _ fun b _ => av_eo i _ _ _ _)))
    (.add (.sub (.add (.mul _ (.sum _ fun k _ => av_ip i _ _)) (.mul _ (av_ip i _ _))) (av_int i ((evN _).sq.mul (tame_at W i))))
      (.sum _ fun p _ => .sum _ fun q _ => .mul _ (av_eo i _ _ _ _))) fun x => ?_
  --> x : XX N  ⊢ (long)
  obtain ⟨u, h1, h2⟩ := ex_slS i x ψ
  --> u : ↥(SS Space);  h1 : toN u = (sl i x) (toN ψ)
  --> h2 : ∀ (v : Space), (dN v) u = (sl i x) ((dN (Pi.single i v)) ψ)  ⊢ (long)
  have := h u fun b => ip oo (sl i x (Y b))
  --> this : ∑ p ∈ range M, ∑ q ∈ range M, (ip (φ p)) (toN u) * F p q * (ip (φ q)) (toN u) + 2 * ∑ b ∈ range nT, (ip oo) ((sl i x) (Y b)) * (ip (d b)) (toN u) ≤ qf τ κ W u + ∑ a ∈ range nT, ∑ b ∈ range nT, (ip oo) ((sl i x) (Y a)) * Gt a b * (ip oo) ((sl i x) (Y b))
  --> ⊢ (long)
  simp only [qf, kin_def, h1, h2] at this
  --> this : ∑ x_1 ∈ range M, ∑ x_2 ∈ range M, (ip (φ x_1)) ((sl i x) (toN ψ)) * F x_1 x_2 * (ip (φ x_2)) ((sl i x) (toN ψ)) + 2 * ∑ x_1 ∈ range nT, (ip oo) ((sl i x) (Y x_1)) * (ip (d x_1)) ((sl i x) (toN ψ)) ≤ τ * ∑ x_1, (ip ((sl i x) ((dN (Pi.single i (ee x_1))) ψ))) ((sl i x) ((dN (Pi.single i (ee x_1))) ψ)) + κ * (ip ((sl i x) (toN ψ))) ((sl i x) (toN ψ)) - (ip ((mulN W) ((sl i x) (toN ψ)))) ((sl i x) (toN ψ)) + …
  --> ⊢ (long)
  convert this using 2
  --> ⊢ ∑ i_1 ∈ range M, ∑ i_2 ∈ range M, F i_1 i_2 * ((ip (φ i_1)) ((sl i x) (toN ψ)) * (ip (φ i_2)) ((sl i x) (toN ψ))) = ∑ x_1 ∈ range M, ∑ x_2 ∈ range M, (ip (φ x_1)) ((sl i x) (toN ψ)) * F x_1 x_2 * (ip (φ x_2)) ((sl i x) (toN ψ))
  · congr! 2; /-> a✝¹ : x✝¹ ∈ range M;  a✝ : x✝ ∈ range M  ⊢ F x✝¹ x✝ * ((ip (φ x✝¹)) ((sl i x) (toN ψ)) * (ip (φ x✝)) ((sl i x) (toN ψ))) = (ip (φ x✝¹)) ((sl i x) (toN ψ)) * F x✝¹ x✝ * (ip (φ x✝)) ((sl i x) (toN ψ)) -/ ring
  · rw [ip_def (mulN _ _)]; congr! 3; simp; /-> x✝ : Space  ⊢ ev (toN ψ) (update x i x✝) ^ 2 * ev W x✝ = ev W x✝ * ev (toN ψ) (update x i x✝) * ev (toN ψ) (update x i x✝) -/ ring
  --> ⊢ ∑ i_1 ∈ range nT, ∑ i_2 ∈ range nT, Gt i_1 i_2 * ((ip oo) ((sl i x) (Y i_1)) * (ip oo) ((sl i x) (Y i_2))) = ∑ a ∈ range nT, ∑ b ∈ range nT, (ip oo) ((sl i x) (Y a)) * Gt a b * (ip oo) ((sl i x) (Y b))
  · congr! 2; /-> a✝¹ : x✝¹ ∈ range nT;  a✝ : x✝ ∈ range nT  ⊢ Gt x✝¹ x✝ * ((ip oo) ((sl i x) (Y x✝¹)) * (ip oo) ((sl i x) (Y x✝))) = (ip oo) ((sl i x) (Y x✝¹)) * Gt x✝¹ x✝ * (ip oo) ((sl i x) (Y x✝)) -/ ring
end

noncomputable section
open MeasureTheory Real Finset

def S4 (M : ℕ) (f : ℕ → ℕ → ℕ → ℕ → ℝ) : ℝ :=
  ∑ p ∈ range M, ∑ q ∈ range M, ∑ r ∈ range M, ∑ s ∈ range M, f p q r s
def PP (M : ℕ) : Finset (ℕ × ℕ) := range M ×ˢ range M
def Psd2 (M : ℕ) (A : ℕ → ℕ → ℕ → ℕ → ℝ) : Prop := Psd (PP M) fun a b => A a.1 a.2 b.1 b.2
lemma mem_PP {M : ℕ} {a : ℕ × ℕ} : a ∈ PP M ↔ a.1 < M ∧ a.2 < M := by simp [PP]
lemma S4_eq (M f) : S4 M f = ∑ a ∈ PP M, ∑ b ∈ PP M, f a.1 a.2 b.1 b.2 := by
  simp only [S4, PP, sum_product]

section qform
variable {ι κ : Type*} (s : Finset ι) (x : ι → ℝ)
def Qf (A : ι → ι → ℝ) : ℝ := ∑ i ∈ s, ∑ j ∈ s, x i * A i j * x j
lemma Qf_add (A B : ι → ι → ℝ) : Qf s x (fun i j => A i j + B i j) = Qf s x A + Qf s x B := by
  simp only [Qf, mul_add, add_mul, sum_add_distrib]
lemma Qf_sub (A B : ι → ι → ℝ) : Qf s x (fun i j => A i j - B i j) = Qf s x A - Qf s x B := by
  simp only [Qf, mul_sub, sub_mul, sum_sub_distrib]
lemma Qf_mul (c : ℝ) (A : ι → ι → ℝ) : Qf s x (fun i j => c * A i j) = c * Qf s x A := by
  simp only [Qf, mul_sum]
  --> ⊢ ∑ x_1 ∈ s, ∑ x_2 ∈ s, x x_1 * (c * A x_1 x_2) * x x_2 = ∑ x_1 ∈ s, ∑ i ∈ s, c * (x x_1 * A x_1 i * x i)
  exact sum_congr rfl fun _ _ => sum_congr rfl fun _ _ => by ring
lemma Qf_sum (t : Finset κ) (A : κ → ι → ι → ℝ) :
    Qf s x (fun i j => ∑ k ∈ t, A k i j) = ∑ k ∈ t, Qf s x (A k) := by
  simp only [Qf, mul_sum, sum_mul]
  --> ⊢ ∑ x_1 ∈ s, ∑ x_2 ∈ s, ∑ i ∈ t, x x_1 * A i x_1 x_2 * x x_2 = ∑ k ∈ t, ∑ i ∈ s, ∑ j ∈ s, x i * A k i j * x j
  rw [sum_comm (s := t)]
  --> ⊢ … = ∑ y ∈ s, ∑ x_1 ∈ t, ∑ j ∈ s, x y * A x_1 y j * x j
  exact sum_congr rfl fun _ _ => sum_comm
lemma Qf_bil {V : Type*} [AddCommGroup V] [Module ℝ V] (b : V →ₗ[ℝ] V →ₗ[ℝ] ℝ) (v w : ι → V) :
    Qf s x (fun i j => b (v i) (w j)) = b (∑ i ∈ s, x i • v i) (∑ i ∈ s, x i • w i) := by
  rw [bil_sum]; /-> ⊢ (Qf s x fun i j => (b (v i)) (w j)) = ∑ i ∈ s, ∑ j ∈ s, x i * (b (v i)) (w j) * x j -/ rfl
lemma Qf_congr {A B : ι → ι → ℝ} (e : ∀ i ∈ s, ∀ j ∈ s, A i j = B i j) : Qf s x A = Qf s x B :=
  sum_congr rfl fun i hi => sum_congr rfl fun j hj => by rw [e i hi j hj]
lemma psd_of_Qf {s : Finset ι} {A : ι → ι → ℝ} (h : ∀ x, 0 ≤ Qf s x A) : Psd s A := h
end qform

variable {N up M : ℕ} {φ : ℕ → NS Space} {Ψ Φ : NS (XX N)} {J : Finset (Fin N)}

def OD (f : Fin N → Fin N → ℝ) : ℝ := ∑ i, ∑ j ∈ univ.erase i, f i j
lemma OD_swap (f : Fin N → Fin N → ℝ) : OD f = OD fun i j => f j i := by
  simp only [OD, sum_erase_eq_sub (mem_univ _), sum_sub_distrib]
  rw [sum_comm]
lemma OD_congr {f g : Fin N → Fin N → ℝ} (h : ∀ i j, i ≠ j → f i j = g i j) : OD f = OD g :=
  sum_congr rfl fun i _ => sum_congr rfl fun j hj => h i j (ne_of_mem_erase hj).symm
lemma OD_le {f g : Fin N → Fin N → ℝ} (h : ∀ i j, i ≠ j → f i j ≤ g i j) : OD f ≤ OD g :=
  sum_le_sum fun i _ => sum_le_sum fun j hj => h i j (ne_of_mem_erase hj).symm
lemma OD_left (f : Fin N → ℝ) : OD (fun i _ => f i) = (N - 1) * ∑ i, f i := by
  simp only [OD, sum_erase_eq_sub (mem_univ _), mul_sum]
  --> ⊢ ∑ x, (∑ x_1, f x - f x) = ∑ i, (↑N - 1) * f i
  exact sum_congr rfl fun i _ => by simp; /-> i : Fin N;  x✝ : i ∈ univ  ⊢ ↑N * f i - f i = (↑N - 1) * f i -/ ring
lemma OD_add (f g : Fin N → Fin N → ℝ) : OD (fun i j => f i j + g i j) = OD f + OD g := by
  simp only [OD, sum_add_distrib]
lemma OD_sub (f g : Fin N → Fin N → ℝ) : OD (fun i j => f i j - g i j) = OD f - OD g := by
  simp only [OD, sum_sub_distrib]
lemma OD_mul (c : ℝ) (f : Fin N → Fin N → ℝ) : OD (fun i j => c * f i j) = c * OD f := by
  simp only [OD, mul_sum]
lemma OD_sum {ι : Type*} (s : Finset ι) (f : ι → Fin N → Fin N → ℝ) :
    OD (fun i j => ∑ a ∈ s, f a i j) = ∑ a ∈ s, OD (f a) := by
  simp only [OD]
  --> ⊢ ∑ x, ∑ x_1 ∈ univ.erase x, ∑ a ∈ s, f a x x_1 = ∑ a ∈ s, ∑ i, ∑ j ∈ univ.erase i, f a i j
  rw [sum_comm (s := s)]
  --> ⊢ ∑ x, ∑ x_1 ∈ univ.erase x, ∑ a ∈ s, f a x x_1 = ∑ y, ∑ x ∈ s, ∑ j ∈ univ.erase y, f x y j
  exact sum_congr rfl fun _ _ => sum_comm

def Anti (J : Finset (Fin N)) (Φ : NS (XX N)) : Prop := ∀ i ∈ J, ∀ j ∈ J, i ≠ j → sw i j Φ = -Φ
def Pau (up : ℕ) (J : Finset (Fin N)) (Φ : NS (XX N)) : Prop :=
  ∀ i ∈ J, ∀ j ∈ J, i ≠ j → (i.val < up ↔ j.val < up) → sw i j Φ = -Φ
def ONb (M : ℕ) (φ : ℕ → NS Space) : Prop := ∀ p < M, ∀ q < M, ip (φ p) (φ q) = if p = q then 1 else 0

lemma ip_sub_smul (u v : NS (XX N)) (c : ℝ) : 0 ≤ ip u u * (c * c) + (-2 * ip u v) * c + ip v v := by
  have := ip_nonneg (c • u - v)
  --> this : 0 ≤ (ip (c • u - v)) (c • u - v)
  simp only [map_sub, map_smul, LinearMap.sub_apply, LinearMap.smul_apply, smul_eq_mul, ip_comm v u] at this
  --> this : 0 ≤ c * (c * (ip u) u - (ip u) v) - (c * (ip u) v - (ip v) v)
  linarith

lemma Anti.swap_le (h : Anti J Φ) {i} (hi : i ∉ J) : ∑ j ∈ J, ip Φ (sw i j Φ) ≤ ip Φ Φ := by
  have key : ∀ j ∈ J, ∀ k ∈ J, ip (sw i j Φ) (sw i k Φ) =
      (if j = k then ip Φ Φ + ip Φ (sw i j Φ) else 0) - ip Φ (sw i j Φ) := by
    intro j hj k hk
    --> j : Fin N;  hj : j ∈ J;  k : Fin N;  hk : k ∈ J
    split_ifs with e
    --> e : j = k  ⊢ (ip ((sw i j) Φ)) ((sw i k) Φ) = (ip Φ) Φ + (ip Φ) ((sw i j) Φ) - (ip Φ) ((sw i j) Φ)
    · subst e; rw [sw_adj, sw_sw]; /-> hk : j ∈ J  ⊢ (ip Φ) Φ = (ip Φ) Φ + (ip Φ) ((sw i j) Φ) - (ip Φ) ((sw i j) Φ) -/ ring
    --> e : ¬j = k  ⊢ (ip ((sw i j) Φ)) ((sw i k) Φ) = 0 - (ip Φ) ((sw i j) Φ)
    · rw [sw_adj, sw_conj, Equiv.swap_apply_left,
        Equiv.swap_apply_of_ne_of_ne (fun e : k = i => hi (e ▸ hk)) (Ne.symm e), ← sw_adj, h j hj k hk e]
      --> ⊢ (ip (-Φ)) ((sw i j) Φ) = 0 - (ip Φ) ((sw i j) Φ)
      simp
  have h1 := ip_sub_smul Φ (∑ j ∈ J, sw i j Φ) 1
  --> h1 : 0 ≤ (ip Φ) Φ * (1 * 1) + -2 * (ip Φ) (∑ j ∈ J, (sw i j) Φ) * 1 + (ip (∑ j ∈ J, (sw i j) Φ)) (∑ j ∈ J, (sw i j) Φ)
  have h2 : ip (∑ j ∈ J, sw i j Φ) (∑ j ∈ J, sw i j Φ) =
      ∑ j ∈ J, (ip Φ Φ + (1 - J.card) * ip Φ (sw i j Φ)) := by
    rw [map_sum ip, LinearMap.sum_apply]
    --> ⊢ ∑ d ∈ J, (ip ((sw i d) Φ)) (∑ j ∈ J, (sw i j) Φ) = ∑ j ∈ J, ((ip Φ) Φ + (1 - ↑(#J)) * (ip Φ) ((sw i j) Φ))
    refine sum_congr rfl fun j hj => ?_
    --> j : Fin N;  hj : j ∈ J
    --> ⊢ (ip ((sw i j) Φ)) (∑ j ∈ J, (sw i j) Φ) = (ip Φ) Φ + (1 - ↑(#J)) * (ip Φ) ((sw i j) Φ)
    rw [map_sum, sum_congr rfl (key j hj)]
    --> ⊢ ∑ x ∈ J, ((if j = x then (ip Φ) Φ + (ip Φ) ((sw i j) Φ) else 0) - (ip Φ) ((sw i j) Φ)) = …
    simp [hj]; /-> ⊢ (ip Φ) Φ + (ip Φ) ((sw i j) Φ) - ↑(#J) * (ip Φ) ((sw i j) Φ) = (ip Φ) Φ + (1 - ↑(#J)) * (ip Φ) ((sw i j) Φ) -/ ring
  rw [h2, sum_add_distrib, ← mul_sum, map_sum, sum_const, nsmul_eq_mul] at h1
  --> h1 : 0 ≤ (ip Φ) Φ * (1 * 1) + (-2 * ∑ x ∈ J, (ip Φ) ((sw i x) Φ)) * 1 + (↑(#J) * (ip Φ) Φ + (1 - ↑(#J)) * ∑ i_1 ∈ J, (ip Φ) ((sw i i_1) Φ))
  have : (0:ℝ) ≤ J.card := by positivity
  by_contra hc
  --> hc : ¬∑ j ∈ J, (ip Φ) ((sw i j) Φ) ≤ (ip Φ) Φ  ⊢ False
  nlinarith

lemma self_neg_zero {u : NS (XX N)} (h : -u = u) : u = 0 := by
  have : (2:ℝ) • u = 0 := by rw [two_smul]; nth_rw 1 [← h]; /-> ⊢ -u + u = 0 -/ simp
  simpa using this

lemma Anti.occ (h : Anti J Φ) (f : NS Space) : ∑ i ∈ J, ip Φ (eo i f f Φ) ≤ ip f f * ip Φ Φ := by
  have h2 : ip (∑ j ∈ J, eo j f f Φ) (∑ j ∈ J, eo j f f Φ) = ip f f * ∑ i ∈ J, ip Φ (eo i f f Φ) := by
    rw [map_sum ip, LinearMap.sum_apply, mul_sum]
    --> ⊢ ∑ d ∈ J, (ip ((eo d f f) Φ)) (∑ j ∈ J, (eo j f f) Φ) = ∑ i ∈ J, (ip f) f * (ip Φ) ((eo i f f) Φ)
    refine sum_congr rfl fun j hj => ?_
    --> j : Fin N;  hj : j ∈ J
    --> ⊢ (ip ((eo j f f) Φ)) (∑ j ∈ J, (eo j f f) Φ) = (ip f) f * (ip Φ) ((eo j f f) Φ)
    rw [map_sum, sum_eq_single_of_mem j hj, ip_eo]
    --> ⊢ ∀ b ∈ J, b ≠ j → (ip ((eo j f f) Φ)) ((eo b f f) Φ) = 0
    intro k hk e
    --> k : Fin N;  hk : k ∈ J;  e : k ≠ j  ⊢ (ip ((eo j f f) Φ)) ((eo k f f) Φ) = 0
    have := eo_anti e.symm f f f f Φ
    --> this : (eo j f f) ((eo k f f) ((sw j k) Φ)) = (eo j f f) ((eo k f f) Φ)
    rw [h j hj k hk e.symm, map_neg, map_neg] at this
    --> this : -(eo j f f) ((eo k f f) Φ) = (eo j f f) ((eo k f f) Φ)
    rw [eo_adj, self_neg_zero this]; /-> ⊢ (ip Φ) 0 = 0 -/ simp
  have h1 := discrim_le_zero (ip_sub_smul Φ (∑ j ∈ J, eo j f f Φ))
  --> h1 : discrim ((ip Φ) Φ) (-2 * (ip Φ) (∑ j ∈ J, (eo j f f) Φ)) ((ip (∑ j ∈ J, (eo j f f) Φ)) (∑ j ∈ J, (eo j f f) Φ)) ≤ 0
  rw [h2, map_sum, discrim] at h1
  --> h1 : (-2 * ∑ x ∈ J, (ip Φ) ((eo x f f) Φ)) ^ 2 - 4 * (ip Φ) Φ * ((ip f) f * ∑ i ∈ J, (ip Φ) ((eo i f f) Φ)) ≤ 0
  have := mul_nonneg (ip_nonneg f) (ip_nonneg Φ)
  --> this : 0 ≤ (ip f) f * (ip Φ) Φ
  by_contra hc
  --> hc : ¬∑ i ∈ J, (ip Φ) ((eo i f f) Φ) ≤ (ip f) f * (ip Φ) Φ  ⊢ False
  nlinarith

lemma Pau.anti (h : Pau up J Φ) (P : Prop) [Decidable P] : Anti (J.filter fun j => j.val < up ↔ P) Φ := by
  intro i hi j hj e
  --> i : Fin N;  hi : i ∈ {j ∈ J | ↑j < up ↔ P};  j : Fin N;  hj : j ∈ {j ∈ J | ↑j < up ↔ P};  e : i ≠ j
  --> ⊢ (sw i j) Φ = -Φ
  rw [mem_filter] at hi hj
  --> hi : i ∈ J ∧ (↑i < up ↔ P);  hj : j ∈ J ∧ (↑j < up ↔ P)
  exact h i hi.1 j hj.1 e (hi.2.trans hj.2.symm)

lemma Pau.occ (h : Pau up J Φ) (f : NS Space) : ∑ i ∈ J, ip Φ (eo i f f Φ) ≤ 2 * ip Φ Φ * ip f f := by
  have h1 := (h.anti True).occ f
  --> h1 : ∑ i ∈ J with ↑i < up ↔ True, (ip Φ) ((eo i f f) Φ) ≤ (ip f) f * (ip Φ) Φ
  have h2 := (h.anti False).occ f
  --> h2 : ∑ i ∈ J with ↑i < up ↔ False, (ip Φ) ((eo i f f) Φ) ≤ (ip f) f * (ip Φ) Φ
  simp only [iff_true, iff_false] at h1 h2
  --> h1 : ∑ x ∈ J with ↑x < up, (ip Φ) ((eo x f f) Φ) ≤ (ip f) f * (ip Φ) Φ
  --> h2 : ∑ x ∈ J with ¬↑x < up, (ip Φ) ((eo x f f) Φ) ≤ (ip f) f * (ip Φ) Φ
  rw [← sum_filter_add_sum_filter_not J (fun j => j.val < up)]
  --> ⊢ ∑ x ∈ J with ↑x < up, (ip Φ) ((eo x f f) Φ) + ∑ x ∈ J with ¬↑x < up, (ip Φ) ((eo x f f) Φ) ≤ 2 * (ip Φ) Φ * (ip f) f
  linarith

def gam (φ : ℕ → NS Space) (J : Finset (Fin N)) (Φ : NS (XX N)) (p q : ℕ) : ℝ :=
  ∑ i ∈ J, ip Φ (eo i (φ p) (φ q) Φ)
lemma gam_symm (p q) : gam φ J Φ p q = gam φ J Φ q p :=
  sum_congr rfl fun i _ => by rw [← eo_adj, ip_comm]
lemma gam_psd : Psd (range M) (gam φ J Φ) :=
  Psd.sum fun i _ => (Psd.gram ip ip_nonneg fun p => eo i oo (φ p) Φ).congr fun p _ q _ => by
    --> ⊢ (ip Φ) ((eo i (φ p) (φ q)) Φ) = (ip ((eo i oo (φ p)) Φ)) ((eo i oo (φ q)) Φ)
    simp [ip_eo]
lemma gam_le (h : Pau up J Φ) (on : ONb M φ) :
    Psd (range M) fun p q => (if p = q then 2 * ip Φ Φ else 0) - gam φ J Φ p q := by
  refine Psd.congr (A := fun p q => 2 * ip Φ Φ * ip (φ p) (φ q) -
    ∑ i ∈ J, ip (eo i oo (φ p) Φ) (eo i oo (φ q) Φ)) (psd_of_Qf fun x => ?_) fun p hp q hq => ?_
  --> x : ℕ → ℝ
  --> ⊢ 0 ≤ Qf (range M) x fun p q => 2 * (ip Φ) Φ * (ip (φ p)) (φ q) - ∑ i ∈ J, (ip ((eo i oo (φ p)) Φ)) ((eo i oo (φ q)) Φ)
  · simp only [Qf_sub, Qf_mul, Qf_sum, Qf_bil]
    --> ⊢ 0 ≤ 2 * (ip Φ) Φ * (ip (∑ i ∈ range M, x i • φ i)) (∑ i ∈ range M, x i • φ i) - ∑ x_1 ∈ J, (ip (∑ i ∈ range M, x i • (eo x_1 oo (φ i)) Φ)) (∑ i ∈ range M, x i • (eo x_1 oo (φ i)) Φ)
    simp only [← eo_sum_r, ip_eo, ip_oo, one_mul]
    --> ⊢ 0 ≤ … - ∑ x_1 ∈ J, (ip Φ) ((eo x_1 (∑ a ∈ range M, x a • φ a) (∑ a ∈ range M, x a • φ a)) Φ)
    linarith [h.occ (∑ p ∈ range M, x p • φ p)]
  --> p : ℕ;  hp : p ∈ range M;  q : ℕ;  hq : q ∈ range M
  --> ⊢ … = 2 * (ip Φ) Φ * (ip (φ p)) (φ q) - ∑ i ∈ J, (ip ((eo i oo (φ p)) Φ)) ((eo i oo (φ q)) Φ)
  · simp [gam, ip_eo, on p (mem_range.1 hp) q (mem_range.1 hq)]

def cc (Ψ : NS (XX N)) (i j : Fin N) (f g : NS Space) : NS (XX N) := eo i oo f (eo j oo g Ψ)
def DD (φ : ℕ → NS Space) (Ψ : NS (XX N)) (p q r s : ℕ) : ℝ :=
  OD fun i j => ip (cc Ψ i j (φ p) (φ q)) (cc Ψ i j (φ r) (φ s))
lemma cc_swap {i j : Fin N} (h : i ≠ j) (f g) : cc Ψ i j f g = cc Ψ j i g f := eo_comm h ..
lemma ip_cc {i j : Fin N} (h : i ≠ j) (f g f' g') :
    ip (cc Ψ i j f g) (cc Ψ i j f' g') = ip Ψ (eo i f f' (eo j g g' Ψ)) := by
  rw [cc, cc, ip_eo, eo_comm h, ip_eo, ← eo_comm h]; /-> ⊢ (ip oo) oo * ((ip oo) oo * (ip Ψ) ((eo i f f') ((eo j g g') Ψ))) = (ip Ψ) ((eo i f f') ((eo j g g') Ψ)) -/ simp
lemma DD_eq (p q r s) : DD φ Ψ p q r s = OD fun i j => ip Ψ (eo i (φ p) (φ r) (eo j (φ q) (φ s) Ψ)) :=
  OD_congr fun _ _ h => ip_cc h ..
lemma DD_symm (p q r s) : DD φ Ψ p q r s = DD φ Ψ r s p q := OD_congr fun _ _ _ => ip_comm ..
lemma DD_swap (p q r s) : DD φ Ψ p q r s = DD φ Ψ q p s r := by
  rw [DD, OD_swap]
  --> ⊢ (OD fun i j => (ip (cc Ψ j i (φ p) (φ q))) (cc Ψ j i (φ r) (φ s))) = DD φ Ψ q p s r
  exact OD_congr fun i j h => by rw [cc_swap h.symm, cc_swap h.symm]
lemma DD_psd : Psd2 M (DD φ Ψ) := by
  unfold Psd2 DD OD
  --> ⊢ Psd (PP M) fun a b => ∑ i, ∑ j ∈ univ.erase i, (fun i j => (ip (cc Ψ i j (φ a.1) (φ a.2))) (cc Ψ i j (φ b.1) (φ b.2))) i j
  refine Psd.sum fun i _ => Psd.sum fun j _ => ?_
  --> i : Fin N;  x✝¹ : i ∈ univ;  j : Fin N;  x✝ : j ∈ univ.erase i
  --> ⊢ Psd (PP M) fun a b => (fun i j => (ip (cc Ψ i j (φ a.1) (φ a.2))) (cc Ψ i j (φ b.1) (φ b.2))) i j
  exact Psd.gram (s := PP M) (ip (E := XX N)) ip_nonneg fun a : ℕ × ℕ => cc Ψ i j (φ a.1) (φ a.2)

lemma rI1 (on : ONb M φ) {p r} (hp : p < M) (hr : r < M) (q s) :
    ∑ i, ip (eo i (φ p) (φ q) Ψ) (eo i (φ r) (φ s) Ψ) = if p = r then gam φ univ Ψ q s else 0 := by
  simp [ip_eo, on p hp r hr, gam]
lemma rI2 (p q r s) : OD (fun i j => ip (eo i (φ p) (φ q) Ψ) (eo j (φ r) (φ s) Ψ)) = DD φ Ψ q r p s :=
  OD_congr fun i j h => by rw [ip_cc h, eo_adj]
lemma rI3 (p q r s) :
    OD (fun i j => ip (eo i (φ p) (φ q) Ψ) (sw i j (eo i (φ r) (φ s) Ψ))) = DD φ Ψ q r s p :=
  OD_congr fun i j h => by rw [ip_cc h, eo_adj, sw_eo, Equiv.swap_apply_left, eo_anti h]

lemma G1_psd (on : ONb M φ) (h1 : ip Ψ Ψ = 1) (g : ℕ → ℕ → ℝ) : Psd2 M fun p q r s =>
    DD φ Ψ q r p s + (if p = r then gam φ univ Ψ q s else 0) - g p q * gam φ univ Ψ r s
      - g r s * gam φ univ Ψ p q + g p q * g r s := by
  refine (Psd.gram ip ip_nonneg fun a : ℕ × ℕ => ∑ i, eo i (φ a.1) (φ a.2) Ψ - g a.1 a.2 • Ψ).congr ?_
  --> ⊢ ∀ i ∈ PP M, ∀ j ∈ PP M, (fun p q r s => …) i.1 i.2 j.1 j.2 = (ip (∑ i_1, (eo i_1 (φ i.1) (φ i.2)) Ψ - g i.1 i.2 • Ψ)) (∑ i, (eo i (φ j.1) (φ j.2)) Ψ - g j.1 j.2 • Ψ)
  rintro ⟨p, q⟩ ha ⟨r, s⟩ hb
  --> p q : ℕ;  ha : (p, q) ∈ PP M;  r s : ℕ;  hb : (r, s) ∈ PP M
  --> ⊢ … (p, q).1 (p, q).2 (r, s).1 (r, s).2 = (ip (∑ i, (eo i (φ (p, q).1) (φ (p, q).2)) Ψ - g (p, q).1 (p, q).2 • Ψ)) (∑ i, (eo i (φ (r, s).1) (φ (r, s).2)) Ψ - g (r, s).1 (r, s).2 • Ψ)
  have e1 : ∀ p q, ip Ψ (∑ i, eo i (φ p) (φ q) Ψ) = gam φ univ Ψ p q := fun p q => map_sum ..
  have e2 : ip (∑ i, eo i (φ p) (φ q) Ψ) (∑ i, eo i (φ r) (φ s) Ψ) =
      DD φ Ψ q r p s + (if p = r then gam φ univ Ψ q s else 0) := by
    rw [← rI2, ← rI1 on (mem_PP.1 ha).1 (mem_PP.1 hb).1, OD, ← sum_add_distrib, map_sum ip, LinearMap.sum_apply]
    --> ⊢ ∑ d, (ip ((eo d (φ p) (φ q)) Ψ)) (∑ i, (eo i (φ r) (φ s)) Ψ) = ∑ x, (∑ j ∈ univ.erase x, (ip ((eo x (φ p) (φ q)) Ψ)) ((eo j (φ r) (φ s)) Ψ) + (ip ((eo x (φ (p, q).1) (φ q)) Ψ)) ((eo x (φ (r, s).1) (φ s)) Ψ))
    exact sum_congr rfl fun i _ => by rw [map_sum, sum_erase_add _ _ (mem_univ i)]
  simp only [map_sub, map_smul, LinearMap.sub_apply, LinearMap.smul_apply, smul_eq_mul, e2, h1]
  --> ⊢ … = (DD φ Ψ q r p s + if p = r then gam φ univ Ψ q s else 0) - g p q * (ip Ψ) (∑ x, (eo x (φ r) (φ s)) Ψ) - g r s * ((ip (∑ x, (eo x (φ p) (φ q)) Ψ)) Ψ - g p q * 1)
  rw [ip_comm _ Ψ, e1, e1]; /-> ⊢ … = … - g p q * gam φ univ Ψ r s - g r s * (gam φ univ Ψ p q - g p q * 1) -/ ring

lemma G3_aux (A : Fin N → NS (XX N))
    (h : ∀ i j l, i ≠ j → (i.val < up ↔ j.val < up) → sw i j (A l) = -A (Equiv.swap i j l)) :
    0 ≤ 3 * ∑ i, ip (A i) (A i) - 2 * OD (fun i j => ip (A i) (sw i j (A i))) - OD fun i j => ip (A i) (A j) := by
  refine (ip_nonneg (∑ i : Fin N, (if i.val < up then 1 else -1 : ℝ) • A i)).trans ?_
  --> ⊢ (ip (∑ i, (if ↑i < up then 1 else -1) • A i)) (∑ i, (if ↑i < up then 1 else -1) • A i) ≤ …
  rw [bil_sum, OD, OD, mul_sum, mul_sum, ← sum_sub_distrib, ← sum_sub_distrib]
  --> ⊢ (∑ i, ∑ j, (if ↑i < up then 1 else -1) * (ip (A i)) (A j) * if ↑j < up then 1 else -1) ≤ ∑ x, (3 * (ip (A x)) (A x) - 2 * ∑ j ∈ univ.erase x, (ip (A x)) ((sw x j) (A x)) - ∑ j ∈ univ.erase x, (ip (A x)) (A j))
  refine sum_le_sum fun i _ => ?_
  --> i : Fin N;  x✝ : i ∈ univ
  --> ⊢ (∑ j, …) ≤ 3 * (ip (A i)) (A i) - 2 * ∑ j ∈ univ.erase i, (ip (A i)) ((sw i j) (A i)) - ∑ j ∈ univ.erase i, (ip (A i)) (A j)
  have hp : Pau up (univ.erase i) (A i) := fun j hj k hk e e' => by
    --> j : Fin N;  hj : j ∈ univ.erase i;  k : Fin N;  hk : k ∈ univ.erase i;  e : j ≠ k
    --> e' : ↑j < up ↔ ↑k < up  ⊢ (sw j k) (A i) = -A i
    rw [h j k i e e', Equiv.swap_apply_of_ne_of_ne (ne_of_mem_erase hj).symm (ne_of_mem_erase hk).symm]
  have h1 := (hp.anti (¬ i.val < up)).swap_le (i := i) (by simp)
  --> h1 : ∑ j ∈ univ.erase i with ↑j < up ↔ ¬↑i < up, (ip (A i)) ((sw i j) (A i)) ≤ (ip (A i)) (A i)
  rw [sum_filter] at h1
  --> h1 : (∑ a ∈ univ.erase i, if ↑a < up ↔ ¬↑i < up then (ip (A i)) ((sw i a) (A i)) else 0) ≤ (ip (A i)) (A i)
  rw [← sum_erase_add _ _ (mem_univ i), sum_congr rfl (g := fun j : Fin N =>
    2 * (if (j.val < up ↔ ¬ i.val < up) then ip (A i) (sw i j (A i)) else 0) - 2 * ip (A i) (sw i j (A i)) - ip (A i) (A j))]
  --> ⊢ (∑ j ∈ univ.erase i, ((2 * if ↑j < up ↔ ¬↑i < up then (ip (A i)) ((sw i j) (A i)) else 0) - 2 * (ip (A i)) ((sw i j) (A i)) - (ip (A i)) (A j)) + (if ↑i < up then 1 else -1) * (ip (A i)) (A i) * if ↑i < up then 1 else -1) ≤ …
  · simp only [sum_sub_distrib, ← mul_sum]
    --> ⊢ ((2 * ∑ i_1 ∈ univ.erase i, if ↑i_1 < up ↔ ¬↑i < up then (ip (A i)) ((sw i i_1) (A i)) else 0) - 2 * ∑ i_1 ∈ univ.erase i, (ip (A i)) ((sw i i_1) (A i)) - ∑ x ∈ univ.erase i, (ip (A i)) (A x) + …) ≤ 3 * (ip (A i)) (A i) - 2 * ∑ i_1 ∈ univ.erase i, (ip (A i)) ((sw i i_1) (A i)) - ∑ x ∈ univ.erase i, (ip (A i)) (A x)
    have : (if i.val < up then 1 else -1 : ℝ) * ip (A i) (A i) * (if i.val < up then 1 else -1) = ip (A i) (A i) := by
      split_ifs <;> ring
    linarith
  --> ⊢ ∀ x ∈ univ.erase i, ((if ↑i < up then 1 else -1) * (ip (A i)) (A x) * if ↑x < up then 1 else -1) = (2 * if ↑x < up ↔ ¬↑i < up then (ip (A i)) ((sw i x) (A i)) else 0) - 2 * (ip (A i)) ((sw i x) (A i)) - (ip (A i)) (A x)
  · intro j hj
    --> j : Fin N;  hj : j ∈ univ.erase i
    --> ⊢ ((if ↑i < up then 1 else -1) * (ip (A i)) (A j) * if ↑j < up then 1 else -1) = (2 * if ↑j < up ↔ ¬↑i < up then (ip (A i)) ((sw i j) (A i)) else 0) - 2 * (ip (A i)) ((sw i j) (A i)) - (ip (A i)) (A j)
    have := h i j i (ne_of_mem_erase hj).symm
    --> this : (↑i < up ↔ ↑j < up) → (sw i j) (A i) = -A ((Equiv.swap i j) i)
    by_cases a : i.val < up <;> by_cases b : j.val < up <;> simp only [a, b] at this ⊢ <;> simp at this <;>
      simp [this] <;> ring

lemma G3_psd (on : ONb M φ) (h : Pau up univ Ψ) : Psd2 M fun p q r s =>
    3 * (if p = r then gam φ univ Ψ q s else 0) - 2 * DD φ Ψ q r s p - DD φ Ψ q r p s := by
  refine psd_of_Qf fun x => ?_
  --> x : ℕ × ℕ → ℝ  ⊢ 0 ≤ Qf (PP M) x fun a b => (fun p q r s => …) a.1 a.2 b.1 b.2
  rw [Qf_congr _ x fun a ha b hb => by
    --> a : ℕ × ℕ;  ha : a ∈ PP M;  b : ℕ × ℕ;  hb : b ∈ PP M  ⊢ … = ?m.57 a b
    beta_reduce
    --> ⊢ (3 * if a.1 = b.1 then gam φ univ Ψ a.2 b.2 else 0) - 2 * DD φ Ψ a.2 b.1 b.2 a.1 - DD φ Ψ a.2 b.1 a.1 b.2 = ?m.57 a b
    rw [← rI1 on (mem_PP.1 ha).1 (mem_PP.1 hb).1, ← rI3 a.1 a.2 b.1 b.2, ← rI2 a.1 a.2 b.1 b.2]]
  --> ⊢ 0 ≤ Qf (PP M) x fun a b => (3 * ∑ i, (ip ((eo i (φ a.1) (φ a.2)) Ψ)) ((eo i (φ b.1) (φ b.2)) Ψ) - 2 * OD fun i j => (ip ((eo i (φ a.1) (φ a.2)) Ψ)) ((sw i j) ((eo i (φ b.1) (φ b.2)) Ψ))) - OD fun i j => (ip ((eo i (φ a.1) (φ a.2)) Ψ)) ((eo j (φ b.1) (φ b.2)) Ψ)
  simp only [OD, Qf_sub, Qf_mul, Qf_sum, Qf_bil]
  --> ⊢ 0 ≤ 3 * ∑ x_1, (ip (∑ i ∈ PP M, x i • (eo x_1 (φ i.1) (φ i.2)) Ψ)) (∑ i ∈ PP M, x i • (eo x_1 (φ i.1) (φ i.2)) Ψ) - 2 * ∑ x_1, ∑ x_2 ∈ univ.erase x_1, (ip (∑ i ∈ PP M, x i • (eo x_1 (φ i.1) (φ i.2)) Ψ)) (∑ i ∈ PP M, x i • (sw x_1 x_2) ((eo x_1 (φ i.1) (φ i.2)) Ψ)) - ∑ x_1, ∑ x_2 ∈ univ.erase x_1, (ip (∑ i ∈ PP M, x i • (eo x_1 (φ i.1) (φ i.2)) Ψ)) (∑ i ∈ PP M, x i • (eo x_2 (φ i.1) (φ i.2)) Ψ)
  have e : ∀ i j l, ∑ a ∈ PP M, x a • sw i j (eo l (φ a.1) (φ a.2) Ψ) =
      sw i j (∑ a ∈ PP M, x a • eo l (φ a.1) (φ a.2) Ψ) := by simp
  simp only [e]
  --> ⊢ 0 ≤ … - 2 * ∑ x_1, ∑ x_2 ∈ univ.erase x_1, … ((sw x_1 x_2) (∑ a ∈ PP M, x a • (eo x_1 (φ a.1) (φ a.2)) Ψ)) - …
  refine G3_aux (up := up) (fun i => ∑ a ∈ PP M, x a • eo i (φ a.1) (φ a.2) Ψ) fun i j l e e' => ?_
  --> i j l : Fin N;  e : i ≠ j;  e' : ↑i < up ↔ ↑j < up
  --> ⊢ (sw i j) (∑ a ∈ PP M, x a • (eo l (φ a.1) (φ a.2)) Ψ) = -∑ a ∈ PP M, x a • (eo ((Equiv.swap i j) l) (φ a.1) (φ a.2)) Ψ
  simp [sw_eo, h i (mem_univ _) j (mem_univ _) e e']

def qq (M : ℕ) (φ : ℕ → NS Space) (j : Fin N) (Φ : NS (XX N)) : NS (XX N) :=
  Φ - ∑ r ∈ range M, eo j (φ r) (φ r) Φ
lemma ip_qq (on : ONb M φ) (j : Fin N) (Ψ Φ) : ip (qq M φ j Ψ) (qq M φ j Φ) = ip Ψ (qq M φ j Φ) := by
  rw [qq, map_sub ip, LinearMap.sub_apply, map_sum ip, LinearMap.sum_apply, sum_eq_zero, sub_zero]
  --> ⊢ ∀ x ∈ range M, (ip ((eo j (φ x) (φ x)) Ψ)) (qq M φ j Φ) = 0
  intro r hr
  --> r : ℕ;  hr : r ∈ range M  ⊢ (ip ((eo j (φ r) (φ r)) Ψ)) (qq M φ j Φ) = 0
  rw [eo_adj, qq, map_sub, map_sum, sum_eq_single_of_mem r hr]
  --> ⊢ (ip Ψ) ((eo j (φ r) (φ r)) Φ - (eo j (φ r) (φ r)) ((eo j (φ r) (φ r)) Φ)) = 0
  · simp [eo_eo, on r (mem_range.1 hr) r (mem_range.1 hr)]
  --> ⊢ ∀ b ∈ range M, b ≠ r → (eo j (φ r) (φ r)) ((eo j (φ b) (φ b)) Φ) = 0
  · intro s hs e
    --> s : ℕ;  hs : s ∈ range M;  e : s ≠ r  ⊢ (eo j (φ r) (φ r)) ((eo j (φ s) (φ s)) Φ) = 0
    simp [eo_eo, on r (mem_range.1 hr) s (mem_range.1 hs), e.symm]
lemma eo_qq {i j : Fin N} (h : i ≠ j) (f g Φ) : eo i f g (qq M φ j Φ) = qq M φ j (eo i f g Φ) := by
  simp only [qq, map_sub, map_sum, eo_comm h]
lemma qq_pau (h : Pau up univ Ψ) (l : Fin N) : Pau up (univ.erase l) (qq M φ l Ψ) := by
  intro j hj k hk e e'
  --> j : Fin N;  hj : j ∈ univ.erase l;  k : Fin N;  hk : k ∈ univ.erase l;  e : j ≠ k
  --> e' : ↑j < up ↔ ↑k < up  ⊢ (sw j k) (qq M φ l Ψ) = -qq M φ l Ψ
  simp only [qq, map_sub, map_sum, sw_eo, h j (mem_univ _) k (mem_univ _) e e', map_neg, sum_neg_distrib,
    Equiv.swap_apply_of_ne_of_ne (ne_of_mem_erase hj).symm (ne_of_mem_erase hk).symm]
  --> ⊢ -Ψ - -∑ r ∈ range M, (eo l (φ r) (φ r)) Ψ = -(Ψ - ∑ r ∈ range M, (eo l (φ r) (φ r)) Ψ)
  abel
lemma qq_norm (on : ONb M φ) (J : Finset (Fin N)) (Φ) :
    ∑ j ∈ J, ip (qq M φ j Φ) (qq M φ j Φ) = J.card * ip Φ Φ - ∑ r ∈ range M, gam φ J Φ r r := by
  simp only [ip_qq on]
  --> ⊢ ∑ x ∈ J, (ip Φ) (qq M φ x Φ) = ↑(#J) * (ip Φ) Φ - ∑ r ∈ range M, gam φ J Φ r r
  simp only [qq, map_sub, map_sum, sum_sub_distrib, gam, sum_const, nsmul_eq_mul]
  --> ⊢ ↑(#J) * (ip Φ) Φ - ∑ x ∈ J, ∑ x_1 ∈ range M, (ip Φ) ((eo x (φ x_1) (φ x_1)) Φ) = ↑(#J) * (ip Φ) Φ - ∑ r ∈ range M, ∑ i ∈ J, (ip Φ) ((eo i (φ r) (φ r)) Φ)
  rw [sum_comm]
lemma qq_gam (on : ONb M φ) (p q) : ∑ j, gam φ (univ.erase j) (qq M φ j Ψ) p q =
    (N - 1) * gam φ univ Ψ p q - ∑ r ∈ range M, DD φ Ψ p r q r := by
  simp only [DD_eq, gam]
  --> ⊢ ∑ j, ∑ i ∈ univ.erase j, (ip (qq M φ j Ψ)) ((eo i (φ p) (φ q)) (qq M φ j Ψ)) = (↑N - 1) * ∑ i, (ip Ψ) ((eo i (φ p) (φ q)) Ψ) - ∑ x ∈ range M, OD fun i j => (ip Ψ) ((eo i (φ p) (φ q)) ((eo j (φ x) (φ x)) Ψ))
  rw [← OD_left, ← OD_sum, ← OD_sub, OD_swap]
  --> ⊢ … = OD fun i j => (ip Ψ) ((eo j (φ p) (φ q)) Ψ) - ∑ a ∈ range M, (ip Ψ) ((eo j (φ p) (φ q)) ((eo i (φ a) (φ a)) Ψ))
  refine OD_congr fun j i h => ?_
  --> j i : Fin N;  h : j ≠ i
  --> ⊢ … = (ip Ψ) ((eo i (φ p) (φ q)) Ψ) - ∑ a ∈ range M, (ip Ψ) ((eo i (φ p) (φ q)) ((eo j (φ a) (φ a)) Ψ))
  rw [eo_qq h.symm, ip_qq on, ← eo_qq h.symm]
  --> ⊢ (ip Ψ) ((eo i (φ p) (φ q)) (qq M φ j Ψ)) = …
  simp only [qq, map_sub, map_sum]

structure NRep (M : ℕ) (γ : ℕ → ℕ → ℝ) (D : ℕ → ℕ → ℕ → ℕ → ℝ) : Prop where
  gs : ∀ p q, γ p q = γ q p
  ds : ∀ p q r s, D p q r s = D r s p q
  dw : ∀ p q r s, D p q r s = D q p s r
  g0 : Psd (range M) γ
  g2 : Psd (range M) fun p q => (if p = q then 2 else 0) - γ p q
  d0 : Psd2 M D
  G1 : ∀ g : ℕ → ℕ → ℝ, Psd2 M fun p q r s => D q r p s + (if p = r then γ q s else 0) - g p q * γ r s
      - g r s * γ p q + g p q * g r s
  G3 : Psd2 M fun p q r s => 3 * (if p = r then γ q s else 0) - 2 * D q r s p - D q r p s
  b5 : Psd (range M) fun p q => 10 * γ p q - ∑ r ∈ range M, D p r q r
  b6 : Psd (range M) fun p q => (if p = q then 2 * (11 - ∑ r ∈ range M, γ r r) else 0)
      - (10 * γ p q - ∑ r ∈ range M, D p r q r)
  b7 : 0 ≤ 110 - 20 * ∑ r ∈ range M, γ r r + ∑ p ∈ range M, ∑ r ∈ range M, D p r p r

theorem rep {Ψ : NS (XX 11)} (on : ONb M φ) (h : Pau up univ Ψ) (h1 : ip Ψ Ψ = 1) :
    NRep M (gam φ univ Ψ) (DD φ Ψ) := by
  have e1 : ∀ p q, ∑ j, gam φ (univ.erase j) (qq M φ j Ψ) p q =
    10 * gam φ univ Ψ p q - ∑ r ∈ range M, DD φ Ψ p r q r := fun p q => by rw [qq_gam on]; /-> p q : ℕ  ⊢ (↑11 - 1) * gam φ univ Ψ p q - ∑ r ∈ range M, DD φ Ψ p r q r = 10 * gam φ univ Ψ p q - ∑ r ∈ range M, DD φ Ψ p r q r -/ norm_num
  have e2 : ∑ j, ip (qq M φ j Ψ) (qq M φ j Ψ) = 11 - ∑ r ∈ range M, gam φ univ Ψ r r := by
    rw [qq_norm on, h1]; /-> ⊢ ↑(#univ) * 1 - ∑ r ∈ range M, gam φ univ Ψ r r = 11 - ∑ r ∈ range M, gam φ univ Ψ r r -/ simp
  refine ⟨gam_symm, DD_symm, DD_swap, gam_psd, ?_, DD_psd, G1_psd on h1, G3_psd on h, ?_, ?_, ?_⟩
  --> ⊢ Psd (range M) fun p q => (if p = q then 2 else 0) - gam φ univ Ψ p q
  · simpa only [h1, mul_one] using gam_le h on
  --> ⊢ Psd (range M) fun p q => 10 * gam φ univ Ψ p q - ∑ r ∈ range M, DD φ Ψ p r q r
  · simp only [← e1]
    --> ⊢ Psd (range M) fun p q => ∑ j, gam φ (univ.erase j) (qq M φ j Ψ) p q
    exact Psd.sum fun _ _ => gam_psd
  --> ⊢ Psd (range M) fun p q => (if p = q then 2 * (11 - ∑ r ∈ range M, gam φ univ Ψ r r) else 0) - (10 * gam φ univ Ψ p q - ∑ r ∈ range M, DD φ Ψ p r q r)
  · refine (Psd.sum (t := univ) fun j _ => gam_le (qq_pau (M := M) (φ := φ) h j) on).congr fun p _ q _ => ?_
    --> p : ℕ;  x✝¹ : p ∈ range M;  q : ℕ;  x✝ : q ∈ range M
    --> ⊢ … = ∑ k, ((if p = q then 2 * (ip (qq M φ k Ψ)) (qq M φ k Ψ) else 0) - gam φ (univ.erase k) (qq M φ k Ψ) p q)
    rw [sum_sub_distrib, e1, ← e2, mul_sum]
    --> ⊢ (if p = q then ∑ i, 2 * (ip (qq M φ i Ψ)) (qq M φ i Ψ) else 0) - … = (∑ x, if p = q then 2 * (ip (qq M φ x Ψ)) (qq M φ x Ψ) else 0) - (10 * gam φ univ Ψ p q - ∑ r ∈ range M, DD φ Ψ p r q r)
    split_ifs <;> simp
  --> ⊢ 0 ≤ 110 - 20 * ∑ r ∈ range M, gam φ univ Ψ r r + ∑ p ∈ range M, ∑ r ∈ range M, DD φ Ψ p r p r
  · have : 0 ≤ ∑ j, ∑ i ∈ univ.erase j, ip (qq M φ i (qq M φ j Ψ)) (qq M φ i (qq M φ j Ψ)) :=
      sum_nonneg fun _ _ => sum_nonneg fun _ _ => ip_nonneg _
    simp only [qq_norm on, card_erase_of_mem (mem_univ _), sum_sub_distrib] at this
    --> this : 0 ≤ ∑ x, ↑(#univ - 1) * (ip (qq M φ x Ψ)) (qq M φ x Ψ) - ∑ x, ∑ r ∈ range M, gam φ (univ.erase x) (qq M φ x Ψ) r r
    rw [← mul_sum, e2, sum_comm] at this
    --> this : 0 ≤ ↑(#univ - 1) * (11 - ∑ r ∈ range M, gam φ univ Ψ r r) - ∑ y ∈ range M, ∑ x, gam φ (univ.erase x) (qq M φ x Ψ) y y
    simp only [e1, sum_sub_distrib, ← mul_sum] at this
    --> this : 0 ≤ … - (10 * ∑ r ∈ range M, gam φ univ Ψ r r - ∑ x ∈ range M, ∑ r ∈ range M, DD φ Ψ x r x r)
    norm_num at this
    --> this : … ≤ 10 * (11 - ∑ r ∈ range M, gam φ univ Ψ r r) + …
    linarith
end

noncomputable section
open MeasureTheory Real Finset

section SdpCert
variable {M : ℕ}
def S2 (M : ℕ) (f : ℕ → ℕ → ℝ) : ℝ := ∑ p ∈ range M, ∑ q ∈ range M, f p q
lemma S2_add (f g : ℕ → ℕ → ℝ) : S2 M (fun p q => f p q + g p q) = S2 M f + S2 M g := by
  simp only [S2, sum_add_distrib]
lemma S2_sub (f g : ℕ → ℕ → ℝ) : S2 M (fun p q => f p q - g p q) = S2 M f - S2 M g := by
  simp only [S2, sum_sub_distrib]
lemma S2_mul (c : ℝ) (f : ℕ → ℕ → ℝ) : S2 M (fun p q => c * f p q) = c * S2 M f := by
  simp only [S2, mul_sum]
lemma S2_congr {f g : ℕ → ℕ → ℝ} (h : ∀ p < M, ∀ q < M, f p q = g p q) : S2 M f = S2 M g :=
  sum_congr rfl fun p hp => sum_congr rfl fun q hq => h p (mem_range.1 hp) q (mem_range.1 hq)
lemma S2_eq (M f) : S2 M f = ∑ a ∈ PP M, f a.1 a.2 := by
  simp only [S2, PP, sum_product]
lemma S4_plus (f g : ℕ → ℕ → ℕ → ℕ → ℝ) : S4 M (fun p q r s => f p q r s + g p q r s) = S4 M f + S4 M g := by
  simp only [S4, sum_add_distrib]
lemma S4_minus (f g : ℕ → ℕ → ℕ → ℕ → ℝ) : S4 M (fun p q r s => f p q r s - g p q r s) = S4 M f - S4 M g := by
  simp only [S4, sum_sub_distrib]
lemma S4_times (c : ℝ) (f : ℕ → ℕ → ℕ → ℕ → ℝ) : S4 M (fun p q r s => c * f p q r s) = c * S4 M f := by
  simp only [S4, mul_sum]
lemma S4_cong {f g : ℕ → ℕ → ℕ → ℕ → ℝ} (h : ∀ p < M, ∀ q < M, ∀ r < M, ∀ s < M, f p q r s = g p q r s) :
    S4 M f = S4 M g :=
  S2_congr fun p hp q hq => S2_congr (h p hp q hq)
lemma S4_12 (f : ℕ → ℕ → ℕ → ℕ → ℝ) : S4 M f = S4 M fun p q r s => f q p r s := sum_comm
lemma S4_23 (f : ℕ → ℕ → ℕ → ℕ → ℝ) : S4 M f = S4 M fun p q r s => f p r q s :=
  sum_congr rfl fun _ _ => sum_comm
lemma S4_34 (f : ℕ → ℕ → ℕ → ℕ → ℝ) : S4 M f = S4 M fun p q r s => f p q s r :=
  sum_congr rfl fun _ _ => sum_congr rfl fun _ _ => sum_comm
lemma S4_pair (f : ℕ → ℕ → ℕ → ℕ → ℝ) : S4 M f = S4 M fun p q r s => f r s p q := by
  rw [S4_eq, S4_eq, sum_comm]
lemma S2_diag (c : ℝ) (A : ℕ → ℕ → ℝ) :
    S2 M (fun p q => (if p = q then c else 0) * A p q) = c * ∑ p ∈ range M, A p p := by
  rw [mul_sum]
  --> ⊢ (S2 M fun p q => (if p = q then c else 0) * A p q) = ∑ i ∈ range M, c * A i i
  refine sum_congr rfl fun p hp => ?_
  --> p : ℕ;  hp : p ∈ range M
  --> ⊢ ∑ q ∈ range M, (fun p q => (if p = q then c else 0) * A p q) p q = c * A p p
  simp only [ite_mul, zero_mul, sum_ite_eq, hp, if_true]
lemma S4_tr2 (A : ℕ → ℕ → ℝ) (D : ℕ → ℕ → ℕ → ℕ → ℝ) :
    S4 M (fun a b c d => (if b = d then A a c else 0) * D a b c d)
      = S2 M fun a c => A a c * ∑ r ∈ range M, D a r c r := by
  rw [S4_23]
  --> ⊢ (S4 M fun p q r s => (if r = s then A p q else 0) * D p r q s) = …
  exact S2_congr fun a _ c _ => S2_diag (A a c) fun b d => D a b c d
lemma S4_tr1 (A : ℕ → ℕ → ℝ) (D : ℕ → ℕ → ℕ → ℕ → ℝ) :
    S4 M (fun a b c d => (if a = c then A b d else 0) * D a b c d)
      = S2 M fun a c => A a c * ∑ r ∈ range M, D r a r c := by
  rw [S4_12, S4_34]
  --> ⊢ (S4 M fun p q r s => (if q = s then A p r else 0) * D q p s r) = …
  exact S4_tr2 A fun a b c d => D b a d c
lemma S4_out (A : ℕ → ℕ → ℝ) (D : ℕ → ℕ → ℕ → ℕ → ℝ) :
    S4 M (fun a b c d => A a b * D a b c d) = S2 M fun a b => A a b * S2 M (D a b) := by
  simp only [S4, S2, mul_sum]
lemma Psd2.schur {A B} (h : Psd2 M A) (h' : Psd2 M B) (sy : ∀ p q r s, B p q r s = B r s p q) :
    0 ≤ S4 M fun p q r s => A p q r s * B p q r s := by
  rw [S4_eq]
  exact Psd.schur h h' fun _ _ _ _ => sy _ _ _ _

theorem sdp_cert {γ F A5 A6 A2 g : ℕ → ℕ → ℝ} {D Z1 Z3 T R : ℕ → ℕ → ℕ → ℕ → ℝ} {a7 : ℝ}
    (h : NRep M γ D) (z1 : Psd2 M Z1) (z3 : Psd2 M Z3) (p5 : Psd (range M) A5) (p6 : Psd (range M) A6)
    (p2 : Psd (range M) A2) (p7 : 0 ≤ a7)
    (hT : ∀ a b c d, T a b c d = R a b c d - Z1 c a b d + 2 * Z3 d a b c + Z3 c a b d
      + if b = d then A5 a c - A6 a c - (if a = c then a7 else 0) else 0)
    (pT : Psd2 M fun a b c d => T a b c d + T b a d c)
    (p1 : Psd (range M) fun q s => F q s - (∑ p ∈ range M, Z1 p q p s) - 3 * (∑ p ∈ range M, Z3 p q p s)
      + (S2 M fun a b => Z1 a b q s * g a b) + (S2 M fun a b => Z1 q s a b * g a b) - 10 * (A5 q s - A6 q s) + A2 q s
      + if q = s then 2 * (∑ p ∈ range M, A6 p p) + 20 * a7 else 0) :
    0 ≤ S2 M (fun p q => F p q * γ p q) + S4 M (fun p q r s => R p q r s * D p q r s)
      + (S4 M (fun p q r s => Z1 p q r s * g p q * g r s) + 22 * (∑ p ∈ range M, A6 p p) + 110 * a7
      + 2 * ∑ p ∈ range M, A2 p p) := by
  have dd : ∀ p q r s, D q r p s = D s p r q := fun p q r s => by rw [h.ds, h.dw]
  have ii : ∀ p q r s : ℕ, (if p = r then γ q s else 0) = if r = p then γ s q else 0 := fun p q r s => by
    --> p q r s : ℕ  ⊢ (if p = r then γ q s else 0) = if r = p then γ s q else 0
    rw [h.gs]; /-> ⊢ (if p = r then γ s q else 0) = if r = p then γ s q else 0 -/ simp only [eq_comm]
  have e1 := (z1.schur (h.G1 g) fun p q r s => by rw [dd p q r s, ii p q r s]; ring).trans_eq
    (S4_cong (g := fun p q r s => Z1 p q r s * D q r p s + (if p = r then γ q s else 0) * Z1 p q r s
      - γ r s * (Z1 p q r s * g p q) - γ p q * (Z1 p q r s * g r s) + Z1 p q r s * g p q * g r s)
      (by intros; /-> a✝³ : p✝ < M;  a✝² : q✝ < M;  a✝¹ : r✝ < M;  a✝ : s✝ < M  ⊢ Z1 p✝ q✝ r✝ s✝ * ((D q✝ r✝ p✝ s✝ + if p✝ = r✝ then γ q✝ s✝ else 0) - g p✝ q✝ * γ r✝ s✝ - g r✝ s✝ * γ p✝ q✝ + g p✝ q✝ * g r✝ s✝) = Z1 p✝ q✝ r✝ s✝ * D q✝ r✝ p✝ s✝ + (if p✝ = r✝ then γ q✝ s✝ else 0) * Z1 p✝ q✝ r✝ s✝ - γ r✝ s✝ * (Z1 p✝ q✝ r✝ s✝ * g p✝ q✝) - γ p✝ q✝ * (Z1 p✝ q✝ r✝ s✝ * g r✝ s✝) + Z1 p✝ q✝ r✝ s✝ * g p✝ q✝ * g r✝ s✝ -/ ring))
  --> e1 : 0 ≤ S4 M fun p q r s => Z1 p q r s * D q r p s + (if p = r then γ q s else 0) * Z1 p q r s - γ r s * (Z1 p q r s * g p q) - γ p q * (Z1 p q r s * g r s) + Z1 p q r s * g p q * g r s
  have e3 := (z3.schur h.G3 fun p q r s => by rw [dd p q r s, ii p q r s, h.ds q r s p]).trans_eq
    (S4_cong (g := fun p q r s => 3 * ((if p = r then γ q s else 0) * Z3 p q r s) - 2 * (Z3 p q r s * D q r s p)
      - Z3 p q r s * D q r p s) (by intros; /-> a✝³ : p✝ < M;  a✝² : q✝ < M;  a✝¹ : r✝ < M;  a✝ : s✝ < M  ⊢ Z3 p✝ q✝ r✝ s✝ * ((3 * if p✝ = r✝ then γ q✝ s✝ else 0) - 2 * D q✝ r✝ s✝ p✝ - D q✝ r✝ p✝ s✝) = 3 * ((if p✝ = r✝ then γ q✝ s✝ else 0) * Z3 p✝ q✝ r✝ s✝) - 2 * (Z3 p✝ q✝ r✝ s✝ * D q✝ r✝ s✝ p✝) - Z3 p✝ q✝ r✝ s✝ * D q✝ r✝ p✝ s✝ -/ ring))
  --> e3 : 0 ≤ S4 M fun p q r s => 3 * ((if p = r then γ q s else 0) * Z3 p q r s) - 2 * (Z3 p q r s * D q r s p) - Z3 p q r s * D q r p s
  have eT := (pT.schur h.d0 h.ds).trans_eq
    (S4_cong (g := fun a b c d => T a b c d * D a b c d + T b a d c * D b a d c)
      (by intro a _ b _ c _ d _; rw [h.dw b a]; /-> a : ℕ;  a✝³ : a < M;  b : ℕ;  a✝² : b < M;  c : ℕ;  a✝¹ : c < M;  d : ℕ;  a✝ : d < M  ⊢ (T a b c d + T b a d c) * D a b c d = T a b c d * D a b c d + T b a d c * D a b c d -/ ring))
  --> eT : 0 ≤ S4 M fun a b c d => T a b c d * D a b c d + T b a d c * D b a d c
  have t2 : S4 M (fun a b c d => T b a d c * D b a d c) = S4 M fun a b c d => T a b c d * D a b c d :=
    (S4_12 _).trans (S4_34 _)
  have t3 : S4 M (fun a b c d => T a b c d * D a b c d) = S4 M fun a b c d => R a b c d * D a b c d
      - Z1 c a b d * D a b c d + 2 * (Z3 d a b c * D a b c d) + Z3 c a b d * D a b c d
      + (if b = d then A5 a c - A6 a c - (if a = c then a7 else 0) else 0) * D a b c d :=
    S4_cong (by intros; rw [hT]; ring)
  have r1 : ∀ Z : ℕ → ℕ → ℕ → ℕ → ℝ, S4 M (fun p q r s => Z p q r s * D q r p s)
      = S4 M fun a b c d => Z c a b d * D a b c d := fun Z => (S4_12 _).trans (S4_23 _)
  have r2 : S4 M (fun p q r s => Z3 p q r s * D q r s p) = S4 M fun a b c d => Z3 d a b c * D a b c d :=
    ((S4_12 _).trans (S4_23 _)).trans (S4_34 _)
  have r3 : S4 M (fun p q r s => γ r s * (Z1 p q r s * g p q))
      = S2 M fun q s => γ q s * S2 M fun a b => Z1 a b q s * g a b :=
    (S4_pair _).trans (S4_out γ fun q s a b => Z1 a b q s * g a b)
  have r4 := S4_out (M := M) γ fun q s a b => Z1 q s a b * g a b
  --> r4 : (S4 M fun a b c d => γ a b * (Z1 a b c d * g c d)) = S2 M fun a b => γ a b * S2 M fun a_1 b_1 => Z1 a b a_1 b_1 * g a_1 b_1
  simp only [S4_plus, S4_minus, S4_times] at e1 e3 eT t3
  --> e1 : 0 ≤ ((((S4 M fun p q r s => Z1 p q r s * D q r p s) + S4 M fun p q r s => …) - S4 M fun p q r s => γ r s * (Z1 p q r s * g p q)) - S4 M fun p q r s => γ p q * (Z1 p q r s * g r s)) + S4 M fun p q r s => Z1 p q r s * g p q * g r s
  --> e3 : 0 ≤ ((3 * S4 M fun p q r s => (if p = r then γ q s else 0) * Z3 p q r s) - 2 * S4 M fun p q r s => Z3 p q r s * D q r s p) - S4 M fun p q r s => Z3 p q r s * D q r p s
  --> eT : 0 ≤ (S4 M fun p q r s => T p q r s * D p q r s) + S4 M fun p q r s => T q p s r * D q p s r
  --> t3 : … = ((((S4 M fun p q r s => R p q r s * D p q r s) - S4 M fun p q r s => Z1 r p q s * D p q r s) + 2 * S4 M fun p q r s => Z3 s p q r * D p q r s) + S4 M fun p q r s => Z3 r p q s * D p q r s) + S4 M fun p q r s => (if q = s then A5 p r - A6 p r - if p = r then a7 else 0 else 0) * D p q r s
  rw [S4_tr1] at e1 e3
  --> e1 : 0 ≤ (((… + S2 M fun a c => γ a c * ∑ r ∈ range M, Z1 r a r c) - …) - …) + …
  --> e3 : 0 ≤ ((3 * S2 M fun a c => γ a c * ∑ r ∈ range M, Z3 r a r c) - …) - …
  rw [S4_tr2 fun a c => A5 a c - A6 a c - (if a = c then a7 else 0)] at t3
  --> t3 : … = … + S2 M fun a c => (A5 a c - A6 a c - if a = c then a7 else 0) * ∑ r ∈ range M, D a r c r
  simp only [sub_mul, S2_sub, S2_diag] at t3
  --> t3 : … = … + (((S2 M fun p q => A5 p q * ∑ r ∈ range M, D p r q r) - S2 M fun p q => A6 p q * ∑ r ∈ range M, D p r q r) - a7 * ∑ p ∈ range M, ∑ r ∈ range M, D p r p r)
  have cs : ∀ p q, ∑ r ∈ range M, D p r q r = ∑ r ∈ range M, D q r p r := fun p q =>
    sum_congr rfl fun _ _ => h.ds _ _ _ _
  have e5 := (p5.schur h.b5 fun p _ q _ => by rw [cs, h.gs]).trans_eq
    (S2_congr (g := fun p q => 10 * (A5 p q * γ p q) - A5 p q * ∑ r ∈ range M, D p r q r) (by intros; /-> a✝¹ : p✝ < M;  a✝ : q✝ < M  ⊢ A5 p✝ q✝ * (10 * γ p✝ q✝ - ∑ r ∈ range M, D p✝ r q✝ r) = 10 * (A5 p✝ q✝ * γ p✝ q✝) - A5 p✝ q✝ * ∑ r ∈ range M, D p✝ r q✝ r -/ ring))
  --> e5 : 0 ≤ S2 M fun p q => 10 * (A5 p q * γ p q) - A5 p q * ∑ r ∈ range M, D p r q r
  have e6 := (p6.schur h.b6 fun p _ q _ => by rw [cs, h.gs p q]; simp only [@eq_comm _ p q]).trans_eq
    (S2_congr (g := fun p q => (if p = q then 2 * (11 - ∑ r ∈ range M, γ r r) else 0) * A6 p q
      - 10 * (A6 p q * γ p q) + A6 p q * ∑ r ∈ range M, D p r q r) (by intros; /-> a✝¹ : p✝ < M;  a✝ : q✝ < M  ⊢ A6 p✝ q✝ * ((if p✝ = q✝ then 2 * (11 - ∑ r ∈ range M, γ r r) else 0) - (10 * γ p✝ q✝ - ∑ r ∈ range M, D p✝ r q✝ r)) = (if p✝ = q✝ then 2 * (11 - ∑ r ∈ range M, γ r r) else 0) * A6 p✝ q✝ - 10 * (A6 p✝ q✝ * γ p✝ q✝) + A6 p✝ q✝ * ∑ r ∈ range M, D p✝ r q✝ r -/ ring))
  --> e6 : 0 ≤ S2 M fun p q => (if p = q then 2 * (11 - ∑ r ∈ range M, γ r r) else 0) * A6 p q - 10 * (A6 p q * γ p q) + A6 p q * ∑ r ∈ range M, D p r q r
  have e2 := (p2.schur h.g2 fun p _ q _ => by rw [h.gs p q]; simp only [@eq_comm _ p q]).trans_eq
    (S2_congr (g := fun p q => (if p = q then 2 else 0) * A2 p q - A2 p q * γ p q) (by intros; /-> a✝¹ : p✝ < M;  a✝ : q✝ < M  ⊢ A2 p✝ q✝ * ((if p✝ = q✝ then 2 else 0) - γ p✝ q✝) = (if p✝ = q✝ then 2 else 0) * A2 p✝ q✝ - A2 p✝ q✝ * γ p✝ q✝ -/ ring))
  --> e2 : 0 ≤ S2 M fun p q => (if p = q then 2 else 0) * A2 p q - A2 p q * γ p q
  have e0 := (p1.schur h.g0 fun p _ q _ => h.gs p q).trans_eq
    (S2_congr (g := fun q s => F q s * γ q s - γ q s * (∑ p ∈ range M, Z1 p q p s)
      - 3 * (γ q s * ∑ p ∈ range M, Z3 p q p s)
      + γ q s * (S2 M fun a b => Z1 a b q s * g a b) + γ q s * (S2 M fun a b => Z1 q s a b * g a b)
      - 10 * (A5 q s * γ q s) + 10 * (A6 q s * γ q s) + A2 q s * γ q s
      + (if q = s then 2 * (∑ p ∈ range M, A6 p p) + 20 * a7 else 0) * γ q s) (by intros; /-> a✝¹ : p✝ < M;  a✝ : q✝ < M  ⊢ (long) -/ ring))
  --> e0 : 0 ≤ S2 M fun q s => ((F q s * γ q s - γ q s * ∑ p ∈ range M, Z1 p q p s - 3 * (γ q s * ∑ p ∈ range M, Z3 p q p s) + γ q s * S2 M fun a b => Z1 a b q s * g a b) + γ q s * S2 M fun a b => Z1 q s a b * g a b) - 10 * (A5 q s * γ q s) + 10 * (A6 q s * γ q s) + A2 q s * γ q s + (if q = s then 2 * ∑ p ∈ range M, A6 p p + 20 * a7 else 0) * γ q s
  simp only [S2_add, S2_sub, S2_mul, S2_diag] at e5 e6 e2 e0
  --> e5 : 0 ≤ (10 * S2 M fun p q => A5 p q * γ p q) - S2 M fun p q => A5 p q * ∑ r ∈ range M, D p r q r
  --> e6 : 0 ≤ (2 * (11 - ∑ r ∈ range M, γ r r) * ∑ p ∈ range M, A6 p p - 10 * S2 M fun p q => A6 p q * γ p q) + S2 M fun p q => A6 p q * ∑ r ∈ range M, D p r q r
  --> e2 : 0 ≤ 2 * ∑ p ∈ range M, A2 p p - S2 M fun p q => A2 p q * γ p q
  have e7 := mul_nonneg p7 h.b7
  --> e7 : 0 ≤ a7 * (110 - 20 * ∑ r ∈ range M, γ r r + ∑ p ∈ range M, ∑ r ∈ range M, D p r p r)
  linarith [r1 Z1, r1 Z3]

structure Blk (M : ℕ) (lab pos P1 P2 : ℕ → ℕ → ℕ) (sz : ℕ → ℕ) : Prop where
  a : ∀ p, p < M → ∀ q, q < M → lab p q < 4 ∧ pos p q < sz (lab p q) ∧ P1 (lab p q) (pos p q) = p ∧
    P2 (lab p q) (pos p q) = q
  b : ∀ l, l < 4 → ∀ i, i < sz l → P1 l i < M ∧ P2 l i < M ∧ lab (P1 l i) (P2 l i) = l ∧ pos (P1 l i) (P2 l i) = i

variable {lab pos P1 P2 : ℕ → ℕ → ℕ} {sz : ℕ → ℕ}
lemma Blk.sum (h : Blk M lab pos P1 P2 sz) {l : ℕ} (hl : l < 4) (f : ℕ → ℕ → ℝ) :
    ∑ i ∈ range (sz l), f (P1 l i) (P2 l i) = ∑ a ∈ PP M, if lab a.1 a.2 = l then f a.1 a.2 else 0 := by
  rw [← sum_filter]
  --> ⊢ ∑ i ∈ range (sz l), f (P1 l i) (P2 l i) = ∑ a ∈ PP M with lab a.1 a.2 = l, f a.1 a.2
  refine sum_nbij' (fun i => (P1 l i, P2 l i)) (fun a => pos a.1 a.2) ?_ ?_ ?_ ?_ fun _ _ => rfl
  --> ⊢ ∀ a ∈ range (sz l), (P1 l a, P2 l a) ∈ {a ∈ PP M | lab a.1 a.2 = l}
  · intro i hi
    --> i : ℕ;  hi : i ∈ range (sz l)  ⊢ (P1 l i, P2 l i) ∈ {a ∈ PP M | lab a.1 a.2 = l}
    have := h.b l hl i (mem_range.1 hi)
    --> this : P1 l i < M ∧ P2 l i < M ∧ lab (P1 l i) (P2 l i) = l ∧ pos (P1 l i) (P2 l i) = i
    exact mem_filter.2 ⟨mem_PP.2 ⟨this.1, this.2.1⟩, this.2.2.1⟩
  --> ⊢ ∀ a ∈ {a ∈ PP M | lab a.1 a.2 = l}, pos a.1 a.2 ∈ range (sz l)
  · intro a ha'
    --> a : ℕ × ℕ;  ha' : a ∈ {a ∈ PP M | lab a.1 a.2 = l}
    obtain ⟨ha, rfl⟩ := mem_filter.1 ha'
    --> ha : a ∈ PP M;  hl : lab a.1 a.2 < 4;  ha' : a ∈ {a_1 ∈ PP M | lab a_1.1 a_1.2 = lab a.1 a.2}
    --> ⊢ pos a.1 a.2 ∈ range (sz (lab a.1 a.2))
    exact mem_range.2 (h.a _ (mem_PP.1 ha).1 _ (mem_PP.1 ha).2).2.1
  --> ⊢ ∀ a ∈ range (sz l), pos (P1 l a, P2 l a).1 (P1 l a, P2 l a).2 = a
  · intro i hi
    --> i : ℕ;  hi : i ∈ range (sz l)  ⊢ pos (P1 l i, P2 l i).1 (P1 l i, P2 l i).2 = i
    exact (h.b l hl i (mem_range.1 hi)).2.2.2
  --> ⊢ ∀ a ∈ {a ∈ PP M | lab a.1 a.2 = l}, (P1 l (pos a.1 a.2), P2 l (pos a.1 a.2)) = a
  · intro a ha'
    --> a : ℕ × ℕ;  ha' : a ∈ {a ∈ PP M | lab a.1 a.2 = l}
    obtain ⟨ha, rfl⟩ := mem_filter.1 ha'
    --> ha : a ∈ PP M;  hl : lab a.1 a.2 < 4;  ha' : a ∈ {a_1 ∈ PP M | lab a_1.1 a_1.2 = lab a.1 a.2}
    --> ⊢ (P1 (lab a.1 a.2) (pos a.1 a.2), P2 (lab a.1 a.2) (pos a.1 a.2)) = a
    have := (h.a _ (mem_PP.1 ha).1 _ (mem_PP.1 ha).2).2.2
    --> this : P1 (lab a.1 a.2) (pos a.1 a.2) = a.1 ∧ P2 (lab a.1 a.2) (pos a.1 a.2) = a.2
    exact Prod.ext this.1 this.2

lemma card_PP (M : ℕ) : ((PP M).card : ℝ) = M * M := by simp [PP]

lemma Blk.psd (h : Blk M lab pos P1 P2 sz) {A : ℕ → ℕ → ℕ → ℕ → ℝ} {ε e : ℝ} (h0 : 0 ≤ ε) (he : e = M * M * ε)
    (off : ∀ p, p < M → ∀ q, q < M → ∀ r, r < M → ∀ s, s < M → lab p q = lab r s ∨ |A p q r s| ≤ ε)
    (on : ∀ l, l < 4 → Psd (range (sz l)) fun i j => A (P1 l i) (P2 l i) (P1 l j) (P2 l j) - if i = j then e else 0) :
    Psd2 M A := by
  have ha := fun a (ha : a ∈ PP M) => h.a _ (mem_PP.1 ha).1 _ (mem_PP.1 ha).2
  --> ha : ∀ a ∈ PP M, lab a.1 a.2 < 4 ∧ pos a.1 a.2 < sz (lab a.1 a.2) ∧ P1 (lab a.1 a.2) (pos a.1 a.2) = a.1 ∧ P2 (lab a.1 a.2) (pos a.1 a.2) = a.2
  have h1 := Psd.block (s := PP M) on (fun a => lab a.1 a.2) (fun a => pos a.1 a.2)
    fun a m => ⟨(ha a m).1, (ha a m).2.1⟩
  --> h1 : Psd (PP M) fun i j => if lab i.1 i.2 = lab j.1 j.2 then A (P1 (lab i.1 i.2) (pos i.1 i.2)) (P2 (lab i.1 i.2) (pos i.1 i.2)) (P1 (lab i.1 i.2) (pos j.1 j.2)) (P2 (lab i.1 i.2) (pos j.1 j.2)) - if pos i.1 i.2 = pos j.1 j.2 then e else 0 else 0
  have h2 := h1.eps (A := fun a b => A a.1 a.2 b.1 b.2 - if a = b then e else 0) (ε := ε) (by
    --> ⊢ ∀ i ∈ PP M, ∀ j ∈ PP M, |(A i.1 i.2 j.1 j.2 - if i = j then e else 0) - if lab i.1 i.2 = lab j.1 j.2 then A (P1 (lab i.1 i.2) (pos i.1 i.2)) (P2 (lab i.1 i.2) (pos i.1 i.2)) (P1 (lab i.1 i.2) (pos j.1 j.2)) (P2 (lab i.1 i.2) (pos j.1 j.2)) - if pos i.1 i.2 = pos j.1 j.2 then e else 0 else 0| ≤ ε
    intro a ma b mb
    --> a : ℕ × ℕ;  ma : a ∈ PP M;  b : ℕ × ℕ;  mb : b ∈ PP M
    --> ⊢ |(A a.1 a.2 b.1 b.2 - if a = b then e else 0) - if lab a.1 a.2 = lab b.1 b.2 then A (P1 (lab a.1 a.2) (pos a.1 a.2)) (P2 (lab a.1 a.2) (pos a.1 a.2)) (P1 (lab a.1 a.2) (pos b.1 b.2)) (P2 (lab a.1 a.2) (pos b.1 b.2)) - if pos a.1 a.2 = pos b.1 b.2 then e else 0 else 0| ≤ ε
    obtain ⟨-, -, a1, a2⟩ := ha a ma
    --> a1 : P1 (lab a.1 a.2) (pos a.1 a.2) = a.1;  a2 : P2 (lab a.1 a.2) (pos a.1 a.2) = a.2
    obtain ⟨-, -, b1, b2⟩ := ha b mb
    --> b1 : P1 (lab b.1 b.2) (pos b.1 b.2) = b.1;  b2 : P2 (lab b.1 b.2) (pos b.1 b.2) = b.2
    by_cases l : lab a.1 a.2 = lab b.1 b.2
    --> l : lab a.1 a.2 = lab b.1 b.2
    · rw [← l] at b1 b2
      --> b1 : P1 (lab a.1 a.2) (pos b.1 b.2) = b.1;  b2 : P2 (lab a.1 a.2) (pos b.1 b.2) = b.2
      have : pos a.1 a.2 = pos b.1 b.2 ↔ a = b := ⟨fun e => Prod.ext (by rw [e] at a1; /-> he : e✝ = ↑M * ↑M * ε;  on : ∀ l < 4, Psd (range (sz l)) fun i j => A (P1 l i) (P2 l i) (P1 l j) (P2 l j) - if i = j then e✝ else 0;  h1 : Psd (PP M) fun i j => if lab i.1 i.2 = lab j.1 j.2 then … - if pos i.1 i.2 = pos j.1 j.2 then e✝ else 0 else 0;  a1 : P1 (lab a.1 a.2) (pos b.1 b.2) = a.1;  e : pos a.1 a.2 = pos b.1 b.2  ⊢ a.1 = b.1 -/ exact a1.symm.trans b1)
        (by rw [e] at a2; exact a2.symm.trans b2), fun e => by rw [e]⟩
      simp only [if_pos l, a1, a2, b1, b2, this, sub_self, abs_zero, h0]
    --> l : ¬lab a.1 a.2 = lab b.1 b.2
    · have : a ≠ b := fun e => l (by rw [e])
      simp only [if_neg l, if_neg this, sub_zero]
      --> ⊢ |A a.1 a.2 b.1 b.2| ≤ ε
      exact (off _ (mem_PP.1 ma).1 _ (mem_PP.1 ma).2 _ (mem_PP.1 mb).1 _ (mem_PP.1 mb).2).resolve_left l)
  --> h2 : Psd (PP M) fun i j => (A i.1 i.2 j.1 j.2 - if i = j then e else 0) + if i = j then ↑(#(PP M)) * ε else 0
  refine h2.congr fun a _ b _ => ?_
  --> a : ℕ × ℕ;  x✝¹ : a ∈ PP M;  b : ℕ × ℕ;  x✝ : b ∈ PP M
  --> ⊢ A a.1 a.2 b.1 b.2 = (A a.1 a.2 b.1 b.2 - if a = b then e else 0) + if a = b then ↑(#(PP M)) * ε else 0
  rw [card_PP, ← he]; /-> ⊢ A a.1 a.2 b.1 b.2 = (A a.1 a.2 b.1 b.2 - if a = b then e else 0) + if a = b then e else 0 -/ ring
end SdpCert

def TB (v : Space × Space → ℝ) (M nT : ℕ) (φ d r : ℕ → NS Space) (Y : ℕ → ℕ → ℕ → ℝ)
    (R : ℕ → ℕ → ℕ → ℕ → ℝ) : Prop := ∀ Ψ : NS (Space × Space),
  S4 M (fun p q r s => R p q r s * (ip (tp (φ p) (φ q)) Ψ * ip (tp (φ r) (φ s)) Ψ))
    + ∑ b ∈ range nT, S2 M (fun p q => Y b p q * (ip (tp (φ p) (φ q)) Ψ * ip (tp (d b) (r b)) Ψ
      + ip (tp (φ p) (φ q)) Ψ * ip (tp (r b) (d b)) Ψ)) ≤ ∫ z, ev Ψ z ^ 2 * v z

section Tails
variable {N up M nT : ℕ} {φ d r : ℕ → NS Space} {Ψ : NS (XX N)} {i j k : Fin N} {A : ℕ → ℕ → ℝ}
def yv (M : ℕ) (φ : ℕ → NS Space) (Ψ : NS (XX N)) (i j : Fin N) (A : ℕ → ℕ → ℝ) : NS (XX N) :=
  ∑ p ∈ range M, ∑ q ∈ range M, A p q • cc Ψ i j (φ p) (φ q)
lemma ip_yv (χ) : ip (yv M φ Ψ i j A) χ = S2 M fun p q => A p q * ip (cc Ψ i j (φ p) (φ q)) χ := by
  simp only [yv, S2, map_sum, map_smul, LinearMap.sum_apply, LinearMap.smul_apply, smul_eq_mul]
lemma cc_minus (h : i ≠ j) (a : sw i j Ψ = -Ψ) (f g) : cc Ψ i j f g = -cc Ψ i j g f := by
  have := eo_anti h oo g oo f Ψ
  --> this : (eo i oo g) ((eo j oo f) ((sw i j) Ψ)) = (eo i oo f) ((eo j oo g) Ψ)
  rw [a, map_neg, map_neg] at this
  --> this : -(eo i oo g) ((eo j oo f) Ψ) = (eo i oo f) ((eo j oo g) Ψ)
  exact this.symm
lemma yv_swap (h : i ≠ j) (sy : ∀ p q, A p q = A q p) : yv M φ Ψ i j A = yv M φ Ψ j i A := by
  unfold yv
  --> ⊢ ∑ p ∈ range M, ∑ q ∈ range M, A p q • cc Ψ i j (φ p) (φ q) = ∑ p ∈ range M, ∑ q ∈ range M, A p q • cc Ψ j i (φ p) (φ q)
  rw [sum_comm]
  --> ⊢ ∑ y ∈ range M, ∑ x ∈ range M, A x y • cc Ψ i j (φ x) (φ y) = …
  exact sum_congr rfl fun p _ => sum_congr rfl fun q _ => by rw [cc_swap h, sy]
lemma yv_zero (h : i ≠ j) (a : sw i j Ψ = -Ψ) (sy : ∀ p q, A p q = A q p) : yv M φ Ψ i j A = 0 := by
  apply self_neg_zero
  --> ⊢ -yv M φ Ψ i j A = yv M φ Ψ i j A
  unfold yv
  --> ⊢ -∑ p ∈ range M, ∑ q ∈ range M, A p q • cc Ψ i j (φ p) (φ q) = ∑ p ∈ range M, ∑ q ∈ range M, A p q • cc Ψ i j (φ p) (φ q)
  simp only [← sum_neg_distrib]
  --> ⊢ ∑ x ∈ range M, ∑ x_1 ∈ range M, -(A x x_1 • cc Ψ i j (φ x) (φ x_1)) = …
  rw [sum_comm]
  --> ⊢ ∑ y ∈ range M, ∑ x ∈ range M, -(A x y • cc Ψ i j (φ x) (φ y)) = …
  exact sum_congr rfl fun p _ => sum_congr rfl fun q _ => by rw [cc_minus h a (φ p), sy, smul_neg]
lemma yv_fix : eo i oo oo (yv M φ Ψ i j A) = yv M φ Ψ i j A := by
  simp only [yv, map_sum, map_smul, cc, eo_eo, ip_oo, one_smul]
lemma yv_cross (hj : j ≠ i) (hk : k ≠ i) (h : j ≠ k) (a : sw j k Ψ = -Ψ) (f) :
    eo j oo f (yv M φ Ψ i k A) = -eo k oo f (yv M φ Ψ i j A) := by
  simp only [yv, map_sum, map_smul, ← sum_neg_distrib]
  --> ⊢ ∑ x ∈ range M, ∑ x_1 ∈ range M, A x x_1 • (eo j oo f) (cc Ψ i k (φ x) (φ x_1)) = ∑ x ∈ range M, ∑ x_1 ∈ range M, -(A x x_1 • (eo k oo f) (cc Ψ i j (φ x) (φ x_1)))
  refine sum_congr rfl fun p _ => sum_congr rfl fun q _ => ?_
  --> p : ℕ;  x✝¹ : p ∈ range M;  q : ℕ;  x✝ : q ∈ range M
  --> ⊢ A p q • (eo j oo f) (cc Ψ i k (φ p) (φ q)) = -(A p q • (eo k oo f) (cc Ψ i j (φ p) (φ q)))
  have := cc_minus h a f (φ q)
  --> this : cc Ψ j k f (φ q) = -cc Ψ j k (φ q) f
  simp only [cc] at this ⊢
  --> this : (eo j oo f) ((eo k oo (φ q)) Ψ) = -(eo j oo (φ q)) ((eo k oo f) Ψ)
  --> ⊢ A p q • (eo j oo f) ((eo i oo (φ p)) ((eo k oo (φ q)) Ψ)) = -(A p q • (eo k oo f) ((eo i oo (φ p)) ((eo j oo (φ q)) Ψ)))
  rw [eo_comm hj, this, eo_comm hk, eo_comm h, map_neg, smul_neg]

lemma tail_cost {Gt : ℕ → ℕ → ℝ} {Y : ℕ → ℕ → ℕ → ℝ} (pau : Pau up univ Ψ) (pG : Psd (range nT) Gt)
    (sy : ∀ b p q, Y b p q = Y b q p) (hG : ∀ a b, Gt a b = 0 ∨ Y a = Y b) (hj : j ≠ i) (hk : k ≠ i) :
    S2 nT (fun a b => Gt a b * ip (eo j (r a) oo (yv M φ Ψ i j (Y a))) (eo k (r b) oo (yv M φ Ψ i k (Y b))))
      ≤ if j = k then S2 nT (fun a b => Gt a b * (ip (r a) (r b) * ip (yv M φ Ψ i j (Y a)) (yv M φ Ψ i j (Y b))))
        else 0 := by
  split_ifs with h
  --> h : j = k
  --> ⊢ (S2 nT fun a b => Gt a b * (ip ((eo j (r a) oo) (yv M φ Ψ i j (Y a)))) ((eo k (r b) oo) (yv M φ Ψ i k (Y b)))) ≤ S2 nT fun a b => Gt a b * ((ip (r a)) (r b) * (ip (yv M φ Ψ i j (Y a))) (yv M φ Ψ i j (Y b)))
  · subst h
    --> hk : j ≠ i  ⊢ (S2 nT fun a b => Gt a b * … ((eo j (r b) oo) (yv M φ Ψ i j (Y b)))) ≤ …
    refine (S2_congr fun a _ b _ => ?_).le
    --> a : ℕ;  x✝¹ : a < nT;  b : ℕ;  x✝ : b < nT
    --> ⊢ Gt a b * (ip ((eo j (r a) oo) (yv M φ Ψ i j (Y a)))) ((eo j (r b) oo) (yv M φ Ψ i j (Y b))) = Gt a b * ((ip (r a)) (r b) * (ip (yv M φ Ψ i j (Y a))) (yv M φ Ψ i j (Y b)))
    rw [ip_eo, yv_swap hj.symm (sy b), yv_fix]
  --> h : ¬j = k
  --> ⊢ (S2 nT fun a b => Gt a b * (ip ((eo j (r a) oo) (yv M φ Ψ i j (Y a)))) ((eo k (r b) oo) (yv M φ Ψ i k (Y b)))) ≤ 0
  by_cases s1 : (i.val < up ↔ j.val < up)
  --> s1 : ↑i < up ↔ ↑j < up
  · simp [S2, yv_zero hj.symm (pau i (mem_univ _) j (mem_univ _) hj.symm s1) (sy _)]
  --> s1 : ¬(↑i < up ↔ ↑j < up)
  by_cases s2 : (i.val < up ↔ k.val < up)
  --> s2 : ↑i < up ↔ ↑k < up
  · simp [S2, yv_zero hk.symm (pau i (mem_univ _) k (mem_univ _) hk.symm s2) (sy _)]
  --> s2 : ¬(↑i < up ↔ ↑k < up)
  have an := pau j (mem_univ _) k (mem_univ _) h (by tauto)
  --> an : (sw j k) Ψ = -Ψ
  have e := pG.schur (Psd.gram ip ip_nonneg fun a => eo k oo (r a) (yv M φ Ψ i j (Y a))) fun _ _ _ _ => ip_comm _ _
  --> e : 0 ≤ ∑ i_1 ∈ range nT, ∑ j_1 ∈ range nT, Gt i_1 j_1 * (ip ((eo k oo (r i_1)) (yv M φ Ψ i j (Y i_1)))) ((eo k oo (r j_1)) (yv M φ Ψ i j (Y j_1)))
  refine le_trans (le_of_eq ?_) (neg_nonpos.2 e)
  --> ⊢ … = -∑ i_1 ∈ range nT, ∑ j_1 ∈ range nT, Gt i_1 j_1 * (ip ((eo k oo (r i_1)) (yv M φ Ψ i j (Y i_1)))) ((eo k oo (r j_1)) (yv M φ Ψ i j (Y j_1)))
  simp only [← sum_neg_distrib]
  --> ⊢ … = ∑ x ∈ range nT, ∑ x_1 ∈ range nT, -(Gt x x_1 * (ip ((eo k oo (r x)) (yv M φ Ψ i j (Y x)))) ((eo k oo (r x_1)) (yv M φ Ψ i j (Y x_1))))
  refine S2_congr fun a _ b _ => ?_
  --> a : ℕ;  x✝¹ : a < nT;  b : ℕ;  x✝ : b < nT
  --> ⊢ … = -(Gt a b * (ip ((eo k oo (r a)) (yv M φ Ψ i j (Y a)))) ((eo k oo (r b)) (yv M φ Ψ i j (Y b))))
  rcases hG a b with g | g
  --> g : Gt a b = 0
  · simp [g]
  --> g : Y a = Y b
  rw [eo_adj, eo_comm h, ← eo_adj, yv_cross hj hk h an, g, map_neg, ip_comm, mul_neg]

theorem tails {τ κ W F Gt v R} {Y : ℕ → ℕ → ℕ → ℝ} (ob : OB τ κ W M nT φ d F Gt) (tb : TB v M nT φ d r Y R)
    (vc : Continuous v) (vb : ∃ C, ∀ z, |v z| ≤ C)
    (sy : ∀ b p q, Y b p q = Y b q p) (hG : ∀ a b, Gt a b = 0 ∨ Y a = Y b)
    (ψ : SS (XX N)) (pau : Pau up univ (toN ψ)) :
    S2 M (fun p q => F p q * gam φ univ (toN ψ) p q) + S4 M (fun p q u s => (R p q u s / 2
      - S2 nT (fun a b => Gt a b * ip (r a) (r b) * (Y a p q * Y b u s)) / 4) * DD φ (toN ψ) p q u s)
    ≤ ∑ i, (τ * kinI i ψ + κ * ip (toN ψ) (toN ψ) - ∫ x, ev (toN ψ) x ^ 2 * ev W (x i))
      + OD (fun i j => ∫ x, ev (toN ψ) x ^ 2 * v (x i, x j)) / 2 := by
  have lf := fun i => ob.lift i ψ
  --> lf : ∀ (i : Fin N) (Y : ℕ → ↥(NS (XX N))), ∑ p ∈ range M, ∑ q ∈ range M, F p q * (ip (toN ψ)) ((eo i (φ p) (φ q)) (toN ψ)) + 2 * ∑ b ∈ range nT, (ip (Y b)) ((eo i oo (d b)) (toN ψ)) ≤ (τ * kinI i ψ + κ * (ip (toN ψ)) (toN ψ) - ∫ (x : XX N), ev (toN ψ) x ^ 2 * ev W (x i)) + ∑ a ∈ range nT, ∑ b ∈ range nT, Gt a b * (ip (Y a)) ((eo i oo oo) (Y b))
  generalize toN ψ = Ψ at *
  --> Ψ : ↥(NS (XX N));  pau : Pau up univ Ψ
  --> lf : ∀ (i : Fin N) (Y : ℕ → ↥(NS (XX N))), ∑ p ∈ range M, ∑ q ∈ range M, F p q * (ip Ψ) ((eo i (φ p) (φ q)) Ψ) + 2 * ∑ b ∈ range nT, (ip (Y b)) ((eo i oo (d b)) Ψ) ≤ (τ * kinI i ψ + κ * (ip Ψ) Ψ - ∫ (x : XX N), ev Ψ x ^ 2 * ev W (x i)) + …
  --> ⊢ ((S2 M fun p q => F p q * gam φ univ Ψ p q) + S4 M fun p q u s => … * DD φ Ψ p q u s) ≤ ∑ i, (τ * kinI i ψ + κ * (ip Ψ) Ψ - ∫ (x : XX N), ev Ψ x ^ 2 * ev W (x i)) + (OD fun i j => ∫ (x : XX N), ev Ψ x ^ 2 * v (x i, x j)) / 2
  have pG : Psd (range nT) Gt := fun y => by simpa [qf] using ob 0 y
  let t : Fin N → Fin N → ℝ := fun i j => ∑ b ∈ range nT, ip (yv M φ Ψ i j (Y b)) (cc Ψ i j (d b) (r b))
  let c : Fin N → Fin N → ℝ := fun i j =>
    S2 nT (fun a b => Gt a b * (ip (r a) (r b) * ip (yv M φ Ψ i j (Y a)) (yv M φ Ψ i j (Y b))))
  have two : ∀ i j, i ≠ j → S4 M (fun p q r s => R p q r s * ip (cc Ψ i j (φ p) (φ q)) (cc Ψ i j (φ r) (φ s)))
      + (t i j + t j i) ≤ ∫ x, ev Ψ x ^ 2 * v (x i, x j) := by
    intro i j h
    --> i j : Fin N;  h : i ≠ j
    obtain ⟨C, hC⟩ := vb
    --> C : ℝ;  hC : ∀ (z : Space × Space), |v z| ≤ C
    have n : Nice fun x : XX N => ev Ψ x ^ 2 * v (x i, x j) :=
      Nice.mul (by fun_prop) (Tame.of_bdd (by fun_prop) C fun _ => hC _)
    have a1 := Av.sum (range M) fun p _ => Av.sum (range M) fun q _ => Av.sum (range M) fun u _ =>
      Av.sum (range M) fun s _ => (av2_eo h (φ p) (φ q) (φ u) (φ s) Ψ).mul (R p q u s)
    --> a1 : Av (fun x => ev oo (x i) * ev oo (x j)) (fun x => ∑ i_1 ∈ range M, ∑ i_2 ∈ range M, ∑ i_3 ∈ range M, ∑ i_4 ∈ range M, R i_1 i_2 i_3 i_4 * ((ip ((tp (φ i_1)) (φ i_2))) (sl2 h x Ψ) * (ip ((tp (φ i_3)) (φ i_4))) (sl2 h x Ψ))) (∑ i_1 ∈ range M, ∑ i_2 ∈ range M, ∑ i_3 ∈ range M, ∑ i_4 ∈ range M, R i_1 i_2 i_3 i_4 * (ip ((eo i oo (φ i_1)) ((eo j oo (φ i_2)) Ψ))) ((eo i oo (φ i_3)) ((eo j oo (φ i_4)) Ψ)))
    have a2 := Av.sum (range nT) fun b _ => Av.sum (range M) fun p _ => Av.sum (range M) fun q _ =>
      ((av2_eo h (φ p) (φ q) (d b) (r b) Ψ).add (av2_eo h (φ p) (φ q) (r b) (d b) Ψ)).mul (Y b p q)
    have := (a1.add a2).le (av2_int h (mkN _ n)) fun x => (tb (sl2 h x Ψ)).trans_eq (by simp [h])
    refine le_trans (le_of_eq ?_) this
    congr 1
    --> ⊢ t i j + t j i = ∑ i_1 ∈ range nT, ∑ i_2 ∈ range M, ∑ i_3 ∈ range M, Y i_1 i_2 i_3 * ((ip ((eo i oo (φ i_2)) ((eo j oo (φ i_3)) Ψ))) ((eo i oo (d i_1)) ((eo j oo (r i_1)) Ψ)) + (ip ((eo i oo (φ i_2)) ((eo j oo (φ i_3)) Ψ))) ((eo i oo (r i_1)) ((eo j oo (d i_1)) Ψ)))
    simp only [t, ← sum_add_distrib]
    --> ⊢ ∑ x ∈ range nT, ((ip (yv M φ Ψ i j (Y x))) (cc Ψ i j (d x) (r x)) + (ip (yv M φ Ψ j i (Y x))) (cc Ψ j i (d x) (r x))) = …
    refine sum_congr rfl fun b _ => ?_
    --> b : ℕ;  x✝ : b ∈ range nT
    --> ⊢ (ip (yv M φ Ψ i j (Y b))) (cc Ψ i j (d b) (r b)) + (ip (yv M φ Ψ j i (Y b))) (cc Ψ j i (d b) (r b)) = ∑ i_1 ∈ range M, ∑ i_2 ∈ range M, Y b i_1 i_2 * ((ip ((eo i oo (φ i_1)) ((eo j oo (φ i_2)) Ψ))) ((eo i oo (d b)) ((eo j oo (r b)) Ψ)) + (ip ((eo i oo (φ i_1)) ((eo j oo (φ i_2)) Ψ))) ((eo i oo (r b)) ((eo j oo (d b)) Ψ)))
    rw [yv_swap h.symm (sy b), cc_swap h.symm, ← map_add, ip_yv]
    --> ⊢ (S2 M fun p q => Y b p q * (ip (cc Ψ i j (φ p) (φ q))) (cc Ψ i j (d b) (r b) + cc Ψ i j (r b) (d b))) = …
    simp only [map_add]; /-> ⊢ (S2 M fun p q => Y b p q * ((ip (cc Ψ i j (φ p) (φ q))) (cc Ψ i j (d b) (r b)) + (ip (cc Ψ i j (φ p) (φ q))) (cc Ψ i j (r b) (d b)))) = … -/ rfl
  have one : ∀ i, S2 M (fun p q => F p q * ip Ψ (eo i (φ p) (φ q) Ψ)) - ∑ j ∈ univ.erase i, t i j
      - 1 / 4 * ∑ j ∈ univ.erase i, c i j ≤ τ * kinI i ψ + κ * ip Ψ Ψ - ∫ x, ev Ψ x ^ 2 * ev W (x i) := by
    intro i
    --> i : Fin N
    let U : ℕ → NS (XX N) := fun b => ∑ j ∈ univ.erase i, eo j (r b) oo (yv M φ Ψ i j (Y b))
    have fx : ∀ b, eo i oo oo (U b) = U b := fun b => by
      --> b : ℕ  ⊢ (eo i oo oo) (U b) = U b
      simp only [U, map_sum]
      --> ⊢ ∑ x ∈ univ.erase i, (eo i oo oo) ((eo x (r b) oo) (yv M φ Ψ i x (Y b))) = ∑ j ∈ univ.erase i, (eo j (r b) oo) (yv M φ Ψ i j (Y b))
      exact sum_congr rfl fun j hj => by rw [eo_comm (ne_of_mem_erase hj).symm, yv_fix]
    have e1 : ∑ b ∈ range nT, ip (U b) (eo i oo (d b) Ψ) = ∑ j ∈ univ.erase i, t i j := by
      simp only [U, map_sum, LinearMap.sum_apply]
      --> ⊢ ∑ x ∈ range nT, ∑ d_1 ∈ univ.erase i, (ip ((eo d_1 (r x) oo) (yv M φ Ψ i d_1 (Y x)))) ((eo i oo (d x)) Ψ) = ∑ j ∈ univ.erase i, t i j
      rw [sum_comm]
      --> ⊢ ∑ y ∈ univ.erase i, ∑ x ∈ range nT, (ip ((eo y (r x) oo) (yv M φ Ψ i y (Y x)))) ((eo i oo (d x)) Ψ) = ∑ j ∈ univ.erase i, t i j
      exact sum_congr rfl fun j hj => sum_congr rfl fun b _ => by rw [eo_adj, eo_comm (ne_of_mem_erase hj)]; /-> j : Fin N;  hj : j ∈ univ.erase i;  b : ℕ;  x✝ : b ∈ range nT  ⊢ (ip (yv M φ Ψ i j (Y b))) ((eo i oo (d b)) ((eo j oo (r b)) Ψ)) = (ip (yv M φ Ψ i j (Y b))) (cc Ψ i j (d b) (r b)) -/ rfl
    have e2 : S2 nT (fun a b => Gt a b * ip (U a) (U b)) ≤ ∑ j ∈ univ.erase i, c i j := by
      rw [S2_eq]
      --> ⊢ ∑ a ∈ PP nT, Gt a.1 a.2 * (ip (U a.1)) (U a.2) ≤ ∑ j ∈ univ.erase i, c i j
      simp only [U, LinearMap.map_sum₂, mul_sum]
      --> ⊢ ∑ x ∈ PP nT, ∑ i_1 ∈ univ.erase i, Gt x.1 x.2 * (ip ((eo i_1 (r x.1) oo) (yv M φ Ψ i i_1 (Y x.1)))) (∑ j ∈ univ.erase i, (eo j (r x.2) oo) (yv M φ Ψ i j (Y x.2))) ≤ ∑ j ∈ univ.erase i, c i j
      rw [sum_comm]
      --> ⊢ ∑ y ∈ univ.erase i, ∑ x ∈ PP nT, Gt x.1 x.2 * (ip ((eo y (r x.1) oo) (yv M φ Ψ i y (Y x.1)))) … ≤ ∑ j ∈ univ.erase i, c i j
      refine sum_le_sum fun j hj => ?_
      --> j : Fin N;  hj : j ∈ univ.erase i
      --> ⊢ ∑ x ∈ PP nT, Gt x.1 x.2 * (ip ((eo j (r x.1) oo) (yv M φ Ψ i j (Y x.1)))) … ≤ c i j
      simp only [map_sum, mul_sum]
      --> ⊢ ∑ x ∈ PP nT, ∑ i_1 ∈ univ.erase i, Gt x.1 x.2 * … ((eo i_1 (r x.2) oo) (yv M φ Ψ i i_1 (Y x.2))) ≤ c i j
      rw [sum_comm]
      --> ⊢ ∑ y ∈ univ.erase i, ∑ x ∈ PP nT, Gt x.1 x.2 * … ((eo y (r x.2) oo) (yv M φ Ψ i y (Y x.2))) ≤ c i j
      refine (sum_le_sum fun k hk => (S2_eq _ _).symm.trans_le
        (tail_cost (r := r) (M := M) (φ := φ) pau pG sy hG (ne_of_mem_erase hj) (ne_of_mem_erase hk))).trans ?_
      --> ⊢ (∑ i_1 ∈ univ.erase i, if j = i_1 then S2 nT fun a b => Gt a b * ((ip (r a)) (r b) * (ip (yv M φ Ψ i j (Y a))) (yv M φ Ψ i j (Y b))) else 0) ≤ c i j
      rw [sum_ite_eq, if_pos hj]
    have := lf i fun b => (-1 / 2 : ℝ) • U b
    --> this : ∑ p ∈ range M, ∑ q ∈ range M, F p q * (ip Ψ) ((eo i (φ p) (φ q)) Ψ) + 2 * ∑ b ∈ range nT, (ip ((-1 / 2) • U b)) ((eo i oo (d b)) Ψ) ≤ (τ * kinI i ψ + κ * (ip Ψ) Ψ - ∫ (x : XX N), ev Ψ x ^ 2 * ev W (x i)) + ∑ a ∈ range nT, ∑ b ∈ range nT, Gt a b * (ip ((-1 / 2) • U a)) ((eo i oo oo) ((-1 / 2) • U b))
    clear_value U
    simp only [map_smul, LinearMap.smul_apply, smul_eq_mul, fx, mul_left_comm (Gt _ _), ← mul_sum] at this
    --> this : … + 2 * (-1 / 2 * ∑ i_1 ∈ range nT, (ip (U i_1)) ((eo i oo (d i_1)) Ψ)) ≤ … + -1 / 2 * (-1 / 2 * ∑ i ∈ range nT, ∑ i_1 ∈ range nT, Gt i i_1 * (ip (U i)) (U i_1))
    unfold S2 at e2 ⊢
    --> e2 : ∑ p ∈ range nT, ∑ q ∈ range nT, (fun a b => Gt a b * (ip (U a)) (U b)) p q ≤ ∑ j ∈ univ.erase i, c i j
    --> ⊢ ∑ p ∈ range M, ∑ q ∈ range M, (fun p q => …) p q - ∑ j ∈ univ.erase i, t i j - 1 / 4 * ∑ j ∈ univ.erase i, c i j ≤ …
    linarith
  have dd : ∀ R : ℕ → ℕ → ℕ → ℕ → ℝ, OD (fun i j => S4 M fun p q r s => R p q r s *
      ip (cc Ψ i j (φ p) (φ q)) (cc Ψ i j (φ r) (φ s))) = S4 M fun p q r s => R p q r s * DD φ Ψ p q r s := by
    intro R; /-> tb : TB v M nT φ d r Y R✝;  two : ∀ (i j : Fin N), i ≠ j → (S4 M fun p q r s => R✝ p q r s * …) + (t i j + t j i) ≤ … -/ simp only [S4, OD_sum, OD_mul, DD]
  have hc : OD c = S4 M fun p q u s => S2 nT (fun a b => Gt a b * ip (r a) (r b) * (Y a p q * Y b u s))
      * DD φ Ψ p q u s := by
    rw [← dd]
    --> ⊢ OD c = OD fun i j => S4 M fun p q r_1 s => (S2 nT fun a b => Gt a b * (ip (r a)) (r b) * (Y a p q * Y b r_1 s)) * (ip (cc Ψ i j (φ p) (φ q))) (cc Ψ i j (φ r_1) (φ s))
    refine OD_congr fun i j _ => ?_
    --> i j : Fin N;  x✝ : i ≠ j
    --> ⊢ c i j = S4 M fun p q r_1 s => (S2 nT fun a b => Gt a b * (ip (r a)) (r b) * (Y a p q * Y b r_1 s)) * (ip (cc Ψ i j (φ p) (φ q))) (cc Ψ i j (φ r_1) (φ s))
    simp only [c, ip_yv, S2_eq, S4_eq, mul_sum, sum_mul]
    --> ⊢ ∑ a ∈ PP nT, ∑ i_1 ∈ PP M, Gt a.1 a.2 * ((ip (r a.1)) (r a.2) * (Y a.1 i_1.1 i_1.2 * (ip (cc Ψ i j (φ i_1.1) (φ i_1.2))) (yv M φ Ψ i j (Y a.2)))) = ∑ a ∈ PP M, ∑ b ∈ PP M, ∑ i_1 ∈ PP nT, Gt i_1.1 i_1.2 * (ip (r i_1.1)) (r i_1.2) * (Y i_1.1 a.1 a.2 * Y i_1.2 b.1 b.2) * (ip (cc Ψ i j (φ a.1) (φ a.2))) (cc Ψ i j (φ b.1) (φ b.2))
    rw [sum_comm]
    --> ⊢ ∑ y ∈ PP M, ∑ x ∈ PP nT, Gt x.1 x.2 * ((ip (r x.1)) (r x.2) * (Y x.1 y.1 y.2 * (ip (cc Ψ i j (φ y.1) (φ y.2))) (yv M φ Ψ i j (Y x.2)))) = …
    refine sum_congr rfl fun a _ => ?_
    --> a : ℕ × ℕ;  x✝ : a ∈ PP M
    --> ⊢ ∑ x ∈ PP nT, Gt x.1 x.2 * ((ip (r x.1)) (r x.2) * (Y x.1 a.1 a.2 * (ip (cc Ψ i j (φ a.1) (φ a.2))) (yv M φ Ψ i j (Y x.2)))) = …
    rw [sum_comm]
    --> ⊢ … = ∑ y ∈ PP nT, ∑ x ∈ PP M, Gt y.1 y.2 * (ip (r y.1)) (r y.2) * (Y y.1 a.1 a.2 * Y y.2 x.1 x.2) * (ip (cc Ψ i j (φ a.1) (φ a.2))) (cc Ψ i j (φ x.1) (φ x.2))
    refine sum_congr rfl fun b _ => ?_
    --> b : ℕ × ℕ;  x✝ : b ∈ PP nT
    --> ⊢ Gt b.1 b.2 * ((ip (r b.1)) (r b.2) * (Y b.1 a.1 a.2 * (ip (cc Ψ i j (φ a.1) (φ a.2))) (yv M φ Ψ i j (Y b.2)))) = ∑ x ∈ PP M, Gt b.1 b.2 * (ip (r b.1)) (r b.2) * (Y b.1 a.1 a.2 * Y b.2 x.1 x.2) * …
    rw [ip_comm _ (yv ..), ip_yv, S2_eq]
    --> ⊢ Gt b.1 b.2 * ((ip (r b.1)) (r b.2) * (Y b.1 a.1 a.2 * ∑ a_1 ∈ PP M, Y b.2 a_1.1 a_1.2 * (ip (cc Ψ i j (φ a_1.1) (φ a_1.2))) (cc Ψ i j (φ a.1) (φ a.2)))) = …
    simp only [mul_sum]
    --> ⊢ ∑ i_1 ∈ PP M, Gt b.1 b.2 * ((ip (r b.1)) (r b.2) * (Y b.1 a.1 a.2 * (Y b.2 i_1.1 i_1.2 * (ip (cc Ψ i j (φ i_1.1) (φ i_1.2))) (cc Ψ i j (φ a.1) (φ a.2))))) = …
    exact sum_congr rfl fun e _ => by rw [ip_comm (cc ..)]; /-> e : ℕ × ℕ;  x✝ : e ∈ PP M  ⊢ Gt b.1 b.2 * ((ip (r b.1)) (r b.2) * (Y b.1 a.1 a.2 * (Y b.2 e.1 e.2 * (ip (cc Ψ i j (φ a.1) (φ a.2))) (cc Ψ i j (φ e.1) (φ e.2))))) = Gt b.1 b.2 * (ip (r b.1)) (r b.2) * (Y b.1 a.1 a.2 * Y b.2 e.1 e.2) * (ip (cc Ψ i j (φ a.1) (φ a.2))) (cc Ψ i j (φ e.1) (φ e.2)) -/ ring
  have h2 := OD_le two
  --> h2 : (OD fun i j => (S4 M fun p q r s => R p q r s * (ip (cc Ψ i j (φ p) (φ q))) (cc Ψ i j (φ r) (φ s))) + (t i j + t j i)) ≤ OD fun i j => ∫ (x : XX N), ev Ψ x ^ 2 * v (x i, x j)
  rw [OD_add, OD_add, dd, ← OD_swap t] at h2
  --> h2 : (S4 M fun p q r s => R p q r s * DD φ Ψ p q r s) + (OD t + OD t) ≤ …
  have h1 := sum_le_sum fun i (_ : i ∈ univ) => one i
  --> h1 : ∑ i, ((S2 M fun p q => F p q * (ip Ψ) ((eo i (φ p) (φ q)) Ψ)) - ∑ j ∈ univ.erase i, t i j - 1 / 4 * ∑ j ∈ univ.erase i, c i j) ≤ ∑ i, (τ * kinI i ψ + κ * (ip Ψ) Ψ - ∫ (x : XX N), ev Ψ x ^ 2 * ev W (x i))
  rw [sum_sub_distrib, sum_sub_distrib, ← mul_sum] at h1
  --> h1 : (∑ x, S2 M fun p q => F p q * (ip Ψ) ((eo x (φ p) (φ q)) Ψ)) - ∑ x, ∑ j ∈ univ.erase x, t x j - 1 / 4 * ∑ i, ∑ j ∈ univ.erase i, c i j ≤ …
  have h3 : ∑ i, S2 M (fun p q => F p q * ip Ψ (eo i (φ p) (φ q) Ψ)) = S2 M fun p q => F p q * gam φ univ Ψ p q := by
    simp only [S2_eq, gam, mul_sum]; /-> ⊢ ∑ x, ∑ a ∈ PP M, F a.1 a.2 * (ip Ψ) ((eo x (φ a.1) (φ a.2)) Ψ) = ∑ a ∈ PP M, ∑ i, F a.1 a.2 * (ip Ψ) ((eo i (φ a.1) (φ a.2)) Ψ) -/ exact sum_comm
  have h4 : ∀ a b c : ℝ, (a / 2 - b / 4) * c = 1 / 2 * (a * c) - 1 / 4 * (b * c) := by intros; /-> ⊢ (a✝ / 2 - b✝ / 4) * c✝ = 1 / 2 * (a✝ * c✝) - 1 / 4 * (b✝ * c✝) -/ ring
  simp only [h4, S4_minus, S4_times]
  --> ⊢ … + ((1 / 2 * S4 M fun p q r s => R p q r s * DD φ Ψ p q r s) - 1 / 4 * S4 M fun p q r_1 s => (S2 nT fun a b => Gt a b * (ip (r a)) (r b) * (Y a p q * Y b r_1 s)) * DD φ Ψ p q r_1 s) ≤ …
  change _ - OD t - 1 / 4 * OD c ≤ _ at h1
  --> h1 : … - OD t - 1 / 4 * OD c ≤ …
  linarith
end Tails
end

noncomputable section
open MeasureTheory Real Finset

def HasI (F : Space × Space → ℝ) (r : ℝ) : Prop := Integrable F ∧ ∫ z, F z = r

lemma HasI.sum {ι : Type} {I : Finset ι} {F : ι → Space × Space → ℝ} {r : ι → ℝ} {G : Space × Space → ℝ}
    (c : ι → ℝ) (h : ∀ i ∈ I, HasI (F i) (r i)) (e : ∀ z, G z = ∑ i ∈ I, c i * F i z) :
    HasI G (∑ i ∈ I, c i * r i) := by
  rw [show G = _ from funext e]
  --> ⊢ HasI (fun x => ∑ i ∈ I, c i * F i x) (∑ i ∈ I, c i * r i)
  refine ⟨integrable_finsetSum _ fun i hi => (h i hi).1.const_mul _, ?_⟩
  --> ⊢ ∫ (z : Space × Space), (fun x => ∑ i ∈ I, c i * F i x) z = ∑ i ∈ I, c i * r i
  rw [integral_finsetSum _ fun i hi => (h i hi).1.const_mul _]
  --> ⊢ ∑ i ∈ I, ∫ (a : Space × Space), c i * F i a = ∑ i ∈ I, c i * r i
  exact sum_congr rfl fun i hi => by rw [integral_const_mul, (h i hi).2]

lemma HasI.smul {F G : Space × Space → ℝ} {r : ℝ} (h : HasI F r) (c : ℝ) (e : ∀ z, G z = c * F z) :
    HasI G (c * r) := by
  rw [show G = _ from funext e]
  --> ⊢ HasI (fun x => c * F x) (c * r)
  exact ⟨h.1.const_mul _, by rw [integral_const_mul, h.2]⟩

lemma HasI.add {F F' G : Space × Space → ℝ} {r r' : ℝ} (h : HasI F r) (h' : HasI F' r')
    (e : ∀ z, G z = F z + F' z) : HasI G (r + r') := by
  rw [show G = _ from funext e]
  --> ⊢ HasI (fun x => F x + F' x) (r + r')
  exact ⟨h.1.add h'.1, by rw [integral_add h.1 h'.1, h.2, h'.2]⟩

def BI (k : Space × Space → ℝ) (f g : NS Space) (r : ℝ) : Prop :=
  HasI (fun z => ev f z.1 * ev g z.2 * k z) r

section
variable {k : Space × Space → ℝ}

lemma BI.sum_l {ι : Type} {I : Finset ι} {f : ι → NS Space} {g : NS Space} {r : ι → ℝ} (c : ι → ℝ)
    (h : ∀ i ∈ I, BI k (f i) g (r i)) : BI k (∑ i ∈ I, c i • f i) g (∑ i ∈ I, c i * r i) :=
  HasI.sum c h fun z => by
    --> ⊢ ev (∑ i ∈ I, c i • f i) z.1 * ev g z.2 * k z = ∑ i ∈ I, c i * (ev (f i) z.1 * ev g z.2 * k z)
    simp only [ev_sum, ev_smul, sum_mul]
    --> ⊢ ∑ i ∈ I, c i * ev (f i) z.1 * ev g z.2 * k z = ∑ i ∈ I, c i * (ev (f i) z.1 * ev g z.2 * k z)
    exact sum_congr rfl fun i _ => by ring

lemma BI.sum_r {ι : Type} {I : Finset ι} {f : ι → NS Space} {g : NS Space} {r : ι → ℝ} (c : ι → ℝ)
    (h : ∀ i ∈ I, BI k g (f i) (r i)) : BI k g (∑ i ∈ I, c i • f i) (∑ i ∈ I, c i * r i) :=
  HasI.sum c h fun z => by
    --> ⊢ ev g z.1 * ev (∑ i ∈ I, c i • f i) z.2 * k z = ∑ i ∈ I, c i * (ev g z.1 * ev (f i) z.2 * k z)
    simp only [ev_sum, ev_smul, sum_mul, mul_sum]
    --> ⊢ ∑ i ∈ I, ev g z.1 * (c i * ev (f i) z.2) * k z = ∑ i ∈ I, c i * (ev g z.1 * ev (f i) z.2 * k z)
    exact sum_congr rfl fun i _ => by ring

lemma BI.smul {f g : NS Space} {r : ℝ} (h : BI k f g r) (a b : ℝ) : BI k (a • f) (b • g) (a * b * r) :=
  HasI.smul h _ fun z => by simp only [ev_smul]; /-> ⊢ a * ev f z.1 * (b * ev g z.2) * k z = a * b * (ev f z.1 * ev g z.2 * k z) -/ ring

lemma BI.of_pos (g h : Ga) (mk : Measurable k) (k0 : ∀ z, 0 ≤ k z) {u : Space → ℝ} {r : ℝ}
    (hu : ∀ x, ∫ y, ev h.N y * k (x, y) = u x) (u0 : ∀ x, 0 < u x) (hr : ∫ x, ev g.N x * u x = r)
    (r0 : 0 < r) : BI k g.N h.N r := by
  have e : ∀ x, ∫ y, ev g.N x * ev h.N y * k (x, y) = ev g.N x * u x := fun x => by
    --> x : Space  ⊢ ∫ (y : Space), ev g.N x * ev h.N y * k (x, y) = ev g.N x * u x
    simp only [mul_assoc]; /-> ⊢ ∫ (y : Space), ev g.N x * (ev h.N y * k (x, y)) = ev g.N x * u x -/ rw [integral_const_mul, hu]
  have m : Measurable fun z : Space × Space => ev g.N z.1 * ev h.N z.2 * k z :=
    (((evN g.N).1.comp continuous_fst).mul ((evN h.N).1.comp continuous_snd)).measurable.mul mk
  have i : Integrable (fun z : Space × Space => ev g.N z.1 * ev h.N z.2 * k z) (volume.prod volume) := by
    rw [integrable_prod_iff m.aestronglyMeasurable]
    --> ⊢ (∀ᵐ (x : Space), Integrable (fun y => ev g.N (x, y).1 * ev h.N (x, y).2 * k (x, y)) volume) ∧ Integrable (fun x => ∫ (y : Space), ‖ev g.N (x, y).1 * ev h.N (x, y).2 * k (x, y)‖ ∂volume) volume
    constructor
    --> ⊢ ∀ᵐ (x : Space), Integrable (fun y => ev g.N (x, y).1 * ev h.N (x, y).2 * k (x, y)) volume
    · refine Filter.Eventually.of_forall fun x => Integrable.of_integral_ne_zero ?_
      --> x : Space  ⊢ ∫ (a : Space), ev g.N (x, a).1 * ev h.N (x, a).2 * k (x, a) ∂volume ≠ 0
      rw [e]; /-> ⊢ ev g.N x * u x ≠ 0 -/ exact (mul_pos (g.ev_pos x) (u0 x)).ne'
    --> ⊢ Integrable (fun x => ∫ (y : Space), ‖ev g.N (x, y).1 * ev h.N (x, y).2 * k (x, y)‖ ∂volume) volume
    · have : ∀ x y, ‖ev g.N x * ev h.N y * k (x, y)‖ = ev g.N x * ev h.N y * k (x, y) := fun x y =>
        norm_of_nonneg (mul_nonneg (mul_pos (g.ev_pos x) (h.ev_pos y)).le (k0 _))
      simp only [this, e]
      --> ⊢ Integrable (fun x => ev g.N x * u x) volume
      exact Integrable.of_integral_ne_zero (by rw [hr]; /-> ⊢ r ≠ 0 -/ exact r0.ne')
  refine ⟨i, ?_⟩
  --> ⊢ ∫ (z : Space × Space), (fun z => ev g.N z.1 * ev h.N z.2 * k z) z = r
  rw [Measure.volume_eq_prod, integral_prod _ i]
  --> ⊢ ∫ (x : Space) (y : Space), ev g.N (x, y).1 * ev h.N (x, y).2 * k (x, y) = r
  simp only [e, hr]

lemma cb_pos {s : ℝ} (h : 0 < s) (D : ℝ) : 0 < cb s D := by
  have : 0 < Numerics.boys 0 (D / s) := by
    unfold Numerics.boys
    exact intervalIntegral.intervalIntegral_pos_of_pos_on (Continuous.intervalIntegrable (by fun_prop) _ _)
      (fun x hx => by have := hx.1; positivity) one_pos
  unfold cb; /-> ⊢ 0 < 2 / (π * √π) * (Numerics.boys 0 (D / s) / √s) -/ positivity

lemma BI.one (g h : Ga) : BI (fun _ => 1) g.N h.N 1 :=
  BI.of_pos g h measurable_const (fun _ => zero_le_one) (u := fun _ => 1)
    (fun _ => by simp only [mul_one]; exact h.int_N) (fun _ => one_pos)
    (by simp only [mul_one]; exact g.int_N) one_pos

lemma nn_cont2 (s : ℝ) : Continuous fun z : Space × Space => nn s (‖z.1 - z.2‖ ^ 2) := by
  unfold nn; /-> ⊢ Continuous fun z => rexp (-‖z.1 - z.2‖ ^ 2 / s) / (π * s * √(π * s)) -/ fun_prop

lemma BI.gauss {s : ℝ} (hs : 0 < s) (g h : Ga) :
    BI (fun z => nn s (‖z.1 - z.2‖ ^ 2)) g.N h.N (nn (g.s + h.s + s) (g.d2 h)) := by
  have := g.pos; have := h.pos
  --> this✝ : 0 < g.s;  this : 0 < h.s
  refine BI.of_pos g h (nn_cont2 s).measurable (fun _ => (nn_pos hs _).le) (u := NN (h.s + s) h.c)
    (fun x => ?_) (fun _ => nn_pos (by positivity) _) ?_ (nn_pos (by positivity) _)
  --> x : Space  ⊢ ∫ (y : Space), ev h.N y * nn s (‖(x, y).1 - (x, y).2‖ ^ 2) = NN (h.s + s) h.c x
  · have := NN_ov h.pos hs h.c x
    --> this : ∫ (x_1 : Space), NN h.s h.c x_1 * NN s x x_1 = nn (h.s + s) (‖h.c - x‖ ^ 2)
    simp only [Ga.ev_N]
    --> ⊢ ∫ (y : Space), NN h.s h.c y * nn s (‖x - y‖ ^ 2) = NN (h.s + s) h.c x
    simp only [NN, norm_sub_rev x] at this ⊢
    --> this : ∫ (x_1 : Space), nn h.s (‖x_1 - h.c‖ ^ 2) * nn s (‖x_1 - x‖ ^ 2) = nn (h.s + s) (‖h.c - x‖ ^ 2)
    --> ⊢ ∫ (y : Space), nn h.s (‖y - h.c‖ ^ 2) * nn s (‖y - x‖ ^ 2) = nn (h.s + s) (‖h.c - x‖ ^ 2)
    exact this
  --> ⊢ ∫ (x : Space), ev g.N x * NN (h.s + s) h.c x = nn (g.s + h.s + s) (g.d2 h)
  · simp only [Ga.ev_N]
    --> ⊢ ∫ (x : Space), NN g.s g.c x * NN (h.s + s) h.c x = nn (g.s + h.s + s) (g.d2 h)
    rw [NN_ov g.pos (by positivity), add_assoc]
    --> ⊢ nn (g.s + (h.s + s)) (‖g.c - h.c‖ ^ 2) = nn (g.s + (h.s + s)) (g.d2 h)
    simp only [NN, Ga.d2_eq]

lemma BI.coul (g h : Ga) : BI (fun z => 1 / ‖z.1 - z.2‖) g.N h.N (π * cb (g.s + h.s) (g.d2 h)) := by
  refine BI.of_pos g h (by fun_prop) (fun _ => by positivity) (u := fun x => π * cb h.s (‖x - h.c‖ ^ 2))
    (fun x => ?_) (fun _ => mul_pos pi_pos (cb_pos h.pos _)) ?_ (mul_pos pi_pos (cb_pos (add_pos g.pos h.pos) _))
  --> x : Space  ⊢ ∫ (y : Space), ev h.N y * (1 / ‖(x, y).1 - (x, y).2‖) = π * cb h.s (‖x - h.c‖ ^ 2)
  · simp only [Ga.ev_N, mul_one_div, norm_sub_rev x]
    --> ⊢ ∫ (y : Space), NN h.s h.c y / ‖y - x‖ = π * cb h.s (‖h.c - x‖ ^ 2)
    exact NN_coul h.pos _ _
  --> ⊢ ∫ (x : Space), ev g.N x * (π * cb h.s (‖x - h.c‖ ^ 2)) = π * cb (g.s + h.s) (g.d2 h)
  · simp only [Ga.ev_N, mul_left_comm _ π]
    --> ⊢ ∫ (x : Space), π * (NN g.s g.c x * cb h.s (‖x - h.c‖ ^ 2)) = π * cb (g.s + h.s) (g.d2 h)
    rw [integral_const_mul, NN_cb g.pos h.pos, Ga.d2_eq]

def kf (k0 : ℝ) (n : ℕ) (c s : ℕ → ℝ) (S D : ℝ) : ℝ := k0 + ∑ j ∈ range n, c j * nn (S + s j) D
def kk (k0 : ℝ) (n : ℕ) (c s : ℕ → ℝ) (z : Space × Space) : ℝ :=
  k0 + ∑ j ∈ range n, c j * nn (s j) (‖z.1 - z.2‖ ^ 2)

def GK (k : Space × Space → ℝ) (B : ℝ → ℝ → ℝ) : Prop := ∀ g h : Ga, BI k g.N h.N (B (g.s + h.s) (g.d2 h))

lemma GK.kk (k0 : ℝ) (n : ℕ) (c : ℕ → ℝ) {s : ℕ → ℝ} (hs : ∀ j, 0 < s j) :
    GK (kk k0 n c s) (kf k0 n c s) := fun g h => by
  --> ⊢ BI (_root_.kk k0 n c s) g.N h.N (kf k0 n c s (g.s + h.s) (g.d2 h))
  have h1 := HasI.smul (BI.one g h) k0 fun _ => rfl
  --> h1 : HasI (fun x => k0 * (ev g.N x.1 * ev h.N x.2 * (fun x => 1) x)) (k0 * 1)
  rw [mul_one] at h1
  --> h1 : HasI (fun x => k0 * (ev g.N x.1 * ev h.N x.2 * (fun x => 1) x)) k0
  have h2 := HasI.sum (I := range n) c (fun j _ => BI.gauss (hs j) g h) fun _ => rfl
  --> h2 : HasI (fun x => ∑ i ∈ range n, c i * (ev g.N x.1 * ev h.N x.2 * (fun z => nn (s i) (‖z.1 - z.2‖ ^ 2)) x)) (∑ i ∈ range n, c i * nn (g.s + h.s + s i) (g.d2 h))
  refine HasI.add h1 h2 fun z => ?_
  --> z : Space × Space
  --> ⊢ ev g.N z.1 * ev h.N z.2 * _root_.kk k0 n c s z = k0 * (ev g.N z.1 * ev h.N z.2 * (fun x => 1) z) + ∑ i ∈ range n, c i * (ev g.N z.1 * ev h.N z.2 * (fun z => nn (s i) (‖z.1 - z.2‖ ^ 2)) z)
  simp only [_root_.kk, mul_add, mul_sum]
  --> ⊢ ev g.N z.1 * ev h.N z.2 * k0 + ∑ i ∈ range n, ev g.N z.1 * ev h.N z.2 * (c i * nn (s i) (‖z.1 - z.2‖ ^ 2)) = k0 * (ev g.N z.1 * ev h.N z.2 * 1) + ∑ x ∈ range n, c x * (ev g.N z.1 * ev h.N z.2 * nn (s x) (‖z.1 - z.2‖ ^ 2))
  congr 1
  --> ⊢ ev g.N z.1 * ev h.N z.2 * k0 = k0 * (ev g.N z.1 * ev h.N z.2 * 1)
  · ring
  --> ⊢ ∑ i ∈ range n, ev g.N z.1 * ev h.N z.2 * (c i * nn (s i) (‖z.1 - z.2‖ ^ 2)) = ∑ x ∈ range n, c x * (ev g.N z.1 * ev h.N z.2 * nn (s x) (‖z.1 - z.2‖ ^ 2))
  · exact sum_congr rfl fun _ _ => by ring

lemma mulN_comm (f g : NS Space) : mulN f g = mulN g f := ev_ext fun x => by simp [mul_comm]

lemma mulN_gsum_r (f : NS Space) (n : ℕ) (c : ℕ → ℝ) (g : ℕ → Ga) :
    mulN f (gsum n c g) = ∑ a ∈ range n, c a • mulN f (g a).N := by
  simp only [gsum, map_sum, map_smul]

lemma mulN_gsum_l (f : NS Space) (n : ℕ) (c : ℕ → ℝ) (g : ℕ → Ga) :
    mulN (gsum n c g) f = ∑ a ∈ range n, c a • mulN (g a).N f := by
  simp only [mulN_comm _ f, mulN_gsum_r]

def e4 (B : ℝ → ℝ → ℝ) (a b c d : Ga) : ℝ :=
  a.ov b * c.ov d * B ((a.mul b).s + (c.mul d).s) ((a.mul b).d2 (c.mul d))

lemma GK.four {B} (h : GK k B) (a b c d : Ga) : BI k (mulN a.N b.N) (mulN c.N d.N) (e4 B a b c d) := by
  rw [Ga.mulN, Ga.mulN]; /-> ⊢ BI k (a.ov b • (a.mul b).N) (c.ov d • (c.mul d).N) (e4 B a b c d) -/ exact (h _ _).smul _ _

lemma e4_symm (B : ℝ → ℝ → ℝ) (a b c d : Ga) : e4 B a b c d = e4 B c d a b := by
  unfold e4
  --> ⊢ a.ov b * c.ov d * B ((a.mul b).s + (c.mul d).s) ((a.mul b).d2 (c.mul d)) = c.ov d * a.ov b * B ((c.mul d).s + (a.mul b).s) ((c.mul d).d2 (a.mul b))
  rw [mul_comm (a.ov b), add_comm, ← Ga.d2_eq, norm_sub_rev, Ga.d2_eq]

lemma GK.tail {B} (h : GK k B) (t : Ga) (n : ℕ) (c c' : ℕ → ℝ) (g : ℕ → Ga) :
    BI k (mulN t.N (gsum n c g)) (mulN t.N (gsum n c' g))
      (∑ i ∈ range n, c i * ∑ j ∈ range n, c' j * e4 B t (g i) t (g j)) := by
  rw [mulN_gsum_r, mulN_gsum_r]
  --> ⊢ BI k (∑ a ∈ range n, c a • (mulN t.N) (g a).N) (∑ a ∈ range n, c' a • (mulN t.N) (g a).N) …
  exact BI.sum_l _ fun i _ => BI.sum_r _ fun j _ => h.four _ _ _ _

theorem eri_tables {B} (hB : GK k B) {n M : ℕ} (g : ℕ → Ga) (C : ℕ → ℕ → ℝ) (pix : ℕ → ℕ → ℕ) (U1 U2 : ℕ → ℕ)
    (E0 T2 T4 : ℕ → ℕ → ℝ) (T1 T3 : ℕ → ℕ → ℕ → ℝ) (hM : M ≤ n)
    (hp : ∀ a, a < n → ∀ b, b < n →
      (U1 (pix a b) = a ∧ U2 (pix a b) = b) ∨ (U1 (pix a b) = b ∧ U2 (pix a b) = a))
    (h0 : ∀ I J, E0 I J = if J ≤ I then e4 B (g (U1 I)) (g (U2 I)) (g (U1 J)) (g (U2 J)) else 0)
    (h1 : ∀ I c s, T1 I c s = ∑ d ∈ range n, C s d * (if pix c d ≤ I then E0 I (pix c d) else E0 (pix c d) I))
    (h2 : ∀ I R, T2 I R = ∑ c ∈ range n, C (U1 R) c * T1 I c (U2 R))
    (h3 : ∀ R a q, T3 R a q = ∑ b ∈ range n, C q b * T2 (pix a b) R)
    (h4 : ∀ R P, T4 R P = ∑ a ∈ range n, C (U1 P) a * T3 R a (U2 P))
    {p q r s : ℕ} (lp : p < M) (lq : q < M) (lr : r < M) (ls : s < M) :
    BI k (mulN (gsum n (C p) g) (gsum n (C q) g)) (mulN (gsum n (C r) g) (gsum n (C s) g))
      (T4 (pix r s) (pix p q)) := by
  have px : ∀ f : ℕ → NS Space, ∀ a, a < n → ∀ b, b < n →
      mulN (f a) (f b) = mulN (f (U1 (pix a b))) (f (U2 (pix a b))) := fun f a ha b hb => by
    --> f : ℕ → ↥(NS Space);  a : ℕ;  ha : a < n;  b : ℕ;  hb : b < n
    --> ⊢ (mulN (f a)) (f b) = (mulN (f (U1 (pix a b)))) (f (U2 (pix a b)))
    rcases hp a ha b hb with ⟨x, y⟩ | ⟨x, y⟩ <;> rw [x, y]
    --> x : U1 (pix a b) = b;  y : U2 (pix a b) = a  ⊢ (mulN (f a)) (f b) = (mulN (f b)) (f a)
    exact mulN_comm _ _
  have t2 : ∀ I R, BI k (mulN (g (U1 I)).N (g (U2 I)).N)
      (mulN (gsum n (C (U1 R)) g) (gsum n (C (U2 R)) g)) (T2 I R) := fun I R => by
    --> I R : ℕ
    --> ⊢ BI k ((mulN (g (U1 I)).N) (g (U2 I)).N) ((mulN (gsum n (C (U1 R)) g)) (gsum n (C (U2 R)) g)) (T2 I R)
    rw [h2, mulN_gsum_l]
    --> ⊢ BI k ((mulN (g (U1 I)).N) (g (U2 I)).N) (∑ a ∈ range n, C (U1 R) a • (mulN (g a).N) (gsum n (C (U2 R)) g)) (∑ c ∈ range n, C (U1 R) c * T1 I c (U2 R))
    refine BI.sum_r _ fun c hc => ?_
    --> c : ℕ;  hc : c ∈ range n
    --> ⊢ BI k ((mulN (g (U1 I)).N) (g (U2 I)).N) ((mulN (g c).N) (gsum n (C (U2 R)) g)) (T1 I c (U2 R))
    rw [h1, mulN_gsum_r]
    --> ⊢ BI k ((mulN (g (U1 I)).N) (g (U2 I)).N) (∑ a ∈ range n, C (U2 R) a • (mulN (g c).N) (g a).N) (∑ d ∈ range n, C (U2 R) d * if pix c d ≤ I then E0 I (pix c d) else E0 (pix c d) I)
    refine BI.sum_r _ fun d hd => ?_
    --> d : ℕ;  hd : d ∈ range n
    --> ⊢ BI k ((mulN (g (U1 I)).N) (g (U2 I)).N) ((mulN (g c).N) (g d).N) (if pix c d ≤ I then E0 I (pix c d) else E0 (pix c d) I)
    rw [px (fun a => (g a).N) c (mem_range.1 hc) d (mem_range.1 hd)]
    --> ⊢ BI k ((mulN (g (U1 I)).N) (g (U2 I)).N) ((mulN (g (U1 (pix c d))).N) (g (U2 (pix c d))).N) …
    split_ifs with h
    --> h : pix c d ≤ I
    --> ⊢ BI k ((mulN (g (U1 I)).N) (g (U2 I)).N) ((mulN (g (U1 (pix c d))).N) (g (U2 (pix c d))).N) (E0 I (pix c d))
    · rw [h0, if_pos h]; /-> ⊢ BI k ((mulN (g (U1 I)).N) (g (U2 I)).N) … (e4 B (g (U1 I)) (g (U2 I)) (g (U1 (pix c d))) (g (U2 (pix c d)))) -/ exact hB.four _ _ _ _
    --> h : ¬pix c d ≤ I
    --> ⊢ BI k ((mulN (g (U1 I)).N) (g (U2 I)).N) ((mulN (g (U1 (pix c d))).N) (g (U2 (pix c d))).N) (E0 (pix c d) I)
    · rw [h0, if_pos (by omega), e4_symm]; exact hB.four _ _ _ _
  rw [px (fun a => gsum n (C a) g) p (by omega) q (by omega),
    px (fun a => gsum n (C a) g) r (by omega) s (by omega), h4, mulN_gsum_l]
  --> ⊢ BI k (∑ a ∈ range n, C (U1 (pix p q)) a • (mulN (g a).N) (gsum n (C (U2 (pix p q))) g)) ((mulN (gsum n (C (U1 (pix r s))) g)) (gsum n (C (U2 (pix r s))) g)) (∑ a ∈ range n, C (U1 (pix p q)) a * T3 (pix r s) a (U2 (pix p q)))
  refine BI.sum_l _ fun a ha => ?_
  --> a : ℕ;  ha : a ∈ range n
  --> ⊢ BI k ((mulN (g a).N) (gsum n (C (U2 (pix p q))) g)) … (T3 (pix r s) a (U2 (pix p q)))
  rw [h3, mulN_gsum_r]
  --> ⊢ BI k (∑ a_1 ∈ range n, C (U2 (pix p q)) a_1 • (mulN (g a).N) (g a_1).N) … (∑ b ∈ range n, C (U2 (pix p q)) b * T2 (pix a b) (pix r s))
  refine BI.sum_l _ fun b hb => ?_
  --> b : ℕ;  hb : b ∈ range n  ⊢ BI k ((mulN (g a).N) (g b).N) … (T2 (pix a b) (pix r s))
  rw [px (fun a => (g a).N) a (mem_range.1 ha) b (mem_range.1 hb)]
  --> ⊢ BI k ((mulN (g (U1 (pix a b))).N) (g (U2 (pix a b))).N) … (T2 (pix a b) (pix r s))
  exact t2 _ _
end

end

noncomputable section
open MeasureTheory Real Finset

structure Ker (k : Space × Space → ℝ) : Prop where
  t : Tame k
  lo : ∃ δ > 0, ∀ z, δ ≤ k z

lemma sum_swap2 {ι κ : Type} (s : Finset ι) (t : Finset κ) (x : ι → ℝ) (y : κ → ℝ) (A : ι → κ → ℝ) :
    ∑ i ∈ s, x i * ∑ j ∈ t, y j * A i j = ∑ j ∈ t, y j * ∑ i ∈ s, x i * A i j := by
  simp only [mul_sum]; rw [sum_comm]
  exact sum_congr rfl fun _ _ => sum_congr rfl fun _ _ => by ring

lemma sum_assoc2 {ι κ : Type} (s : Finset ι) (t : Finset κ) (x : ι → ℝ) (y : κ → ℝ) (A : ι → κ → ℝ) :
    ∑ i ∈ s, x i * ∑ j ∈ t, A i j * y j = ∑ j ∈ t, (∑ i ∈ s, x i * A i j) * y j := by
  simp only [mul_sum, sum_mul]; rw [sum_comm]
  --> ⊢ ∑ y_1 ∈ t, ∑ x_1 ∈ s, x x_1 * (A x_1 y_1 * y y_1) = ∑ x_1 ∈ t, ∑ i ∈ s, x i * A i x_1 * y x_1
  exact sum_congr rfl fun _ _ => sum_congr rfl fun _ _ => by ring

def dt {ι : Type} (s : Finset ι) (x y : ι → ℝ) : ℝ := ∑ i ∈ s, x i * y i

section
variable {ι κ : Type} (s : Finset ι) (t : Finset κ) (x : ι → ℝ)
lemma dt_add (y z : ι → ℝ) : dt s x (fun i => y i + z i) = dt s x y + dt s x z := by
  simp only [dt, mul_add, sum_add_distrib]
lemma dt_sub (y z : ι → ℝ) : dt s x (fun i => y i - z i) = dt s x y - dt s x z := by
  simp only [dt, mul_sub, sum_sub_distrib]
lemma dt_mul (c : ℝ) (y : ι → ℝ) : dt s x (fun i => c * y i) = c * dt s x y := by
  simp only [dt, mul_sum, mul_left_comm]
lemma dt_mul' (c : ℝ) (y : ι → ℝ) : dt s x (fun i => y i * c) = dt s x y * c := by
  simp only [dt, sum_mul, mul_assoc]
lemma dt_div (c : ℝ) (y : ι → ℝ) : dt s x (fun i => y i / c) = dt s x y / c := dt_mul' s x _ y
lemma dt_sum (A : κ → ι → ℝ) : dt s x (fun i => ∑ j ∈ t, A j i) = ∑ j ∈ t, dt s x (A j) := by
  simp only [dt, mul_sum]; /-> ⊢ ∑ x_1 ∈ s, ∑ i ∈ t, x x_1 * A i x_1 = ∑ j ∈ t, ∑ i ∈ s, x i * A j i -/ rw [sum_comm]
lemma dt_swap (y : κ → ℝ) (A : ι → κ → ℝ) :
    dt s x (fun i => dt t y (A i)) = dt t y fun j => dt s x fun i => A i j := sum_swap2 _ _ _ _ _
lemma dt_assoc (y : κ → ℝ) (A : ι → κ → ℝ) :
    dt s x (fun i => dt t (A i) y) = dt t (fun j => dt s x fun i => A i j) y := sum_assoc2 _ _ _ _ _
lemma dt_comm (y : ι → ℝ) : dt s x y = dt s y x := by simp only [dt, mul_comm]
variable {s x}
lemma dt_congr {y z : ι → ℝ} (h : ∀ i ∈ s, y i = z i) : dt s x y = dt s x z :=
  sum_congr rfl fun i hi => by rw [h i hi]
end

section
variable {k : Space × Space → ℝ}

lemma Ker.pos (h : Ker k) (z) : 0 < k z := by
  obtain ⟨δ, a, b⟩ := h.lo; /-> δ : ℝ;  a : δ > 0;  b : ∀ (z : Space × Space), δ ≤ k z -/ exact lt_of_lt_of_le a (b z)

lemma Ker.vc (h : Ker k) : Continuous fun z => 1 / k z :=
  continuous_const.div h.t.1 fun z => (h.pos z).ne'

lemma Ker.vb (h : Ker k) : ∃ C, ∀ z, |1 / k z| ≤ C := by
  obtain ⟨δ, a, b⟩ := h.lo
  --> δ : ℝ;  a : δ > 0;  b : ∀ (z : Space × Space), δ ≤ k z
  exact ⟨1 / δ, fun z => by
    --> z : Space × Space  ⊢ |1 / k z| ≤ 1 / δ
    rw [abs_of_pos (one_div_pos.2 (h.pos z))]; /-> ⊢ 1 / k z ≤ 1 / δ -/ exact one_div_le_one_div_of_le a (b z)⟩

def mulT (h : Tame k) : NS (Space × Space) →ₗ[ℝ] NS (Space × Space) where
  toFun f := mkN (fun z => ev f z * k z) ((evN f).mul h)
  map_add' f g := ev_ext fun x => by simp [add_mul]
  map_smul' c f := ev_ext fun x => by simp [mul_assoc]

def Kf (h : Ker k) : NS (Space × Space) →ₗ[ℝ] NS (Space × Space) →ₗ[ℝ] ℝ := ip.comp (mulT h.t)

lemma Kf_def (h : Ker k) (f g) : Kf h f g = ∫ z, ev f z * k z * ev g z := rfl

lemma Kf_comm (h : Ker k) (f g) : Kf h f g = Kf h g f := by
  simp only [Kf_def]; congr 1; funext z; /-> z : Space × Space  ⊢ ev f z * k z * ev g z = ev g z * k z * ev f z -/ ring

lemma Kf_tp (h : Ker k) {f g f' g' : NS Space} {r} (b : BI k (mulN f f') (mulN g g') r) :
    Kf h (tp f g) (tp f' g') = r := by
  rw [Kf_def, ← b.2]; congr 1; funext z; simp only [ev_tp, ev_mulN]; /-> z : Space × Space  ⊢ ev f z.1 * ev g z.2 * k z * (ev f' z.1 * ev g' z.2) = ev f z.1 * ev f' z.1 * (ev g z.2 * ev g' z.2) * k z -/ ring

lemma bazley (h : Ker k) (S Ψ : NS (Space × Space)) :
    2 * ip S Ψ - Kf h S S ≤ ∫ z, ev Ψ z ^ 2 * (1 / k z) := by
  obtain ⟨C, hC⟩ := h.vb
  --> C : ℝ;  hC : ∀ (z : Space × Space), |1 / k z| ≤ C
  have tv : Tame fun z => 1 / k z := Tame.of_bdd h.vc C hC
  have i1 : Integrable fun z => 2 * (ev S z * ev Ψ z) := (((evN S).mul (evN Ψ).tame).integrable).const_mul _
  have i2 : Integrable fun z => ev S z * k z * ev S z := (((evN S).mul h.t).mul (evN S).tame).integrable
  have i3 : Integrable fun z => ev Ψ z ^ 2 * (1 / k z) := by
    simp only [sq]; /-> ⊢ Integrable (fun z => ev Ψ z * ev Ψ z * (1 / k z)) volume -/ exact (((evN Ψ).mul (evN Ψ).tame).mul tv).integrable
  rw [Kf_def, ip_def, ← integral_const_mul, ← integral_sub i1 i2]
  --> ⊢ ∫ (a : Space × Space), 2 * (ev S a * ev Ψ a) - ev S a * k a * ev S a ≤ …
  refine integral_mono (i1.sub i2) i3 fun z => ?_
  --> z : Space × Space  ⊢ 2 * (ev S z * ev Ψ z) - ev S z * k z * ev S z ≤ ev Ψ z ^ 2 * (1 / k z)
  simp only [mul_one_div]
  --> ⊢ 2 * (ev S z * ev Ψ z) - ev S z * k z * ev S z ≤ ev Ψ z ^ 2 / k z
  rw [le_div_iff₀ (h.pos z)]
  --> ⊢ (2 * (ev S z * ev Ψ z) - ev S z * k z * ev S z) * k z ≤ ev Ψ z ^ 2
  nlinarith [sq_nonneg (ev Ψ z - ev S z * k z)]

variable {M : ℕ} {lab pos P1 P2 : ℕ → ℕ → ℕ} {sz : ℕ → ℕ}

def bm (lab pos : ℕ → ℕ → ℕ) (A : ℕ → ℕ → ℕ → ℝ) (a b : ℕ × ℕ) : ℝ :=
  if lab a.1 a.2 = lab b.1 b.2 then A (lab a.1 a.2) (pos a.1 a.2) (pos b.1 b.2) else 0

lemma bm_sum (bl : Blk M lab pos P1 P2 sz) (A : ℕ → ℕ → ℕ → ℝ) {a : ℕ × ℕ} (ha : a ∈ PP M) (f : ℕ × ℕ → ℝ) :
    dt (PP M) (bm lab pos A a) f = ∑ i ∈ range (sz (lab a.1 a.2)),
      A (lab a.1 a.2) (pos a.1 a.2) i * f (P1 (lab a.1 a.2) i, P2 (lab a.1 a.2) i) := by
  have hl := (bl.a _ (mem_PP.1 ha).1 _ (mem_PP.1 ha).2).1
  --> hl : lab a.1 a.2 < 4
  have := bl.sum hl fun p q => A (lab a.1 a.2) (pos a.1 a.2) (pos p q) * f (p, q)
  --> this : ∑ i ∈ range (sz (lab a.1 a.2)), A (lab a.1 a.2) (pos a.1 a.2) (pos (P1 (lab a.1 a.2) i) (P2 (lab a.1 a.2) i)) * f (P1 (lab a.1 a.2) i, P2 (lab a.1 a.2) i) = ∑ a_1 ∈ PP M, if lab a_1.1 a_1.2 = lab a.1 a.2 then A (lab a.1 a.2) (pos a.1 a.2) (pos a_1.1 a_1.2) * f (a_1.1, a_1.2) else 0
  refine Eq.trans ?_ (this.symm.trans (sum_congr rfl fun i hi => ?_))
  --> ⊢ dt (PP M) (bm lab pos A a) f = ∑ a_1 ∈ PP M, if lab a_1.1 a_1.2 = lab a.1 a.2 then A (lab a.1 a.2) (pos a.1 a.2) (pos a_1.1 a_1.2) * f (a_1.1, a_1.2) else 0
  · refine sum_congr rfl fun b _ => ?_
    --> b : ℕ × ℕ;  x✝ : b ∈ PP M
    --> ⊢ bm lab pos A a b * f b = if lab b.1 b.2 = lab a.1 a.2 then A (lab a.1 a.2) (pos a.1 a.2) (pos b.1 b.2) * f (b.1, b.2) else 0
    simp only [bm, eq_comm (a := lab a.1 a.2), ite_mul, zero_mul]
  --> i : ℕ;  hi : i ∈ range (sz (lab a.1 a.2))
  --> ⊢ A (lab a.1 a.2) (pos a.1 a.2) (pos (P1 (lab a.1 a.2) i) (P2 (lab a.1 a.2) i)) * … = A (lab a.1 a.2) (pos a.1 a.2) i * f (P1 (lab a.1 a.2) i, P2 (lab a.1 a.2) i)
  · simp only [(bl.b _ hl i (mem_range.1 hi)).2.2.2]

lemma bm_mul (bl : Blk M lab pos P1 P2 sz) {A B C : ℕ → ℕ → ℕ → ℝ}
    (h : ∀ l i j, C l i j = ∑ a ∈ range (sz l), A l i a * B l j a) {a : ℕ × ℕ} (ha : a ∈ PP M) (b : ℕ × ℕ) :
    bm lab pos C a b = dt (PP M) (bm lab pos A a) (bm lab pos B b) := by
  have hl := (bl.a _ (mem_PP.1 ha).1 _ (mem_PP.1 ha).2).1
  --> hl : lab a.1 a.2 < 4
  rw [bm_sum bl A ha]
  --> ⊢ bm lab pos C a b = ∑ i ∈ range (sz (lab a.1 a.2)), A (lab a.1 a.2) (pos a.1 a.2) i * bm lab pos B b (P1 (lab a.1 a.2) i, P2 (lab a.1 a.2) i)
  by_cases e : lab a.1 a.2 = lab b.1 b.2
  --> e : lab a.1 a.2 = lab b.1 b.2
  · rw [bm, if_pos e, h]
    --> ⊢ ∑ a_1 ∈ range (sz (lab a.1 a.2)), A (lab a.1 a.2) (pos a.1 a.2) a_1 * B (lab a.1 a.2) (pos b.1 b.2) a_1 = …
    refine sum_congr rfl fun i hi => ?_
    --> i : ℕ;  hi : i ∈ range (sz (lab a.1 a.2))
    --> ⊢ A (lab a.1 a.2) (pos a.1 a.2) i * B (lab a.1 a.2) (pos b.1 b.2) i = …
    obtain ⟨-, -, x, y⟩ := bl.b _ hl i (mem_range.1 hi)
    --> x : lab (P1 (lab a.1 a.2) i) (P2 (lab a.1 a.2) i) = lab a.1 a.2
    --> y : pos (P1 (lab a.1 a.2) i) (P2 (lab a.1 a.2) i) = i
    simp only [bm, x, y, ← e, if_true]
  --> e : ¬lab a.1 a.2 = lab b.1 b.2
  · rw [bm, if_neg e]
    --> ⊢ 0 = ∑ i ∈ range (sz (lab a.1 a.2)), A (lab a.1 a.2) (pos a.1 a.2) i * bm lab pos B b (P1 (lab a.1 a.2) i, P2 (lab a.1 a.2) i)
    refine (sum_eq_zero fun i hi => ?_).symm
    --> i : ℕ;  hi : i ∈ range (sz (lab a.1 a.2))
    --> ⊢ A (lab a.1 a.2) (pos a.1 a.2) i * bm lab pos B b (P1 (lab a.1 a.2) i, P2 (lab a.1 a.2) i) = 0
    obtain ⟨-, -, x, y⟩ := bl.b _ hl i (mem_range.1 hi)
    --> x : lab (P1 (lab a.1 a.2) i) (P2 (lab a.1 a.2) i) = lab a.1 a.2
    --> y : pos (P1 (lab a.1 a.2) i) (P2 (lab a.1 a.2) i) = i
    simp only [bm, x, if_neg (Ne.symm e), mul_zero]

lemma bm_bound (bl : Blk M lab pos P1 P2 sz) {K : ℕ → ℕ → ℕ → ℕ → ℝ} {KB : ℕ → ℕ → ℕ → ℝ} {ε e : ℝ}
    (h0 : 0 ≤ ε) (he : e = M * M * ε)
    (off : ∀ p, p < M → ∀ q, q < M → ∀ r, r < M → ∀ s, s < M → lab p q = lab r s ∨ |K p q r s| ≤ ε)
    (hKB : ∀ l i j, KB l i j = K (P1 l i) (P2 l i) (P1 l j) (P2 l j) + if i = j then e else 0)
    (x : ℕ × ℕ → ℝ) : dt (PP M) x (fun a => dt (PP M) x fun b => K a.1 a.2 b.1 b.2)
      ≤ dt (PP M) x fun a => dt (PP M) x (bm lab pos KB a) := by
  have := bl.psd (A := fun p q r s => bm lab pos KB (p, q) (r, s) - K p q r s) h0 he
    (fun p hp q hq r hr s hs => by
      --> p : ℕ;  hp : p < M;  q : ℕ;  hq : q < M;  r : ℕ;  hr : r < M;  s : ℕ;  hs : s < M
      --> ⊢ lab p q = lab r s ∨ |bm lab pos KB (p, q) (r, s) - K p q r s| ≤ ε
      by_cases h : lab p q = lab r s
      --> h : lab p q = lab r s
      · exact Or.inl h
      --> h : ¬lab p q = lab r s
      · right
        --> ⊢ |bm lab pos KB (p, q) (r, s) - K p q r s| ≤ ε
        simpa only [bm, if_neg h, zero_sub, abs_neg] using (off p hp q hq r hr s hs).resolve_left h)
    (fun l hl x => (sum_eq_zero fun i hi => sum_eq_zero fun j hj => by
      --> l : ℕ;  hl : l < 4;  x : ℕ → ℝ;  i : ℕ;  hi : i ∈ range (sz l);  j : ℕ;  hj : j ∈ range (sz l)
      --> ⊢ x i * (fun i j => bm lab pos KB (P1 l i, P2 l i) (P1 l j, P2 l j) - K (P1 l i) (P2 l i) (P1 l j) (P2 l j) - if i = j then e else 0) i j * x j = 0
      obtain ⟨-, -, a, b⟩ := bl.b _ hl i (mem_range.1 hi)
      --> a : lab (P1 l i) (P2 l i) = l;  b : pos (P1 l i) (P2 l i) = i
      obtain ⟨-, -, c, d⟩ := bl.b _ hl j (mem_range.1 hj)
      --> c : lab (P1 l j) (P2 l j) = l;  d : pos (P1 l j) (P2 l j) = j
      simp only [bm, a, b, c, d, if_true, hKB]; ring).ge) x
  --> this : 0 ≤ ∑ i ∈ PP M, ∑ j ∈ PP M, x i * (fun a b => (fun p q r s => bm lab pos KB (p, q) (r, s) - K p q r s) a.1 a.2 b.1 b.2) i j * x j
  rw [← sub_nonneg, ← dt_sub]
  --> ⊢ 0 ≤ dt (PP M) x fun i => dt (PP M) x (bm lab pos KB i) - dt (PP M) x fun b => K i.1 i.2 b.1 b.2
  simp only [← dt_sub]
  --> ⊢ 0 ≤ dt (PP M) x fun i => dt (PP M) x fun i_1 => bm lab pos KB i i_1 - K i.1 i.2 i_1.1 i_1.2
  simp only [dt, mul_sum]
  --> ⊢ 0 ≤ ∑ x_1 ∈ PP M, ∑ i ∈ PP M, x x_1 * (x i * (bm lab pos KB x_1 i - K x_1.1 x_1.2 i.1 i.2))
  exact this.trans_eq (sum_congr rfl fun _ _ => sum_congr rfl fun _ _ => by ring)

lemma S4_dt (M : ℕ) (R : ℕ → ℕ → ℕ → ℕ → ℝ) (c : ℕ × ℕ → ℝ) :
    S4 M (fun p q r s => R p q r s * (c (p, q) * c (r, s)))
      = dt (PP M) c fun a => dt (PP M) c fun b => R a.1 a.2 b.1 b.2 := by
  rw [S4_eq]; simp only [dt, mul_sum]
  --> ⊢ ∑ a ∈ PP M, ∑ b ∈ PP M, R a.1 a.2 b.1 b.2 * (c (a.1, a.2) * c (b.1, b.2)) = ∑ x ∈ PP M, ∑ i ∈ PP M, c x * (c i * R x.1 x.2 i.1 i.2)
  exact sum_congr rfl fun _ _ => sum_congr rfl fun _ _ => by ring

lemma lin_dt {ι V : Type} [AddCommGroup V] [Module ℝ V] (L : V →ₗ[ℝ] ℝ) (s : Finset ι) (x : ι → ℝ) (v : ι → V) :
    L (∑ i ∈ s, x i • v i) = dt s x fun i => L (v i) := by
  simp only [dt, map_sum, map_smul, smul_eq_mul]

lemma bil_dt {ι V : Type} [AddCommGroup V] [Module ℝ V] (L : V →ₗ[ℝ] V →ₗ[ℝ] ℝ) (s : Finset ι) (x : ι → ℝ)
    (v : ι → V) (w : V) : L (∑ i ∈ s, x i • v i) w = dt s x fun i => L (v i) w := lin_dt (L.flip w) s x v

/-- The many-body inequality that the one- and two-body certificates give. -/
def MB (τ κ : ℝ) (W : NS Space) (k : Space × Space → ℝ) (M : ℕ) (φ : ℕ → NS Space) (F : ℕ → ℕ → ℝ)
    (R : ℕ → ℕ → ℕ → ℕ → ℝ) : Prop := ∀ ψ : SS (XX 11), Pau 6 univ (toN ψ) →
  S2 M (fun p q => F p q * gam φ univ (toN ψ) p q) + S4 M (fun p q u s => R p q u s * DD φ (toN ψ) p q u s)
    ≤ ∑ i, (τ * kinI i ψ + κ * ip (toN ψ) (toN ψ) - ∫ x, ev (toN ψ) x ^ 2 * ev W (x i))
      + OD (fun i j => ∫ x, ev (toN ψ) x ^ 2 * (1 / k (x i, x j))) / 2

theorem two_body {τ κ ε e : ℝ} {W : NS Space} {nT : ℕ} {φ G : ℕ → NS Space} {F Gt m : ℕ → ℕ → ℝ}
    (nY : ℕ) (src : ℕ → ℕ) (t : ℕ → ℝ) (JJ RR tt Kn : ℕ → ℕ → ℝ) (I2 KB XB KX R0 KT V Ys : ℕ → ℕ → ℕ → ℝ)
    (K R : ℕ → ℕ → ℕ → ℕ → ℝ)
    (ob : OB τ κ W M nT φ (fun b => G b - ∑ p ∈ range M, m b p • φ p) F Gt) (ker : Ker k)
    (bl : Blk M lab pos P1 P2 sz)
    (hK : ∀ p, p < M → ∀ q, q < M → ∀ r, r < M → ∀ s, s < M →
      BI k (mulN (φ p) (φ r)) (mulN (φ q) (φ s)) (K p q r s))
    (hI : ∀ b p q, BI k (mulN (G b) (φ p)) (mulN (G b) (φ q)) (I2 b p q))
    (hJ : ∀ a b, BI k (mulN (G a) (G b)) (mulN (G a) (G b)) (JJ a b))
    (hr : ∀ a b, ip (G a + ∑ p ∈ range M, m a p • φ p) (G b + ∑ p ∈ range M, m b p • φ p) = RR a b)
    (h0 : 0 ≤ ε) (he : e = M * M * ε)
    (off : ∀ p, p < M → ∀ q, q < M → ∀ r, r < M → ∀ s, s < M → lab p q = lab r s ∨ |K p q r s| ≤ ε)
    (hsrc : ∀ b, b < nT → src b < nY) (sy : ∀ n p q, Ys n p q = Ys n q p)
    (hG : ∀ a b, Gt a b = 0 ∨ src a = src b)
    (hKB : ∀ l i j, KB l i j = K (P1 l i) (P2 l i) (P1 l j) (P2 l j) + if i = j then e else 0)
    (hKX : ∀ l i j, KX l i j = ∑ a ∈ range (sz l), XB l i a * KB l j a)
    (hR0 : ∀ l i j, R0 l i j = ∑ a ∈ range (sz l), XB l i a * KX l j a)
    (htt : ∀ n b, tt n b = if src b = n then t b else 0)
    (hKT : ∀ n p q, KT n p q = ∑ b ∈ range nT, tt n b * I2 b p q)
    (hKn : ∀ n n', Kn n n' = ∑ a ∈ range nT, tt n a * ∑ b ∈ range nT, tt n' b * (JJ a b + Gt a b * RR a b / 2))
    (hV : ∀ n p q, V n p q = 2 * (∑ b ∈ range nT, tt n b * (m b p * m b q))
      - 2 * (∑ a ∈ range (sz (lab p q)), XB (lab p q) (pos p q) a * KT n (P1 (lab p q) a) (P2 (lab p q) a))
      - ∑ n' ∈ range nY, Ys n' p q * Kn n n')
    (hR : ∀ p q r s, R p q r s = ((if lab p q = lab r s then
      2 * XB (lab p q) (pos p q) (pos r s) - R0 (lab p q) (pos p q) (pos r s) else 0)
      + ∑ n ∈ range nY, Ys n p q * V n r s) / 2) : MB τ κ W k M φ F R := by
  let r : ℕ → NS Space := fun b => t b • (G b + ∑ p ∈ range M, m b p • φ p)
  suffices tb : TB (fun z => 1 / k z) M nT φ (fun b => G b - ∑ p ∈ range M, m b p • φ p) r (fun b => Ys (src b))
      (fun p q u s => 2 * R p q u s
        + S2 nT (fun a b => Gt a b * ip (r a) (r b) * (Ys (src a) p q * Ys (src b) u s)) / 2) by
    --> tb : TB (fun z => 1 / k z) M nT φ (fun b => G b - ∑ p ∈ range M, m b p • φ p) r (fun b => Ys (src b)) fun p q u s => 2 * R p q u s + (S2 nT fun a b => Gt a b * (ip (r a)) (r b) * (Ys (src a) p q * Ys (src b) u s)) / 2
    intro ψ pau
    --> ψ : ↥(SS (XX 11));  pau : Pau 6 univ (toN ψ)
    --> ⊢ ((S2 M fun p q => F p q * gam φ univ (toN ψ) p q) + S4 M fun p q u s => R p q u s * DD φ (toN ψ) p q u s) ≤ ∑ i, (τ * kinI i ψ + κ * (ip (toN ψ)) (toN ψ) - ∫ (x : XX 11), ev (toN ψ) x ^ 2 * ev W (x i)) + (OD fun i j => ∫ (x : XX 11), ev (toN ψ) x ^ 2 * (1 / k (x i, x j))) / 2
    refine le_trans (le_of_eq ?_) (tails ob tb ker.vc ker.vb (fun b => sy _)
      (fun a b => (hG a b).imp id fun h => by simp only [h]) ψ pau)
    --> ⊢ … = (S2 M fun p q => F p q * gam φ univ (toN ψ) p q) + S4 M fun p q u s => ((2 * R p q u s + (S2 nT fun a b => Gt a b * (ip (r a)) (r b) * (Ys (src a) p q * Ys (src b) u s)) / 2) / 2 - (S2 nT fun a b => Gt a b * (ip (r a)) (r b) * (Ys (src a) p q * Ys (src b) u s)) / 4) * DD φ (toN ψ) p q u s
    congr 2; funext p q u s; /-> p q u s : ℕ  ⊢ R p q u s * DD φ (toN ψ) p q u s = … -/ ring
  intro Ψ
  --> Ψ : ↥(NS (Space × Space))  ⊢ (long)
  obtain ⟨c, hc⟩ : ∃ c : ℕ × ℕ → ℝ, ∀ p q, ip (tp (φ p) (φ q)) Ψ = c (p, q) :=
    ⟨fun a => ip (tp (φ a.1) (φ a.2)) Ψ, fun _ _ => rfl⟩
  obtain ⟨sv, hs⟩ : ∃ sv : ℕ × ℕ → ℝ, ∀ b, dt (PP M) c (fun a => bm lab pos XB a b) = sv b := ⟨_, fun _ => rfl⟩
  obtain ⟨y, hy⟩ : ∃ y : ℕ → ℝ, ∀ n, dt (PP M) c (fun a => Ys n a.1 a.2) = y n := ⟨_, fun _ => rfl⟩
  obtain ⟨z, hz⟩ : ∃ z : ℕ → ℝ, ∀ b, dt (range nY) y (fun n => tt n b) = z b := ⟨_, fun _ => rfl⟩
  obtain ⟨mc, hm⟩ : ∃ mc : ℕ → ℝ, ∀ b, dt (PP M) c (fun a => m b a.1 * m b a.2) = mc b := ⟨_, fun _ => rfl⟩
  have ze : ∀ b ∈ range nT, z b = y (src b) * t b := fun b hb => by
    --> b : ℕ;  hb : b ∈ range nT  ⊢ z b = y (src b) * t b
    simp [← hz, dt, htt, hsrc b (mem_range.1 hb)]
  have b1 := bazley ker (∑ a ∈ PP M, sv a • tp (φ a.1) (φ a.2) + ∑ b ∈ range nT, z b • tp (G b) (G b)) Ψ
  --> b1 : 2 * (ip (∑ a ∈ PP M, sv a • (tp (φ a.1)) (φ a.2) + ∑ b ∈ range nT, z b • (tp (G b)) (G b))) Ψ - ((Kf ker) (∑ a ∈ PP M, sv a • (tp (φ a.1)) (φ a.2) + ∑ b ∈ range nT, z b • (tp (G b)) (G b))) (∑ a ∈ PP M, sv a • (tp (φ a.1)) (φ a.2) + ∑ b ∈ range nT, z b • (tp (G b)) (G b)) ≤ ∫ (z : Space × Space), ev Ψ z ^ 2 * (1 / k z)
  --> ⊢ (long)
  have k1 : Kf ker (∑ a ∈ PP M, sv a • tp (φ a.1) (φ a.2)) (∑ a ∈ PP M, sv a • tp (φ a.1) (φ a.2))
      = dt (PP M) sv (fun a => dt (PP M) sv fun b => K a.1 a.2 b.1 b.2) := by
    rw [bil_dt]; simp only [lin_dt]
    --> ⊢ (dt (PP M) sv fun i => dt (PP M) sv fun i_1 => ((Kf ker) ((tp (φ i.1)) (φ i.2))) ((tp (φ i_1.1)) (φ i_1.2))) = …
    exact dt_congr fun a ha => dt_congr fun b hb => Kf_tp ker
      (hK _ (mem_PP.1 ha).1 _ (mem_PP.1 ha).2 _ (mem_PP.1 hb).1 _ (mem_PP.1 hb).2)
  have k2 : Kf ker (∑ b ∈ range nT, z b • tp (G b) (G b)) (∑ a ∈ PP M, sv a • tp (φ a.1) (φ a.2))
      = dt (range nT) z (fun b => dt (PP M) sv fun a => I2 b a.1 a.2) := by
    rw [bil_dt]; /-> ⊢ (dt (range nT) z fun i => ((Kf ker) ((tp (G i)) (G i))) …) = … -/ simp only [lin_dt, Kf_tp ker (hI _ _ _)]
  have k3 : Kf ker (∑ b ∈ range nT, z b • tp (G b) (G b)) (∑ b ∈ range nT, z b • tp (G b) (G b))
      = dt (range nT) z (fun a => dt (range nT) z (JJ a)) := by
    rw [bil_dt]; simp only [lin_dt, Kf_tp ker (hJ _ _)]
  simp only [map_add, LinearMap.add_apply] at b1
  rw [k1, k2, k3, Kf_comm, k2, bil_dt, bil_dt] at b1
  --> b1 : 2 * ((dt (PP M) sv fun i => (ip ((tp (φ i.1)) (φ i.2))) Ψ) + dt (range nT) z fun i => (ip ((tp (G i)) (G i))) Ψ) - (((dt (PP M) sv fun a => dt (PP M) sv fun b => K a.1 a.2 b.1 b.2) + dt (range nT) z fun b => dt (PP M) sv fun a => I2 b a.1 a.2) + ((dt (range nT) z fun b => dt (PP M) sv fun a => I2 b a.1 a.2) + dt (range nT) z fun a => dt (range nT) z (JJ a))) ≤ …
  --> ⊢ (long)
  simp only [hc, Prod.mk.eta] at b1 ⊢
  --> b1 : 2 * ((dt (PP M) sv fun i => c i) + …) - … ≤ …
  --> ⊢ ((S4 M fun p q r_1 s => (2 * R p q r_1 s + (S2 nT fun a b => Gt a b * (ip (r a)) (r b) * (Ys (src a) p q * Ys (src b) r_1 s)) / 2) * (c (p, q) * c (r_1, s))) + ∑ x ∈ range nT, S2 M fun p q => Ys (src x) p q * (c (p, q) * (ip ((tp (G x - ∑ p ∈ range M, m x p • φ p)) (r x))) Ψ + c (p, q) * (ip ((tp (r x)) (G x - ∑ p ∈ range M, m x p • φ p))) Ψ)) ≤ ∫ (z : Space × Space), ev Ψ z ^ 2 * (1 / k z)
  have b2 := bm_bound bl h0 he off hKB sv
  --> b2 : (dt (PP M) sv fun a => dt (PP M) sv fun b => K a.1 a.2 b.1 b.2) ≤ dt (PP M) sv fun a => dt (PP M) sv (bm lab pos KB a)
  have q1 : dt (PP M) c (fun a => dt (PP M) c (bm lab pos XB a)) = dt (PP M) sv c := by
    rw [dt_swap]; simp only [hs]; /-> ⊢ (dt (PP M) c fun j => sv j) = dt (PP M) sv c -/ exact dt_comm _ _ _
  have q2 : dt (PP M) c (fun a => dt (PP M) c (bm lab pos R0 a))
      = dt (PP M) sv fun a => dt (PP M) sv (bm lab pos KB a) := by
    have : ∀ a ∈ PP M, dt (PP M) c (bm lab pos R0 a)
        = dt (PP M) (bm lab pos XB a) fun a => dt (PP M) sv (bm lab pos KB a) := fun a ha => by
      --> a : ℕ × ℕ;  ha : a ∈ PP M
      --> ⊢ dt (PP M) c (bm lab pos R0 a) = dt (PP M) (bm lab pos XB a) fun a => dt (PP M) sv (bm lab pos KB a)
      rw [dt_congr fun b _ => bm_mul bl hR0 ha b, dt_swap]
      --> ⊢ (dt (PP M) (bm lab pos XB a) fun j => dt (PP M) c fun i => bm lab pos KX i j) = …
      refine dt_congr fun d _ => ?_
      --> d : ℕ × ℕ;  x✝ : d ∈ PP M
      --> ⊢ (dt (PP M) c fun i => bm lab pos KX i d) = dt (PP M) sv (bm lab pos KB d)
      rw [dt_congr fun b hb => bm_mul bl hKX hb d, dt_assoc]; /-> ⊢ dt (PP M) (fun j => dt (PP M) c fun i => bm lab pos XB i j) (bm lab pos KB d) = dt (PP M) sv (bm lab pos KB d) -/ simp only [hs]
    rw [dt_congr this, dt_assoc]; /-> ⊢ (dt (PP M) (fun j => dt (PP M) c fun i => bm lab pos XB i j) …) = dt (PP M) sv fun a => dt (PP M) sv (bm lab pos KB a) -/ simp only [hs]
  have q3 : ∀ n, dt (PP M) c (fun b => V n b.1 b.2) = dt (range nT) (tt n) fun b =>
      2 * mc b - 2 * dt (PP M) sv (fun a => I2 b a.1 a.2)
        - dt (range nT) z fun b' => JJ b b' + Gt b b' * RR b b' / 2 := fun n => by
    --> n : ℕ
    --> ⊢ (dt (PP M) c fun b => V n b.1 b.2) = dt (range nT) (tt n) fun b => (2 * mc b - 2 * dt (PP M) sv fun a => I2 b a.1 a.2) - dt (range nT) z fun b' => JJ b b' + Gt b b' * RR b b' / 2
    have : ∀ a ∈ PP M, V n a.1 a.2 = 2 * dt (range nT) (tt n) (fun b => m b a.1 * m b a.2)
        - 2 * dt (PP M) (bm lab pos XB a) (fun d => dt (range nT) (tt n) fun b => I2 b d.1 d.2)
        - dt (range nY) (fun n' => Ys n' a.1 a.2) fun n' => dt (range nT) (tt n) fun b =>
          dt (range nT) (tt n') fun b' => JJ b b' + Gt b b' * RR b b' / 2 := fun a ha => by
      --> a : ℕ × ℕ;  ha : a ∈ PP M
      --> ⊢ V n a.1 a.2 = ((2 * dt (range nT) (tt n) fun b => m b a.1 * m b a.2) - 2 * dt (PP M) (bm lab pos XB a) fun d => dt (range nT) (tt n) fun b => I2 b d.1 d.2) - dt (range nY) (fun n' => Ys n' a.1 a.2) fun n' => dt (range nT) (tt n) fun b => dt (range nT) (tt n') …
      rw [bm_sum bl XB ha, hV]; simp only [hKT, hKn, dt]
    rw [dt_congr this, dt_sub, dt_sub, dt_sub, dt_sub, dt_mul, dt_mul, dt_mul, dt_mul]
    refine congrArg₂ _ (congrArg₂ _ (congrArg _ ?_) (congrArg _ ?_)) ?_
    --> ⊢ (dt (PP M) c fun i => dt (range nT) (tt n) fun b => m b i.1 * m b i.2) = dt (range nT) (tt n) mc
    · rw [dt_swap]; /-> ⊢ (dt (range nT) (tt n) fun j => dt (PP M) c fun i => m j i.1 * m j i.2) = dt (range nT) (tt n) mc -/ simp only [hm]
    --> ⊢ (dt (PP M) c fun i => dt (PP M) (bm lab pos XB i) fun d => dt (range nT) (tt n) fun b => I2 b d.1 d.2) = dt (range nT) (tt n) fun b => dt (PP M) sv fun a => I2 b a.1 a.2
    · rw [dt_assoc]; simp only [hs]; /-> ⊢ (dt (PP M) (fun j => sv j) …) = … -/ rw [dt_swap]
    --> ⊢ (dt (PP M) c fun i => dt (range nY) (fun n' => Ys n' i.1 i.2) fun n' => dt (range nT) (tt n) fun b => dt (range nT) (tt n') …) = dt (range nT) (tt n) fun b => dt (range nT) z fun b' => JJ b b' + Gt b b' * RR b b' / 2
    · rw [dt_assoc]; simp only [hy]; rw [dt_swap]
      --> ⊢ (dt (range nT) (tt n) fun j => dt (range nY) (fun j => y j) fun i => dt (range nT) (tt i) fun b' => JJ j b' + Gt j b' * RR j b' / 2) = …
      refine dt_congr fun b _ => ?_
      --> b : ℕ;  x✝ : b ∈ range nT
      --> ⊢ (dt (range nY) (fun j => y j) fun i => dt (range nT) (tt i) …) = dt (range nT) z fun b' => JJ b b' + Gt b b' * RR b b' / 2
      rw [dt_assoc]; /-> ⊢ (dt (range nT) (fun j => dt (range nY) (fun j => y j) fun i => tt i j) …) = … -/ simp only [hz]
  have q4 : dt (PP M) c (fun a => dt (PP M) c fun b => dt (range nY) (fun n => Ys n a.1 a.2) fun n => V n b.1 b.2)
      = dt (range nT) z fun b => 2 * mc b - 2 * dt (PP M) sv (fun a => I2 b a.1 a.2)
        - dt (range nT) z fun b' => JJ b b' + Gt b b' * RR b b' / 2 := by
    rw [dt_congr fun a _ => dt_swap _ _ _ _ _, dt_assoc]; simp only [hy, q3]
    --> ⊢ (dt (range nY) (fun j => y j) fun j => dt (range nT) (tt j) …) = dt (range nT) z fun b => (2 * mc b - 2 * dt (PP M) sv fun a => I2 b a.1 a.2) - dt (range nT) z fun b' => JJ b b' + Gt b b' * RR b b' / 2
    rw [dt_assoc]; simp only [hz]
  have q5 : dt (PP M) c (fun p => dt (PP M) c fun q =>
      S2 nT (fun a b => Gt a b * ip (r a) (r b) * (Ys (src a) p.1 p.2 * Ys (src b) q.1 q.2)))
      = dt (range nT) z fun a => dt (range nT) z fun b => Gt a b * RR a b := by
    simp only [S2, dt_sum, dt_mul, dt_mul', hy]
    --> ⊢ ∑ x ∈ range nT, ∑ x_1 ∈ range nT, Gt x x_1 * (ip (r x)) (r x_1) * (y (src x) * y (src x_1)) = …
    simp only [dt, mul_sum]
    --> ⊢ … = ∑ x ∈ range nT, ∑ i ∈ range nT, z x * (z i * (Gt x i * RR x i))
    refine sum_congr rfl fun a ha => sum_congr rfl fun b hb => ?_
    --> a : ℕ;  ha : a ∈ range nT;  b : ℕ;  hb : b ∈ range nT
    --> ⊢ Gt a b * (ip (r a)) (r b) * (y (src a) * y (src b)) = z a * (z b * (Gt a b * RR a b))
    simp only [r, map_smul, LinearMap.smul_apply, hr, ze a ha, ze b hb, smul_eq_mul]; /-> ⊢ Gt a b * (t b * (t a * RR a b)) * (y (src a) * y (src b)) = y (src a) * t a * (y (src b) * t b * (Gt a b * RR a b)) -/ ring
  have q6 : ∀ b ∈ range nT, S2 M (fun p q => Ys (src b) p q *
      (c (p, q) * ip (tp (G b - ∑ p ∈ range M, m b p • φ p) (r b)) Ψ
        + c (p, q) * ip (tp (r b) (G b - ∑ p ∈ range M, m b p • φ p)) Ψ))
      = z b * (2 * (ip (tp (G b) (G b)) Ψ - mc b)) := fun b hb => by
    --> b : ℕ;  hb : b ∈ range nT
    --> ⊢ (S2 M fun p q => Ys (src b) p q * (c (p, q) * (ip ((tp (G b - ∑ p ∈ range M, m b p • φ p)) (r b))) Ψ + c (p, q) * (ip ((tp (r b)) (G b - ∑ p ∈ range M, m b p • φ p))) Ψ)) = z b * (2 * ((ip ((tp (G b)) (G b))) Ψ - mc b))
    have e1 : mc b = ip (tp (∑ p ∈ range M, m b p • φ p) (∑ p ∈ range M, m b p • φ p)) Ψ := by
      rw [← hm, dt, PP, sum_product, sum_comm]
      --> ⊢ ∑ y ∈ range M, ∑ x ∈ range M, c (x, y) * (m b (x, y).1 * m b (x, y).2) = …
      simp only [map_sum, map_smul, LinearMap.sum_apply, LinearMap.smul_apply, smul_eq_mul, hc, mul_sum]
      --> ⊢ ∑ x ∈ range M, ∑ x_1 ∈ range M, c (x_1, x) * (m b x_1 * m b x) = ∑ x ∈ range M, ∑ i ∈ range M, m b x * (m b i * c (i, x))
      exact sum_congr rfl fun _ _ => sum_congr rfl fun _ _ => by ring
    rw [ze b hb, ← hy, S2_eq, dt, sum_mul, sum_mul]
    --> ⊢ ∑ a ∈ PP M, Ys (src b) a.1 a.2 * (c (a.1, a.2) * … + c (a.1, a.2) * …) = ∑ i ∈ PP M, c i * Ys (src b) i.1 i.2 * t b * …
    refine sum_congr rfl fun a _ => ?_
    --> a : ℕ × ℕ;  x✝ : a ∈ PP M  ⊢ … = c a * Ys (src b) a.1 a.2 * t b * …
    simp only [e1, r]
    --> ⊢ Ys (src b) a.1 a.2 * (c (a.1, a.2) * (ip (… (t b • (G b + ∑ p ∈ range M, m b p • φ p)))) Ψ + c (a.1, a.2) * (ip ((tp (t b • (G b + ∑ p ∈ range M, m b p • φ p))) (G b - ∑ p ∈ range M, m b p • φ p))) Ψ) = c a * Ys (src b) a.1 a.2 * t b * (2 * ((ip ((tp (G b)) (G b))) Ψ - (ip ((tp (∑ p ∈ range M, m b p • φ p)) (∑ p ∈ range M, m b p • φ p))) Ψ))
    generalize ∑ p ∈ range M, m b p • φ p = w
    --> w : ↥(NS Space)
    --> ⊢ Ys (src b) a.1 a.2 * (c (a.1, a.2) * (ip ((tp (G b - w)) (t b • (G b + w)))) Ψ + c (a.1, a.2) * (ip ((tp (t b • (G b + w))) (G b - w))) Ψ) = c a * Ys (src b) a.1 a.2 * t b * (2 * ((ip ((tp (G b)) (G b))) Ψ - (ip ((tp w) w)) Ψ))
    simp only [map_add, map_sub, map_smul, LinearMap.add_apply, LinearMap.sub_apply, LinearMap.smul_apply,
      smul_eq_mul]
    --> ⊢ Ys (src b) a.1 a.2 * (c (a.1, a.2) * (t b * ((ip ((tp (G b)) (G b))) Ψ - (ip ((tp w) (G b))) Ψ + ((ip ((tp (G b)) w)) Ψ - (ip ((tp w) w)) Ψ))) + c (a.1, a.2) * (t b * ((ip ((tp (G b)) (G b))) Ψ + (ip ((tp w) (G b))) Ψ) - t b * ((ip ((tp (G b)) w)) Ψ + (ip ((tp w) w)) Ψ))) = …
    ring
  have q7 : ∀ a b : ℕ × ℕ, 2 * R a.1 a.2 b.1 b.2 = 2 * bm lab pos XB a b - bm lab pos R0 a b
      + dt (range nY) (fun n => Ys n a.1 a.2) fun n => V n b.1 b.2 := fun a b => by
    --> a b : ℕ × ℕ
    --> ⊢ 2 * R a.1 a.2 b.1 b.2 = 2 * bm lab pos XB a b - bm lab pos R0 a b + dt (range nY) (fun n => Ys n a.1 a.2) fun n => V n b.1 b.2
    rw [hR, bm, bm, dt]; split_ifs <;> ring
  rw [sum_congr rfl q6, S4_dt]
  --> ⊢ (dt (PP M) c fun a => dt (PP M) c fun b => 2 * R a.1 a.2 b.1 b.2 + (S2 nT fun a_1 b_1 => Gt a_1 b_1 * (ip (r a_1)) (r b_1) * (Ys (src a_1) a.1 a.2 * Ys (src b_1) b.1 b.2)) / 2) + ∑ x ∈ range nT, z x * (2 * ((ip ((tp (G x)) (G x))) Ψ - mc x)) ≤ …
  change _ + dt (range nT) z (fun b => 2 * (ip (tp (G b) (G b)) Ψ - mc b)) ≤ _
  --> ⊢ (… + dt (range nT) z fun b => 2 * ((ip ((tp (G b)) (G b))) Ψ - mc b)) ≤ …
  simp only [q7]
  --> ⊢ ((dt (PP M) c fun a => dt (PP M) c fun b => (2 * bm lab pos XB a b - bm lab pos R0 a b + dt (range nY) (fun n => Ys n a.1 a.2) fun n => V n b.1 b.2) + …) + …) ≤ …
  simp only [dt_add, dt_sub, dt_mul, dt_div] at q4 ⊢
  --> q4 : … = (2 * dt (range nT) z mc - 2 * dt (range nT) z fun i => dt (PP M) sv fun a => I2 i a.1 a.2) - ((dt (range nT) z fun i => dt (range nT) z (JJ i)) + (dt (range nT) z fun i => dt (range nT) z fun i_1 => Gt i i_1 * RR i i_1) / 2)
  --> ⊢ (long)
  rw [q1, q2, q4, q5]
  linarith

lemma ip_tail {M : ℕ} {φ : ℕ → NS Space} (on : ONb M φ) (f g : NS Space) (x y : ℕ → ℝ) :
    ip (f + ∑ p ∈ range M, x p • φ p) (g + ∑ p ∈ range M, y p • φ p)
      = ip f g + ∑ p ∈ range M, (x p * ip (φ p) g + y p * ip (φ p) f + x p * y p) := by
  have : dt (range M) x (fun p => dt (range M) y fun q => ip (φ p) (φ q)) = dt (range M) x y :=
    dt_congr fun p hp => by
      --> p : ℕ;  hp : p ∈ range M  ⊢ (dt (range M) y fun q => (ip (φ p)) (φ q)) = y p
      rw [dt_congr fun q hq => on p (mem_range.1 hp) q (mem_range.1 hq)]
      --> ⊢ (dt (range M) y fun q => if p = q then 1 else 0) = y p
      simp [dt, mem_range.1 hp]
  simp only [map_add, LinearMap.add_apply]
  --> ⊢ (ip f) g + (ip (∑ p ∈ range M, x p • φ p)) g + ((ip f) (∑ p ∈ range M, y p • φ p) + (ip (∑ p ∈ range M, x p • φ p)) (∑ p ∈ range M, y p • φ p)) = …
  rw [bil_dt, bil_dt, ip_comm f (∑ p ∈ range M, _), bil_dt]
  --> ⊢ ((ip f) g + dt (range M) x fun i => (ip (φ i)) g) + ((dt (range M) y fun i => (ip (φ i)) f) + dt (range M) x fun i => (ip (φ i)) (∑ p ∈ range M, y p • φ p)) = …
  simp only [lin_dt, this]
  --> ⊢ … + (… + dt (range M) x y) = …
  simp only [dt, sum_add_distrib]; /-> ⊢ (ip f) g + ∑ x_1 ∈ range M, x x_1 * (ip (φ x_1)) g + (∑ x ∈ range M, y x * (ip (φ x)) f + ∑ i ∈ range M, x i * y i) = (ip f) g + (∑ x_1 ∈ range M, x x_1 * (ip (φ x_1)) g + ∑ x ∈ range M, y x * (ip (φ x)) f + ∑ i ∈ range M, x i * y i) -/ ring
end

end

noncomputable section
open MeasureTheory Real Finset

def ZN (A : ℕ) : ℝ := if A = 0 then 5 else if A = 1 then 3 else 1
def RX (A : ℕ) : ℝ := if A = 2 then 2.042 else if A = 3 then -2.042 else 0
def RZ (A : ℕ) : ℝ := if A = 0 then 1.83 else if A = 1 then -2.907 else if A = 4 then -6.022 else 2.796
def RN (t : ℝ) (A : ℕ) : Space := !₂[t * RX A, 0, t * RZ A]
def vnn (t : ℝ) : ℝ := ∑ A ∈ range 5, ∑ B ∈ range A,
  ZN A * ZN B / √((t * RX B - t * RX A) ^ 2 + (t * RZ B - t * RZ A) ^ 2)
def mol (t : ℝ) : Particles 11 := molecule 11 6 (dilated t nuclei)
def pot (t : ℝ) (x : XX 11) : ℝ := OD (fun i j => 1 / ‖x i - x j‖) / 2
  - ∑ i, ∑ A ∈ range 5, ZN A / ‖x i - RN t A‖ + vnn t

lemma ZN_pos (A : ℕ) : 0 ≤ ZN A ∧ ZN A ≤ 5 := by unfold ZN; /-> ⊢ (0 ≤ if A = 0 then 5 else if A = 1 then 3 else 1) ∧ (if A = 0 then 5 else if A = 1 then 3 else 1) ≤ 5 -/ split_ifs <;> norm_num

lemma RN_dist (t : ℝ) (A B : ℕ) :
    √((t * RX B - t * RX A) ^ 2 + (t * RZ B - t * RZ A) ^ 2) = ‖RN t B - RN t A‖ := by
  simp [EuclideanSpace.norm_eq, Fin.sum_univ_three, RN]

lemma RN_smul (s t : ℝ) (A : ℕ) : RN (s * t) A = s • RN t A := by
  ext k; /-> k : Fin 3  ⊢ (RN (s * t) A).ofLp k = (s • RN t A).ofLp k -/ fin_cases k <;> simp [RN, mul_assoc]

lemma Ga.at_RN {g : Ga} {t : ℝ} {A : ℕ} (hx : g.x = t * RX A) (hy : g.y = 0) (hz : g.z = t * RZ A) :
    g.c = RN t A := by
  simp only [Ga.c, RN, hx, hy, hz]

lemma dil_eq (t : ℝ) : dilated t nuclei
    = [(ZN 0, RN t 0), (ZN 1, RN t 1), (ZN 2, RN t 2), (ZN 3, RN t 3), (ZN 4, RN t 4)] := by
  have e : ∀ a b : ℝ, t • (!₂[a, 0, b] : Space) = !₂[t * a, 0, t * b] := fun a b => by
    --> a b : ℝ  ⊢ t • !₂[a, 0, b] = !₂[t * a, 0, t * b]
    ext k; /-> k : Fin 3  ⊢ (t • !₂[a, 0, b]).ofLp k = !₂[t * a, 0, t * b].ofLp k -/ fin_cases k <;> simp
  simp only [dilated, nuclei, List.map, e]
  --> ⊢ [(5, !₂[t * 0, 0, t * 1.83]), (3, !₂[t * 0, 0, t * -2.907]), (1, !₂[t * 2.042, 0, t * 2.796]), (1, !₂[t * -2.042, 0, t * 2.796]), (1, !₂[t * 0, 0, t * -6.022])] = …
  rfl

lemma OD_half {N : ℕ} (f : Fin N → Fin N → ℝ) (h : ∀ i j, f i j = f j i) :
    ∑ i, ∑ j ∈ Iio i, f i j = OD f / 2 := …  -- left out, as it's proved elsewhere

lemma pot_eq (t : ℝ) (x : XX 11) : (mol t).potential x = pot t x := by
  simp only [mol, molecule, coulomb, pot, sum_sub_distrib]
  --> ⊢ ∑ x_1, ∑ j < x_1, 1 / ‖x x_1 - x j‖ - ∑ x_1, (List.map (fun n => n.1 / ‖x x_1 - n.2‖) (dilated t nuclei)).sum + nuclearRepulsion (dilated t nuclei) = (OD fun i j => 1 / ‖x i - x j‖) / 2 - ∑ i, ∑ A ∈ range 5, ZN A / ‖x i - RN t A‖ + vnn t
  rw [OD_half _ fun i j => by rw [norm_sub_rev], dil_eq]
  --> ⊢ (OD fun x_1 j => 1 / ‖x x_1 - x j‖) / 2 - ∑ x_1, (List.map (fun n => n.1 / ‖x x_1 - n.2‖) [(ZN 0, RN t 0), (ZN 1, RN t 1), (ZN 2, RN t 2), (ZN 3, RN t 3), (ZN 4, RN t 4)]).sum + nuclearRepulsion [(ZN 0, RN t 0), (ZN 1, RN t 1), (ZN 2, RN t 2), (ZN 3, RN t 3), (ZN 4, RN t 4)] = …
  refine congrArg₂ (· + ·) ?_ ?_
  --> ⊢ (OD fun x_1 j => 1 / ‖x x_1 - x j‖) / 2 - ∑ x_1, (List.map (fun n => n.1 / ‖x x_1 - n.2‖) [(ZN 0, RN t 0), (ZN 1, RN t 1), (ZN 2, RN t 2), (ZN 3, RN t 3), (ZN 4, RN t 4)]).sum = (OD fun i j => 1 / ‖x i - x j‖) / 2 - ∑ i, ∑ A ∈ range 5, ZN A / ‖x i - RN t A‖
  · refine congrArg₂ (· - ·) rfl ?_
    --> ⊢ ∑ x_1, (List.map (fun n => n.1 / ‖x x_1 - n.2‖) [(ZN 0, RN t 0), (ZN 1, RN t 1), (ZN 2, RN t 2), (ZN 3, RN t 3), (ZN 4, RN t 4)]).sum = ∑ i, ∑ A ∈ range 5, ZN A / ‖x i - RN t A‖
    refine sum_congr rfl fun i _ => ?_
    --> i : Fin 11;  x✝ : i ∈ univ  ⊢ (List.map (fun n => n.1 / ‖x i - n.2‖) …).sum = …
    simp only [List.map, List.sum_cons, List.sum_nil, sum_range_succ, sum_range_zero]; /-> ⊢ ZN 0 / ‖x i - RN t 0‖ + (ZN 1 / ‖x i - RN t 1‖ + (ZN 2 / ‖x i - RN t 2‖ + (ZN 3 / ‖x i - RN t 3‖ + (ZN 4 / ‖x i - RN t 4‖ + 0)))) = 0 + ZN 0 / ‖x i - RN t 0‖ + ZN 1 / ‖x i - RN t 1‖ + ZN 2 / ‖x i - RN t 2‖ + ZN 3 / ‖x i - RN t 3‖ + ZN 4 / ‖x i - RN t 4‖ -/ ring
  --> ⊢ nuclearRepulsion [(ZN 0, RN t 0), (ZN 1, RN t 1), (ZN 2, RN t 2), (ZN 3, RN t 3), (ZN 4, RN t 4)] = vnn t
  · simp only [vnn, RN_dist]
    --> ⊢ … = ∑ x ∈ range 5, ∑ x_1 ∈ range x, ZN x * ZN x_1 / ‖RN t x_1 - RN t x‖
    simp only [nuclearRepulsion, List.map, List.sum_cons, List.sum_nil, sum_range_succ, sum_range_zero]; ring

lemma vnn_nonneg (t : ℝ) : 0 ≤ vnn t :=
  sum_nonneg fun A _ => sum_nonneg fun B _ => div_nonneg (mul_nonneg (ZN_pos A).1 (ZN_pos B).1) (sqrt_nonneg _)

def prj (i : Fin 11) : XX 11 →L[ℝ] Space := ContinuousLinearMap.proj i
@[simp] lemma prj_apply (i : Fin 11) (x : XX 11) : prj i x = x i := rfl

lemma int_nuc (ψ : SS (XX 11)) (χ : NS (XX 11)) (i : Fin 11) (c : Space) :
    Integrable fun x => ev (toN ψ) x * ev χ x / ‖x i - c‖ :=
  coul_int (prj i) c (fun k => Pi.single i (ee k)) (by simp) ψ χ

lemma int_pair (ψ : SS (XX 11)) (χ : NS (XX 11)) {i j : Fin 11} (h : j ≠ i) :
    Integrable fun x => ev (toN ψ) x * ev χ x / ‖x i - x j‖ := by
  simpa using coul_int (prj i - prj j) 0 (fun k => Pi.single i (ee k)) (by simp [h]) ψ χ

lemma Av.congr' {w f g : XX 11 → ℝ} {r s : ℝ} (h : Av w f r) (e : ∀ x, g x = f x) (e' : s = r) : Av w g s := by
  rwa [show g = f from funext e, e']

lemma Av.od {w : XX 11 → ℝ} {f : Fin 11 → Fin 11 → XX 11 → ℝ} {r : Fin 11 → Fin 11 → ℝ}
    (h : ∀ i j, j ≠ i → Av w (f i j) (r i j)) : Av w (fun x => OD (fun i j => f i j x) / 2) (OD r / 2) :=
  ((Av.sum univ fun i _ => Av.sum (univ.erase i) fun j hj => h i j (ne_of_mem_erase hj)).mul (1 / 2)).congr'
    (fun x => by unfold OD; ring) (by unfold OD; /-> ⊢ (∑ i, ∑ j ∈ univ.erase i, r i j) / 2 = 1 / 2 * ∑ i, ∑ i_1 ∈ univ.erase i, r i i_1 -/ ring)

lemma Av.tame (Ψ : NS (XX 11)) {f : XX 11 → ℝ} (h : Tame f) : Av (ev Ψ) f (∫ x, ev Ψ x ^ 2 * f x) :=
  ⟨(Nice.mul (by fun_prop) h).integrable, rfl⟩

lemma Av.cst (Ψ : NS (XX 11)) (c : ℝ) : Av (ev Ψ) (fun _ => c) (c * ip Ψ Ψ) :=
  (Av.tame Ψ (f := fun _ => c) (by fun_prop)).congr' (fun _ => rfl)
    (by rw [integral_mul_const, ip_def, mul_comm]; /-> ⊢ (∫ (x : XX 11), ev Ψ x * ev Ψ x) * c = (∫ (a : XX 11), ev Ψ a ^ 2) * c -/ simp only [sq])

def VV (t : ℝ) (ψ : SS (XX 11)) : ℝ := ∫ x, ev (toN ψ) x ^ 2 * pot t x
def En (t : ℝ) (ψ : SS (XX 11)) : ℝ := (∑ i, kinI i ψ) / 2 + VV t ψ

lemma av_pot (t : ℝ) (ψ : SS (XX 11)) : Av (ev (toN ψ)) (pot t) (VV t ψ) := by
  have h1 := Av.od (w := ev (toN ψ)) (f := fun i j x => 1 / ‖x i - x j‖)
    fun i j h => Av.mk' (int_pair ψ (toN ψ) h) rfl fun x => by ring
  --> h1 : Av (ev (toN ψ)) (fun x => (OD fun i j => 1 / ‖x i - x j‖) / 2) ((OD fun i j => ∫ (x : XX 11), ev (toN ψ) x * ev (toN ψ) x / ‖x i - x j‖) / 2)
  have h2 := Av.sum (w := ev (toN ψ)) univ fun (i : Fin 11) _ => Av.sum (range 5) fun A _ =>
    Av.mk' (f := fun x => ZN A / ‖x i - RN t A‖) ((int_nuc ψ (toN ψ) i (RN t A)).const_mul (ZN A)) rfl fun x => by ring
  --> h2 : Av (ev (toN ψ)) (fun x => ∑ i, ∑ i_1 ∈ range 5, ZN i_1 / ‖x i - RN t i_1‖) (∑ i, ∑ i_1 ∈ range 5, ∫ (x : XX 11), ZN i_1 * (ev (toN ψ) x * ev (toN ψ) x / ‖x i - RN t i_1‖))
  exact ⟨((h1.sub h2).add (Av.cst _ (vnn t))).1, rfl⟩

lemma energy_eq (t : ℝ) (ψ : SS (XX 11)) : (mol t).energy (ev (toN ψ)) = En t ψ := by
  have e : ∀ x, kinetic (mol t).mass (ev (toN ψ)) x
      = (∑ i, ∑ k, ev (dN (Pi.single i (ee k)) ψ) x * ev (dN (Pi.single i (ee k)) ψ) x) / 2 := fun x => by
    --> x : Fin 11 → Space
    --> ⊢ kinetic (mol t).mass (ev (toN ψ)) x = (∑ i, ∑ k, ev ((dN (Pi.single i (ee k))) ψ) x * ev ((dN (Pi.single i (ee k))) ψ) x) / 2
    simp only [kinetic, mol, molecule, ev_dN, ee, sum_div, mul_one, sq]
  simp only [Particles.energy, e, pot_eq, mul_comm (pot t _)]
  --> ⊢ ∫ (x : Fin 11 → Space), (∑ i, ∑ k, ev ((dN (Pi.single i (ee k))) ψ) x * ev ((dN (Pi.single i (ee k))) ψ) x) / 2 + ev (toN ψ) x ^ 2 * pot t x = En t ψ
  rw [integral_add (Integrable.div_const (by intg) _) (av_pot t ψ).1, integral_div,
    integral_finsetSum _ fun i _ => by intg]
  --> ⊢ (∑ i, ∫ (a : XX 11), ∑ k, ev ((dN (Pi.single i (ee k))) ψ) a * ev ((dN (Pi.single i (ee k))) ψ) a) / 2 + ∫ (a : XX 11), ev (toN ψ) a ^ 2 * pot t a = En t ψ
  simp only [En, VV, kinI, ip_def]
  --> ⊢ … = (∑ i, ∑ k, ∫ (x : Fin 11 → Space), ev ((dN (Pi.single i (ee k))) ψ) x * ev ((dN (Pi.single i (ee k))) ψ) x) / 2 + ∫ (a : XX 11), ev (toN ψ) a ^ 2 * pot t a
  congr 2
  --> ⊢ ∑ i, … = ∑ i, …
  exact sum_congr rfl fun i _ => integral_finsetSum _ fun k _ => by intg

lemma kinI_nonneg (i : Fin 11) (ψ : SS (XX 11)) : 0 ≤ kinI i ψ := sum_nonneg fun _ _ => ip_nonneg _

lemma En_ge (t : ℝ) (ψ : SS (XX 11)) (ε : ℕ → ℝ) (hε : ∀ A < 5, 0 ≤ ε A) {f : XX 11 → ℝ} {r τ : ℝ}
    (hτ : τ + 4 * ∑ A ∈ range 5, ε A ≤ 1 / 2) (hf : Av (ev (toN ψ)) f r)
    (h : ∀ x : XX 11, (∀ i A, 0 < ‖x i - RN t A‖) → (∀ i j, j ≠ i → 0 < ‖x i - x j‖) →
      f x ≤ pot t x + ∑ i, ∑ A ∈ range 5, ε A / ‖x i - RN t A‖ ^ 2) :
    r + τ * ∑ i, kinI i ψ ≤ En t ψ := by
  have H := fun (i : Fin 11) A => hardy (prj i) (RN t A) (fun k => Pi.single i (ee k)) (by simp) ψ
  --> H : ∀ (i : Fin 11) (A : ℕ), Integrable (fun x => ev (toN ψ) x ^ 2 / ‖(prj i) x - RN t A‖ ^ 2) volume ∧ ∫ (x : XX 11), ev (toN ψ) x ^ 2 / ‖(prj i) x - RN t A‖ ^ 2 ≤ 4 * ∑ k, (ip ((dN (Pi.single i (ee k))) ψ)) ((dN (Pi.single i (ee k))) ψ)
  simp only [prj_apply] at H
  --> H : ∀ (i : Fin 11) (A : ℕ), Integrable (fun x => ev (toN ψ) x ^ 2 / ‖x i - RN t A‖ ^ 2) volume ∧ ∫ (x : XX 11), ev (toN ψ) x ^ 2 / ‖x i - RN t A‖ ^ 2 ≤ …
  have h2 := Av.sum (w := ev (toN ψ)) univ fun (i : Fin 11) _ => Av.sum (range 5) fun A _ =>
    Av.mk' (f := fun x => ε A / ‖x i - RN t A‖ ^ 2) ((H i A).1.const_mul (ε A)) (integral_const_mul _ _) fun x => by ring
  --> h2 : Av (ev (toN ψ)) (fun x => ∑ i, ∑ i_1 ∈ range 5, ε i_1 / ‖x i - RN t i_1‖ ^ 2) (∑ i, ∑ i_1 ∈ range 5, ε i_1 * ∫ (a : XX 11), ev (toN ψ) a ^ 2 / ‖a i - RN t i_1‖ ^ 2)
  have a1 : ∀ᵐ x : XX 11, ∀ i A, 0 < ‖x i - RN t A‖ :=
    ae_all_iff.2 fun i => ae_all_iff.2 fun A => ae_off (prj i) _ fun y => ⟨fun _ => y, rfl⟩
  have a2 : ∀ᵐ x : XX 11, ∀ i j, j ≠ i → 0 < ‖x i - x j‖ :=
    ae_all_iff.2 fun i => ae_all_iff.2 fun j => ae_all_iff.2 fun h => by
      --> i j : Fin 11;  h : j ≠ i  ⊢ ∀ᵐ (a : XX 11), 0 < ‖a i - a j‖
      simpa only [ContinuousLinearMap.sub_apply, prj_apply, sub_zero] using
        ae_off (prj i - prj j) 0 fun y => ⟨Pi.single i y, by simp [h]⟩
  have h3 := hf.ae ((av_pot t ψ).add h2) (by filter_upwards [a1, a2] with x u v using h x u v)
  --> h3 : r ≤ VV t ψ + ∑ i, ∑ i_1 ∈ range 5, ε i_1 * ∫ (a : XX 11), ev (toN ψ) a ^ 2 / ‖a i - RN t i_1‖ ^ 2
  have h4 : ∑ i : Fin 11, ∑ A ∈ range 5, ε A * ∫ x, ev (toN ψ) x ^ 2 / ‖x i - RN t A‖ ^ 2
      ≤ ∑ i : Fin 11, ∑ A ∈ range 5, ε A * (4 * kinI i ψ) :=
    sum_le_sum fun i _ => sum_le_sum fun A hA => mul_le_mul_of_nonneg_left (H i A).2 (hε A (mem_range.1 hA))
  simp only [← sum_mul, ← mul_sum] at h4
  --> h4 : … ≤ (∑ i ∈ range 5, ε i) * (4 * ∑ i, kinI i ψ)
  have h5 : 0 ≤ ∑ i, kinI i ψ := sum_nonneg fun i _ => kinI_nonneg i ψ
  unfold En
  --> ⊢ r + τ * ∑ i, kinI i ψ ≤ (∑ i, kinI i ψ) / 2 + VV t ψ
  nlinarith

def LB (t L : ℝ) : Prop := ∀ ψ : SS (XX 11), Pau 6 univ (toN ψ) → ip (toN ψ) (toN ψ) = 1 → L ≤ En t ψ

lemma crude (t : ℝ) : LB t (-13750) := fun ψ _ h1 => by
  --> ⊢ -13750 ≤ En t ψ
  have := En_ge t ψ (fun _ => 1 / 40) (fun _ _ => by norm_num) (τ := 0) (by norm_num) (Av.cst _ (-13750)) fun x _ _ => by
    --> x : XX 11;  x✝¹ : ∀ (i : Fin 11) (A : ℕ), 0 < ‖x i - RN t A‖
    --> x✝ : ∀ (i j : Fin 11), j ≠ i → 0 < ‖x i - x j‖
    --> ⊢ -13750 ≤ pot t x + ∑ i, ∑ A ∈ range 5, 1 / 40 / ‖x i - RN t A‖ ^ 2
    have a : 0 ≤ OD fun i j => 1 / ‖x i - x j‖ := sum_nonneg fun _ _ => sum_nonneg fun _ _ => by positivity
    have b : ∑ i, ∑ A ∈ range 5, ZN A / ‖x i - RN t A‖
        ≤ ∑ i, ∑ A ∈ range 5, (250 + 1 / 40 / ‖x i - RN t A‖ ^ 2) :=
      sum_le_sum fun i _ => sum_le_sum fun A _ => by
        --> i : Fin 11;  x✝¹ : i ∈ univ;  A : ℕ;  x✝ : A ∈ range 5
        --> ⊢ ZN A / ‖x i - RN t A‖ ≤ 250 + 1 / 40 / ‖x i - RN t A‖ ^ 2
        rw [div_eq_mul_inv, div_eq_mul_inv _ (_ ^ 2), ← inv_pow]
        --> ⊢ ZN A * ‖x i - RN t A‖⁻¹ ≤ 250 + 1 / 40 * ‖x i - RN t A‖⁻¹ ^ 2
        have : 0 ≤ ‖x i - RN t A‖⁻¹ := by positivity
        nlinarith [(ZN_pos A).2, sq_nonneg (‖x i - RN t A‖⁻¹ - 100)]
    simp only [sum_add_distrib, sum_const, card_range, card_univ, Fintype.card_fin, nsmul_eq_mul] at b
    --> b : … ≤ ↑11 * (↑5 * 250) + ∑ x_1, ∑ x_2 ∈ range 5, 1 / 40 / ‖x x_1 - RN t x_2‖ ^ 2
    push_cast at b
    --> b : … ≤ 11 * (5 * 250) + …
    unfold pot
    --> ⊢ -13750 ≤ (OD fun i j => 1 / ‖x i - x j‖) / 2 - ∑ i, ∑ A ∈ range 5, ZN A / ‖x i - RN t A‖ + vnn t + …
    linarith [vnn_nonneg t]
  --> this : -13750 * (ip (toN ψ)) (toN ψ) + 0 * ∑ i, kinI i ψ ≤ En t ψ
  rw [h1] at this; /-> this : -13750 * 1 + 0 * ∑ i, kinI i ψ ≤ En t ψ -/ linarith

lemma exists_Ga (s : ℝ) (c : Space) : ∃ g : Ga, g.c = c ∧ (0 < s → g.s = s) := by
  refine ⟨⟨if 0 < s then s else 1, c 0, c 1, c 2, by split_ifs <;> simp [*]⟩, ?_, fun h => if_pos h⟩
  --> ⊢ { s := if 0 < s then s else 1, x := c.ofLp 0, y := c.ofLp 1, z := c.ofLp 2, pos := ⋯ }.c = c
  ext k; /-> k : Fin 3  ⊢ { s := if 0 < s then s else 1, x := c.ofLp 0, y := c.ofLp 1, z := c.ofLp 2, pos := ⋯ }.c.ofLp k = c.ofLp k -/ fin_cases k <;> rfl

def MF (σ w : ℝ) (n : ℕ) (c : ℕ → ℝ) (g : ℕ → Ga) : ℝ := (11 * w * nn σ 0
  + (∑ a ∈ range n, ∑ b ∈ range n, c a * c b * nn ((g a).s + (g b).s - σ) ((g a).d2 (g b))) / w) / 2

lemma meanfield {σ w : ℝ} (hσ : 0 < σ) (hw : 0 < w) (n : ℕ) (c : ℕ → ℝ) (g : ℕ → Ga)
    (h : ∀ m < n, σ / 2 < (g m).s) (x : XX 11) :
    ∑ i, ∑ a ∈ range n, c a * nn (g a).s (‖x i - (g a).c‖ ^ 2)
      ≤ w * OD (fun i j => nn σ (‖x i - x j‖ ^ 2)) / 2 + MF σ w n c g := by
  choose P Pc Ps using fun i => exists_Ga (σ / 2) (x i)
  --> P : Fin 11 → Ga;  Pc : ∀ (i : Fin 11), (P i).c = x i
  --> Ps : ∀ (i : Fin 11), 0 < σ / 2 → (P i).s = σ / 2
  choose G Gc Gs using fun m => exists_Ga ((g m).s - σ / 2) (g m).c
  --> G : ℕ → Ga;  Gc : ∀ (m : ℕ), (G m).c = (g m).c
  --> Gs : ∀ (m : ℕ), 0 < (g m).s - σ / 2 → (G m).s = (g m).s - σ / 2
  replace Ps := fun i => Ps i (half_pos hσ)
  --> Ps : ∀ (i : Fin 11), (P i).s = σ / 2
  replace Gs := fun m (hm : m ∈ range n) => Gs m (sub_pos.2 (h m (mem_range.1 hm)))
  --> Gs : ∀ m ∈ range n, (G m).s = (g m).s - σ / 2
  have I : ∀ a b : Ga, ip a.N b.N = nn (a.s + b.s) (‖a.c - b.c‖ ^ 2) := fun a b => by
    --> a b : Ga  ⊢ (ip a.N) b.N = nn (a.s + b.s) (‖a.c - b.c‖ ^ 2)
    rw [Ga.ip_N, Ga.d2_eq]; /-> ⊢ a.ov b = nn (a.s + b.s) (a.d2 b) -/ rfl
  set u : NS Space := ∑ i, (P i).N with hu
  have iu : ∀ v, ip u v = ∑ i, ip v (P i).N := fun v => by rw [ip_comm, hu, map_sum]
  have e1 : ip u u = OD (fun i j => nn σ (‖x i - x j‖ ^ 2)) + 11 * nn σ 0 := by
    simp only [iu, I, Ps, Pc, add_halves, OD, sum_erase_eq_sub (mem_univ _), sub_self, norm_zero, sum_sub_distrib]
    --> ⊢ ∑ x_1, ∑ x_2, nn σ (‖x x_1 - x x_2‖ ^ 2) = ∑ x_1, ∑ x_2, nn σ (‖x x_1 - x x_2‖ ^ 2) - ∑ x, nn σ (0 ^ 2) + 11 * nn σ 0
    rw [sum_comm]; /-> ⊢ ∑ y, ∑ x_1, nn σ (‖x x_1 - x y‖ ^ 2) = ∑ y, ∑ x_1, nn σ (‖x x_1 - x y‖ ^ 2) - ∑ x, nn σ (0 ^ 2) + 11 * nn σ 0 -/ simp
  have e2 : ip u (gsum n c G) = ∑ i, ∑ a ∈ range n, c a * nn (g a).s (‖x i - (g a).c‖ ^ 2) := by
    simp only [iu, ip_gsum]
    --> ⊢ ∑ x, ∑ a ∈ range n, c a * (ip (G a).N) (P x).N = ∑ i, ∑ a ∈ range n, c a * nn (g a).s (‖x i - (g a).c‖ ^ 2)
    refine sum_congr rfl fun i _ => sum_congr rfl fun a ha => ?_
    --> i : Fin 11;  x✝ : i ∈ univ;  a : ℕ;  ha : a ∈ range n
    --> ⊢ c a * (ip (G a).N) (P i).N = c a * nn (g a).s (‖x i - (g a).c‖ ^ 2)
    rw [I, Ps, Pc, Gc, Gs a ha, sub_add_cancel, norm_sub_rev]
  have e3 : ip (gsum n c G) (gsum n c G)
      = ∑ a ∈ range n, ∑ b ∈ range n, c a * c b * nn ((g a).s + (g b).s - σ) ((g a).d2 (g b)) := by
    rw [ip_gsum]
    --> ⊢ ∑ a ∈ range n, c a * (ip (G a).N) (gsum n c G) = …
    refine sum_congr rfl fun a ha => ?_
    --> a : ℕ;  ha : a ∈ range n
    --> ⊢ c a * (ip (G a).N) (gsum n c G) = ∑ b ∈ range n, c a * c b * nn ((g a).s + (g b).s - σ) ((g a).d2 (g b))
    rw [ip_comm, ip_gsum, mul_sum]
    --> ⊢ ∑ i ∈ range n, c a * (c i * (ip (G i).N) (G a).N) = …
    refine sum_congr rfl fun b hb => ?_
    --> b : ℕ;  hb : b ∈ range n
    --> ⊢ c a * (c b * (ip (G b).N) (G a).N) = c a * c b * nn ((g a).s + (g b).s - σ) ((g a).d2 (g b))
    rw [ip_comm, I, Gc, Gc, Gs a ha, Gs b hb, Ga.d2_eq, mul_assoc]
    --> ⊢ c a * (c b * nn ((g a).s - σ / 2 + ((g b).s - σ / 2)) ((g a).d2 (g b))) = c a * (c b * …)
    congr 3; /-> ⊢ (g a).s - σ / 2 + ((g b).s - σ / 2) = (g a).s + (g b).s - σ -/ ring
  clear_value u
  have p := ip_nonneg (w • u - gsum n c G)
  --> p : 0 ≤ (ip (w • u - gsum n c G)) (w • u - gsum n c G)
  simp only [map_sub, map_smul, LinearMap.sub_apply, LinearMap.smul_apply, smul_eq_mul] at p
  --> p : 0 ≤ w * (w * (ip u) u - (ip (gsum n c G)) u) - (w * (ip u) (gsum n c G) - (ip (gsum n c G)) (gsum n c G))
  rw [ip_comm (gsum n c G) u, e1] at p
  --> p : 0 ≤ w * (w * ((OD fun i j => nn σ (‖x i - x j‖ ^ 2)) + 11 * nn σ 0) - (ip u) (gsum n c G)) - …
  rw [MF, ← e2, ← e3]
  --> ⊢ (ip u) (gsum n c G) ≤ … + (11 * w * nn σ 0 + (ip (gsum n c G)) (gsum n c G) / w) / 2
  have q := mul_div_cancel₀ (ip (gsum n c G) (gsum n c G)) hw.ne'
  --> q : w * ((ip (gsum n c G)) (gsum n c G) / w) = (ip (gsum n c G)) (gsum n c G)
  refine le_of_mul_le_mul_left ?_ hw
  --> ⊢ w * (ip u) (gsum n c G) ≤ w * (… + …)
  linarith

lemma sum_range_prod (n m : ℕ) (f : ℕ → ℝ) :
    ∑ a ∈ range (n * m), f a = ∑ j ∈ range n, ∑ i ∈ range m, f (j * m + i) := by
  induction n with
  | zero => simp
  | succ n ih => rw [add_mul, one_mul, sum_range_add, ih, sum_range_succ]

lemma OD_const (c : ℝ) : OD (fun _ _ : Fin 11 => c) = 110 * c := by
  simp only [OD, sum_const, card_erase_of_mem (mem_univ _), card_univ, Fintype.card_fin, nsmul_eq_mul]
  --> ⊢ ↑11 * (↑(11 - 1) * c) = 110 * c
  norm_num; /-> ⊢ 11 * (10 * c) = 110 * c -/ ring
end

noncomputable section
open MeasureTheory Real Finset

lemma kk_Ker {k0 : ℝ} {n : ℕ} {c s : ℕ → ℝ} (hs : ∀ j, 0 < s j) {δ : ℝ} (hδ : 0 < δ)
    (h : ∀ r : ℝ, δ ≤ k0 + ∑ j ∈ range n, c j * nn (s j) (r ^ 2)) : Ker (kk k0 n c s) := by
  refine ⟨?_, δ, hδ, fun z => h _⟩
  --> ⊢ Tame (kk k0 n c s)
  have : ∀ j, Tame fun z : Space × Space => nn (s j) (‖z.1 - z.2‖ ^ 2) := fun j =>
    Tame.of_bdd (by unfold nn; fun_prop) (nn (s j) 0) fun z => by
      --> j : ℕ;  z : Space × Space  ⊢ |nn (s j) (‖z.1 - z.2‖ ^ 2)| ≤ nn (s j) 0
      rw [abs_of_pos (nn_pos (hs j) _)]
      --> ⊢ nn (s j) (‖z.1 - z.2‖ ^ 2) ≤ nn (s j) 0
      have := hs j
      --> this : 0 < s j
      unfold nn; gcongr; /-> ⊢ 0 ≤ ‖z.1 - z.2‖ ^ 2 -/ positivity
  unfold kk
  --> ⊢ Tame fun z => k0 + ∑ j ∈ range n, c j * nn (s j) (‖z.1 - z.2‖ ^ 2)
  exact Tame.add (by fun_prop) (Tame.sum _ fun j => Tame.mul (by fun_prop) (this j))

theorem lower {t L τ κ k0 c1 C : ℝ} {nW nw nq nk M : ℕ} {c ck sk σ w c0 ε : ℕ → ℝ} {g : ℕ → Ga} {lab : ℕ → ℕ}
    {φ : ℕ → NS Space} {F : ℕ → ℕ → ℝ} {R : ℕ → ℕ → ℕ → ℕ → ℝ}
    (mb : MB τ κ (gsum nW c g) (kk k0 nk ck sk) M φ F R) (on : ONb M φ) (ker : Ker (kk k0 nk ck sk))
    (sdp : ∀ γ D, NRep M γ D → 0 ≤ S2 M (fun p q => F p q * γ p q) + S4 M (fun p q r s => R p q r s * D p q r s) + C)
    (hg : ∀ j, (g j).c = RN t (lab j)) (hl : ∀ j < nW + nw * nq, lab j < 5)
    (r1 : ∀ A < 5, ∀ r, 0 < r → ZN A / r
      ≤ c0 A + ∑ j ∈ range (nW + nw * nq), (if lab j = A then c j else 0) * nn (g j).s (r ^ 2) + ε A / r ^ 2)
    (hε : ∀ A < 5, 0 ≤ ε A) (hτ : τ + 4 * ∑ A ∈ range 5, ε A ≤ 1 / 2)
    (r2 : ∀ r, 0 < r → 1 / (k0 + ∑ j ∈ range nk, ck j * nn (sk j) (r ^ 2))
      ≤ c1 + ∑ j ∈ range nw, -w j * nn (σ j) (r ^ 2) + 1 / r)
    (hσ : ∀ j, 0 < σ j) (hw : ∀ j < nw, 0 < w j) (hs : ∀ j < nw, ∀ m < nq, σ j / 2 < (g (nW + (j * nq + m))).s)
    (hL : L ≤ vnn t - C - 11 * κ - 11 * (∑ A ∈ range 5, c0 A) - 55 * c1 - ∑ j ∈ range nw,
      MF (σ j) (w j) nq (fun m => c (nW + (j * nq + m))) (fun m => g (nW + (j * nq + m)))) : LB t L := by
  intro ψ pau h1
  --> ψ : ↥(SS (XX 11));  pau : Pau 6 univ (toN ψ);  h1 : (ip (toN ψ)) (toN ψ) = 1  ⊢ L ≤ En t ψ
  have m := mb ψ pau
  --> m : ((S2 M fun p q => F p q * gam φ univ (toN ψ) p q) + S4 M fun p q u s => R p q u s * DD φ (toN ψ) p q u s) ≤ ∑ i, (τ * kinI i ψ + κ * (ip (toN ψ)) (toN ψ) - ∫ (x : XX 11), ev (toN ψ) x ^ 2 * ev (gsum nW c g) (x i)) + (OD fun i j => ∫ (x : XX 11), ev (toN ψ) x ^ 2 * (1 / kk k0 nk ck sk (x i, x j))) / 2
  have s := sdp _ _ (rep on pau h1)
  --> s : 0 ≤ ((S2 M fun p q => F p q * gam φ univ (toN ψ) p q) + S4 M fun p q r s => R p q r s * DD φ (toN ψ) p q r s) + C
  set Q := ∑ j ∈ range nw, MF (σ j) (w j) nq (fun m => c (nW + (j * nq + m))) (fun m => g (nW + (j * nq + m))) with hQ
  have a1 := Av.od (w := ev (toN ψ)) fun i j _ => Av.tame (toN ψ) (f := fun x => 1 / kk k0 nk ck sk (x i, x j)) (by
    --> i j : Fin 11;  x✝ : j ≠ i  ⊢ Tame fun x => 1 / kk k0 nk ck sk (x i, x j)
    obtain ⟨B, hB⟩ := ker.vb
    --> B : ℝ;  hB : ∀ (z : Space × Space), |1 / kk k0 nk ck sk z| ≤ B
    exact Tame.of_bdd (ker.vc.comp (f := fun x : XX 11 => (x i, x j)) (by fun_prop)) B fun x => hB _)
  --> a1 : Av (ev (toN ψ)) (fun x => (OD fun i j => 1 / kk k0 nk ck sk (x i, x j)) / 2) ((OD fun i j => ∫ (x : XX 11), ev (toN ψ) x ^ 2 * (1 / kk k0 nk ck sk (x i, x j))) / 2)
  have a2 := Av.sum (w := ev (toN ψ)) univ fun (i : Fin 11) _ => Av.tame (toN ψ) (tame_at (gsum nW c g) i)
  --> a2 : Av (ev (toN ψ)) (fun x => ∑ i, ev (gsum nW c g) (x i)) (∑ i, ∫ (x : XX 11), ev (toN ψ) x ^ 2 * ev (gsum nW c g) (x i))
  have a3 := (a1.sub a2).add (Av.cst _ (vnn t - 11 * (∑ A ∈ range 5, c0 A) - 55 * c1 - Q))
  --> a3 : Av (ev (toN ψ)) (fun x => (OD fun i j => 1 / kk k0 nk ck sk (x i, x j)) / 2 - ∑ i, ev (gsum nW c g) (x i) + (vnn t - 11 * ∑ A ∈ range 5, c0 A - 55 * c1 - Q)) (((OD fun i j => ∫ (x : XX 11), ev (toN ψ) x ^ 2 * (1 / kk k0 nk ck sk (x i, x j))) / 2 - ∑ i, ∫ (x : XX 11), ev (toN ψ) x ^ 2 * ev (gsum nW c g) (x i)) + (vnn t - 11 * ∑ A ∈ range 5, c0 A - 55 * c1 - Q) * (ip (toN ψ)) (toN ψ))
  have key := En_ge t ψ ε hε hτ a3 fun x u v => by
    --> x : XX 11;  u : ∀ (i : Fin 11) (A : ℕ), 0 < ‖x i - RN t A‖
    --> v : ∀ (i j : Fin 11), j ≠ i → 0 < ‖x i - x j‖
    --> ⊢ (OD fun i j => 1 / kk k0 nk ck sk (x i, x j)) / 2 - ∑ i, ev (gsum nW c g) (x i) + (vnn t - 11 * ∑ A ∈ range 5, c0 A - 55 * c1 - Q) ≤ pot t x + ∑ i, ∑ A ∈ range 5, ε A / ‖x i - RN t A‖ ^ 2
    have b1 : OD (fun i j => 1 / kk k0 nk ck sk (x i, x j))
        ≤ OD fun i l => c1 + ∑ j ∈ range nw, -w j * nn (σ j) (‖x i - x l‖ ^ 2) + 1 / ‖x i - x l‖ :=
      sum_le_sum fun i _ => sum_le_sum fun j hj => r2 _ (v i j (ne_of_mem_erase hj))
    simp only [OD_add, OD_sum, OD_mul, OD_const] at b1
    --> b1 : … ≤ (110 * c1 + ∑ x_1 ∈ range nw, -w x_1 * OD fun i j => nn (σ x_1) (‖x i - x j‖ ^ 2)) + OD fun i j => 1 / ‖x i - x j‖
    simp only [neg_mul, sum_neg_distrib] at b1
    --> b1 : … ≤ (110 * c1 + -∑ x_1 ∈ range nw, w x_1 * …) + OD fun i j => 1 / ‖x i - x j‖
    have b2 : ∀ i, ∑ A ∈ range 5, ZN A / ‖x i - RN t A‖ ≤ (∑ A ∈ range 5, c0 A) + (ev (gsum nW c g) (x i)
        + ∑ j ∈ range nw, ∑ m ∈ range nq, c (nW + (j * nq + m))
          * nn (g (nW + (j * nq + m))).s (‖x i - (g (nW + (j * nq + m))).c‖ ^ 2))
        + ∑ A ∈ range 5, ε A / ‖x i - RN t A‖ ^ 2 := fun i => by
      --> i : Fin 11
      --> ⊢ ∑ A ∈ range 5, ZN A / ‖x i - RN t A‖ ≤ ∑ A ∈ range 5, c0 A + (ev (gsum nW c g) (x i) + ∑ j ∈ range nw, ∑ m ∈ range nq, c (nW + (j * nq + m)) * nn (g (nW + (j * nq + m))).s (‖x i - (g (nW + (j * nq + m))).c‖ ^ 2)) + …
      refine (sum_le_sum fun A hA => r1 A (mem_range.1 hA) _ (u i A)).trans_eq ?_
      --> ⊢ ∑ i_1 ∈ range 5, (c0 i_1 + ∑ j ∈ range (nW + nw * nq), (if lab j = i_1 then c j else 0) * nn (g j).s (‖x i - RN t i_1‖ ^ 2) + ε i_1 / ‖x i - RN t i_1‖ ^ 2) = …
      rw [sum_add_distrib, sum_add_distrib, sum_comm]
      --> ⊢ ∑ x ∈ range 5, c0 x + ∑ y ∈ range (nW + nw * nq), ∑ x_1 ∈ range 5, (if lab y = x_1 then c y else 0) * nn (g y).s (‖x i - RN t x_1‖ ^ 2) + ∑ x_1 ∈ range 5, ε x_1 / ‖x i - RN t x_1‖ ^ 2 = …
      congr 2
      --> ⊢ … = ev (gsum nW c g) (x i) + …
      trans ∑ j ∈ range (nW + nw * nq), c j * nn (g j).s (‖x i - (g j).c‖ ^ 2)
      --> ⊢ … = ∑ j ∈ range (nW + nw * nq), c j * nn (g j).s (‖x i - (g j).c‖ ^ 2)
      · refine sum_congr rfl fun j hj => ?_
        --> j : ℕ;  hj : j ∈ range (nW + nw * nq)
        --> ⊢ ∑ x_1 ∈ range 5, (if lab j = x_1 then c j else 0) * nn (g j).s (‖x i - RN t x_1‖ ^ 2) = …
        simp only [ite_mul, zero_mul]
        --> ⊢ (∑ x_1 ∈ range 5, if lab j = x_1 then c j * nn (g j).s (‖x i - RN t x_1‖ ^ 2) else 0) = …
        rw [sum_ite_eq, if_pos (mem_range.2 (hl j (mem_range.1 hj))), hg]
      --> ⊢ ∑ j ∈ range (nW + nw * nq), c j * nn (g j).s (‖x i - (g j).c‖ ^ 2) = …
      · rw [sum_range_add, sum_range_prod, ev_gsum]; /-> ⊢ ∑ x_1 ∈ range nW, c x_1 * nn (g x_1).s (‖x i - (g x_1).c‖ ^ 2) + ∑ j ∈ range nw, ∑ i_1 ∈ range nq, c (nW + (j * nq + i_1)) * nn (g (nW + (j * nq + i_1))).s (‖x i - (g (nW + (j * nq + i_1))).c‖ ^ 2) = ∑ a ∈ range nW, c a * ev (g a).N (x i) + … -/ rfl
    have b3 := sum_le_sum fun i (_ : i ∈ univ) => b2 i
    --> b3 : ∑ i, ∑ A ∈ range 5, ZN A / ‖x i - RN t A‖ ≤ ∑ i, (∑ A ∈ range 5, c0 A + (ev (gsum nW c g) (x i) + ∑ j ∈ range nw, ∑ m ∈ range nq, c (nW + (j * nq + m)) * nn (g (nW + (j * nq + m))).s (‖x i - (g (nW + (j * nq + m))).c‖ ^ 2)) + ∑ A ∈ range 5, ε A / ‖x i - RN t A‖ ^ 2)
    have b4 := sum_le_sum fun j (hj : j ∈ range nw) => meanfield (hσ j) (hw j (mem_range.1 hj)) nq
      (fun m => c (nW + (j * nq + m))) (fun m => g (nW + (j * nq + m))) (hs j (mem_range.1 hj)) x
    --> b4 : ∑ i ∈ range nw, ∑ i_1, ∑ a ∈ range nq, c (nW + (i * nq + a)) * nn (g (nW + (i * nq + a))).s (‖x i_1 - (g (nW + (i * nq + a))).c‖ ^ 2) ≤ ∑ i ∈ range nw, ((w i * OD fun i_1 j => nn (σ i) (‖x i_1 - x j‖ ^ 2)) / 2 + MF (σ i) (w i) nq (fun m => c (nW + (i * nq + m))) fun m => g (nW + (i * nq + m)))
    rw [sum_comm, sum_add_distrib, ← hQ, ← sum_div] at b4
    --> b4 : ∑ y, ∑ x_1 ∈ range nw, ∑ a ∈ range nq, c (nW + (x_1 * nq + a)) * nn (g (nW + (x_1 * nq + a))).s (‖x y - (g (nW + (x_1 * nq + a))).c‖ ^ 2) ≤ (∑ i ∈ range nw, w i * …) / 2 + Q
    simp only [sum_add_distrib, sum_const, card_univ, Fintype.card_fin, nsmul_eq_mul] at b3
    --> b3 : … ≤ ↑11 * ∑ A ∈ range 5, c0 A + (∑ x_1, ev (gsum nW c g) (x x_1) + ∑ x_1, ∑ j ∈ range nw, ∑ m ∈ range nq, c (nW + (j * nq + m)) * nn (g (nW + (j * nq + m))).s (‖x x_1 - (g (nW + (j * nq + m))).c‖ ^ 2)) + ∑ x_1, ∑ A ∈ range 5, ε A / ‖x x_1 - RN t A‖ ^ 2
    push_cast at b3
    --> b3 : … ≤ 11 * ∑ A ∈ range 5, c0 A + … + …
    unfold pot
    --> ⊢ … ≤ (OD fun i j => 1 / ‖x i - x j‖) / 2 - ∑ i, ∑ A ∈ range 5, ZN A / ‖x i - RN t A‖ + vnn t + …
    linarith
  --> key : ((OD fun i j => ∫ (x : XX 11), ev (toN ψ) x ^ 2 * (1 / kk k0 nk ck sk (x i, x j))) / 2 - ∑ i, ∫ (x : XX 11), ev (toN ψ) x ^ 2 * ev (gsum nW c g) (x i)) + (vnn t - 11 * ∑ A ∈ range 5, c0 A - 55 * c1 - Q) * (ip (toN ψ)) (toN ψ) + τ * ∑ i, kinI i ψ ≤ En t ψ
  simp only [h1, sum_sub_distrib, sum_add_distrib, ← mul_sum, sum_const, card_univ, Fintype.card_fin, nsmul_eq_mul] at m key
  --> m : … ≤ (τ * ∑ i, kinI i ψ + κ * (↑11 * 1) - ∑ x, ∫ (x_1 : XX 11), ev (toN ψ) x_1 ^ 2 * ev (gsum nW c g) (x_1 x)) + …
  --> key : … + … * 1 + τ * ∑ i, kinI i ψ ≤ En t ψ
  push_cast at m
  --> m : … ≤ (τ * ∑ i, kinI i ψ + κ * (11 * 1) - …) + …
  linarith
end

noncomputable section
open MeasureTheory Real Finset

def mkS (f : XX 11 → ℝ) (h : Sm f) : SS (XX 11) := ⟨f, h⟩
lemma ev_mkS (f : XX 11 → ℝ) (h : Sm f) : ev (toN (mkS f h)) = f := rfl

lemma pau_iff (Ψ : NS (XX 11)) : Pau 6 univ Ψ ↔ Pauli 6 (ev Ψ) := by
  constructor
  --> ⊢ Pau 6 univ Ψ → Pauli 6 (ev Ψ)
  · intro h i j n s x
    --> h : Pau 6 univ Ψ;  i j : Fin 11;  n : i ≠ j;  s : ↑i < 6 ↔ ↑j < 6;  x : Fin 11 → Space
    --> ⊢ ev Ψ (x ∘ ⇑(Equiv.swap i j)) = -ev Ψ x
    rw [← ev_sw, h i (mem_univ _) j (mem_univ _) n s]; /-> ⊢ ev (-Ψ) x = -ev Ψ x -/ simp
  --> ⊢ Pauli 6 (ev Ψ) → Pau 6 univ Ψ
  · intro h i _ j _ n s
    --> h : Pauli 6 (ev Ψ);  i : Fin 11;  a✝¹ : i ∈ univ;  j : Fin 11;  a✝ : j ∈ univ;  n : i ≠ j
    --> s : ↑i < 6 ↔ ↑j < 6  ⊢ (sw i j) Ψ = -Ψ
    exact ev_ext fun x => by rw [ev_sw, h i j n s x]; /-> x : XX 11  ⊢ -ev Ψ x = ev (-Ψ) x -/ simp

lemma pot_smul {r : ℝ} (hr : 0 < r) (u : ℝ) (x : XX 11) : pot u x = r * pot (r * u) (r • x) := by
  have e : ∀ (z : ℝ) (a b : Space), z / ‖r • a - r • b‖ = r⁻¹ * (z / ‖a - b‖) := fun z a b => by
    --> z : ℝ;  a b : Space  ⊢ z / ‖r • a - r • b‖ = r⁻¹ * (z / ‖a - b‖)
    rw [← smul_sub, norm_smul, norm_of_nonneg hr.le]; /-> ⊢ z / (r * ‖a - b‖) = r⁻¹ * (z / ‖a - b‖) -/ ring
  have : pot (r * u) (r • x) = r⁻¹ * pot u x := by
    simp only [pot, vnn, RN_dist]
    --> ⊢ (OD fun i j => 1 / ‖(r • x) i - (r • x) j‖) / 2 - ∑ i, ∑ A ∈ range 5, ZN A / ‖(r • x) i - RN (r * u) A‖ + ∑ x ∈ range 5, ∑ x_1 ∈ range x, ZN x * ZN x_1 / ‖RN (r * u) x_1 - RN (r * u) x‖ = r⁻¹ * ((OD fun i j => 1 / ‖x i - x j‖) / 2 - ∑ i, ∑ A ∈ range 5, ZN A / ‖x i - RN u A‖ + ∑ x ∈ range 5, ∑ x_1 ∈ range x, ZN x * ZN x_1 / ‖RN u x_1 - RN u x‖)
    simp only [RN_smul, Pi.smul_apply, e, OD, ← mul_sum]; /-> ⊢ (r⁻¹ * ∑ i, ∑ i_1 ∈ univ.erase i, 1 / ‖x i - x i_1‖) / 2 - r⁻¹ * ∑ i, ∑ i_1 ∈ range 5, ZN i_1 / ‖x i - RN u i_1‖ + r⁻¹ * ∑ i ∈ range 5, ∑ i_1 ∈ range i, ZN i * ZN i_1 / ‖RN u i_1 - RN u i‖ = r⁻¹ * ((∑ x_1, ∑ x_2 ∈ univ.erase x_1, 1 / ‖x x_1 - x x_2‖) / 2 - … + …) -/ ring
  rw [this, mul_inv_cancel_left₀ hr.ne']

lemma fd_smul {f : XX 11 → ℝ} (h : Differentiable ℝ f) (r : ℝ) (x : XX 11) :
    HasFDerivAt (fun x => f (r • x)) (r • fderiv ℝ f (r • x)) x := by
  refine ((h (r • x)).hasFDerivAt.comp x ((hasFDerivAt_id x).const_smul r)).congr_fderiv ?_
  --> ⊢ fderiv ℝ f (r • x) ∘SL (r • ContinuousLinearMap.id ℝ (XX 11)) = r • fderiv ℝ f (r • x)
  exact ContinuousLinearMap.ext fun v => by simp

lemma scale_state (ψ : SS (XX 11)) (hc : HasCompactSupport (ev (toN ψ))) (pau : Pauli 6 (ev (toN ψ)))
    (hn : 0 < ip (toN ψ) (toN ψ)) {r : ℝ} (hr : 0 < r) (u : ℝ) : ∃ f, (mol u).IsState f ∧
      (mol u).energy f = (r ^ 2 * (∑ i, kinI i ψ) / 2 + r * VV (r * u) ψ) / ip (toN ψ) (toN ψ) := by
  obtain ⟨c, key⟩ : ∃ c : ℝ, ∀ (z : ℝ) (F G : XX 11 → ℝ), (∀ x, G x = z * c ^ 2 * F (r • x)) →
      ∫ x, G x = z / ip (toN ψ) (toN ψ) * ∫ x, F x := by
    obtain ⟨J, hJ, e⟩ : ∃ J : ℝ, 0 < J ∧ ∀ F : XX 11 → ℝ, ∫ x, F (r • x) = J * ∫ x, F x :=
      ⟨_, abs_pos.2 (inv_ne_zero (pow_ne_zero _ hr.ne')), fun F => Measure.integral_comp_smul volume F r⟩
    refine ⟨√(1 / (J * ip (toN ψ) (toN ψ))), fun z F G h => ?_⟩
    --> z : ℝ;  F G : XX 11 → ℝ
    --> h : ∀ (x : XX 11), G x = z * √(1 / (J * (ip (toN ψ)) (toN ψ))) ^ 2 * F (r • x)
    simp only [h]
    --> ⊢ ∫ (x : XX 11), z * √(1 / (J * (ip (toN ψ)) (toN ψ))) ^ 2 * F (r • x) = …
    rw [integral_const_mul, e, sq_sqrt (by positivity)]; /-> ⊢ z * (1 / (J * (ip (toN ψ)) (toN ψ))) * (J * ∫ (x : XX 11), F x) = … -/ field_simp
  have s1 : ContDiff ℝ (⊤ : ℕ∞) fun x : XX 11 => c * ev (toN ψ) (r • x) :=
    contDiff_const.mul ((toN_sm ψ).1.comp (contDiff_const_smul r))
  have s2 : HasCompactSupport fun x : XX 11 => c * ev (toN ψ) (r • x) :=
    (hc.comp_smul hr.ne').mul_left (f := fun _ => c)
  obtain ⟨χ, e⟩ : ∃ χ : SS (XX 11), ev (toN χ) = fun x => c * ev (toN ψ) (r • x) :=
    ⟨mkS _ (Sm.of_compact s1 s2), rfl⟩
  refine ⟨_, ⟨s1, s2, fun i j n s x => ?_, ?_⟩, ?_⟩
  --> i j : Fin 11;  n : i ≠ j;  s : ↑i < 6 ↔ ↑j < 6;  x : Fin 11 → Space
  --> ⊢ (fun x => c * ev (toN ψ) (r • x)) (x ∘ ⇑(Equiv.swap i j)) = -(fun x => c * ev (toN ψ) (r • x)) x
  · show c * ev (toN ψ) ((r • x) ∘ Equiv.swap i j) = -(c * _)
    --> ⊢ c * ev (toN ψ) ((r • x) ∘ ⇑(Equiv.swap i j)) = -(c * ev (toN ψ) (r • x))
    rw [pau i j n s, mul_neg]
  --> ⊢ ∫ (x : Fin 11 → Space), (c * ev (toN ψ) (r • x)) ^ 2 = 1
  · rw [key 1 (fun x => ev (toN ψ) x * ev (toN ψ) x) _ fun x => by ring, ← ip_def]; /-> ⊢ 1 / (ip (toN ψ)) (toN ψ) * (ip (toN ψ)) (toN ψ) = 1 -/ field_simp
  --> ⊢ ((mol u).energy fun x => c * ev (toN ψ) (r • x)) = …
  · have k : ∀ v, ip (dN v χ) (dN v χ) = r ^ 2 / ip (toN ψ) (toN ψ) * ip (dN v ψ) (dN v ψ) := fun v => by
      --> v : XX 11  ⊢ (ip ((dN v) χ)) ((dN v) χ) = r ^ 2 / (ip (toN ψ)) (toN ψ) * (ip ((dN v) ψ)) ((dN v) ψ)
      rw [ip_def (dN v χ), ip_def (dN v ψ)]
      --> ⊢ ∫ (x : XX 11), ev ((dN v) χ) x * ev ((dN v) χ) x = r ^ 2 / (ip (toN ψ)) (toN ψ) * ∫ (x : XX 11), ev ((dN v) ψ) x * ev ((dN v) ψ) x
      refine key _ _ _ fun x => ?_
      --> x : XX 11
      --> ⊢ ev ((dN v) χ) x * ev ((dN v) χ) x = r ^ 2 * c ^ 2 * (ev ((dN v) ψ) (r • x) * ev ((dN v) ψ) (r • x))
      simp only [ev_dN, e, ((fd_smul (toN_sm ψ).diff r x).const_mul c).fderiv]
      --> ⊢ (c • r • fderiv ℝ (ev (toN ψ)) (r • x)) v * (c • r • fderiv ℝ (ev (toN ψ)) (r • x)) v = r ^ 2 * c ^ 2 * ((fderiv ℝ (ev (toN ψ)) (r • x)) v * (fderiv ℝ (ev (toN ψ)) (r • x)) v)
      simp; /-> ⊢ c * (r * (fderiv ℝ (ev (toN ψ)) (r • x)) v) * (c * (r * (fderiv ℝ (ev (toN ψ)) (r • x)) v)) = … -/ ring
    have v : VV u χ = r / ip (toN ψ) (toN ψ) * VV (r * u) ψ :=
      key _ (fun x => ev (toN ψ) x ^ 2 * pot (r * u) x) _ fun x => by rw [e, pot_smul hr u x]; /-> x : XX 11  ⊢ (fun x => c * ev (toN ψ) (r • x)) x ^ 2 * (r * pot (r * u) (r • x)) = r * c ^ 2 * (ev (toN ψ) (r • x) ^ 2 * pot (r * u) (r • x)) -/ ring
    rw [← e, energy_eq, En, v]
    --> ⊢ (∑ i, kinI i χ) / 2 + r / (ip (toN ψ)) (toN ψ) * VV (r * u) ψ = …
    simp only [kinI, k, ← mul_sum]; /-> ⊢ (r ^ 2 / (ip (toN ψ)) (toN ψ) * ∑ i, ∑ i_1, (ip ((dN (Pi.single i (ee i_1))) ψ)) ((dN (Pi.single i (ee i_1))) ψ)) / 2 + … = ((r ^ 2 * ∑ i, ∑ k, (ip ((dN (Pi.single i (ee k))) ψ)) ((dN (Pi.single i (ee k))) ψ)) / 2 + r * VV (r * u) ψ) / (ip (toN ψ)) (toN ψ) -/ ring

lemma exists_bump : ∃ B : XX 11 → ℝ, ContDiff ℝ (⊤ : ℕ∞) B ∧ HasCompactSupport B ∧ B 0 = 1 ∧
    (∀ x, |B x| ≤ 1) ∧ ∀ (σ : Equiv.Perm (Fin 11)) x, B (x ∘ σ) = B x := by
  let b : ContDiffBump (0 : Space) := ⟨1, 2, one_pos, one_lt_two⟩
  refine ⟨fun x => ∏ i, b (x i), contDiff_prod fun i _ => b.contDiff.comp (prj i).contDiff,
    HasCompactSupport.intro (isCompact_closedBall 0 2) fun x hx => ?_, ?_, fun x => ?_,
    fun σ x => Equiv.prod_comp σ fun i => b (x i)⟩
  --> x : XX 11;  hx : x ∉ Metric.closedBall 0 2  ⊢ ∏ i, ↑b (x i) = 0
  · rw [mem_closedBall_zero_iff, pi_norm_le_iff_of_nonneg two_pos.le, not_forall] at hx
    --> hx : ∃ x_1, ¬‖x x_1‖ ≤ 2
    obtain ⟨i, hi⟩ := hx
    --> i : Fin 11;  hi : ¬‖x i‖ ≤ 2
    exact prod_eq_zero (mem_univ i) (b.zero_of_le_dist (by rw [dist_zero_right]; /-> ⊢ b.rOut ≤ ‖x i‖ -/ exact (not_le.1 hi).le))
  --> ⊢ (fun x => ∏ i, ↑b (x i)) 0 = 1
  · exact prod_eq_one fun i _ => b.one_of_mem_closedBall (Metric.mem_closedBall_self b.rIn_pos.le)
  --> x : XX 11  ⊢ |(fun x => ∏ i, ↑b (x i)) x| ≤ 1
  · rw [abs_of_nonneg (prod_nonneg fun _ _ => b.nonneg)]
    --> ⊢ ∏ i, ↑b (x i) ≤ 1
    exact prod_le_one (fun _ _ => b.nonneg) fun _ _ => b.le_one

open Filter Topology in
lemma cutoff {t U : ℝ} (ψ : SS (XX 11)) (pau : Pauli 6 (ev (toN ψ))) (h : En t ψ < U * ip (toN ψ) (toN ψ)) :
    ∃ χ : SS (XX 11), HasCompactSupport (ev (toN χ)) ∧ Pauli 6 (ev (toN χ)) ∧ En t χ < U * ip (toN χ) (toN χ) := by
  obtain ⟨B, Bs, Bc, B0, B1, Bp⟩ := exists_bump
  --> B : XX 11 → ℝ;  Bs : ContDiff ℝ (↑⊤) B;  Bc : HasCompactSupport B;  B0 : B 0 = 1
  --> B1 : ∀ (x : XX 11), |B x| ≤ 1
  --> Bp : ∀ (σ : Equiv.Perm (Fin 11)) (x : Fin 11 → Space), B (x ∘ ⇑σ) = B x
  obtain ⟨ε, -, ε1, ε0⟩ := exists_seq_strictAnti_tendsto' (zero_lt_one' ℝ)
  --> ε : ℕ → ℝ;  ε1 : ∀ (n : ℕ), ε n ∈ Set.Ioo 0 1;  ε0 : Tendsto ε atTop (𝓝 0)
  have s2 : ∀ n, HasCompactSupport fun x : XX 11 => B (ε n • x) * ev (toN ψ) x := fun n =>
    (Bc.comp_smul (ε1 n).1.ne').mul_right
  obtain ⟨χ, e⟩ : ∃ χ : ℕ → SS (XX 11), ∀ n, ev (toN (χ n)) = fun x => B (ε n • x) * ev (toN ψ) x :=
    ⟨fun n => mkS _ (Sm.of_compact ((Bs.comp (contDiff_const_smul (ε n))).mul (toN_sm ψ).1) (s2 n)), fun _ => rfl⟩
  have dct : ∀ {F : ℕ → XX 11 → ℝ} {f g : XX 11 → ℝ}, Integrable g → (∀ n, Integrable (F n)) →
      (∀ n x, |F n x| ≤ g x) → (∀ x, Tendsto (fun n => F n x) atTop (𝓝 (f x))) →
      Tendsto (fun n => ∫ x, F n x) atTop (𝓝 (∫ x, f x)) := fun hg m b l =>
    tendsto_integral_of_dominated_convergence _ (fun n => (m n).1) hg (fun n => ae_of_all _ (b n)) (ae_of_all _ l)
  have l0 : ∀ x : XX 11, Tendsto (fun n => ε n • x) atTop (𝓝 0) := fun x => by simpa using ε0.smul_const x
  have lB : ∀ x : XX 11, Tendsto (fun n => B (ε n • x)) atTop (𝓝 1) := fun x =>
    (Bs.continuous.tendsto' 0 1 B0).comp (l0 x)
  have P : ∀ p : XX 11 → ℝ, (∀ φ : SS (XX 11), Integrable fun x => ev (toN φ) x ^ 2 * p x) →
      Tendsto (fun n => ∫ x, ev (toN (χ n)) x ^ 2 * p x) atTop (𝓝 (∫ x, ev (toN ψ) x ^ 2 * p x)) := fun p hp => by
    --> p : XX 11 → ℝ;  hp : ∀ (φ : ↥(SS (XX 11))), Integrable (fun x => ev (toN φ) x ^ 2 * p x) volume
    --> ⊢ Tendsto (fun n => ∫ (x : XX 11), ev (toN (χ n)) x ^ 2 * p x) atTop (𝓝 (∫ (x : XX 11), ev (toN ψ) x ^ 2 * p x))
    refine dct (hp ψ).abs (fun n => hp _) (fun n x => ?_) fun x => ?_
    --> n : ℕ;  x : XX 11  ⊢ |ev (toN (χ n)) x ^ 2 * p x| ≤ |ev (toN ψ) x ^ 2 * p x|
    · simp only [e, abs_mul, abs_pow]
      --> ⊢ (|B (ε n • x)| * |ev (toN ψ) x|) ^ 2 * |p x| ≤ |ev (toN ψ) x| ^ 2 * |p x|
      gcongr
      --> ⊢ |B (ε n • x)| * |ev (toN ψ) x| ≤ |ev (toN ψ) x|
      exact mul_le_of_le_one_left (abs_nonneg _) (B1 _)
    --> x : XX 11  ⊢ Tendsto (fun n => ev (toN (χ n)) x ^ 2 * p x) atTop (𝓝 (ev (toN ψ) x ^ 2 * p x))
    · simpa only [e, one_mul] using (((lB x).mul_const (ev (toN ψ) x)).pow 2).mul_const (p x)
  have K : ∀ v, Tendsto (fun n => ip (dN v (χ n)) (dN v (χ n))) atTop (𝓝 (ip (dN v ψ) (dN v ψ))) := fun v => by
    --> v : XX 11
    --> ⊢ Tendsto (fun n => (ip ((dN v) (χ n))) ((dN v) (χ n))) atTop (𝓝 ((ip ((dN v) ψ)) ((dN v) ψ)))
    have c : Continuous fun x => fderiv ℝ B x v := (Bs.continuous_fderiv (by simp)).clm_apply continuous_const
    obtain ⟨C, hC⟩ := (Bc.fderiv_apply ℝ v).exists_bound_of_continuous c
    --> C : ℝ;  hC : ∀ (x : XX 11), ‖(fderiv ℝ B x) v‖ ≤ C
    have d : ∀ n x, ev (dN v (χ n)) x
        = B (ε n • x) * ev (dN v ψ) x + ev (toN ψ) x * (ε n * fderiv ℝ B (ε n • x) v) := fun n x => by
      --> n : ℕ;  x : XX 11
      --> ⊢ ev ((dN v) (χ n)) x = B (ε n • x) * ev ((dN v) ψ) x + ev (toN ψ) x * (ε n * (fderiv ℝ B (ε n • x)) v)
      simp only [ev_dN, e, ((fd_smul (Bs.differentiable (by simp)) (ε n) x).fun_mul
        ((toN_sm ψ).diff x).hasFDerivAt).fderiv]
      --> ⊢ (B (ε n • x) • fderiv ℝ (ev (toN ψ)) x + ev (toN ψ) x • ε n • fderiv ℝ B (ε n • x)) v = B (ε n • x) * (fderiv ℝ (ev (toN ψ)) x) v + …
      simp
    have g : Nice fun x => 1 * |ev (dN v ψ) x| + |ev (toN ψ) x| * (1 * C) := by
      have a := (evN (dN v ψ)).abs
      --> a : Nice fun x => |ev ((dN v) ψ) x|
      have b := (evN (toN ψ)).abs
      --> b : Nice fun x => |ev (toN ψ) x|
      simpa only [one_mul] using a.add (b.mul (g := fun _ => C) (by fun_prop))
    simp only [ip_def]
    --> ⊢ Tendsto (fun n => ∫ (x : XX 11), ev ((dN v) (χ n)) x * ev ((dN v) (χ n)) x) atTop (𝓝 (∫ (x : XX 11), ev ((dN v) ψ) x * ev ((dN v) ψ) x))
    refine dct (g.mul g.tame).integrable (fun n => by intg) (fun n x => ?_) fun x => ?_
    --> n : ℕ;  x : XX 11
    --> ⊢ |…| ≤ (1 * |ev ((dN v) ψ) x| + |ev (toN ψ) x| * (1 * C)) * (1 * |ev ((dN v) ψ) x| + |ev (toN ψ) x| * (1 * C))
    · rw [abs_mul]
      --> ⊢ |ev ((dN v) (χ n)) x| * |ev ((dN v) (χ n)) x| ≤ …
      refine mul_self_le_mul_self (abs_nonneg _) ?_
      --> ⊢ |ev ((dN v) (χ n)) x| ≤ 1 * |ev ((dN v) ψ) x| + |ev (toN ψ) x| * (1 * C)
      rw [d]
      --> ⊢ |B (ε n • x) * ev ((dN v) ψ) x + ev (toN ψ) x * (ε n * (fderiv ℝ B (ε n • x)) v)| ≤ …
      refine (abs_add_le _ _).trans ?_
      --> ⊢ |B (ε n • x) * ev ((dN v) ψ) x| + |…| ≤ …
      simp only [abs_mul, abs_of_pos (ε1 n).1]
      --> ⊢ |B (ε n • x)| * |ev ((dN v) ψ) x| + |ev (toN ψ) x| * (ε n * |(fderiv ℝ B (ε n • x)) v|) ≤ …
      gcongr
      --> ⊢ |B (ε n • x)| ≤ 1
      exacts [B1 _, (ε1 n).2.le, hC _]
    --> x : XX 11
    --> ⊢ Tendsto (fun n => ev ((dN v) (χ n)) x * ev ((dN v) (χ n)) x) atTop (𝓝 (ev ((dN v) ψ) x * ev ((dN v) ψ) x))
    · have := ((lB x).mul_const (ev (dN v ψ) x)).add ((ε0.mul ((c.tendsto 0).comp (l0 x))).const_mul (ev (toN ψ) x))
      --> this : Tendsto (fun x_1 => B (ε x_1 • x) * ev ((dN v) ψ) x + ev (toN ψ) x * (ε x_1 * ((fun x => (fderiv ℝ B x) v) ∘ fun n => ε n • x) x_1)) atTop (𝓝 (1 * ev ((dN v) ψ) x + ev (toN ψ) x * (0 * (fderiv ℝ B 0) v)))
      simp only [one_mul, zero_mul, mul_zero, add_zero, Function.comp, ← d] at this
      --> this : Tendsto (fun x_1 => ev ((dN v) (χ x_1)) x) atTop (𝓝 (ev ((dN v) ψ) x))
      exact this.mul this
  have N := P (fun _ => 1) fun φ => (Av.cst _ 1).1
  --> N : Tendsto (fun n => ∫ (x : XX 11), ev (toN (χ n)) x ^ 2 * 1) atTop (𝓝 (∫ (x : XX 11), ev (toN ψ) x ^ 2 * 1))
  simp only [mul_one, sq, ← ip_def] at N
  --> N : Tendsto (fun n => (ip (toN (χ n))) (toN (χ n))) atTop (𝓝 ((ip (toN ψ)) (toN ψ)))
  have T : Tendsto (fun n => En t (χ n)) atTop (𝓝 (En t ψ)) :=
    ((tendsto_finsetSum _ fun i _ => tendsto_finsetSum _ fun k _ => K _).div_const 2).add (P _ fun φ => (av_pot t φ).1)
  obtain ⟨n, hn⟩ := (T.eventually_lt (N.const_mul U) h).exists
  --> n : ℕ;  hn : En t (χ n) < U * (ip (toN (χ n))) (toN (χ n))
  refine ⟨χ n, e n ▸ s2 n, fun i j m s x => ?_, hn⟩
  --> i j : Fin 11;  m : i ≠ j;  s : ↑i < 6 ↔ ↑j < 6;  x : Fin 11 → Space
  --> ⊢ ev (toN (χ n)) (x ∘ ⇑(Equiv.swap i j)) = -ev (toN (χ n)) x
  rw [e]
  --> ⊢ (fun x => B (ε n • x) * ev (toN ψ) x) (x ∘ ⇑(Equiv.swap i j)) = -(fun x => B (ε n • x) * ev (toN ψ) x) x
  show B ((ε n • x) ∘ Equiv.swap i j) * _ = -(_ * _)
  --> ⊢ B ((ε n • x) ∘ ⇑(Equiv.swap i j)) * ev (toN ψ) (x ∘ ⇑(Equiv.swap i j)) = -(B (ε n • x) * ev (toN ψ) x)
  rw [Bp, pau i j m s, mul_neg]

def UB (t U : ℝ) : Prop := ∃ ψ : SS (XX 11), Pau 6 univ (toN ψ) ∧ En t ψ < U * ip (toN ψ) (toN ψ)

lemma UB.state {t U : ℝ} (h : UB t U) : ∃ f, (mol t).IsState f ∧ (mol t).energy f ≤ U := by
  obtain ⟨ψ, p, h⟩ := h
  --> ψ : ↥(SS (XX 11));  p : Pau 6 univ (toN ψ);  h : En t ψ < U * (ip (toN ψ)) (toN ψ)
  obtain ⟨χ, c, p, h⟩ := cutoff ψ ((pau_iff _).1 p) h
  --> χ : ↥(SS (XX 11));  c : HasCompactSupport (ev (toN χ));  p : Pauli 6 (ev (toN χ))
  --> h : En t χ < U * (ip (toN χ)) (toN χ)
  have n : 0 < ip (toN χ) (toN χ) := (ip_nonneg _).lt_of_ne' fun z => by
    --> z : (ip (toN χ)) (toN χ) = 0  ⊢ False
    rw [z, En] at h
    --> h : (∑ i, kinI i χ) / 2 + VV t χ < U * 0
    rw [ip_def] at z
    --> z : ∫ (x : XX 11), ev (toN χ) x * ev (toN χ) x = 0
    have a := (integral_eq_zero_iff_of_nonneg (fun x => mul_self_nonneg _) ((evN (toN χ)).mul (evN (toN χ)).tame).integrable).1 z
    --> a : (fun x => ev (toN χ) x * ev (toN χ) x) =ᵐ[volume] 0
    have : VV t χ = 0 := integral_eq_zero_of_ae (by
      --> ⊢ (fun x => ev (toN χ) x ^ 2 * pot t x) =ᵐ[volume] 0
      filter_upwards [a] with x hx
      --> x : XX 11;  hx : ev (toN χ) x * ev (toN χ) x = 0 x  ⊢ ev (toN χ) x ^ 2 * pot t x = 0 x
      simp [mul_self_eq_zero.1 hx])
    have k : 0 ≤ ∑ i, kinI i χ := sum_nonneg fun i _ => kinI_nonneg i χ
    linarith
  obtain ⟨f, s, e⟩ := scale_state χ c p n one_pos t
  --> f : (Fin 11 → Space) → ℝ;  s : (mol t).IsState f
  --> e : (mol t).energy f = ((1 ^ 2 * ∑ i, kinI i χ) / 2 + 1 * VV (1 * t) χ) / (ip (toN χ)) (toN χ)
  refine ⟨f, s, ?_⟩
  --> ⊢ (mol t).energy f ≤ U
  rw [e, div_le_iff₀ n]
  --> ⊢ (1 ^ 2 * ∑ i, kinI i χ) / 2 + 1 * VV (1 * t) χ ≤ U * (ip (toN χ)) (toN χ)
  simpa only [one_pow, one_mul, En] using h.le

lemma LB.state {t L : ℝ} (h : LB t L) {f} (s : (mol t).IsState f) : L ≤ (mol t).energy f := by
  have := h (mkS f (Sm.of_compact s.1 s.2.1)) ((pau_iff _).2 s.2.2.1) (by simpa only [ip_def, ev_mkS, sq] using s.2.2.2)
  --> this : L ≤ En t (mkS f ⋯)
  rwa [← energy_eq] at this

lemma curve_le {t : ℝ} {f} (s : (mol t).IsState f) : curve t ≤ (mol t).energy f :=
  csInf_le ⟨-13750, by rintro _ ⟨g, hg, rfl⟩; exact (crude t).state hg⟩ ⟨f, s, rfl⟩

lemma state_line {t : ℝ} (ht : 0 < t) {f} (s : (mol t).IsState f) : ∃ a c : ℝ, 0 ≤ a ∧
    a + c * t = (mol t).energy f * t ^ 2 ∧ ∀ u, 0 < u → ∃ g, (mol u).IsState g ∧ a + c * u = (mol u).energy g * u ^ 2 := by
  obtain ⟨ψ, rfl⟩ : ∃ ψ : SS (XX 11), ev (toN ψ) = f := ⟨mkS f (Sm.of_compact s.1 s.2.1), rfl⟩
  --> ⊢ ∃ a c, 0 ≤ a ∧ a + c * t = (mol t).energy (ev (toN ψ)) * t ^ 2 ∧ …
  have n : ip (toN ψ) (toN ψ) = 1 := by simpa only [ip_def, sq] using s.2.2.2
  have k : 0 ≤ ∑ i, kinI i ψ := sum_nonneg fun i _ => kinI_nonneg i ψ
  refine ⟨(∑ i, kinI i ψ) / 2 * t ^ 2, VV t ψ * t, by positivity, by rw [energy_eq, En]; ring, fun u hu => ?_⟩
  --> u : ℝ;  hu : 0 < u
  --> ⊢ ∃ g, (mol u).IsState g ∧ (∑ i, kinI i ψ) / 2 * t ^ 2 + VV t ψ * t * u = (mol u).energy g * u ^ 2
  obtain ⟨g, s, e⟩ := scale_state ψ s.2.1 s.2.2.1 (n ▸ one_pos) (div_pos ht hu) u
  --> g : (Fin 11 → Space) → ℝ;  s : (mol u).IsState g
  --> e : (mol u).energy g = (((t / u) ^ 2 * ∑ i, kinI i ψ) / 2 + t / u * VV (t / u * u) ψ) / (ip (toN ψ)) (toN ψ)
  refine ⟨g, s, ?_⟩
  --> ⊢ (∑ i, kinI i ψ) / 2 * t ^ 2 + VV t ψ * t * u = (mol u).energy g * u ^ 2
  rw [e, n, div_mul_cancel₀ _ hu.ne']; /-> ⊢ … = (((t / u) ^ 2 * ∑ i, kinI i ψ) / 2 + t / u * VV t ψ) / 1 * u ^ 2 -/ field_simp

def Past (U s : ℝ) : Prop := ∀ a c t : ℝ, 0 ≤ a → 0.4 ≤ t → a + c * t ≤ U * t ^ 2 →
  (∀ u L, 0 < u → LB u L → L * u ^ 2 ≤ a + c * u) → s < t

lemma past0 {s L U : ℝ} (l : LB s L) (n : 0 < s ∧ U ≤ 0 ∧ 0.4 * U < s * L) : Past U s := fun a c t ha ht h H => by
  --> ⊢ s < t
  by_contra! k
  --> k : t ≤ s  ⊢ False
  have t0 : 0 < t := by linarith
  have h1 := mul_le_mul_of_nonneg_left (H s L n.1 l) t0.le
  --> h1 : t * (L * s ^ 2) ≤ t * (a + c * s)
  have h2 := mul_le_mul_of_nonneg_left h n.1.le
  --> h2 : s * (a + c * t) ≤ s * (U * t ^ 2)
  have h3 := mul_le_mul_of_nonneg_left k ha
  --> h3 : a * t ≤ a * s
  have h4 : U * t < s * L := by nlinarith [n.2.1, n.2.2]
  have h5 := mul_lt_mul_of_pos_left h4 (mul_pos t0 n.1)
  --> h5 : t * s * (U * t) < t * s * (s * L)
  linarith

lemma line_pos {a c x t y : ℝ} (h1 : x ≤ t) (h2 : t ≤ y) (p : 0 < a + c * x) (q : 0 < a + c * y) : 0 < a + c * t := by
  rcases le_total 0 c with h | h <;> nlinarith

lemma past1 {x y K L U : ℝ} (p : Past U x) (k : LB x K) (l : LB y L) (s : ℝ) (n : 0 < x ∧ 0 < y ∧ U ≤ 0 ∧
    U * (2 * s * x - s ^ 2) < K * x ^ 2 ∧ U * (2 * s * y - s ^ 2) < L * y ^ 2) : Past U y := fun a c t ha ht h H => by
  --> ⊢ y < t
  obtain ⟨x0, y0, U0, n1, n2⟩ := n
  --> x0 : 0 < x;  y0 : 0 < y;  U0 : U ≤ 0;  n1 : U * (2 * s * x - s ^ 2) < K * x ^ 2
  --> n2 : U * (2 * s * y - s ^ 2) < L * y ^ 2
  by_contra! z
  --> z : t ≤ y  ⊢ False
  have := line_pos (a := a + U * s ^ 2) (c := c - 2 * U * s) (p a c t ha ht h H).le z
    (by linarith [H x K x0 k]) (by linarith [H y L y0 l])
  --> this : 0 < a + U * s ^ 2 + (c - 2 * U * s) * t
  linarith [mul_nonneg (neg_nonneg.2 U0) (sq_nonneg (t - s))]

theorem finish {w V U x L : ℝ} (ub : UB w V) (p : Past U x) (l : LB x L) (b d y : ℝ)
    (n : w ∈ Set.Icc (0.4 : ℝ) 2.2 ∧ b + d ∈ Set.Icc (0.4 : ℝ) 2.2 ∧ V < U ∧ U ≤ 0 ∧ 0 < d ∧ 0 < x ∧ 2.2 < y ∧
      (U - V) * (b + d) ^ 2 + U * d ^ 2 < 0 ∧ 0 ≤ 2 * (b + d) * x - b * (b + 2 * d) ∧
      U * (2 * (b + d) * x - b * (b + 2 * d)) < L * x ^ 2) : Claim b ∧ ¬Claim y := by
  obtain ⟨wD, bD, VU, U0, d0, x0, hy, n1, n2, n3⟩ := n
  --> wD : w ∈ Set.Icc 0.4 2.2;  bD : b + d ∈ Set.Icc 0.4 2.2;  VU : V < U;  U0 : U ≤ 0;  d0 : 0 < d
  --> x0 : 0 < x;  hy : 2.2 < y;  n1 : (U - V) * (b + d) ^ 2 + U * d ^ 2 < 0
  --> n2 : 0 ≤ 2 * (b + d) * x - b * (b + 2 * d);  n3 : U * (2 * (b + d) * x - b * (b + 2 * d)) < L * x ^ 2
  obtain ⟨f0, s0, e0⟩ := ub.state
  --> f0 : (Fin 11 → Space) → ℝ;  s0 : (mol w).IsState f0;  e0 : (mol w).energy f0 ≤ V
  have ne : ∀ t, ((mol t).energy '' {f | (mol t).IsState f}).Nonempty := fun t => ⟨_, f0, s0, rfl⟩
  have lo : ∀ u ∈ Set.Icc (0.4 : ℝ) 2.2, sInf (curve '' Set.Icc 0.4 2.2) ≤ curve u := fun u hu =>
    csInf_le ⟨-13750, by
      --> u : ℝ;  hu : u ∈ Set.Icc 0.4 2.2  ⊢ -13750 ∈ lowerBounds (curve '' Set.Icc 0.4 2.2)
      rintro _ ⟨t, -, rfl⟩
      --> t : ℝ  ⊢ -13750 ≤ curve t
      exact le_csInf (ne t) (by rintro _ ⟨g, hg, rfl⟩; exact (crude t).state hg)⟩ ⟨u, hu, rfl⟩
  set S := {a : ℝ | ∃ ε > 0, ∀ t ∈ Set.Icc (0.4 : ℝ) 2.2, curve t ≤ sInf (curve '' Set.Icc 0.4 2.2) + ε → a ≤ t}
  have up : ∀ a ∈ S, a ≤ 2.2 := by
    rintro a ⟨ε, hε, h⟩
    --> a ε : ℝ;  hε : ε > 0
    --> h : ∀ t ∈ Set.Icc 0.4 2.2, curve t ≤ sInf (curve '' Set.Icc 0.4 2.2) + ε → a ≤ t
    obtain ⟨_, ⟨t, ht, rfl⟩, q⟩ := exists_lt_of_csInf_lt (s := curve '' Set.Icc 0.4 2.2) ⟨_, w, wD, rfl⟩ (lt_add_of_pos_right _ hε)
    --> t : ℝ;  ht : t ∈ Set.Icc 0.4 2.2;  q : curve t < sInf (curve '' Set.Icc 0.4 2.2) + ε
    exact (h t ht q.le).trans ht.2
  suffices bS : b ∈ S from ⟨le_csSup ⟨2.2, up⟩ bS, not_le.2 ((csSup_le ⟨b, bS⟩ up).trans_lt hy)⟩
  refine ⟨(U - V) / 2, by linarith, fun t ht h => ?_⟩
  --> t : ℝ;  ht : t ∈ Set.Icc 0.4 2.2;  h : curve t ≤ sInf (curve '' Set.Icc 0.4 2.2) + (U - V) / 2
  --> ⊢ b ≤ t
  generalize sInf (curve '' Set.Icc 0.4 2.2) = m at lo h
  --> m : ℝ;  lo : ∀ u ∈ Set.Icc 0.4 2.2, m ≤ curve u;  h : curve t ≤ m + (U - V) / 2
  have mV : m ≤ V := (lo w wD).trans ((curve_le s0).trans e0)
  obtain ⟨_, ⟨f, s, rfl⟩, q⟩ := exists_lt_of_csInf_lt (ne t) (show curve t < m + (U - V) by linarith)
  --> f : (Fin 11 → Space) → ℝ;  s : f ∈ {f | (mol t).IsState f};  q : (mol t).energy f < m + (U - V)
  obtain ⟨a, c, a0, e, H⟩ := state_line (show 0 < t by linarith [ht.1]) s
  --> a c : ℝ;  a0 : 0 ≤ a;  e : a + c * t = (mol t).energy f * t ^ 2
  --> H : ∀ (u : ℝ), 0 < u → ∃ g, (mol u).IsState g ∧ a + c * u = (mol u).energy g * u ^ 2
  have H1 : ∀ u L, 0 < u → LB u L → L * u ^ 2 ≤ a + c * u := fun u L hu l => by
    --> l✝ : LB x L✝;  n3 : U * (2 * (b + d) * x - b * (b + 2 * d)) < L✝ * x ^ 2;  u : ℝ;  hu : 0 < u
    --> l : LB u L  ⊢ L * u ^ 2 ≤ a + c * u
    obtain ⟨g, s, e⟩ := H u hu
    --> g : (Fin 11 → Space) → ℝ;  s : (mol u).IsState g;  e : a + c * u = (mol u).energy g * u ^ 2
    rw [e]; /-> ⊢ L * u ^ 2 ≤ (mol u).energy g * u ^ 2 -/ exact mul_le_mul_of_nonneg_right (l.state s) (sq_nonneg _)
  have H2 : m * (b + d) ^ 2 ≤ a + c * (b + d) := by
    obtain ⟨g, s, e⟩ := H (b + d) (by linarith [bD.1])
    --> g : (Fin 11 → Space) → ℝ;  s : (mol (b + d)).IsState g
    --> e : a + c * (b + d) = (mol (b + d)).energy g * (b + d) ^ 2
    rw [e]; /-> ⊢ m * (b + d) ^ 2 ≤ (mol (b + d)).energy g * (b + d) ^ 2 -/ exact mul_le_mul_of_nonneg_right ((lo _ bD).trans (curve_le s)) (sq_nonneg _)
  obtain ⟨W, rfl⟩ : ∃ W, m = W - (U - V) := ⟨m + (U - V), by ring⟩
  have WU : W ≤ U := by linarith
  have h1 : a + c * t ≤ W * t ^ 2 := by rw [e]; /-> ⊢ (mol t).energy f * t ^ 2 ≤ W * t ^ 2 -/ exact mul_le_mul_of_nonneg_right (by linarith) (sq_nonneg _)
  have xt := p a c t a0 ht.1 (h1.trans (mul_le_mul_of_nonneg_right WU (sq_nonneg _))) H1
  --> xt : x < t
  by_contra! z
  --> z : t < b  ⊢ False
  have := line_pos (a := a + W * b * (b + 2 * d)) (c := c - 2 * W * (b + d)) xt.le (show t ≤ b + d by linarith)
    (by linarith [H1 x L x0 l, mul_le_mul_of_nonneg_right WU n2])
    (by linarith [mul_le_mul_of_nonneg_right WU (sq_nonneg d)])
  --> this : 0 < a + W * b * (b + 2 * d) + (c - 2 * W * (b + d)) * t
  linarith [mul_nonneg (mul_nonneg (show 0 ≤ -W by linarith) (sub_pos.2 z).le) (show 0 ≤ b + 2 * d - t by linarith)]
end

noncomputable section
open MeasureTheory Real Finset
variable {N : ℕ}

def HC (H : ℕ → ℕ → ℕ → ℕ → ℝ) (A B : Fin N → ℕ) : ℝ :=
  OD fun i j => if ∀ m, m ≠ i → m ≠ j → A m = B m then H (A i) (B i) (A j) (B j) else 0
lemma OD_ite (f : Fin N → Fin N → ℝ) : OD f = ∑ i, ∑ j, if i = j then 0 else f i j := by
  refine sum_congr rfl fun i _ => ?_
  --> i : Fin N;  x✝ : i ∈ univ  ⊢ ∑ j ∈ univ.erase i, f i j = ∑ j, if i = j then 0 else f i j
  rw [← sum_erase univ (f := fun j => if i = j then 0 else f i j) (a := i) (if_pos rfl)]
  --> ⊢ ∑ j ∈ univ.erase i, f i j = ∑ x ∈ univ.erase i, if i = x then 0 else f i x
  exact sum_congr rfl fun j hj => (if_neg (ne_of_mem_erase hj).symm).symm
lemma HC_perm (H) (A B : Fin N → ℕ) (σ : Equiv.Perm (Fin N)) :
    HC H (fun m => A (σ m)) (fun m => B (σ m)) = HC H A B := by
  rw [HC, HC, OD_ite, OD_ite]
  --> ⊢ (∑ i, ∑ j, if i = j then 0 else if ∀ (m : Fin N), m ≠ i → m ≠ j → A (σ m) = B (σ m) then H (A (σ i)) (B (σ i)) (A (σ j)) (B (σ j)) else 0) = ∑ i, ∑ j, if i = j then 0 else if ∀ (m : Fin N), m ≠ i → m ≠ j → A m = B m then H (A i) (B i) (A j) (B j) else 0
  refine Fintype.sum_equiv σ _ _ fun i => Fintype.sum_equiv σ _ _ fun j => ?_
  --> i j : Fin N
  --> ⊢ (if i = j then 0 else …) = if σ i = σ j then 0 else if ∀ (m : Fin N), m ≠ σ i → m ≠ σ j → A m = B m then H (A (σ i)) (B (σ i)) (A (σ j)) (B (σ j)) else 0
  refine if_congr σ.injective.eq_iff.symm rfl (if_congr ?_ rfl rfl)
  --> ⊢ (∀ (m : Fin N), m ≠ i → m ≠ j → A (σ m) = B (σ m)) ↔ ∀ (m : Fin N), m ≠ σ i → m ≠ σ j → A m = B m
  refine σ.forall_congr fun m => ?_
  --> m : Fin N  ⊢ m ≠ i → m ≠ j → A (σ m) = B (σ m) ↔ σ m ≠ σ i → σ m ≠ σ j → A (σ m) = B (σ m)
  simp
def sgG (σ : Equiv.Perm (Fin N)) : ℝ := if ∀ m, (σ m).val / 6 = m.val / 6 then ((Equiv.Perm.sign σ : ℤ) : ℝ) else 0
lemma sgG_mul {σ : Equiv.Perm (Fin N)} (h : ∀ m, (σ m).val / 6 = m.val / 6) (τ) : sgG (τ * σ) = sgG τ * sgG σ := by
  have e : (∀ m, ((τ * σ) m).val / 6 = m.val / 6) ↔ ∀ m, (τ m).val / 6 = m.val / 6 :=
    σ.forall_congr fun m => by rw [h m]; /-> m : Fin N  ⊢ ↑((τ * σ) m) / 6 = ↑m / 6 ↔ ↑(τ (σ m)) / 6 = ↑m / 6 -/ rfl
  unfold sgG
  --> ⊢ (if ∀ (m : Fin N), ↑((τ * σ) m) / 6 = ↑m / 6 then ↑↑(Equiv.Perm.sign (τ * σ)) else 0) = (if ∀ (m : Fin N), ↑(τ m) / 6 = ↑m / 6 then ↑↑(Equiv.Perm.sign τ) else 0) * if ∀ (m : Fin N), ↑(σ m) / 6 = ↑m / 6 then ↑↑(Equiv.Perm.sign σ) else 0
  rw [if_pos h, if_congr e rfl rfl]
  --> ⊢ (if ∀ (m : Fin N), ↑(τ m) / 6 = ↑m / 6 then ↑↑(Equiv.Perm.sign (τ * σ)) else 0) = … * ↑↑(Equiv.Perm.sign σ)
  split_ifs <;> simp
lemma HC_anti (H) (A B : Fin N → ℕ) :
    ∑ σ : Equiv.Perm (Fin N), sgG σ * ∑ τ : Equiv.Perm (Fin N), sgG τ * HC H (fun m => A (σ m)) (fun m => B (τ m))
    = (∑ σ : Equiv.Perm (Fin N), sgG σ ^ 2) * ∑ τ : Equiv.Perm (Fin N), sgG τ * HC H A (fun m => B (τ m)) := by
  rw [sum_mul]
  --> ⊢ … = ∑ i, sgG i ^ 2 * …
  refine sum_congr rfl fun σ _ => ?_
  --> σ : Equiv.Perm (Fin N);  x✝ : σ ∈ univ  ⊢ (sgG σ * …) = sgG σ ^ 2 * …
  by_cases h : ∀ m, (σ m).val / 6 = m.val / 6
  --> h : ∀ (m : Fin N), ↑(σ m) / 6 = ↑m / 6
  · rw [mul_sum, mul_sum]
    --> ⊢ ∑ i, sgG σ * (sgG i * HC H (fun m => A (σ m)) fun m => B (i m)) = ∑ i, sgG σ ^ 2 * (sgG i * HC H A fun m => B (i m))
    refine (Fintype.sum_equiv (Equiv.mulRight σ) _ _ fun τ => ?_).symm
    --> τ : Equiv.Perm (Fin N)
    --> ⊢ sgG σ ^ 2 * (sgG τ * HC H A fun m => B (τ m)) = sgG σ * (sgG ((Equiv.mulRight σ) τ) * HC H (fun m => A (σ m)) fun m => B (((Equiv.mulRight σ) τ) m))
    rw [← HC_perm H A _ σ]
    --> ⊢ sgG σ ^ 2 * (sgG τ * HC H (fun m => A (σ m)) fun m => B (τ (σ m))) = …
    simp only [Equiv.coe_mulRight, sgG_mul h, Equiv.Perm.mul_apply]; /-> ⊢ … = sgG σ * (sgG τ * sgG σ * HC H (fun m => A (σ m)) fun m => B (τ (σ m))) -/ ring
  --> h : ¬∀ (m : Fin N), ↑(σ m) / 6 = ↑m / 6
  · rw [sgG, if_neg h]; /-> ⊢ (0 * ∑ τ, sgG τ * HC H (fun m => A (σ m)) fun m => B (τ m)) = 0 ^ 2 * ∑ τ, sgG τ * HC H A fun m => B (τ m) -/ simp
lemma sgG_pos : 0 < ∑ σ : Equiv.Perm (Fin N), sgG σ ^ 2 :=
  sum_pos' (fun _ _ => sq_nonneg _) ⟨1, mem_univ _, by simp [sgG]⟩

def sgv (N : ℕ) (f : ℕ → ℕ) : ℝ :=
  if 0 < ∑ m ∈ range N, (if f m < N ∧ f m / 6 = m / 6 then 0 else 1 : ℕ) then 0
  else ∏ b ∈ range N, ∏ a ∈ range b, if f a < f b then 1 else if f a = f b then 0 else -1
lemma sgv_perm (f : ℕ → ℕ) (τ : Equiv.Perm (Fin N)) (h : ∀ m : Fin N, f m = τ m) : sgv N f = sgG τ := by
  unfold sgv sgG
  --> ⊢ (if 0 < ∑ m ∈ range N, if f m < N ∧ f m / 6 = m / 6 then 0 else 1 then 0 else ∏ b ∈ range N, ∏ a ∈ range b, if f a < f b then 1 else if f a = f b then 0 else -1) = if ∀ (m : Fin N), ↑(τ m) / 6 = ↑m / 6 then ↑↑(Equiv.Perm.sign τ) else 0
  by_cases g : ∀ m, (τ m).val / 6 = m.val / 6
  --> g : ∀ (m : Fin N), ↑(τ m) / 6 = ↑m / 6
  · rw [if_pos g, if_neg, Equiv.Perm.sign_eq_prod_prod_Iio, prod_range]
    --> ⊢ (∏ i, ∏ a ∈ range ↑i, if f a < f ↑i then 1 else if f a = f ↑i then 0 else -1) = ↑↑(∏ j, ∏ i < j, if τ i < τ j then 1 else -1)
    · push_cast
      --> ⊢ … = ∏ x, ∏ i < x, ↑↑(if τ i < τ x then 1 else -1)
      refine prod_congr rfl fun b _ => ?_
      --> b : Fin N;  x✝ : b ∈ univ
      --> ⊢ (∏ a ∈ range ↑b, if f a < f ↑b then 1 else if f a = f ↑b then 0 else -1) = ∏ i < b, ↑↑(if τ i < τ b then 1 else -1)
      rw [← Nat.Iio_eq_range, ← Fin.map_valEmbedding_Iio, prod_map]
      --> ⊢ (∏ x < b, if f (Fin.valEmbedding x) < f ↑b then 1 else if f (Fin.valEmbedding x) = f ↑b then 0 else -1) = …
      refine prod_congr rfl fun a ha => ?_
      --> a : Fin N;  ha : a ∈ Iio b
      --> ⊢ (if f (Fin.valEmbedding a) < f ↑b then 1 else if f (Fin.valEmbedding a) = f ↑b then 0 else -1) = ↑↑(if τ a < τ b then 1 else -1)
      have : a ≠ b := (mem_Iio.1 ha).ne
      simp only [Fin.valEmbedding_apply, h, Fin.val_fin_lt, Fin.val_inj, τ.injective.eq_iff, this, if_false]
      --> ⊢ (if τ a < τ b then 1 else -1) = ↑↑(if τ a < τ b then 1 else -1)
      split_ifs <;> simp
    --> ⊢ ¬0 < ∑ m ∈ range N, if f m < N ∧ f m / 6 = m / 6 then 0 else 1
    · rw [sum_range]; /-> ⊢ ¬0 < ∑ i, if f ↑i < N ∧ f ↑i / 6 = ↑i / 6 then 0 else 1 -/ simp [h, g]
  --> g : ¬∀ (m : Fin N), ↑(τ m) / 6 = ↑m / 6
  · rw [if_neg g, if_pos]
    --> ⊢ 0 < ∑ m ∈ range N, if f m < N ∧ f m / 6 = m / 6 then 0 else 1
    obtain ⟨m, hm⟩ := not_forall.1 g
    --> m : Fin N;  hm : ¬↑(τ m) / 6 = ↑m / 6
    exact sum_pos' (fun _ _ => Nat.zero_le _) ⟨m, mem_range.2 m.2, by simp [h, hm]⟩
lemma sgv_ne (f : ℕ → ℕ) (h : sgv N f ≠ 0) : ∃ τ : Equiv.Perm (Fin N), ∀ m : Fin N, f m = τ m := by
  rw [sgv, Ne, ite_eq_left_iff, Classical.not_imp] at h
  --> h : (¬0 < ∑ m ∈ range N, if f m < N ∧ f m / 6 = m / 6 then 0 else 1) ∧ ¬(∏ b ∈ range N, ∏ a ∈ range b, if f a < f b then 1 else if f a = f b then 0 else -1) = 0
  have lt : ∀ m : Fin N, f m < N := fun m => by
    --> m : Fin N  ⊢ f ↑m < N
    by_contra c
    --> c : ¬f ↑m < N  ⊢ False
    exact h.1 (sum_pos' (fun _ _ => Nat.zero_le _) ⟨m, mem_range.2 m.2, by simp [c]⟩)
  have ne : ∀ a b : Fin N, a < b → f a ≠ f b := fun a b ab e =>
    h.2 (prod_eq_zero (mem_range.2 b.2) (prod_eq_zero (mem_range.2 (show a.val < b.val from ab)) (by simp [e])))
  have inj : Function.Injective fun m : Fin N => (⟨f m, lt m⟩ : Fin N) := fun a b e => by
    --> a b : Fin N;  e : (fun m => ⟨f ↑m, ⋯⟩) a = (fun m => ⟨f ↑m, ⋯⟩) b  ⊢ a = b
    have e' : f a = f b := congrArg Fin.val e
    rcases lt_trichotomy a b with c | c | c
    --> c : a < b
    exacts [(ne a b c e').elim, c, (ne b a c e'.symm).elim]
  exact ⟨Equiv.ofBijective _ (Finite.injective_iff_bijective.1 inj), fun m => rfl⟩
lemma sgv_eq (f : ℕ → ℕ) : sgv N f = ∑ τ : Equiv.Perm (Fin N), if ∀ m : Fin N, f m = τ m then sgG τ else 0 := by
  by_cases h : ∃ τ : Equiv.Perm (Fin N), ∀ m : Fin N, f m = τ m
  --> h : ∃ τ, ∀ (m : Fin N), f ↑m = ↑(τ m)
  · obtain ⟨τ, h⟩ := h
    --> τ : Equiv.Perm (Fin N);  h : ∀ (m : Fin N), f ↑m = ↑(τ m)
    rw [Fintype.sum_eq_single τ, if_pos h, sgv_perm f τ h]
    --> ⊢ ∀ (x : Equiv.Perm (Fin N)), x ≠ τ → (if ∀ (m : Fin N), f ↑m = ↑(x m) then sgG x else 0) = 0
    exact fun σ ne => if_neg fun g => ne (Equiv.ext fun m => Fin.ext ((g m).symm.trans (h m)))
  --> h : ¬∃ τ, ∀ (m : Fin N), f ↑m = ↑(τ m)
  · rw [sum_eq_zero fun τ _ => if_neg fun g => h ⟨τ, g⟩]
    --> ⊢ sgv N f = 0
    by_contra c
    --> c : ¬sgv N f = 0  ⊢ False
    exact h (sgv_ne f c)

def fmp (p : ℕ → ℕ) (i j k l m : ℕ) : ℕ := if m = i then k else if m = j then l else p m
def mis (N : ℕ) (p : ℕ → ℕ) (m : ℕ) : ℕ := if N ≤ p m then 1 else 0
def usd (N : ℕ) (p : ℕ → ℕ) (i j k : ℕ) : ℕ := ∑ m ∈ range N, if p m = k then (if m = i ∨ m = j then 0 else 1) else 0
def mel (N : ℕ) (p : ℕ → ℕ) (h : ℕ → ℕ → ℕ → ℕ → ℝ) (cnt : ℕ) : ℝ :=
  if 2 < cnt then 0 else ∑ i ∈ range N, ∑ j ∈ range N,
    if i = j ∨ mis N p i + mis N p j < cnt then 0 else
      ∑ k ∈ range N, if 0 < usd N p i j k then 0 else
        ∑ l ∈ range N, if 0 < usd N p i j l then 0 else h i j k l * sgv N (fmp p i j k l)
lemma fmp_iff (p : ℕ → ℕ) {i j : Fin N} (ij : i ≠ j) (k l : Fin N) (τ : Equiv.Perm (Fin N)) :
    (∀ m : Fin N, fmp p i j k l m = τ m) ↔ l = τ j ∧ k = τ i ∧ ∀ m : Fin N, m ≠ i → m ≠ j → p m = τ m := by
  simp only [fmp, Fin.val_inj]
  --> ⊢ (∀ (m : Fin N), (if m = i then ↑k else if m = j then ↑l else p ↑m) = ↑(τ m)) ↔ …
  constructor
  --> ⊢ (∀ (m : Fin N), (if m = i then ↑k else if m = j then ↑l else p ↑m) = ↑(τ m)) → l = τ j ∧ k = τ i ∧ ∀ (m : Fin N), m ≠ i → m ≠ j → p ↑m = ↑(τ m)
  · intro h
    --> h : ∀ (m : Fin N), (if m = i then ↑k else if m = j then ↑l else p ↑m) = ↑(τ m)
    exact ⟨Fin.ext (by simpa [ij.symm] using h j), Fin.ext (by simpa using h i), fun m a b => by simpa [a, b] using h m⟩
  --> ⊢ (l = τ j ∧ …) → ∀ (m : Fin N), (if m = i then ↑k else if m = j then ↑l else p ↑m) = ↑(τ m)
  · rintro ⟨rfl, rfl, h⟩ m
    --> h : ∀ (m : Fin N), m ≠ i → m ≠ j → p ↑m = ↑(τ m);  m : Fin N
    --> ⊢ (if m = i then ↑(τ i) else if m = j then ↑(τ j) else p ↑m) = ↑(τ m)
    split_ifs with a b
    --> a : m = i  ⊢ ↑(τ i) = ↑(τ m)
    exacts [by rw [a], by rw [b], h m a b]
lemma mel_eq (p : ℕ → ℕ) (h : ℕ → ℕ → ℕ → ℕ → ℝ) : mel N p h (∑ m ∈ range N, mis N p m) =
    OD fun i j : Fin N => ∑ k : Fin N, ∑ l : Fin N, h i j k l * sgv N (fmp p i j k l) := by
  have pull : ∀ (c : Prop) [Decidable c] (f : ℕ → ℝ), (if c then 0 else ∑ i ∈ range N, f i) = ∑ i ∈ range N, if c then 0 else f i :=
    fun c _ f => by split_ifs <;> simp
  generalize hc : ∑ m ∈ range N, mis N p m = cnt
  --> cnt : ℕ;  hc : ∑ m ∈ range N, mis N p m = cnt
  --> ⊢ mel N p h cnt = OD fun i j => ∑ k, ∑ l, h ↑i ↑j ↑k ↑l * sgv N (fmp p ↑i ↑j ↑k ↑l)
  rw [OD_ite, mel]
  --> ⊢ (if 2 < cnt then 0 else ∑ i ∈ range N, ∑ j ∈ range N, if i = j ∨ mis N p i + mis N p j < cnt then 0 else ∑ k ∈ range N, if 0 < usd N p i j k then 0 else ∑ l ∈ range N, if 0 < usd N p i j l then 0 else h i j k l * sgv N (fmp p i j k l)) = ∑ i, ∑ j, if i = j then 0 else …
  simp only [pull]
  --> ⊢ (∑ x ∈ range N, ∑ x_1 ∈ range N, ∑ x_2 ∈ range N, ∑ i ∈ range N, if 2 < cnt then 0 else if x = x_1 ∨ mis N p x + mis N p x_1 < cnt then 0 else if 0 < usd N p x x_1 x_2 then 0 else if 0 < usd N p x x_1 i then 0 else h x x_1 x_2 i * sgv N (fmp p x x_1 x_2 i)) = …
  rw [sum_range]; refine sum_congr rfl fun i _ => ?_
  --> i : Fin N;  x✝ : i ∈ univ
  --> ⊢ (∑ x ∈ range N, ∑ x_1 ∈ range N, ∑ i_1 ∈ range N, if 2 < cnt then 0 else if ↑i = x ∨ mis N p ↑i + mis N p x < cnt then 0 else if 0 < usd N p (↑i) x x_1 then 0 else if 0 < usd N p (↑i) x i_1 then 0 else h (↑i) x x_1 i_1 * sgv N (fmp p (↑i) x x_1 i_1)) = …
  rw [sum_range]; refine sum_congr rfl fun j _ => ?_
  --> j : Fin N;  x✝ : j ∈ univ
  --> ⊢ (∑ x ∈ range N, ∑ i_1 ∈ range N, if 2 < cnt then 0 else if ↑i = ↑j ∨ mis N p ↑i + mis N p ↑j < cnt then 0 else if 0 < usd N p (↑i) (↑j) x then 0 else if 0 < usd N p (↑i) (↑j) i_1 then 0 else h (↑i) (↑j) x i_1 * sgv N (fmp p (↑i) (↑j) x i_1)) = …
  by_cases ij : i = j
  --> ij : i = j
  · simp [ij]
  --> ij : ¬i = j
  rw [if_neg ij, sum_range]; refine sum_congr rfl fun k _ => ?_
  --> k : Fin N;  x✝ : k ∈ univ
  --> ⊢ (∑ i_1 ∈ range N, if 2 < cnt then 0 else if … then 0 else if 0 < usd N p ↑i ↑j ↑k then 0 else if 0 < usd N p (↑i) (↑j) i_1 then 0 else h (↑i) (↑j) (↑k) i_1 * sgv N (fmp p (↑i) (↑j) (↑k) i_1)) = …
  rw [sum_range]; refine sum_congr rfl fun l _ => ?_
  --> l : Fin N;  x✝ : l ∈ univ
  --> ⊢ (if 2 < cnt then 0 else if … then 0 else if 0 < usd N p ↑i ↑j ↑k then 0 else if 0 < usd N p ↑i ↑j ↑l then 0 else …) = h ↑i ↑j ↑k ↑l * sgv N (fmp p ↑i ↑j ↑k ↑l)
  by_cases z : sgv N (fmp p i j k l) = 0
  --> z : sgv N (fmp p ↑i ↑j ↑k ↑l) = 0
  · simp [z]
  --> z : ¬sgv N (fmp p ↑i ↑j ↑k ↑l) = 0
  obtain ⟨τ, hτ⟩ := sgv_ne _ z
  --> τ : Equiv.Perm (Fin N);  hτ : ∀ (m : Fin N), fmp p ↑i ↑j ↑k ↑l ↑m = ↑(τ m)
  obtain ⟨hl, hk, hm⟩ := (fmp_iff p ij k l τ).1 hτ
  --> hl : l = τ j;  hk : k = τ i;  hm : ∀ (m : Fin N), m ≠ i → m ≠ j → p ↑m = ↑(τ m)
  have ij' : i.val ≠ j.val := fun e => ij (Fin.ext e)
  have c1 : cnt = mis N p i + mis N p j := by
    rw [← hc, sum_range]
    --> ⊢ ∑ i, mis N p ↑i = mis N p ↑i + mis N p ↑j
    refine Fintype.sum_eq_add i j ij fun m h => ?_
    --> m : Fin N;  h : m ≠ i ∧ m ≠ j  ⊢ mis N p ↑m = 0
    rw [mis, hm m h.1 h.2, if_neg (not_le.2 (τ m).2)]
  have c2 : ∀ m, mis N p m ≤ 1 := fun m => by unfold mis; /-> m : ℕ  ⊢ (if N ≤ p m then 1 else 0) ≤ 1 -/ split_ifs <;> omega
  have u : ∀ a, a = i ∨ a = j → usd N p i j (τ a) = 0 := fun a ha => by
    --> a : Fin N;  ha : a = i ∨ a = j  ⊢ usd N p ↑i ↑j ↑(τ a) = 0
    rw [usd, sum_range]
    --> ⊢ (∑ i_1, if p ↑i_1 = ↑(τ a) then if ↑i_1 = ↑i ∨ ↑i_1 = ↑j then 0 else 1 else 0) = 0
    refine sum_eq_zero fun m _ => ?_
    --> m : Fin N;  x✝ : m ∈ univ  ⊢ (if p ↑m = ↑(τ a) then if ↑m = ↑i ∨ ↑m = ↑j then 0 else 1 else 0) = 0
    simp only [Fin.val_inj]
    --> ⊢ (if p ↑m = ↑(τ a) then if m = i ∨ m = j then 0 else 1 else 0) = 0
    split_ifs with x y <;> try rfl
    --> x : p ↑m = ↑(τ a);  y : ¬(m = i ∨ m = j)  ⊢ False
    rw [hm m (fun e => y (.inl e)) (fun e => y (.inr e))] at x
    --> x : ↑(τ m) = ↑(τ a)
    rw [τ.injective (Fin.ext x)] at y
    --> y : ¬(a = i ∨ a = j)
    exact (y ha).elim
  have u1 := u i (.inl rfl); have u2 := u j (.inr rfl)
  --> u1 : usd N p ↑i ↑j ↑(τ i) = 0;  u2 : usd N p ↑i ↑j ↑(τ j) = 0
  rw [← hk] at u1; rw [← hl] at u2
  --> u1 : usd N p ↑i ↑j ↑k = 0;  u2 : usd N p ↑i ↑j ↑l = 0
  have := c2 i; have := c2 j
  --> this✝ : mis N p ↑i ≤ 1;  this : mis N p ↑j ≤ 1
  rw [if_neg (by omega), if_neg (by omega), if_neg (by omega), if_neg (by omega)]
lemma mel_HC (H) (A B p : ℕ → ℕ) (hp : ∀ m < N, ∀ k < N, k / 6 = m / 6 → (p m = k ↔ A m = B k)) :
    mel N p (fun i j k l => H (A i) (B k) (A j) (B l)) (∑ m ∈ range N, mis N p m) =
    ∑ τ : Equiv.Perm (Fin N), sgG τ * HC H (fun m : Fin N => A m) (fun m => B (τ m)) := by
  rw [mel_eq]
  --> ⊢ (OD fun i j => ∑ k, ∑ l, H (A ↑i) (B ↑k) (A ↑j) (B ↑l) * sgv N (fmp p ↑i ↑j ↑k ↑l)) = …
  simp only [HC, OD, mul_sum]
  --> ⊢ ∑ x, ∑ x_1 ∈ univ.erase x, ∑ k, ∑ l, H (A ↑x) (B ↑k) (A ↑x_1) (B ↑l) * sgv N (fmp p ↑x ↑x_1 ↑k ↑l) = ∑ x, ∑ x_1, ∑ i ∈ univ.erase x_1, sgG x * if ∀ (m : Fin N), m ≠ x_1 → m ≠ i → A ↑m = B ↑(x m) then H (A ↑x_1) (B ↑(x x_1)) (A ↑i) (B ↑(x i)) else 0
  symm
  --> ⊢ (∑ x, …) = ∑ x, ∑ x_1 ∈ univ.erase x, ∑ k, ∑ l, H (A ↑x) (B ↑k) (A ↑x_1) (B ↑l) * sgv N (fmp p ↑x ↑x_1 ↑k ↑l)
  rw [sum_comm]; refine sum_congr rfl fun i _ => ?_
  --> i : Fin N;  x✝ : i ∈ univ
  --> ⊢ (∑ x, ∑ i_1 ∈ univ.erase i, sgG x * if ∀ (m : Fin N), m ≠ i → m ≠ i_1 → A ↑m = B ↑(x m) then H (A ↑i) (B ↑(x i)) (A ↑i_1) (B ↑(x i_1)) else 0) = ∑ x ∈ univ.erase i, ∑ k, ∑ l, H (A ↑i) (B ↑k) (A ↑x) (B ↑l) * sgv N (fmp p ↑i ↑x ↑k ↑l)
  rw [sum_comm]; refine sum_congr rfl fun j hj => ?_
  --> j : Fin N;  hj : j ∈ univ.erase i
  --> ⊢ (∑ x, sgG x * if ∀ (m : Fin N), m ≠ i → m ≠ j → A ↑m = B ↑(x m) then H (A ↑i) (B ↑(x i)) (A ↑j) (B ↑(x j)) else 0) = ∑ k, ∑ l, H (A ↑i) (B ↑k) (A ↑j) (B ↑l) * sgv N (fmp p ↑i ↑j ↑k ↑l)
  have ij := (ne_of_mem_erase hj).symm
  --> ij : i ≠ j
  simp only [sgv_eq, mul_sum, fmp_iff p ij]
  --> ⊢ … = ∑ x, ∑ x_1, ∑ i_1, H (A ↑i) (B ↑x) (A ↑j) (B ↑x_1) * if x_1 = i_1 j ∧ x = i_1 i ∧ ∀ (m : Fin N), m ≠ i → m ≠ j → p ↑m = ↑(i_1 m) then sgG i_1 else 0
  symm
  --> ⊢ (∑ x, …) = ∑ x, sgG x * if ∀ (m : Fin N), m ≠ i → m ≠ j → A ↑m = B ↑(x m) then H (A ↑i) (B ↑(x i)) (A ↑j) (B ↑(x j)) else 0
  rw [sum_congr rfl fun k _ => sum_comm, sum_comm]
  --> ⊢ (∑ y, ∑ x, ∑ x_1, H (A ↑i) (B ↑x) (A ↑j) (B ↑x_1) * if x_1 = y j ∧ x = y i ∧ ∀ (m : Fin N), m ≠ i → m ≠ j → p ↑m = ↑(y m) then sgG y else 0) = …
  refine sum_congr rfl fun τ _ => ?_
  --> τ : Equiv.Perm (Fin N);  x✝ : τ ∈ univ
  --> ⊢ (∑ x, ∑ x_1, H (A ↑i) (B ↑x) (A ↑j) (B ↑x_1) * if x_1 = τ j ∧ x = τ i ∧ ∀ (m : Fin N), m ≠ i → m ≠ j → p ↑m = ↑(τ m) then sgG τ else 0) = sgG τ * if ∀ (m : Fin N), m ≠ i → m ≠ j → A ↑m = B ↑(τ m) then H (A ↑i) (B ↑(τ i)) (A ↑j) (B ↑(τ j)) else 0
  rw [Fintype.sum_eq_single (τ i) fun k hk => by simp [hk], Fintype.sum_eq_single (τ j) fun k hk => by simp [hk]]
  --> ⊢ (… * if τ j = τ j ∧ τ i = τ i ∧ ∀ (m : Fin N), m ≠ i → m ≠ j → p ↑m = ↑(τ m) then sgG τ else 0) = sgG τ * if ∀ (m : Fin N), m ≠ i → m ≠ j → A ↑m = B ↑(τ m) then H (A ↑i) (B ↑(τ i)) (A ↑j) (B ↑(τ j)) else 0
  by_cases g : ∀ m, (τ m).val / 6 = m.val / 6
  --> g : ∀ (m : Fin N), ↑(τ m) / 6 = ↑m / 6
  · have : ∀ m : Fin N, p m = τ m ↔ A m = B (τ m) := fun m => hp m m.2 _ (τ m).2 (g m)
    simp only [true_and, this]
    --> ⊢ (… * if … then sgG τ else 0) = sgG τ * if ∀ (m : Fin N), m ≠ i → m ≠ j → A ↑m = B ↑(τ m) then … else 0
    split_ifs <;> ring
  --> g : ¬∀ (m : Fin N), ↑(τ m) / 6 = ↑m / 6
  · rw [sgG, if_neg g]; /-> ⊢ (… * if … then 0 else 0) = 0 * … -/ simp

lemma nice_pd (f : Fin N → NS Space) : Nice fun x : XX N => ∏ i, ev (f i) (x i) := by
  refine Nice.of_pos (continuous_finsetProd _ fun i _ => (evN (f i)).1.comp (continuous_apply i)) fun a ha => ?_
  --> a : ℝ;  ha : 0 ≤ a  ⊢ ∃ C, ∀ (x : XX N), |∏ i, ev (f i) (x i)| * rexp (a * ‖x‖) ≤ C
  choose C hC using fun i => (evN (f i)).2 a
  --> C : Fin N → ℝ;  hC : ∀ (i : Fin N) (x : Space), |ev (f i) x| * rexp (a * ‖x‖) ≤ C i
  refine ⟨∏ i, C i, fun x => ?_⟩
  --> x : XX N  ⊢ |∏ i, ev (f i) (x i)| * rexp (a * ‖x‖) ≤ ∏ i, C i
  have : ‖x‖ ≤ ∑ i, ‖x i‖ := (pi_norm_le_iff_of_nonneg (by positivity)).2 fun i =>
    single_le_sum (f := fun i => ‖x i‖) (fun _ _ => norm_nonneg _) (mem_univ i)
  calc _ ≤ |∏ i, ev (f i) (x i)| * exp (a * ∑ i, ‖x i‖) := by gcongr
    _ = ∏ i, |ev (f i) (x i)| * exp (a * ‖x i‖) := by rw [mul_sum, exp_sum, abs_prod, prod_mul_distrib]
    _ ≤ _ := prod_le_prod (fun _ _ => by positivity) fun i _ => hC i _
def pdN (f : Fin N → NS Space) : NS (XX N) := mkN _ (nice_pd f)
lemma ev_pdN (f : Fin N → NS Space) (x) : ev (pdN f) x = ∏ i, ev (f i) (x i) := rfl
lemma ip_pdN (f g : Fin N → NS Space) : ip (pdN f) (pdN g) = ∏ i, ip (f i) (g i) := by
  simp only [ip_def, ev_pdN, ← prod_mul_distrib]
  --> ⊢ ∫ (x : XX N), ∏ x_1, ev (f x_1) (x x_1) * ev (g x_1) (x x_1) = ∏ i, ∫ (x : Space), ev (f i) x * ev (g i) x
  exact integral_fintype_prod_volume_eq_prod fun i y => ev (f i) y * ev (g i) y
lemma prod_out (f : Fin N → ℝ) (i : Fin N) : ∏ m, f m = f i * ∏ m, if m = i then 1 else f m := by
  rw [← mul_prod_erase univ f (mem_univ i), ← prod_erase univ (f := fun m => if m = i then 1 else f m) (a := i) (if_pos rfl)]
  exact congrArg _ (prod_congr rfl fun m hm => (if_neg (ne_of_mem_erase hm)).symm)
lemma fd_pd (u : Fin N → SS Space) (x v : XX N) : fderiv ℝ (fun x : XX N => ∏ i, ev (toN (u i)) (x i)) x v =
    ∑ i, ev (pdN fun m => if m = i then dN (v i) (u i) else toN (u m)) x := by
  have h : ∀ i ∈ (univ : Finset (Fin N)), HasFDerivAt (fun x : XX N => ev (toN (u i)) (x i))
      ((fderiv ℝ (ev (toN (u i))) (x i)).comp (ContinuousLinearMap.proj i)) x := fun i _ =>
    ((toN_sm (u i)).diff (x i)).hasFDerivAt.comp x (hasFDerivAt_apply (𝕜 := ℝ) i x)
  rw [(HasFDerivAt.finsetProd h).fderiv, ContinuousLinearMap.sum_apply]
  --> ⊢ ∑ i, ((∏ j ∈ univ.erase i, ev (toN (u j)) (x j)) • fderiv ℝ (ev (toN (u i))) (x i) ∘SL ContinuousLinearMap.proj i) v = …
  refine sum_congr rfl fun i _ => ?_
  --> i : Fin N;  x✝ : i ∈ univ
  --> ⊢ ((∏ j ∈ univ.erase i, ev (toN (u j)) (x j)) • fderiv ℝ (ev (toN (u i))) (x i) ∘SL ContinuousLinearMap.proj i) v = ev (pdN fun m => if m = i then (dN (v i)) (u i) else toN (u m)) x
  rw [ev_pdN, ← prod_erase_mul univ _ (mem_univ i), if_pos rfl, ev_dN]
  --> ⊢ … = (∏ x_1 ∈ univ.erase i, ev (if x_1 = i then (dN (v i)) (u i) else toN (u x_1)) (x x_1)) * (fderiv ℝ (ev (toN (u i))) (x i)) (v i)
  have e : ∏ m ∈ univ.erase i, ev (if m = i then dN (v i) (u i) else toN (u m)) (x m) = ∏ m ∈ univ.erase i, ev (toN (u m)) (x m) :=
    prod_congr rfl fun m hm => by rw [if_neg (ne_of_mem_erase hm)]
  rw [e]; /-> ⊢ … = (∏ m ∈ univ.erase i, ev (toN (u m)) (x m)) * … -/ rfl
lemma sm_pd (u : Fin N → SS Space) : Sm fun x : XX N => ∏ i, ev (toN (u i)) (x i) := by
  refine ⟨contDiff_prod fun i _ => (toN_sm (u i)).1.comp (contDiff_apply ℝ Space i), nice_pd _, fun v => ?_⟩
  --> v : XX N  ⊢ Nice fun x => (fderiv ℝ (fun x => ∏ i, ev (toN (u i)) (x i)) x) v
  simp only [fd_pd]; /-> ⊢ Nice fun x => ∑ i, ev (pdN fun m => if m = i then (dN (v i)) (u i) else toN (u m)) x -/ fun_prop
def pdS (u : Fin N → SS Space) : SS (XX N) := ⟨_, sm_pd u⟩
lemma toN_pdS (u : Fin N → SS Space) : toN (pdS u) = pdN fun i => toN (u i) := rfl
lemma dN_pdS (u : Fin N → SS Space) (i : Fin N) (v : Space) :
    dN (Pi.single i v) (pdS u) = pdN fun m => if m = i then dN v (u i) else toN (u m) := by
  refine ev_ext fun x => ?_
  --> x : Fin N → Space
  --> ⊢ ev ((dN (Pi.single i v)) (pdS u)) x = ev (pdN fun m => if m = i then (dN v) (u i) else toN (u m)) x
  rw [ev_dN]
  --> ⊢ (fderiv ℝ (ev (toN (pdS u))) x) (Pi.single i v) = …
  refine (fd_pd u x _).trans ?_
  --> ⊢ ∑ i_1, ev (pdN fun m => if m = i_1 then (dN (Pi.single i v i_1)) (u i_1) else toN (u m)) x = …
  rw [Fintype.sum_eq_single i, Pi.single_eq_same]
  --> ⊢ ∀ (x_1 : Fin N), x_1 ≠ i → ev (pdN fun m => if m = x_1 then (dN (Pi.single i v x_1)) (u x_1) else toN (u m)) x = 0
  intro j hj
  --> j : Fin N;  hj : j ≠ i
  --> ⊢ ev (pdN fun m => if m = j then (dN (Pi.single i v j)) (u j) else toN (u m)) x = 0
  rw [ev_pdN]
  --> ⊢ ∏ i_1, ev (if i_1 = j then (dN (Pi.single i v j)) (u j) else toN (u i_1)) (x i_1) = 0
  exact prod_eq_zero (mem_univ j) (by rw [if_pos rfl, ev_dN, Pi.single_eq_of_ne hj, map_zero])
lemma sw_pdN (f : Fin N → NS Space) (i j) : sw i j (pdN f) = pdN fun m => f (Equiv.swap i j m) := by
  refine ev_ext fun x => ?_
  --> x : XX N  ⊢ ev ((sw i j) (pdN f)) x = ev (pdN fun m => f ((Equiv.swap i j) m)) x
  rw [ev_sw, ev_pdN, ev_pdN]
  --> ⊢ ∏ i_1, ev (f i_1) ((x ∘ ⇑(Equiv.swap i j)) i_1) = ∏ i_1, ev (f ((Equiv.swap i j) i_1)) (x i_1)
  exact Fintype.prod_equiv (Equiv.swap i j) _ _ fun m => by simp
lemma int_one (h : Fin N → Space → ℝ) (v : Space → ℝ) (i : Fin N) :
    ∫ x : XX N, (∏ m, h m (x m)) * v (x i) = (∫ y, h i y * v y) * ∏ m, if m = i then 1 else ∫ y, h m y := by
  have := integral_fintype_prod_volume_eq_prod fun m (y : Space) => h m y * if m = i then v y else 1
  --> this : (∫ (x : Fin N → Space), ∏ i_1, h i_1 (x i_1) * if i_1 = i then v (x i_1) else 1) = ∏ i_1, ∫ (x : Space), h i_1 x * if i_1 = i then v x else 1
  simp only [prod_mul_distrib, prod_ite_eq', mem_univ, if_true] at this
  --> this : ∫ (x : Fin N → Space), (∏ x_1, h x_1 (x x_1)) * v (x i) = …
  rw [this, prod_out _ i]
  --> ⊢ ((∫ (x : Space), h i x * if i = i then v x else 1) * ∏ m, if m = i then 1 else ∫ (x : Space), h m x * if m = i then v x else 1) = …
  simp only [if_true]
  --> ⊢ ((∫ (x : Space), h i x * v x) * …) = (∫ (x : Space), h i x * v x) * …
  exact congrArg _ (prod_congr rfl fun m _ => by split_ifs <;> simp)
lemma int_two (h : Fin (N + 1) → Space → ℝ) (k : Space × Space → ℝ) {i j : Fin (N + 1)} (ij : j ≠ i) {r : ℝ}
    (I : Integrable fun x : XX (N + 1) => (∏ m, h m (x m)) * k (x i, x j)) (hr : HasI (fun z => h i z.1 * h j z.2 * k z) r) :
    ∫ x : XX (N + 1), (∏ m, h m (x m)) * k (x i, x j) = r * ∏ m, if m = j then 1 else if m = i then 1 else ∫ y, h m y := by
  obtain ⟨j, rfl⟩ := Fin.exists_succAbove_eq ij
  --> j : Fin N;  ij : i.succAbove j ≠ i
  --> I : Integrable (fun x => (∏ m, h m (x m)) * k (x i, x (i.succAbove j))) volume
  --> hr : HasI (fun z => h i z.1 * h (i.succAbove j) z.2 * k z) r
  --> ⊢ ∫ (x : XX (N + 1)), (∏ m, h m (x m)) * k (x i, x (i.succAbove j)) = r * ∏ m, if m = i.succAbove j then 1 else …
  have mp := volume_preserving_piFinSuccAbove (fun _ : Fin (N + 1) => Space) i
  --> mp : MeasurePreserving (⇑(MeasurableEquiv.piFinSuccAbove (fun x => Space) i)) volume volume
  let F : Space × XX N → ℝ := fun z => h i z.1 * ((∏ m, h (i.succAbove m) (z.2 m)) * k (z.1, z.2 j))
  have e : (fun x : XX (N + 1) => (∏ m, h m (x m)) * k (x i, x (i.succAbove j))) =
      fun x => F (MeasurableEquiv.piFinSuccAbove (fun _ : Fin (N + 1) => Space) i x) := by
    funext x; rw [Fin.prod_univ_succAbove _ i, mul_assoc]; /-> x : XX (N + 1)  ⊢ h i (x i) * ((∏ i_1, h (i.succAbove i_1) (x (i.succAbove i_1))) * k (x i, x (i.succAbove j))) = … -/ rfl
  --> e : (fun x => (∏ m, h m (x m)) * k (x i, x (i.succAbove j))) = fun x => F ((MeasurableEquiv.piFinSuccAbove (fun x => Space) i) x)
  rw [e] at I ⊢
  --> I : Integrable (fun x => F ((MeasurableEquiv.piFinSuccAbove (fun x => Space) i) x)) volume
  --> ⊢ ∫ (x : Fin (N + 1) → Space), F ((MeasurableEquiv.piFinSuccAbove (fun x => Space) i) x) = …
  have I2 : Integrable F := (mp.integrable_comp_emb (MeasurableEquiv.measurableEmbedding _)).1 I
  rw [mp.integral_comp', ← hr.2, Measure.volume_eq_prod, integral_prod _ I2, Measure.volume_eq_prod, integral_prod _ hr.1,
    ← integral_mul_const, Fin.prod_univ_succAbove _ i]
  --> ⊢ ∫ (x : Space) (y : XX N), F (x, y) = ∫ (a : Space), (∫ (y : Space), h i (a, y).1 * h (i.succAbove j) (a, y).2 * k (a, y)) * ((if i = i.succAbove j then 1 else if i = i then 1 else ∫ (y : Space), h i y) * ∏ i_1, if i.succAbove i_1 = i.succAbove j then 1 else if i.succAbove i_1 = i then 1 else ∫ (y : Space), h (i.succAbove i_1) y)
  refine integral_congr_ae (.of_forall fun y => ?_)
  --> y : Space  ⊢ (fun x => ∫ (y : XX N), F (x, y)) y = (fun a => …) y
  simp only [F, mul_assoc, integral_const_mul]
  --> ⊢ h i y * ∫ (a : XX N), (∏ x, h (i.succAbove x) (a x)) * k (y, a j) = h i y * ((∫ (a : Space), h (i.succAbove j) a * k (y, a)) * ((if i = i.succAbove j then 1 else if True then 1 else ∫ (y : Space), h i y) * …))
  rw [int_one (fun m => h (i.succAbove m)) (fun z => k (y, z)) j]
  --> ⊢ h i y * ((∫ (y_1 : Space), h (i.succAbove j) y_1 * k (y, y_1)) * ∏ m, if m = j then 1 else ∫ (y : Space), h (i.succAbove m) y) = …
  simp

def slater (u : Fin N → SS Space) : SS (XX N) := ∑ σ : Equiv.Perm (Fin N), sgG σ • pdS fun m => u (σ m)
lemma sw_slater (u : Fin N → SS Space) {i j : Fin N} (ij : i ≠ j) (h : i.val / 6 = j.val / 6) :
    sw i j (toN (slater u)) = -toN (slater u) := by
  have g : ∀ m, (Equiv.swap i j m).val / 6 = m.val / 6 := fun m => by
    --> m : Fin N  ⊢ ↑((Equiv.swap i j) m) / 6 = ↑m / 6
    rw [Equiv.swap_apply_def]; /-> ⊢ ↑(if m = i then j else if m = j then i else m) / 6 = ↑m / 6 -/ split_ifs with a b <;> simp [*]
  have s : sgG (Equiv.swap i j) = -1 := by rw [sgG, if_pos g, Equiv.Perm.sign_swap ij]; /-> ⊢ ↑↑(-1) = -1 -/ simp
  simp only [slater, map_sum, map_smul, toN_pdS, sw_pdN]
  --> ⊢ (∑ x, sgG x • pdN fun m => toN (u (x ((Equiv.swap i j) m)))) = -∑ x, sgG x • pdN fun i => toN (u (x i))
  refine ev_ext fun x => ?_
  --> x : XX N  ⊢ ev … x = ev (-…) x
  simp only [ev_neg, ev_sum, ev_smul]
  --> ⊢ ∑ i_1, sgG i_1 * ev (pdN fun m => toN (u (i_1 ((Equiv.swap i j) m)))) x = -∑ i, sgG i * ev (pdN fun i_1 => toN (u (i i_1))) x
  rw [← sum_neg_distrib]
  --> ⊢ … = ∑ x_1, -(sgG x_1 * ev (pdN fun i => toN (u (x_1 i))) x)
  refine Fintype.sum_equiv (Equiv.mulRight (Equiv.swap i j)) _ _ fun τ => ?_
  --> τ : Equiv.Perm (Fin N)
  --> ⊢ sgG τ * ev (pdN fun m => toN (u (τ ((Equiv.swap i j) m)))) x = -(sgG ((Equiv.mulRight (Equiv.swap i j)) τ) * ev (pdN fun i_1 => toN (u (((Equiv.mulRight (Equiv.swap i j)) τ) i_1))) x)
  simp [sgG_mul g, s]
lemma ci_state (b : SS (XX N) → SS (XX N) → ℝ) (sy : ∀ u v, b u v = b v u)
    (lin : ∀ {ι : Type} (I : Finset ι) (c : ι → ℝ) (u : ι → SS (XX N)) v, b (∑ i ∈ I, c i • u i) v = ∑ i ∈ I, c i * b (u i) v)
    (M nD : ℕ) (φ : ℕ → SS Space) (H) (D : ℕ → ℕ → ℕ) (ps : ℕ → ℕ → ℕ → ℕ) (c : ℕ → ℝ)
    (hb : ∀ A B : Fin N → ℕ, (∀ m, A m < M) → (∀ m, B m < M) → b (pdS fun m => φ (A m)) (pdS fun m => φ (B m)) = HC H A B)
    (hD : ∀ d, d < nD → ∀ m, m < N → D d m < M)
    (hp : ∀ d, d < nD → ∀ k, k < N → ∀ p, p < M → (ps d (k / 6) p = k ∧ p = D d k) ∨ (ps d (k / 6) p ≠ k ∧ p ≠ D d k))
    (neg : ∑ d ∈ range nD, c d * ∑ e ∈ range nD, c e * mel N (fun m => ps e (m / 6) (D d m))
      (fun i j k l => H (D d i) (D e k) (D d j) (D e l)) (∑ m ∈ range N, mis N (fun m => ps e (m / 6) (D d m)) m) < 0) :
    ∃ ψ : SS (XX N), (∀ i j : Fin N, i ≠ j → i.val / 6 = j.val / 6 → sw i j (toN ψ) = -toN ψ) ∧ b ψ ψ < 0 := by
  have lin' : ∀ {ι : Type} (I : Finset ι) (c : ι → ℝ) (u : ι → SS (XX N)) v, b v (∑ i ∈ I, c i • u i) = ∑ i ∈ I, c i * b v (u i) :=
    fun I c u v => by rw [sy, lin]; /-> neg : ∑ d ∈ range nD, c✝ d * ∑ e ∈ range nD, c✝ e * … < 0;  ι✝ : Type;  I : Finset ι✝;  c : ι✝ → ℝ;  u : ι✝ → ↥(SS (XX N));  v : ↥(SS (XX N))  ⊢ ∑ i ∈ I, c i * b (u i) v = ∑ i ∈ I, c i * b v (u i) -/ exact sum_congr rfl fun i _ => by rw [sy]
  refine ⟨∑ d ∈ range nD, c d • slater fun m : Fin N => φ (D d m), fun i j ij h => ?_, ?_⟩
  --> i j : Fin N;  ij : i ≠ j;  h : ↑i / 6 = ↑j / 6
  --> ⊢ (sw i j) (toN (∑ d ∈ range nD, c d • slater fun m => φ (D d ↑m))) = -toN (∑ d ∈ range nD, c d • slater fun m => φ (D d ↑m))
  · simp only [map_sum, map_smul, sw_slater _ ij h]
    --> ⊢ ∑ x ∈ range nD, c x • -toN (slater fun m => φ (D x ↑m)) = -∑ x ∈ range nD, c x • toN (slater fun m => φ (D x ↑m))
    exact ev_ext fun x => by simp
  --> ⊢ b (∑ d ∈ range nD, c d • slater fun m => φ (D d ↑m)) (∑ d ∈ range nD, c d • slater fun m => φ (D d ↑m)) < 0
  · refine lt_of_eq_of_lt ?_ (mul_neg_of_pos_of_neg (sgG_pos (N := N)) neg)
    --> ⊢ … = (∑ σ, sgG σ ^ 2) * ∑ d ∈ range nD, c d * ∑ e ∈ range nD, c e * mel N (fun m => ps e (m / 6) (D d m)) (fun i j k l => H (D d i) (D e k) (D d j) (D e l)) (∑ m ∈ range N, mis N (fun m => ps e (m / 6) (D d m)) m)
    rw [lin, mul_sum]; refine sum_congr rfl fun d hd => ?_
    --> d : ℕ;  hd : d ∈ range nD  ⊢ c d * b (slater fun m => φ (D d ↑m)) … = (∑ σ, sgG σ ^ 2) * (c d * …)
    rw [mul_left_comm]; congr 1
    --> ⊢ … = (∑ σ, sgG σ ^ 2) * …
    rw [lin', mul_sum]; refine sum_congr rfl fun e he => ?_
    --> e : ℕ;  he : e ∈ range nD
    --> ⊢ c e * b (slater fun m => φ (D d ↑m)) (slater fun m => φ (D e ↑m)) = (∑ σ, sgG σ ^ 2) * (c e * …)
    rw [mul_left_comm]; congr 1
    --> ⊢ … = (∑ σ, sgG σ ^ 2) * …
    rw [mem_range] at hd he
    --> hd : d < nD;  he : e < nD
    rw [mel_HC H (D d) (D e), ← HC_anti H (fun m : Fin N => D d m) (fun m : Fin N => D e m), slater, lin]
    --> ⊢ ∑ i, sgG i * b (pdS fun m => φ (D d ↑(i m))) (slater fun m => φ (D e ↑m)) = ∑ σ, sgG σ * ∑ τ, sgG τ * HC H (fun m => D d ↑(σ m)) fun m => D e ↑(τ m)
    · refine sum_congr rfl fun σ _ => congrArg _ ?_
      --> σ : Equiv.Perm (Fin N);  x✝ : σ ∈ univ
      --> ⊢ b (pdS fun m => φ (D d ↑(σ m))) (slater fun m => φ (D e ↑m)) = …
      rw [slater, lin']
      --> ⊢ ∑ i, sgG i * b (pdS fun m => φ (D d ↑(σ m))) (pdS fun m => φ (D e ↑(i m))) = …
      exact sum_congr rfl fun τ _ => congrArg _ (hb _ _ (fun m => hD d hd _ (σ m).2) fun m => hD e he _ (τ m).2)
    --> ⊢ ∀ m < N, ∀ k < N, k / 6 = m / 6 → (ps e (m / 6) (D d m) = k ↔ D d m = D e k)
    · intro m hm k hk s
      --> m : ℕ;  hm : m < N;  k : ℕ;  hk : k < N;  s : k / 6 = m / 6
      --> ⊢ ps e (m / 6) (D d m) = k ↔ D d m = D e k
      have := hp e he k hk _ (hD d hd m hm)
      --> this : ps e (k / 6) (D d m) = k ∧ D d m = D e k ∨ ps e (k / 6) (D d m) ≠ k ∧ D d m ≠ D e k
      rw [s] at this
      --> this : ps e (m / 6) (D d m) = k ∧ D d m = D e k ∨ ps e (m / 6) (D d m) ≠ k ∧ D d m ≠ D e k
      tauto
end

noncomputable section
open MeasureTheory Real Finset

def HB (t U : ℝ) (ψ χ : SS (XX 11)) : ℝ :=
  (∑ i : Fin 11, ∑ k, ip (dN (Pi.single i (ee k)) ψ) (dN (Pi.single i (ee k)) χ)) / 2
  + (OD (fun i j : Fin 11 => ∫ x, ev (toN ψ) x * ev (toN χ) x / ‖x i - x j‖) / 2
  - ∑ i : Fin 11, ∑ A ∈ range 5, ZN A * ∫ x, ev (toN ψ) x * ev (toN χ) x / ‖x i - RN t A‖) + (vnn t - U) * ip (toN ψ) (toN χ)
lemma HB_self (t U : ℝ) (ψ : SS (XX 11)) : HB t U ψ ψ = En t ψ - U * ip (toN ψ) (toN ψ) := by
  have a : ∀ i j : Fin 11, j ≠ i → Av (ev (toN ψ)) (fun x => 1 / ‖x i - x j‖) (∫ x, ev (toN ψ) x * ev (toN ψ) x / ‖x i - x j‖) :=
    fun i j h => Av.mk' (int_pair ψ (toN ψ) h) rfl fun x => by ring
  have b : ∀ (i : Fin 11) A, Av (ev (toN ψ)) (fun x => ZN A / ‖x i - RN t A‖) (ZN A * ∫ x, ev (toN ψ) x * ev (toN ψ) x / ‖x i - RN t A‖) :=
    fun i A => Av.mk' ((int_nuc ψ (toN ψ) i (RN t A)).const_mul (ZN A)) (integral_const_mul _ _) fun x => by ring
  have h := (((Av.od a).sub (Av.sum univ fun i _ => Av.sum (range 5) fun A _ => b i A)).add (Av.cst (toN ψ) (vnn t))).2
  --> h : ∫ (x : XX 11), ev (toN ψ) x ^ 2 * (fun x => (OD fun i j => 1 / ‖x i - x j‖) / 2 - ∑ i, ∑ i_1 ∈ range 5, ZN i_1 / ‖x i - RN t i_1‖ + vnn t) x = ((OD fun i j => ∫ (x : XX 11), ev (toN ψ) x * ev (toN ψ) x / ‖x i - x j‖) / 2 - ∑ i, ∑ i_1 ∈ range 5, ZN i_1 * ∫ (x : XX 11), ev (toN ψ) x * ev (toN ψ) x / ‖x i - RN t i_1‖) + vnn t * (ip (toN ψ)) (toN ψ)
  simp only [HB, En, VV, pot, kinI]
  rw [h]; ring
lemma HB_comm (t U : ℝ) (ψ χ : SS (XX 11)) : HB t U ψ χ = HB t U χ ψ := by
  simp only [HB, ip_comm (toN ψ), fun v => ip_comm (dN v ψ) (dN v χ), fun x => mul_comm (ev (toN ψ) x) (ev (toN χ) x)]
lemma HB_sum (t U : ℝ) {ι : Type} (I : Finset ι) (c : ι → ℝ) (u : ι → SS (XX 11)) (v) :
    HB t U (∑ i ∈ I, c i • u i) v = ∑ i ∈ I, c i * HB t U (u i) v := by
  let P : (SS (XX 11) → ℝ) → Prop := fun f => f (∑ i ∈ I, c i • u i) = ∑ i ∈ I, c i * f (u i)
  have add : ∀ f g, P f → P g → P fun ψ => f ψ + g ψ := fun f g a b => by
    --> f g : ↥(SS (XX 11)) → ℝ;  a : P f;  b : P g  ⊢ P fun ψ => f ψ + g ψ
    simp only [P] at *; /-> a : f (∑ i ∈ I, c i • u i) = ∑ i ∈ I, c i * f (u i);  b : g (∑ i ∈ I, c i • u i) = ∑ i ∈ I, c i * g (u i)  ⊢ f (∑ i ∈ I, c i • u i) + g (∑ i ∈ I, c i • u i) = ∑ x ∈ I, c x * (f (u x) + g (u x)) -/ simp only [a, b, mul_add, sum_add_distrib]
  have sub : ∀ f g, P f → P g → P fun ψ => f ψ - g ψ := fun f g a b => by
    --> f g : ↥(SS (XX 11)) → ℝ;  a : P f;  b : P g  ⊢ P fun ψ => f ψ - g ψ
    simp only [P] at *; /-> a : f (∑ i ∈ I, c i • u i) = ∑ i ∈ I, c i * f (u i);  b : g (∑ i ∈ I, c i • u i) = ∑ i ∈ I, c i * g (u i);  add : ∀ (f g : ↥(SS (XX 11)) → ℝ), f (∑ i ∈ I, c i • u i) = ∑ i ∈ I, c i * f (u i) → g (∑ i ∈ I, c i • u i) = ∑ i ∈ I, c i * g (u i) → f (∑ i ∈ I, c i • u i) + g (∑ i ∈ I, c i • u i) = ∑ x ∈ I, c x * (f (u x) + g (u x))  ⊢ f (∑ i ∈ I, c i • u i) - g (∑ i ∈ I, c i • u i) = ∑ x ∈ I, c x * (f (u x) - g (u x)) -/ simp only [a, b, mul_sub, sum_sub_distrib]
  have mul : ∀ r f, P f → P fun ψ => r * f ψ := fun r f a => by
    --> r : ℝ;  f : ↥(SS (XX 11)) → ℝ;  a : P f  ⊢ P fun ψ => r * f ψ
    simp only [P] at *; rw [a, mul_sum]; exact sum_congr rfl fun _ _ => by ring
  have div : ∀ f, P f → P fun ψ => f ψ / 2 := fun f a => by
    --> f : ↥(SS (XX 11)) → ℝ;  a : P f  ⊢ P fun ψ => f ψ / 2
    simp only [P] at *; rw [a, sum_div]; exact sum_congr rfl fun _ _ => by ring
  have sm : ∀ {κ : Type} (s : Finset κ) (f : κ → SS (XX 11) → ℝ), (∀ k ∈ s, P (f k)) → P fun ψ => ∑ k ∈ s, f k ψ := fun s f a => by
    --> s : Finset κ✝;  f : κ✝ → ↥(SS (XX 11)) → ℝ;  a : ∀ k ∈ s, P (f k)  ⊢ P fun ψ => ∑ k ∈ s, f k ψ
    simp only [P] at *; rw [sum_congr rfl a, sum_comm]; simp only [mul_sum]
  have ii : ∀ (L : SS (XX 11) →ₗ[ℝ] NS (XX 11)) w, P fun ψ => ip (L ψ) w := fun L w => by
    --> L : ↥(SS (XX 11)) →ₗ[ℝ] ↥(NS (XX 11));  w : ↥(NS (XX 11))  ⊢ P fun ψ => (ip (L ψ)) w
    simp only [P, map_sum, map_smul, LinearMap.sum_apply, LinearMap.smul_apply, smul_eq_mul]
  have it : ∀ d : XX 11 → ℝ, (∀ ψ : SS (XX 11), Integrable fun x => ev (toN ψ) x * ev (toN v) x / d x) →
      P fun ψ => ∫ x, ev (toN ψ) x * ev (toN v) x / d x := fun d h => by
    --> d : XX 11 → ℝ
    --> h : ∀ (ψ : ↥(SS (XX 11))), Integrable (fun x => ev (toN ψ) x * ev (toN v) x / d x) volume
    --> ⊢ P fun ψ => ∫ (x : XX 11), ev (toN ψ) x * ev (toN v) x / d x
    simp only [P, ← integral_const_mul]
    --> ⊢ ∫ (x : XX 11), ev (toN (∑ i ∈ I, c i • u i)) x * ev (toN v) x / d x = ∑ x ∈ I, ∫ (a : XX 11), c x * (ev (toN (u x)) a * ev (toN v) a / d a)
    rw [← integral_finsetSum _ fun i _ => (h (u i)).const_mul (c i)]
    --> ⊢ … = ∫ (a : XX 11), ∑ i ∈ I, c i * (ev (toN (u i)) a * ev (toN v) a / d a) ∂volume
    refine integral_congr_ae (.of_forall fun x => ?_)
    --> x : XX 11  ⊢ (fun x => …) x = (fun a => …) x
    simp only [map_sum, map_smul, ev_sum, ev_smul, sum_mul, sum_div]
    --> ⊢ ∑ i ∈ I, c i * ev (toN (u i)) x * ev (toN v) x / d x = ∑ i ∈ I, c i * (ev (toN (u i)) x * ev (toN v) x / d x)
    exact sum_congr rfl fun _ _ => by ring
  have fin : ∀ f, P f → f (∑ i ∈ I, c i • u i) = ∑ i ∈ I, c i * f (u i) := fun f h => h
  clear_value P
  have h0 := fun (i : Fin 11) => sm univ (fun (k : Fin 3) ψ => ip (dN (Pi.single i (ee k) : XX 11) ψ) (dN (Pi.single i (ee k) : XX 11) v))
    fun k _ => ii (dN (Pi.single i (ee k) : XX 11)) (dN (Pi.single i (ee k) : XX 11) v)
  --> h0 : ∀ (i : Fin 11), P fun ψ => ∑ k, (ip ((dN (Pi.single i (ee k))) ψ)) ((dN (Pi.single i (ee k))) v)
  have h0' := sm univ (fun (i : Fin 11) ψ => ∑ k : Fin 3, ip (dN (Pi.single i (ee k) : XX 11) ψ) (dN (Pi.single i (ee k) : XX 11) v)) fun i _ => h0 i
  --> h0' : P fun ψ => ∑ k, ∑ k_1, (ip ((dN (Pi.single k (ee k_1))) ψ)) ((dN (Pi.single k (ee k_1))) v)
  have h1 := div _ h0'
  --> h1 : P fun ψ => (∑ k, ∑ k_1, (ip ((dN (Pi.single k (ee k_1))) ψ)) ((dN (Pi.single k (ee k_1))) v)) / 2
  have h2 := div _ (sm univ _ fun (i : Fin 11) _ => sm (univ.erase i) _ fun j hj =>
    it (fun x => ‖x i - x j‖) fun ψ => int_pair ψ _ (ne_of_mem_erase hj))
  --> h2 : P fun ψ => (∑ k, ∑ k_1 ∈ univ.erase k, ∫ (x : XX 11), ev (toN ψ) x * ev (toN v) x / ‖x k - x k_1‖) / 2
  have h3 := sm univ _ fun (i : Fin 11) _ => sm (range 5) _ fun A _ => mul (ZN A) _ (it (fun x => ‖x i - RN t A‖) fun ψ => int_nuc ψ _ i _)
  --> h3 : P fun ψ => ∑ k, ∑ k_1 ∈ range 5, ZN k_1 * ∫ (x : XX 11), ev (toN ψ) x * ev (toN v) x / ‖x k - RN t k_1‖
  have h := add _ _ (add _ _ h1 (sub _ _ h2 h3)) (mul (vnn t - U) _ (ii toN (toN v)))
  --> h : P fun ψ => (∑ k, ∑ k_1, (ip ((dN (Pi.single k (ee k_1))) ψ)) ((dN (Pi.single k (ee k_1))) v)) / 2 + ((∑ k, ∑ k_1 ∈ univ.erase k, ∫ (x : XX 11), ev (toN ψ) x * ev (toN v) x / ‖x k - x k_1‖) / 2 - ∑ k, ∑ k_1 ∈ range 5, ZN k_1 * ∫ (x : XX 11), ev (toN ψ) x * ev (toN v) x / ‖x k - RN t k_1‖) + (vnn t - U) * (ip (toN ψ)) (toN v)
  have h' := fin _ h
  simp only [HB, OD]
  exact h'
def H2f (V : ℕ → ℕ → ℕ → ℕ → ℝ) (h : ℕ → ℕ → ℝ) (e : ℝ) (p q r s : ℕ) : ℝ :=
  V p q r s / 2 + (if r = s then h p q / 10 + (if p = q then e / 110 else 0) else 0)
lemma HB_pd (t U : ℝ) (M : ℕ) (φ : ℕ → SS Space) (on : ONb M fun p => toN (φ p)) (V : ℕ → ℕ → ℕ → ℕ → ℝ) (h : ℕ → ℕ → ℝ)
    (hV : ∀ p < M, ∀ q < M, ∀ r < M, ∀ s < M, BI (fun z => 1 / ‖z.1 - z.2‖) (mulN (toN (φ p)) (toN (φ q))) (mulN (toN (φ r)) (toN (φ s))) (V p q r s))
    (hh : ∀ p q, h p q = kin (φ p) (φ q) / 2 - ∑ A ∈ range 5, ZN A * ∫ y, ev (toN (φ p)) y * ev (toN (φ q)) y / ‖y - RN t A‖)
    (A B : Fin 11 → ℕ) (hA : ∀ m, A m < M) (hB : ∀ m, B m < M) :
    HB t U (pdS fun m => φ (A m)) (pdS fun m => φ (B m)) = HC (H2f V h (vnn t - U)) A B := by
  obtain ⟨δ, hδ⟩ : ∃ δ : Fin 11 → ℝ, ∀ m, δ m = if A m = B m then 1 else 0 := ⟨_, fun _ => rfl⟩
  have dl : ∀ m, ip (toN (φ (A m))) (toN (φ (B m))) = δ m := fun m => (on _ (hA m) _ (hB m)).trans (hδ m).symm
  obtain ⟨o, ho⟩ : ∃ o : Fin 11 → ℝ, ∀ i, o i = ∏ m, if m = i then 1 else δ m := ⟨_, fun _ => rfl⟩
  obtain ⟨w, hw⟩ : ∃ w : Fin 11 → Fin 11 → ℝ, ∀ i j, w i j = ∏ m, if m = j then 1 else if m = i then 1 else δ m := ⟨_, fun _ _ => rfl⟩
  have e0 : ip (toN (pdS fun m => φ (A m))) (toN (pdS fun m => φ (B m))) = ∏ m, δ m := by
    simp only [toN_pdS, ip_pdN, dl]
  have e1 : ∀ i : Fin 11, ∑ k, ip (dN (Pi.single i (ee k)) (pdS fun m => φ (A m))) (dN (Pi.single i (ee k)) (pdS fun m => φ (B m)))
      = kin (φ (A i)) (φ (B i)) * o i := fun i => by
    --> i : Fin 11
    --> ⊢ ∑ k, (ip ((dN (Pi.single i (ee k))) (pdS fun m => φ (A m)))) ((dN (Pi.single i (ee k))) (pdS fun m => φ (B m))) = (kin (φ (A i))) (φ (B i)) * o i
    rw [kin_def, sum_mul]; refine sum_congr rfl fun k _ => ?_
    --> k : Fin 3;  x✝ : k ∈ univ  ⊢ … = (ip ((dN (ee k)) (φ (A i)))) ((dN (ee k)) (φ (B i))) * o i
    rw [dN_pdS, dN_pdS, ip_pdN, prod_out _ i, if_pos rfl, if_pos rfl, ho]
    --> ⊢ (… * ∏ m, if m = i then 1 else (ip (if m = i then (dN (ee k)) (φ (A i)) else toN (φ (A m)))) (if m = i then (dN (ee k)) (φ (B i)) else toN (φ (B m)))) = (ip ((dN (ee k)) (φ (A i)))) ((dN (ee k)) (φ (B i))) * ∏ m, if m = i then 1 else δ m
    exact congrArg _ (prod_congr rfl fun m _ => by split_ifs; /-> m : Fin 11;  x✝ : m ∈ univ;  h✝ : m = i  ⊢ 1 = 1 -/ exacts [rfl, dl m])
  have pp : ∀ x (d : ℝ), ev (toN (pdS fun m => φ (A m))) x * ev (toN (pdS fun m => φ (B m))) x / d =
      (∏ m, ev (toN (φ (A m))) (x m) * ev (toN (φ (B m))) (x m)) * (1 / d) := fun x d => by
    --> x : XX 11;  d : ℝ
    --> ⊢ ev (toN (pdS fun m => φ (A m))) x * ev (toN (pdS fun m => φ (B m))) x / d = (∏ m, ev (toN (φ (A m))) (x m) * ev (toN (φ (B m))) (x m)) * (1 / d)
    rw [toN_pdS, toN_pdS, ev_pdN, ev_pdN, prod_mul_distrib, mul_one_div]
  have e2 : ∀ (i : Fin 11) c, ∫ x, ev (toN (pdS fun m => φ (A m))) x * ev (toN (pdS fun m => φ (B m))) x / ‖x i - c‖ =
      (∫ y, ev (toN (φ (A i))) y * ev (toN (φ (B i))) y / ‖y - c‖) * o i := fun i c => by
    --> i : Fin 11;  c : Space
    --> ⊢ ∫ (x : XX 11), ev (toN (pdS fun m => φ (A m))) x * ev (toN (pdS fun m => φ (B m))) x / ‖x i - c‖ = (∫ (y : Space), ev (toN (φ (A i))) y * ev (toN (φ (B i))) y / ‖y - c‖) * o i
    simp only [pp]
    --> ⊢ ∫ (x : XX 11), (∏ m, ev (toN (φ (A m))) (x m) * ev (toN (φ (B m))) (x m)) * (1 / ‖x i - c‖) = …
    rw [int_one (fun m y => ev (toN (φ (A m))) y * ev (toN (φ (B m))) y) (fun y => 1 / ‖y - c‖) i]
    --> ⊢ ((∫ (y : Space), … * (1 / ‖y - c‖)) * ∏ m, if m = i then 1 else ∫ (y : Space), ev (toN (φ (A m))) y * ev (toN (φ (B m))) y) = (∫ (y : Space), ev (toN (φ (A i))) y * ev (toN (φ (B i))) y / ‖y - c‖) * o i
    simp only [mul_one_div, ← ip_def, dl, ho]
  have e3 : ∀ i j : Fin 11, j ≠ i → ∫ x, ev (toN (pdS fun m => φ (A m))) x * ev (toN (pdS fun m => φ (B m))) x / ‖x i - x j‖ =
      V (A i) (B i) (A j) (B j) * w i j := fun i j ij => by
    --> i j : Fin 11;  ij : j ≠ i
    --> ⊢ ∫ (x : XX 11), ev (toN (pdS fun m => φ (A m))) x * ev (toN (pdS fun m => φ (B m))) x / ‖x i - x j‖ = V (A i) (B i) (A j) (B j) * w i j
    have I := int_pair (pdS fun m => φ (A m)) (toN (pdS fun m => φ (B m))) ij
    --> I : Integrable (fun x => ev (toN (pdS fun m => φ (A m))) x * ev (toN (pdS fun m => φ (B m))) x / ‖x i - x j‖) volume
    have J := hV _ (hA i) _ (hB i) _ (hA j) _ (hB j)
    --> J : BI (fun z => 1 / ‖z.1 - z.2‖) ((mulN (toN (φ (A i)))) (toN (φ (B i)))) ((mulN (toN (φ (A j)))) (toN (φ (B j)))) (V (A i) (B i) (A j) (B j))
    simp only [BI, ev_mulN] at J
    --> J : HasI (fun z => ev (toN (φ (A i))) z.1 * ev (toN (φ (B i))) z.1 * (ev (toN (φ (A j))) z.2 * ev (toN (φ (B j))) z.2) * (1 / ‖z.1 - z.2‖)) (V (A i) (B i) (A j) (B j))
    simp only [pp] at I ⊢
    --> I : Integrable (fun x => (∏ m, ev (toN (φ (A m))) (x m) * ev (toN (φ (B m))) (x m)) * (1 / ‖x i - x j‖)) volume
    --> ⊢ ∫ (x : XX 11), (∏ m, ev (toN (φ (A m))) (x m) * ev (toN (φ (B m))) (x m)) * (1 / ‖x i - x j‖) = V (A i) (B i) (A j) (B j) * w i j
    refine (int_two (N := 10) (fun m y => ev (toN (φ (A m))) y * ev (toN (φ (B m))) y) (fun z => 1 / ‖z.1 - z.2‖) ij I J).trans ?_
    --> ⊢ (V (A i) (B i) (A j) (B j) * ∏ m, if m = j then 1 else if m = i then 1 else ∫ (y : Space), ev (toN (φ (A m))) y * ev (toN (φ (B m))) y) = V (A i) (B i) (A j) (B j) * w i j
    simp only [← ip_def, dl, hw]
  have e4 : ∀ i j : Fin 11, j ≠ i → (if ∀ m, m ≠ i → m ≠ j → A m = B m then H2f V h (vnn t - U) (A i) (B i) (A j) (B j) else 0) =
      V (A i) (B i) (A j) (B j) * w i j / 2 + (h (A i) (B i) * o i / 10 + (vnn t - U) / 110 * ∏ m, δ m) := fun i j ij => by
    --> i j : Fin 11;  ij : j ≠ i
    --> ⊢ (if ∀ (m : Fin 11), m ≠ i → m ≠ j → A m = B m then H2f V h (vnn t - U) (A i) (B i) (A j) (B j) else 0) = V (A i) (B i) (A j) (B j) * w i j / 2 + (h (A i) (B i) * o i / 10 + (vnn t - U) / 110 * ∏ m, δ m)
    have a : o i = δ j * w i j := by rw [ho, hw, prod_out _ j, if_neg ij]
    have b : w i j = if ∀ m, m ≠ i → m ≠ j → A m = B m then 1 else 0 := by
      rw [hw]; split_ifs with c
      --> c : ∀ (m : Fin 11), m ≠ i → m ≠ j → A m = B m
      --> ⊢ (∏ m, if m = j then 1 else if m = i then 1 else δ m) = 1
      · exact prod_eq_one fun m _ => by split_ifs with x y; /-> m : Fin 11;  x✝ : m ∈ univ;  x : m = j  ⊢ 1 = 1 -/ exacts [rfl, rfl, by rw [hδ, if_pos (c m y x)]]
      --> c : ¬∀ (m : Fin 11), m ≠ i → m ≠ j → A m = B m
      --> ⊢ (∏ m, if m = j then 1 else if m = i then 1 else δ m) = 0
      · simp only [not_forall] at c
        --> c : ∃ x, ∃ (_ : x ≠ i) (_ : x ≠ j), ¬A x = B x
        obtain ⟨m, x, y, z⟩ := c
        --> m : Fin 11;  x : m ≠ i;  y : m ≠ j;  z : ¬A m = B m
        exact prod_eq_zero (mem_univ m) (by rw [if_neg y, if_neg x, hδ, if_neg z])
    rw [prod_out δ i, ← ho, a, b, hδ, hδ, H2f]
    split_ifs <;> ring
  rw [HB, HC, OD, OD, sum_congr rfl fun i _ => sum_congr rfl fun j hj => e3 i j (ne_of_mem_erase hj)]
  refine Eq.trans ?_ (sum_congr rfl fun i _ => sum_congr rfl fun j hj => (by convert e4 i j (ne_of_mem_erase hj) :
    _ = V (A i) (B i) (A j) (B j) * w i j / 2 + (h (A i) (B i) * o i / 10 + (vnn t - U) / 110 * ∏ m, δ m))).symm
  simp only [e0, e1, e2, ← mul_assoc]
  --> ⊢ (∑ x, (kin (φ (A x))) (φ (B x)) * o x) / 2 + ((∑ i, ∑ j ∈ univ.erase i, V (A i) (B i) (A j) (B j) * w i j) / 2 - ∑ x, ∑ x_1 ∈ range 5, (ZN x_1 * ∫ (y : Space), ev (toN (φ (A x))) y * ev (toN (φ (B x))) y / ‖y - RN t x_1‖) * o x) + (vnn t - U) * ∏ m, δ m = ∑ i, ∑ j ∈ univ.erase i, (V (A i) (B i) (A j) (B j) * w i j / 2 + (h (A i) (B i) * o i / 10 + (vnn t - U) / 110 * ∏ m, δ m))
  have cs : ∀ (i : Fin 11) (c : ℝ), ∑ j ∈ univ.erase i, c = 10 * c := fun i c => by simp
  have c2 : ∀ (c : ℝ), ∑ j : Fin 11, c = 11 * c := fun c => by simp
  have c3 : ∑ i, h (A i) (B i) * o i = (∑ i, kin (φ (A i)) (φ (B i)) * o i) / 2 -
      ∑ i, ∑ a ∈ range 5, (ZN a * ∫ y, ev (toN (φ (A i))) y * ev (toN (φ (B i))) y / ‖y - RN t a‖) * o i := by
    rw [sum_div, ← sum_sub_distrib]
    --> ⊢ ∑ i, h (A i) (B i) * o i = ∑ x, ((kin (φ (A x))) (φ (B x)) * o x / 2 - ∑ a ∈ range 5, (ZN a * ∫ (y : Space), ev (toN (φ (A x))) y * ev (toN (φ (B x))) y / ‖y - RN t a‖) * o x)
    exact sum_congr rfl fun i _ => by rw [hh, ← sum_mul]; /-> i : Fin 11;  x✝ : i ∈ univ  ⊢ ((kin (φ (A i))) (φ (B i)) / 2 - ∑ A_1 ∈ range 5, ZN A_1 * ∫ (y : Space), ev (toN (φ (A i))) y * ev (toN (φ (B i))) y / ‖y - RN t A_1‖) * o i = (kin (φ (A i))) (φ (B i)) * o i / 2 - (∑ i_1 ∈ range 5, ZN i_1 * ∫ (y : Space), ev (toN (φ (A i))) y * ev (toN (φ (B i))) y / ‖y - RN t i_1‖) * o i -/ ring
  simp only [sum_add_distrib, cs, c2]
  --> ⊢ … = ∑ x, ∑ x_1 ∈ univ.erase x, V (A x) (B x) (A x_1) (B x_1) * w x x_1 / 2 + ∑ x, 10 * (h (A x) (B x) * o x / 10 + (vnn t - U) / 110 * ∏ m, δ m)
  simp only [← sum_div, ← mul_sum]
  --> ⊢ … = (∑ i, ∑ i_1 ∈ univ.erase i, V (A i) (B i) (A i_1) (B i_1) * w i i_1) / 2 + 10 * ∑ i, (h (A i) (B i) * o i / 10 + (vnn t - U) / 110 * ∏ m, δ m)
  rw [sum_add_distrib, c2, ← sum_div, c3]; /-> ⊢ … = … + 10 * (((∑ i, (kin (φ (A i))) (φ (B i)) * o i) / 2 - ∑ i, ∑ a ∈ range 5, (ZN a * ∫ (y : Space), ev (toN (φ (A i))) y * ev (toN (φ (B i))) y / ‖y - RN t a‖) * o i) / 10 + 11 * ((vnn t - U) / 110 * ∏ m, δ m)) -/ ring

def gsS (n : ℕ) (c : ℕ → ℝ) (g : ℕ → Ga) : SS Space := ∑ a ∈ range n, c a • (g a).S
lemma toN_gsS (n c g) : toN (gsS n c g) = gsum n c g := by simp [gsS, gsum]
def hcore (t : ℝ) (a b : Ga) : ℝ := a.ki b / 2 - ∑ A ∈ range 5, ZN A *
  (a.ov b * (π * cb (a.mul b).s (((a.mul b).x - t * RX A) ^ 2 + ((a.mul b).y - 0) ^ 2 + ((a.mul b).z - t * RZ A) ^ 2)))
lemma hcore_eq (t : ℝ) (n c d g) : ∑ a ∈ range n, c a * ∑ b ∈ range n, d b * hcore t (g a) (g b) =
    kin (gsS n c g) (gsS n d g) / 2 - ∑ A ∈ range 5, ZN A * ∫ y, ev (toN (gsS n c g)) y * ev (toN (gsS n d g)) y / ‖y - RN t A‖ := by
  have I : ∀ (a b : Ga) c, Integrable fun y => ev a.N y * ev b.N y / ‖y - c‖ := fun a b c =>
    coul_int (ContinuousLinearMap.id ℝ Space) c ee (fun _ => rfl) a.S b.N
  have e : ∀ (a b : Ga) A, a.ov b * (π * cb (a.mul b).s (((a.mul b).x - t * RX A) ^ 2 + ((a.mul b).y - 0) ^ 2 + ((a.mul b).z - t * RZ A) ^ 2))
      = ∫ y, ev a.N y * ev b.N y / ‖y - RN t A‖ := fun a b A => by
    --> a b : Ga;  A : ℕ
    --> ⊢ a.ov b * (π * cb (a.mul b).s (((a.mul b).x - t * RX A) ^ 2 + ((a.mul b).y - 0) ^ 2 + ((a.mul b).z - t * RZ A) ^ 2)) = ∫ (y : Space), ev a.N y * ev b.N y / ‖y - RN t A‖
    simp only [Ga.ev_mul a b, mul_div_assoc, integral_const_mul]
    --> ⊢ … = a.ov b * ∫ (a_1 : Space), ev (a.mul b).N a_1 / ‖a_1 - RN t A‖
    rw [Ga.ev_N, NN_coul (a.mul b).pos, ← Ga.at_RN (g := ⟨1, t * RX A, 0, t * RZ A, one_pos⟩) rfl rfl rfl, Ga.d2_eq]; /-> ⊢ … = a.ov b * (π * cb (a.mul b).s ((a.mul b).d2 { s := 1, x := t * RX A, y := 0, z := t * RZ A, pos := ⋯ })) -/ rfl
  have f : ∀ z, ∫ y, ev (toN (gsS n c g)) y * ev (toN (gsS n d g)) y / ‖y - z‖ =
      ∑ a ∈ range n, c a * ∑ b ∈ range n, d b * ∫ y, ev (g a).N y * ev (g b).N y / ‖y - z‖ := fun z => by
    --> z : Space
    --> ⊢ ∫ (y : Space), … / ‖y - z‖ = ∑ a ∈ range n, c a * ∑ b ∈ range n, d b * ∫ (y : Space), ev (g a).N y * ev (g b).N y / ‖y - z‖
    have : ∀ y, ev (toN (gsS n c g)) y * ev (toN (gsS n d g)) y / ‖y - z‖ =
        ∑ a ∈ range n, c a * ∑ b ∈ range n, d b * (ev (g a).N y * ev (g b).N y / ‖y - z‖) := fun y => by
      --> y : Space  ⊢ … = ∑ a ∈ range n, c a * ∑ b ∈ range n, d b * (ev (g a).N y * ev (g b).N y / ‖y - z‖)
      rw [toN_gsS, toN_gsS, ev_gsum, ev_gsum, sum_mul_sum]
      --> ⊢ (∑ i ∈ range n, ∑ j ∈ range n, c i * ev (g i).N y * (d j * ev (g j).N y)) / ‖y - z‖ = …
      simp only [sum_div, mul_sum]
      --> ⊢ ∑ x ∈ range n, ∑ i ∈ range n, c x * ev (g x).N y * (d i * ev (g i).N y) / ‖y - z‖ = ∑ x ∈ range n, ∑ i ∈ range n, c x * (d i * (ev (g x).N y * ev (g i).N y / ‖y - z‖))
      exact sum_congr rfl fun _ _ => sum_congr rfl fun _ _ => by ring
    simp only [this]
    --> ⊢ ∫ (y : Space), ∑ a ∈ range n, c a * ∑ b ∈ range n, d b * (ev (g a).N y * ev (g b).N y / ‖y - z‖) = …
    rw [integral_finsetSum _ fun a _ => (integrable_finsetSum _ fun b _ => (I _ _ _).const_mul _).const_mul _]
    --> ⊢ ∑ i ∈ range n, ∫ (a : Space), c i * ∑ i_1 ∈ range n, d i_1 * (ev (g i).N a * ev (g i_1).N a / ‖a - z‖) ∂volume = …
    refine sum_congr rfl fun a _ => ?_
    --> a : ℕ;  x✝ : a ∈ range n
    --> ⊢ ∫ (a_1 : Space), c a * ∑ i ∈ range n, d i * (ev (g a).N a_1 * ev (g i).N a_1 / ‖a_1 - z‖) ∂volume = …
    rw [integral_const_mul, integral_finsetSum _ fun b _ => (I _ _ _).const_mul _]
    --> ⊢ c a * ∑ i ∈ range n, ∫ (a_1 : Space), … ∂volume = …
    simp only [integral_const_mul]
  have k : kin (gsS n c g) (gsS n d g) = ∑ a ∈ range n, c a * ∑ b ∈ range n, d b * (g a).ki (g b) := by
    rw [gsS, map_sum, LinearMap.sum_apply]
    --> ⊢ ∑ d_1 ∈ range n, (kin (c d_1 • (g d_1).S)) (gsS n d g) = …
    simp only [gsS, map_sum, map_smul, LinearMap.smul_apply, smul_eq_mul, Ga.kin_S, mul_sum]
    --> ⊢ ∑ d_1 ∈ range n, ∑ x ∈ range n, d x * (c d_1 * (g d_1).ki (g x)) = ∑ x ∈ range n, ∑ i ∈ range n, c x * (d i * (g x).ki (g i))
    exact sum_congr rfl fun _ _ => sum_congr rfl fun _ _ => by ring
  simp only [hcore, e, f, k]
  --> ⊢ ∑ x ∈ range n, c x * ∑ x_1 ∈ range n, d x_1 * ((g x).ki (g x_1) / 2 - ∑ x_2 ∈ range 5, ZN x_2 * ∫ (y : Space), ev (g x).N y * ev (g x_1).N y / ‖y - RN t x_2‖) = (∑ a ∈ range n, c a * ∑ b ∈ range n, d b * (g a).ki (g b)) / 2 - ∑ x ∈ range 5, ZN x * ∑ a ∈ range n, c a * ∑ b ∈ range n, d b * ∫ (y : Space), ev (g a).N y * ev (g b).N y / ‖y - RN t x‖
  simp only [mul_sum, sum_div, mul_sub, sum_sub_distrib, mul_div_assoc]
  --> ⊢ ∑ x ∈ range n, ∑ i ∈ range n, c x * (d i * ((g x).ki (g i) / 2)) - ∑ x ∈ range n, ∑ x_1 ∈ range n, ∑ i ∈ range 5, c x * (d x_1 * (ZN i * ∫ (y : Space), ev (g x).N y * (ev (g x_1).N y / ‖y - RN t i‖))) = ∑ x ∈ range n, ∑ x_1 ∈ range n, c x * (d x_1 * ((g x).ki (g x_1) / 2)) - ∑ x ∈ range 5, ∑ x_1 ∈ range n, ∑ i ∈ range n, ZN x * (c x_1 * (d i * ∫ (y : Space), ev (g x_1).N y * (ev (g i).N y / ‖y - RN t x‖)))
  congr 1
  --> ⊢ ∑ x ∈ range n, ∑ x_1 ∈ range n, ∑ i ∈ range 5, c x * (d x_1 * (ZN i * ∫ (y : Space), ev (g x).N y * (ev (g x_1).N y / ‖y - RN t i‖))) = ∑ x ∈ range 5, ∑ x_1 ∈ range n, ∑ i ∈ range n, ZN x * (c x_1 * (d i * ∫ (y : Space), ev (g x_1).N y * (ev (g i).N y / ‖y - RN t x‖)))
  rw [sum_comm (s := range 5)]; refine sum_congr rfl fun a _ => ?_
  --> a : ℕ;  x✝ : a ∈ range n
  --> ⊢ ∑ x ∈ range n, ∑ i ∈ range 5, c a * (d x * (ZN i * ∫ (y : Space), ev (g a).N y * (ev (g x).N y / ‖y - RN t i‖))) = ∑ x ∈ range 5, ∑ i ∈ range n, ZN x * (c a * (d i * ∫ (y : Space), ev (g a).N y * (ev (g i).N y / ‖y - RN t x‖)))
  rw [sum_comm (s := range 5)]
  --> ⊢ … = ∑ y ∈ range n, ∑ x ∈ range 5, ZN x * (c a * (d y * ∫ (y_1 : Space), ev (g a).N y_1 * (ev (g y).N y_1 / ‖y_1 - RN t x‖)))
  exact sum_congr rfl fun _ _ => sum_congr rfl fun _ _ => by ring
lemma gs_on (n M : ℕ) (g : ℕ → Ga) (C0 C S L : ℕ → ℕ → ℝ)
    (hS : ∀ p q, S p q = ∑ a ∈ range n, C0 p a * ∑ b ∈ range n, C0 q b * (g a).ov (g b))
    (hL : ∀ k p, L k p = (S k p - ∑ j ∈ range k, L j k * L j p) / √(S k k - ∑ j ∈ range k, L j k * L j k))
    (hC : ∀ k a, C k a = (C0 k a - ∑ j ∈ range k, L j k * C j a) / L k k) (pos : ∀ k, k < M → 0 < L k k) :
    ONb M fun p => gsum n (C p) g := by
  refine gram_schmidt ip ip_comm M (fun p => gsum n (C0 p) g) _ S L (fun p q => ?_) hL (fun k => ev_ext fun x => ?_) pos
  --> p q : ℕ  ⊢ (ip (gsum n (C0 p) g)) (gsum n (C0 q) g) = S p q
  · rw [hS, ip_gsum]
    --> ⊢ ∑ a ∈ range n, C0 p a * (ip (g a).N) (gsum n (C0 q) g) = ∑ a ∈ range n, C0 p a * ∑ b ∈ range n, C0 q b * (g a).ov (g b)
    refine sum_congr rfl fun a _ => ?_
    --> a : ℕ;  x✝ : a ∈ range n
    --> ⊢ C0 p a * (ip (g a).N) (gsum n (C0 q) g) = C0 p a * ∑ b ∈ range n, C0 q b * (g a).ov (g b)
    rw [ip_comm, ip_gsum]; /-> ⊢ C0 p a * ∑ a_1 ∈ range n, C0 q a_1 * (ip (g a_1).N) (g a).N = C0 p a * ∑ b ∈ range n, C0 q b * (g a).ov (g b) -/ simp only [Ga.ip_N, Ga.ov_comm (g a)]
  --> k : ℕ;  x : Space
  --> ⊢ ev (gsum n (C k) g) x = ev ((L k k)⁻¹ • (gsum n (C0 k) g - ∑ j ∈ range k, L j k • gsum n (C j) g)) x
  · simp only [ev_smul, ev_sub, ev_sum, ev_gsum, mul_sum]
    --> ⊢ ∑ a ∈ range n, C k a * ev (g a).N x = (L k k)⁻¹ * (∑ a ∈ range n, C0 k a * ev (g a).N x - ∑ i ∈ range k, ∑ i_1 ∈ range n, L i k * (C i i_1 * ev (g i_1).N x))
    rw [sum_comm, ← sum_sub_distrib, mul_sum]
    --> ⊢ ∑ a ∈ range n, C k a * ev (g a).N x = ∑ i ∈ range n, (L k k)⁻¹ * (C0 k i * ev (g i).N x - ∑ x_1 ∈ range k, L x_1 k * (C x_1 i * ev (g i).N x))
    refine sum_congr rfl fun a _ => ?_
    --> a : ℕ;  x✝ : a ∈ range n
    --> ⊢ C k a * ev (g a).N x = (L k k)⁻¹ * (C0 k a * ev (g a).N x - ∑ x_1 ∈ range k, L x_1 k * (C x_1 a * ev (g a).N x))
    rw [hC]; simp only [← mul_assoc, ← sum_mul]; /-> ⊢ (C0 k a - ∑ j ∈ range k, L j k * C j a) / L k k * ev (g a).N x = (L k k)⁻¹ * (C0 k a * ev (g a).N x - (∑ i ∈ range k, L i k * C i a) * ev (g a).N x) -/ ring
theorem upper (t U : ℝ) (n M nD : ℕ) (g : ℕ → Ga) (C h : ℕ → ℕ → ℝ) (V : ℕ → ℕ → ℕ → ℕ → ℝ) (D : ℕ → ℕ → ℕ) (ps : ℕ → ℕ → ℕ → ℕ)
    (c : ℕ → ℝ) (Me : ℕ → ℕ → ℝ) (on : ONb M fun p => gsum n (C p) g)
    (hV : ∀ p < M, ∀ q < M, ∀ r < M, ∀ s < M, BI (fun z => 1 / ‖z.1 - z.2‖) (mulN (gsum n (C p) g) (gsum n (C q) g))
      (mulN (gsum n (C r) g) (gsum n (C s) g)) (V p q r s))
    (hh : ∀ p q, h p q = ∑ a ∈ range n, C p a * ∑ b ∈ range n, C q b * hcore t (g a) (g b))
    (hD : ∀ d, d < nD → ∀ m, m < 11 → D d m < M)
    (hp : ∀ d, d < nD → ∀ k, k < 11 → ∀ p, p < M → (ps d (k / 6) p = k ∧ p = D d k) ∨ (ps d (k / 6) p ≠ k ∧ p ≠ D d k))
    (hM : ∀ d e, Me d e = mel 11 (fun m => ps e (m / 6) (D d m))
      (fun i j k l => H2f V h (vnn t - U) (D d i) (D e k) (D d j) (D e l)) (∑ m ∈ range 11, mis 11 (fun m => ps e (m / 6) (D d m)) m))
    (neg : ∑ d ∈ range nD, c d * ∑ e ∈ range nD, c e * Me d e < 0) :
    ∃ ψ : SS (XX 11), Pau 6 univ (toN ψ) ∧ En t ψ < U * ip (toN ψ) (toN ψ) := by
  simp only [hM] at neg
  --> neg : ∑ x ∈ range nD, c x * ∑ x_1 ∈ range nD, c x_1 * mel 11 (fun m => ps x_1 (m / 6) (D x m)) (fun i j k l => H2f V h (vnn t - U) (D x i) (D x_1 k) (D x j) (D x_1 l)) (∑ m ∈ range 11, mis 11 (fun m => ps x_1 (m / 6) (D x m)) m) < 0
  obtain ⟨ψ, a, b⟩ := ci_state (HB t U) (HB_comm t U) (HB_sum t U) M nD (fun p => gsS n (C p) g) (H2f V h (vnn t - U)) D ps c
    (HB_pd t U M (fun p => gsS n (C p) g) (by simpa only [toN_gsS] using on) V h (by simpa only [toN_gsS] using hV)
      fun p q => (hh p q).trans (hcore_eq ..)) hD hp neg
  --> ψ : ↥(SS (XX 11));  a : ∀ (i j : Fin 11), i ≠ j → ↑i / 6 = ↑j / 6 → (sw i j) (toN ψ) = -toN ψ
  --> b : HB t U ψ ψ < 0
  refine ⟨ψ, fun i _ j _ ij s => a i j ij (by omega), ?_⟩
  --> ⊢ En t ψ < U * (ip (toN ψ)) (toN ψ)
  rw [HB_self] at b; /-> b : En t ψ - U * (ip (toN ψ)) (toN ψ) < 0 -/ linarith
end

noncomputable section
open MeasureTheory Real Finset
lemma ncb_eq : Numerics.cb = cb := by
  funext s D
  --> s D : ℝ  ⊢ Numerics.cb s D = cb s D
  unfold Numerics.cb
  --> ⊢ (if Numerics.tiny < D then Numerics.erf √(D / s) / (π * √D) else Numerics.cbc * (Numerics.boys 0 (D / s) / √s)) = cb s D
  split_ifs with h
  --> h : Numerics.tiny < D  ⊢ Numerics.erf √(D / s) / (π * √D) = cb s D
  · have hD : 0 < D := lt_trans (by unfold Numerics.tiny; norm_num) h
    rcases le_or_gt s 0 with hs | hs
    --> hs : s ≤ 0
    · have h1 : √s = 0 := Real.sqrt_eq_zero_of_nonpos hs
      have h2 : √(D / s) = 0 := Real.sqrt_eq_zero_of_nonpos (div_nonpos_of_nonneg_of_nonpos hD.le hs)
      unfold cb Numerics.erf
      rw [h1, h2]; simp
    --> hs : 0 < s
    · have hx : 0 < D / s := div_pos hD hs
      have h1 := intervalIntegral.smul_integral_comp_mul_left (fun t : ℝ => Real.exp (-t ^ 2)) (√(D / s)) (a := 0) (b := 1)
      --> h1 : √(D / s) • ∫ (x : ℝ) in 0..1, rexp (-(√(D / s) * x) ^ 2) = ∫ (x : ℝ) in √(D / s) * 0..√(D / s) * 1, rexp (-x ^ 2)
      simp only [mul_zero, mul_one, smul_eq_mul, mul_pow, Real.sq_sqrt hx.le] at h1
      --> h1 : √(D / s) * ∫ (x : ℝ) in 0..1, rexp (-(D / s * x ^ 2)) = ∫ (x : ℝ) in 0..√(D / s), rexp (-x ^ 2)
      unfold cb Numerics.erf Numerics.boys
      rw [← h1]
      --> ⊢ 2 / √π * (√(D / s) * ∫ (x : ℝ) in 0..1, rexp (-(D / s * x ^ 2))) / (π * √D) = …
      simp only [mul_zero, pow_zero, one_mul, neg_mul]
      --> ⊢ … = 2 / (π * √π) * ((∫ (t : ℝ) in 0..1, rexp (-(D / s * t ^ 2))) / √s)
      generalize (∫ x in (0:ℝ)..1, Real.exp (-(D / s * x ^ 2))) = I
      --> I : ℝ  ⊢ 2 / √π * (√(D / s) * I) / (π * √D) = 2 / (π * √π) * (I / √s)
      rw [Real.sqrt_div hD.le]
      --> ⊢ 2 / √π * (√D / √s * I) / (π * √D) = 2 / (π * √π) * (I / √s)
      have := Real.sqrt_pos.2 hD
      --> this : 0 < √D
      have := Real.sqrt_pos.2 hs
      --> this : 0 < √s
      have := Real.pi_pos
      --> this : 0 < π
      have := Real.sqrt_pos.2 Real.pi_pos
      --> this : 0 < √π
      field_simp
  --> h : ¬Numerics.tiny < D  ⊢ Numerics.cbc * (Numerics.boys 0 (D / s) / √s) = cb s D
  · rfl
lemma ZN_eq : Numerics.ZN = ZN := by
  funext A; unfold Numerics.ZN ZN; /-> A : ℕ  ⊢ (if A = 0 then 5.0 else if A = 1 then 3.0 else 1.0) = if A = 0 then 5 else if A = 1 then 3 else 1 -/ split_ifs <;> norm_num
lemma RX_eq : Numerics.RX = RX := rfl
lemma RZ_eq : Numerics.RZ = RZ := rfl
lemma vnn_eq : Numerics.vnn = vnn := by
  funext t; unfold Numerics.vnn vnn; /-> t : ℝ  ⊢ ∑ A ∈ range 5, ∑ B ∈ range A, Numerics.ZN A * Numerics.ZN B / √((t * Numerics.RX B - t * Numerics.RX A) ^ 2 + (t * Numerics.RZ B - t * Numerics.RZ A) ^ 2) = ∑ A ∈ range 5, ∑ B ∈ range A, ZN A * ZN B / √((t * RX B - t * RX A) ^ 2 + (t * RZ B - t * RZ A) ^ 2) -/ rw [ZN_eq, RX_eq, RZ_eq]
lemma nn_eq : Numerics.nn = nn := rfl
lemma kn_eq : Numerics.kn = kn := rfl
lemma glo_eq : Numerics.glo = glo := rfl
lemma gup_eq : Numerics.gup = gup := rfl
lemma gdn_eq : Numerics.gdn = gdn := rfl
lemma gvx_eq : Numerics.gvx = gvx := rfl
lemma zblock {M : ℕ} (zl zp : ℕ → ℕ → ℕ) (zs : ℕ → ℕ) (ZB : ℕ → ℕ → ℕ → ℝ)
    (h1 : ∀ a, a < M → ∀ b, b < M → zl a b < 5 ∧ zp a b < zs (zl a b))
    (h2 : ∀ l, l < 5 → Numerics.psd (zs l) fun i j => ZB l i j) :
    Psd2 M fun a b c d => if zl a b = zl c d then ZB (zl a b) (zp a b) (zp c d) else 0 :=
  Psd.block (s := PP M) (nL := 5) (sz := zs) (C := ZB) h2 (fun a => zl a.1 a.2) (fun a => zp a.1 a.2)
    fun a ha => h1 _ (mem_PP.1 ha).1 _ (mem_PP.1 ha).2
lemma tri_comm (a b : ℕ) : Numerics.tri a b = Numerics.tri b a := by
  have e : ∀ a b, Numerics.tri a b = if b ≤ a then a * (a + 1) / 2 + b else b * (b + 1) / 2 + a := fun _ _ => rfl
  rcases lt_trichotomy a b with h | h | h
  --> h : a < b
  · rw [e, e, if_neg (by omega), if_pos h.le]
  --> h : a = b
  · rw [h]
  --> h : b < a
  · rw [e, e, if_pos h.le, if_neg (by omega)]
lemma triQ (u v : ℕ → ℝ) (F : ℕ → ℕ → ℝ) (hF : ∀ c d, F c d = F d c) (n : ℕ) :
    ∑ c ∈ range n, (u c * ((∑ d ∈ range c, v d * F c d) + v c * F c c / 2) + v c * ((∑ d ∈ range c, u d * F c d) + u c * F c c / 2))
      = ∑ x ∈ range n ×ˢ range n, u x.1 * v x.2 * F x.1 x.2 := by
  rw [Finset.sum_product]
  --> ⊢ … = ∑ x ∈ range n, ∑ y ∈ range n, u (x, y).1 * v (x, y).2 * F (x, y).1 (x, y).2
  induction n with
  --> ⊢ ∑ c ∈ range 0, … = ∑ x ∈ range 0, ∑ y ∈ range 0, …
  | zero => simp
  | succ n ih =>
    --> ih : ∑ c ∈ range n, (u c * (∑ d ∈ range c, v d * F c d + v c * F c c / 2) + v c * (∑ d ∈ range c, u d * F c d + u c * F c c / 2)) = ∑ x ∈ range n, ∑ y ∈ range n, u (x, y).1 * v (x, y).2 * F (x, y).1 (x, y).2
    --> ⊢ ∑ c ∈ range (n + 1), … = ∑ x ∈ range (n + 1), ∑ y ∈ range (n + 1), …
    rw [Finset.sum_range_succ, ih]
    --> ⊢ ∑ x ∈ range n, ∑ y ∈ range n, … + (u n * (∑ d ∈ range n, v d * F n d + v n * F n n / 2) + v n * (∑ d ∈ range n, u d * F n d + u n * F n n / 2)) = ∑ x ∈ range (n + 1), ∑ y ∈ range (n + 1), u (x, y).1 * v (x, y).2 * F (x, y).1 (x, y).2
    simp only [Finset.sum_range_succ, Finset.sum_add_distrib]
    --> ⊢ ∑ x ∈ range n, ∑ x_1 ∈ range n, u x * v x_1 * F x x_1 + … = ∑ x ∈ range n, ∑ x_1 ∈ range n, u x * v x_1 * F x x_1 + ∑ x ∈ range n, u n * v x * F n x + (∑ x ∈ range n, u x * v n * F x n + u n * v n * F n n)
    have a : ∑ c ∈ range n, u c * v n * F c n = v n * ∑ d ∈ range n, u d * F n d := by
      rw [Finset.mul_sum]; /-> ⊢ ∑ c ∈ range n, u c * v n * F c n = ∑ i ∈ range n, v n * (u i * F n i) -/ exact Finset.sum_congr rfl fun c _ => by rw [hF]; /-> c : ℕ;  x✝ : c ∈ range n  ⊢ u c * v n * F n c = v n * (u c * F n c) -/ ring
    have b : ∑ d ∈ range n, u n * v d * F n d = u n * ∑ d ∈ range n, v d * F n d := by
      rw [Finset.mul_sum]; /-> ⊢ ∑ d ∈ range n, u n * v d * F n d = ∑ i ∈ range n, u n * (v i * F n i) -/ exact Finset.sum_congr rfl fun c _ => by ring
    rw [a, b]; /-> ⊢ … = … + u n * ∑ d ∈ range n, v d * F n d + (v n * ∑ d ∈ range n, u d * F n d + u n * v n * F n n) -/ ring

theorem eri_fast {k : Space × Space → ℝ} {B} (hB : GK k B) {n M : ℕ} (g : ℕ → Ga) (C : ℕ → ℕ → ℝ) (pix : ℕ → ℕ → ℕ) (U1 U2 um : ℕ → ℕ)
    (E0 T2 T5 T4 : ℕ → ℕ → ℝ) (T1 T3 : ℕ → ℕ → ℕ → ℝ) (hM : M ≤ n)
    (hp : ∀ a, a < n → ∀ b, b < n →
      (U1 (pix a b) = a ∧ U2 (pix a b) = b) ∨ (U1 (pix a b) = b ∧ U2 (pix a b) = a))
    (hs : ∀ a b, pix a b = pix b a) (hu : ∀ I, um I = if U2 I ≤ U1 I then U1 I else U2 I)
    (h0 : ∀ I J, E0 I J = if um J < um I then e4 B (g (U1 I)) (g (U2 I)) (g (U1 J)) (g (U2 J))
      else if um J = um I then e4 B (g (U1 I)) (g (U2 I)) (g (U1 J)) (g (U2 J)) / 2 else 0)
    (h1 : ∀ I c s, T1 I c s = if c ≤ um I then (∑ d ∈ range c, C s d * E0 I (pix c d)) + C s c * E0 I (pix c c) / 2 else 0)
    (h2 : ∀ R I, T2 R I = ∑ c ∈ range (um I + 1), (C (U1 R) c * T1 I c (U2 R) + C (U2 R) c * T1 I c (U1 R)))
    (h3 : ∀ R a q, T3 R a q = (∑ b ∈ range a, C q b * T2 R (pix a b)) + C q a * T2 R (pix a a) / 2)
    (h5 : ∀ R P, T5 R P = ∑ a ∈ range n, (C (U1 P) a * T3 R a (U2 P) + C (U2 P) a * T3 R a (U1 P)))
    (h4 : ∀ R P, T4 R P = T5 R P + T5 P R)
    {p q r s : ℕ} (lp : p < M) (lq : q < M) (lr : r < M) (ls : s < M) :
    BI k (mulN (gsum n (C p) g) (gsum n (C q) g)) (mulN (gsum n (C r) g) (gsum n (C s) g))
      (T4 (pix r s) (pix p q)) := by
  obtain ⟨e, he⟩ : ∃ e : ℕ → ℕ → ℝ, ∀ I J, e4 B (g (U1 I)) (g (U2 I)) (g (U1 J)) (g (U2 J)) = e I J := ⟨_, fun _ _ => rfl⟩
  have es : ∀ I J, e I J = e J I := fun I J => by rw [← he, ← he, e4_symm]
  simp only [he] at h0
  --> h0 : ∀ (I J : ℕ), E0 I J = if um J < um I then e I J else if um J = um I then e I J / 2 else 0
  have ee : ∀ I J, e I J = E0 I J + E0 J I := fun I J => by
    --> I J : ℕ  ⊢ e I J = E0 I J + E0 J I
    rw [h0, h0, es J I]; /-> ⊢ e I J = (if um J < um I then e I J else if um J = um I then e I J / 2 else 0) + if um I < um J then e I J else if um I = um J then e I J / 2 else 0 -/ split_ifs <;> first | omega | ring
  have um' : ∀ x ∈ range n ×ˢ range n, um (pix x.1 x.2) = max x.1 x.2 := fun x hx => by
    --> x : ℕ × ℕ;  hx : x ∈ range n ×ˢ range n  ⊢ um (pix x.1 x.2) = max x.1 x.2
    simp only [Finset.mem_product, Finset.mem_range] at hx
    --> hx : x.1 < n ∧ x.2 < n
    rw [hu]; /-> ⊢ (if U2 (pix x.1 x.2) ≤ U1 (pix x.1 x.2) then U1 (pix x.1 x.2) else U2 (pix x.1 x.2)) = max x.1 x.2 -/ rcases hp _ hx.1 _ hx.2 with ⟨a, b⟩ | ⟨a, b⟩ <;> rw [a, b] <;> split_ifs <;> omega
  have t2 : ∀ R, ∀ x ∈ range n ×ˢ range n, T2 R (pix x.1 x.2)
      = ∑ y ∈ range n ×ˢ range n, C (U1 R) y.1 * C (U2 R) y.2 * E0 (pix x.1 x.2) (pix y.1 y.2) := fun R x hx => by
    --> R : ℕ;  x : ℕ × ℕ;  hx : x ∈ range n ×ˢ range n
    --> ⊢ T2 R (pix x.1 x.2) = ∑ y ∈ range n ×ˢ range n, C (U1 R) y.1 * C (U2 R) y.2 * E0 (pix x.1 x.2) (pix y.1 y.2)
    have ux := um' x hx
    --> ux : um (pix x.1 x.2) = max x.1 x.2
    simp only [Finset.mem_product, Finset.mem_range] at hx
    --> hx : x.1 < n ∧ x.2 < n
    rw [h2]
    --> ⊢ ∑ c ∈ range (um (pix x.1 x.2) + 1), (C (U1 R) c * T1 (pix x.1 x.2) c (U2 R) + C (U2 R) c * T1 (pix x.1 x.2) c (U1 R)) = …
    refine Eq.trans ?_ ((triQ (C (U1 R)) (C (U2 R)) (fun c d => E0 (pix x.1 x.2) (pix c d))
      (fun c d => by rw [hs c d]) (um (pix x.1 x.2) + 1)).trans ?_)
    --> ⊢ … = ∑ c ∈ range (um (pix x.1 x.2) + 1), (C (U1 R) c * (∑ d ∈ range c, C (U2 R) d * E0 (pix x.1 x.2) (pix c d) + C (U2 R) c * E0 (pix x.1 x.2) (pix c c) / 2) + C (U2 R) c * (∑ d ∈ range c, C (U1 R) d * E0 (pix x.1 x.2) (pix c d) + C (U1 R) c * E0 (pix x.1 x.2) (pix c c) / 2))
    · refine Finset.sum_congr rfl fun c hc => ?_
      --> c : ℕ;  hc : c ∈ range (um (pix x.1 x.2) + 1)
      --> ⊢ C (U1 R) c * T1 (pix x.1 x.2) c (U2 R) + C (U2 R) c * T1 (pix x.1 x.2) c (U1 R) = C (U1 R) c * (∑ d ∈ range c, C (U2 R) d * E0 (pix x.1 x.2) (pix c d) + C (U2 R) c * E0 (pix x.1 x.2) (pix c c) / 2) + C (U2 R) c * (∑ d ∈ range c, C (U1 R) d * E0 (pix x.1 x.2) (pix c d) + C (U1 R) c * E0 (pix x.1 x.2) (pix c c) / 2)
      have := Nat.lt_succ_iff.1 (Finset.mem_range.1 hc)
      --> this : c ≤ um (pix x.1 x.2)
      rw [h1, h1, if_pos this, if_pos this]
    --> ⊢ ∑ x_1 ∈ range (um (pix x.1 x.2) + 1) ×ˢ range (um (pix x.1 x.2) + 1), C (U1 R) x_1.1 * C (U2 R) x_1.2 * E0 (pix x.1 x.2) (pix x_1.1 x_1.2) = …
    · refine Finset.sum_subset (fun y hy => ?_) fun y hy hn => ?_
      --> y : ℕ × ℕ;  hy : y ∈ range (um (pix x.1 x.2) + 1) ×ˢ range (um (pix x.1 x.2) + 1)
      --> ⊢ y ∈ range n ×ˢ range n
      · simp only [Finset.mem_product, Finset.mem_range] at hy ⊢; /-> hy : y.1 < um (pix x.1 x.2) + 1 ∧ y.2 < um (pix x.1 x.2) + 1  ⊢ y.1 < n ∧ y.2 < n -/ omega
      --> y : ℕ × ℕ;  hy : y ∈ range n ×ˢ range n
      --> hn : y ∉ range (um (pix x.1 x.2) + 1) ×ˢ range (um (pix x.1 x.2) + 1)
      --> ⊢ C (U1 R) y.1 * C (U2 R) y.2 * E0 (pix x.1 x.2) (pix y.1 y.2) = 0
      · have uy := um' y hy
        --> uy : um (pix y.1 y.2) = max y.1 y.2
        simp only [Finset.mem_product, Finset.mem_range] at hn
        --> hn : ¬(y.1 < um (pix x.1 x.2) + 1 ∧ y.2 < um (pix x.1 x.2) + 1)
        rw [h0, if_neg (by omega), if_neg (by omega), mul_zero]
  have t5 : ∀ R P, T5 R P = ∑ x ∈ range n ×ˢ range n, ∑ y ∈ range n ×ˢ range n,
      C (U1 P) x.1 * C (U2 P) x.2 * (C (U1 R) y.1 * C (U2 R) y.2 * E0 (pix x.1 x.2) (pix y.1 y.2)) := fun R P => by
    --> R P : ℕ
    --> ⊢ T5 R P = ∑ x ∈ range n ×ˢ range n, ∑ y ∈ range n ×ˢ range n, C (U1 P) x.1 * C (U2 P) x.2 * (C (U1 R) y.1 * C (U2 R) y.2 * E0 (pix x.1 x.2) (pix y.1 y.2))
    rw [h5]; simp only [h3]
    --> ⊢ ∑ x ∈ range n, (C (U1 P) x * (∑ b ∈ range x, C (U2 P) b * T2 R (pix x b) + C (U2 P) x * T2 R (pix x x) / 2) + C (U2 P) x * (∑ b ∈ range x, C (U1 P) b * T2 R (pix x b) + C (U1 P) x * T2 R (pix x x) / 2)) = …
    rw [triQ (C (U1 P)) (C (U2 P)) (fun a b => T2 R (pix a b)) (fun c d => by rw [hs c d]) n]
    --> ⊢ ∑ x ∈ range n ×ˢ range n, C (U1 P) x.1 * C (U2 P) x.2 * T2 R (pix x.1 x.2) = …
    exact Finset.sum_congr rfl fun x hx => by rw [t2 R x hx, Finset.mul_sum]
  refine eri_tables hB g C pix U1 U2 (fun I J => if J ≤ I then e I J else 0)
    (fun I R => ∑ c ∈ range n, C (U1 R) c * ∑ d ∈ range n, C (U2 R) d * e I (pix c d)) T4
    (fun I c s => ∑ d ∈ range n, C s d * e I (pix c d)) _ hM hp (fun I J => by rw [he]) (fun I c s => ?_)
    (fun _ _ => rfl) (fun _ _ _ => rfl) (fun R P => ?_) lp lq lr ls
  --> ls : s✝ < M;  I c : ℕ
  --> ⊢ ∑ d ∈ range n, C s d * e I (pix c d) = ∑ d ∈ range n, C s d * if pix c d ≤ I then if pix c d ≤ I then e I (pix c d) else 0 else if I ≤ pix c d then e (pix c d) I else 0
  · refine Finset.sum_congr rfl fun d _ => ?_
    --> d : ℕ;  x✝ : d ∈ range n  ⊢ C s d * e I (pix c d) = …
    split_ifs <;> first | rfl | omega | rw [es]
  --> R P : ℕ
  --> ⊢ T4 R P = ∑ a ∈ range n, C (U1 P) a * ∑ b ∈ range n, C (U2 P) b * ∑ c ∈ range n, C (U1 R) c * ∑ d ∈ range n, C (U2 R) d * e (pix a b) (pix c d)
  · rw [h4, t5, t5, Finset.sum_comm (f := fun x y : ℕ × ℕ =>
      C (U1 R) x.1 * C (U2 R) x.2 * (C (U1 P) y.1 * C (U2 P) y.2 * E0 (pix x.1 x.2) (pix y.1 y.2))),
      ← Finset.sum_add_distrib, Finset.sum_product]
    --> ⊢ ∑ x ∈ range n, ∑ y ∈ range n, (∑ y_1 ∈ range n ×ˢ range n, C (U1 P) (x, y).1 * C (U2 P) (x, y).2 * (C (U1 R) y_1.1 * C (U2 R) y_1.2 * E0 (pix (x, y).1 (x, y).2) (pix y_1.1 y_1.2)) + ∑ x_1 ∈ range n ×ˢ range n, C (U1 R) x_1.1 * C (U2 R) x_1.2 * (C (U1 P) (x, y).1 * C (U2 P) (x, y).2 * E0 (pix x_1.1 x_1.2) (pix (x, y).1 (x, y).2))) = …
    refine Finset.sum_congr rfl fun a _ => ?_
    --> a : ℕ;  x✝ : a ∈ range n
    --> ⊢ ∑ y ∈ range n, (∑ y_1 ∈ range n ×ˢ range n, C (U1 P) (a, y).1 * C (U2 P) (a, y).2 * (C (U1 R) y_1.1 * C (U2 R) y_1.2 * E0 (pix (a, y).1 (a, y).2) (pix y_1.1 y_1.2)) + ∑ x ∈ range n ×ˢ range n, C (U1 R) x.1 * C (U2 R) x.2 * (C (U1 P) (a, y).1 * C (U2 P) (a, y).2 * E0 (pix x.1 x.2) (pix (a, y).1 (a, y).2))) = …
    rw [Finset.mul_sum]
    --> ⊢ … = ∑ i ∈ range n, C (U1 P) a * (C (U2 P) i * ∑ c ∈ range n, C (U1 R) c * ∑ d ∈ range n, C (U2 R) d * e (pix a i) (pix c d))
    refine Finset.sum_congr rfl fun b _ => ?_
    --> b : ℕ;  x✝ : b ∈ range n
    --> ⊢ ∑ y ∈ range n ×ˢ range n, C (U1 P) (a, b).1 * C (U2 P) (a, b).2 * (C (U1 R) y.1 * C (U2 R) y.2 * E0 (pix (a, b).1 (a, b).2) (pix y.1 y.2)) + ∑ x ∈ range n ×ˢ range n, C (U1 R) x.1 * C (U2 R) x.2 * (C (U1 P) (a, b).1 * C (U2 P) (a, b).2 * E0 (pix x.1 x.2) (pix (a, b).1 (a, b).2)) = C (U1 P) a * (C (U2 P) b * ∑ c ∈ range n, C (U1 R) c * ∑ d ∈ range n, C (U2 R) d * e (pix a b) (pix c d))
    rw [← Finset.sum_add_distrib, Finset.sum_product]
    --> ⊢ ∑ x ∈ range n, ∑ y ∈ range n, (… * (C (U1 R) (x, y).1 * C (U2 R) (x, y).2 * E0 (pix (a, b).1 (a, b).2) (pix (x, y).1 (x, y).2)) + C (U1 R) (x, y).1 * C (U2 R) (x, y).2 * (… * E0 (pix (x, y).1 (x, y).2) (pix (a, b).1 (a, b).2))) = …
    simp only [Finset.mul_sum]
    --> ⊢ ∑ x ∈ range n, ∑ x_1 ∈ range n, (C (U1 P) a * C (U2 P) b * (C (U1 R) x * C (U2 R) x_1 * E0 (pix a b) (pix x x_1)) + C (U1 R) x * C (U2 R) x_1 * (C (U1 P) a * C (U2 P) b * E0 (pix x x_1) (pix a b))) = ∑ x ∈ range n, ∑ i ∈ range n, C (U1 P) a * (C (U2 P) b * (C (U1 R) x * (C (U2 R) i * e (pix a b) (pix x i))))
    refine Finset.sum_congr rfl fun c _ => Finset.sum_congr rfl fun d _ => ?_
    --> c : ℕ;  x✝¹ : c ∈ range n;  d : ℕ;  x✝ : d ∈ range n
    --> ⊢ C (U1 P) a * C (U2 P) b * (C (U1 R) c * C (U2 R) d * E0 (pix a b) (pix c d)) + C (U1 R) c * C (U2 R) d * (C (U1 P) a * C (U2 P) b * E0 (pix c d) (pix a b)) = C (U1 P) a * (C (U2 P) b * (C (U1 R) c * (C (U2 R) d * e (pix a b) (pix c d))))
    rw [ee]; /-> ⊢ … = C (U1 P) a * (C (U2 P) b * (C (U1 R) c * (C (U2 R) d * (E0 (pix a b) (pix c d) + E0 (pix c d) (pix a b))))) -/ ring

lemma r0_fast (n : ℕ) (X K KX KY R1 R0 : ℕ → ℕ → ℝ) (hK : ∀ i j, K i j = K j i)
    (h0 : ∀ i j, KX i j = ∑ a ∈ range n, X i a * K j a)
    (h1 : ∀ i j, KY i j = if i < n ∧ j < n then KX i j else 0)
    (h2 : ∀ i j, R1 i j = if j ≤ i ∧ i < n then ∑ a ∈ range n, X i a * KY j a else 0)
    (h3 : ∀ i j, R0 i j = if i < n ∧ j < n then (if j ≤ i then R1 i j else R1 j i) else ∑ a ∈ range n, X i a * KX j a) (i j : ℕ) :
    R0 i j = ∑ a ∈ range n, X i a * KX j a := by
  have e : ∀ i j, j ≤ i → i < n → R1 i j = ∑ a ∈ range n, X i a * KX j a := fun i j a b => by
    --> a : j ≤ i;  b : i < n  ⊢ R1 i j = ∑ a ∈ range n, X i a * KX j a
    rw [h2, if_pos ⟨a, b⟩]
    --> ⊢ ∑ a ∈ range n, X i a * KY j a = ∑ a ∈ range n, X i a * KX j a
    exact Finset.sum_congr rfl fun c hc => by rw [h1, if_pos ⟨by omega, Finset.mem_range.1 hc⟩]
  rw [h3]
  --> ⊢ (if i < n ∧ j < n then if j ≤ i then R1 i j else R1 j i else ∑ a ∈ range n, X i a * KX j a) = ∑ a ∈ range n, X i a * KX j a
  split_ifs with a b
  --> a : i < n ∧ j < n;  b : j ≤ i  ⊢ R1 i j = ∑ a ∈ range n, X i a * KX j a
  · exact e i j b a.1
  --> a : i < n ∧ j < n;  b : ¬j ≤ i  ⊢ R1 j i = ∑ a ∈ range n, X i a * KX j a
  · rw [e j i (by omega) a.2]
    --> ⊢ ∑ a ∈ range n, X j a * KX i a = ∑ a ∈ range n, X i a * KX j a
    simp only [h0, Finset.mul_sum]
    --> ⊢ ∑ x ∈ range n, ∑ i_1 ∈ range n, X j x * (X i i_1 * K x i_1) = ∑ x ∈ range n, ∑ i_1 ∈ range n, X i x * (X j i_1 * K x i_1)
    rw [Finset.sum_comm]
    --> ⊢ ∑ y ∈ range n, ∑ x ∈ range n, X j x * (X i y * K x y) = …
    exact Finset.sum_congr rfl fun c _ => Finset.sum_congr rfl fun d _ => by rw [hK]; /-> c : ℕ;  x✝¹ : c ∈ range n;  d : ℕ;  x✝ : d ∈ range n  ⊢ X j d * (X i c * K c d) = X i c * (X j d * K c d) -/ ring
  --> a : ¬(i < n ∧ j < n)  ⊢ ∑ a ∈ range n, X i a * KX j a = ∑ a ∈ range n, X i a * KX j a
  · rfl

lemma kt_fast (n m y : ℕ) (u v t : ℕ → ℝ) (src : ℕ → ℕ) (I : ℕ → ℕ → ℕ → ℝ) (J : ℕ → ℕ → ℝ) (hI : ∀ b i j, I b i j = I b j i)
    (hJ : ∀ i j, J i j = if j ≤ i then ∑ b ∈ range m, (if src b = y then t b * I b i j else 0) else 0) :
    ∑ i ∈ range n, u i * ∑ j ∈ range n, v j * (if j ≤ i then J i j else J j i)
      = ∑ b ∈ range m, (if src b = y then t b else 0) * ∑ i ∈ range n, u i * ∑ j ∈ range n, v j * I b i j := by
  have e : ∀ i j, (if j ≤ i then J i j else J j i) = ∑ b ∈ range m, (if src b = y then t b else 0) * I b i j := fun i j => by
    --> i j : ℕ  ⊢ (if j ≤ i then J i j else J j i) = ∑ b ∈ range m, (if src b = y then t b else 0) * I b i j
    by_cases a : j ≤ i
    --> a : j ≤ i
    · rw [if_pos a, hJ, if_pos a]; /-> ⊢ (∑ b ∈ range m, if src b = y then t b * I b i j else 0) = … -/ simp only [ite_mul, zero_mul]
    --> a : ¬j ≤ i
    · rw [if_neg a, hJ, if_pos (by omega)]; /-> ⊢ (∑ b ∈ range m, if src b = y then t b * I b j i else 0) = … -/ simp only [ite_mul, zero_mul, hI _ j i]
  simp only [e, Finset.mul_sum]
  --> ⊢ ∑ x ∈ range n, ∑ x_1 ∈ range n, ∑ i ∈ range m, u x * (v x_1 * ((if src i = y then t i else 0) * I i x x_1)) = ∑ x ∈ range m, ∑ x_1 ∈ range n, ∑ i ∈ range n, (if src x = y then t x else 0) * (u x_1 * (v i * I x x_1 i))
  rw [Finset.sum_comm (s := range m)]
  --> ⊢ … = ∑ y_1 ∈ range n, ∑ x ∈ range m, ∑ i ∈ range n, (if src x = y then t x else 0) * (u y_1 * (v i * I x y_1 i))
  refine Finset.sum_congr rfl fun i _ => ?_
  --> i : ℕ;  x✝ : i ∈ range n
  --> ⊢ ∑ x ∈ range n, ∑ i_1 ∈ range m, u i * (v x * ((if src i_1 = y then t i_1 else 0) * I i_1 i x)) = ∑ x ∈ range m, ∑ i_1 ∈ range n, (if src x = y then t x else 0) * (u i * (v i_1 * I x i i_1))
  rw [Finset.sum_comm]
  --> ⊢ ∑ y_1 ∈ range m, ∑ x ∈ range n, u i * (v x * ((if src y_1 = y then t y_1 else 0) * I y_1 i x)) = …
  exact Finset.sum_congr rfl fun c _ => Finset.sum_congr rfl fun d _ => by ring
lemma merge_sum (m n : ℕ) (f A : ℕ → ℕ) (B : ℕ → ℝ) (hf : ∀ b < m, f b < n) :
    ∑ b ∈ Finset.range m, (A b : ℝ) * B (f b) = ∑ a ∈ Finset.range n, ((∑ b ∈ Finset.range m, if f b = a then A b else 0 : ℕ) : ℝ) * B a := by
  simp only [Nat.cast_sum, Finset.sum_mul]
  --> ⊢ ∑ b ∈ range m, ↑(A b) * B (f b) = ∑ x ∈ range n, ∑ i ∈ range m, ↑(if f i = x then A i else 0) * B x
  rw [Finset.sum_comm]
  --> ⊢ ∑ b ∈ range m, ↑(A b) * B (f b) = ∑ y ∈ range m, ∑ x ∈ range n, ↑(if f y = x then A y else 0) * B x
  refine Finset.sum_congr rfl fun b hb => ?_
  --> b : ℕ;  hb : b ∈ range m  ⊢ ↑(A b) * B (f b) = ∑ x ∈ range n, ↑(if f b = x then A b else 0) * B x
  simp [hf b (Finset.mem_range.1 hb)]
def QBd (g p : ℕ) (x : ℝ) (n : ℕ) : Prop := 0 ≤ x ∧ (g < p → x ≤ n) ∧ (¬ g < p → (n : ℝ) ≤ x)
noncomputable def sgQ (g p : ℕ) : ℝ := if g < p then 1 else -1
lemma qbd_term {g p a b c : ℕ} {x y z : ℝ} (hx : QBd g p x a) (hy : QBd g p y b) (hz : QBd g p z c) :
    sgQ g p * (x * y * z) ≤ sgQ g p * (a * b * c) := by
  obtain ⟨x0, x1, x2⟩ := hx
  --> x0 : 0 ≤ x;  x1 : g < p → x ≤ ↑a;  x2 : ¬g < p → ↑a ≤ x
  obtain ⟨y0, y1, y2⟩ := hy
  --> y0 : 0 ≤ y;  y1 : g < p → y ≤ ↑b;  y2 : ¬g < p → ↑b ≤ y
  obtain ⟨z0, z1, z2⟩ := hz
  --> z0 : 0 ≤ z;  z1 : g < p → z ≤ ↑c;  z2 : ¬g < p → ↑c ≤ z
  unfold sgQ
  --> ⊢ (if g < p then 1 else -1) * (x * y * z) ≤ (if g < p then 1 else -1) * (↑a * ↑b * ↑c)
  split_ifs with h
  --> h : g < p  ⊢ 1 * (x * y * z) ≤ 1 * (↑a * ↑b * ↑c)
  · have := mul_le_mul (mul_le_mul (x1 h) (y1 h) y0 (by positivity)) (z1 h) z0 (by positivity)
    --> this : x * y * z ≤ ↑a * ↑b * ↑c
    linarith
  --> h : ¬g < p  ⊢ -1 * (x * y * z) ≤ -1 * (↑a * ↑b * ↑c)
  · have := mul_le_mul (mul_le_mul (x2 h) (y2 h) (by positivity) x0) (z2 h) (by positivity) (by positivity)
    --> this : ↑a * ↑b * ↑c ≤ x * y * z
    linarith
lemma div_term (g p w D : ℕ) (hD : 0 < D) : sgQ g p * w ≤ sgQ g p * ((w / D + (if g < p then 1 else 0) : ℕ) * D) := by
  unfold sgQ
  --> ⊢ (if g < p then 1 else -1) * ↑w ≤ (if g < p then 1 else -1) * (↑(w / D + if g < p then 1 else 0) * ↑D)
  split_ifs with h
  --> h : g < p  ⊢ 1 * ↑w ≤ 1 * (↑(w / D + 1) * ↑D)
  · have h1 : w ≤ (w / D + 1) * D := by rw [mul_comm]; /-> ⊢ w ≤ D * (w / D + 1) -/ exact (Nat.lt_mul_div_succ w hD).le
    have h2 : (w : ℝ) ≤ ((w / D + 1 : ℕ) : ℝ) * D := by exact_mod_cast h1
    linarith
  --> h : ¬g < p  ⊢ -1 * ↑w ≤ -1 * (↑(w / D + 0) * ↑D)
  · have h1 : (w / D + 0) * D ≤ w := Nat.div_mul_le_self w D
    have h2 : ((w / D + 0 : ℕ) : ℝ) * D ≤ w := by exact_mod_cast h1
    linarith
theorem nat_grid (m n1 n2 np D Kq : ℕ) (f1 f2 : ℕ → ℕ) (x y z sy sz : ℕ → ℝ) (S K : ℝ) (NX NY NZ Y1 X2 Y2 Z2 XY : ℕ → ℕ)
    (hS : 0 < S) (hD : 0 < D) (hK : (Kq : ℝ) * D ≤ K * S) (hnp : np ≤ n2)
    (hsy : ∀ b < m, 0 < sy b) (hsz : ∀ b < m, 0 < sz b)
    (hf1 : ∀ b < m, f1 b < n1) (hf2 : ∀ a < n1, f2 a < n2)
    (hx : ∀ b < m, QBd (f2 (f1 b)) np (sgQ (f2 (f1 b)) np * x b * (S / (sy b * sz b))) (NX b))
    (hy : ∀ b < m, QBd (f2 (f1 b)) np (y b * sy b) (NY b))
    (hz : ∀ b < m, QBd (f2 (f1 b)) np (z b * sz b) (NZ b))
    (e1 : ∀ b < m, NY b = Y1 (f1 b)) (e2 : ∀ b < m, NZ b = Z2 (f2 (f1 b)))
    (e3 : ∀ a < n1, (∑ b ∈ Finset.range m, if f1 b = a then NX b else 0) = X2 (f2 a))
    (e4 : ∀ g < n2, (∑ a ∈ Finset.range n1, if f2 a = g then Y1 a else 0) = Y2 g)
    (e5 : ∀ g, XY g = X2 g * Y2 g / D + (if g < np then 1 else 0))
    (h : ∑ g ∈ Finset.range np, XY g * Z2 g ≤ Kq + ∑ g ∈ Finset.range (n2 - np), XY (np + g) * Z2 (np + g)) :
    ∑ b ∈ Finset.range m, x b * y b * z b ≤ K := by
  refine le_of_mul_le_mul_right (le_trans ?_ hK) hS
  --> ⊢ (∑ b ∈ range m, x b * y b * z b) * S ≤ ↑Kq * ↑D
  calc (∑ b ∈ Finset.range m, x b * y b * z b) * S
      ≤ ∑ b ∈ Finset.range m, (NX b : ℝ) * (sgQ (f2 (f1 b)) np * Y1 (f1 b) * Z2 (f2 (f1 b))) := by
        rw [Finset.sum_mul]
        --> ⊢ ∑ i ∈ range m, x i * y i * z i * S ≤ …
        refine Finset.sum_le_sum fun b hb => ?_
        --> b : ℕ;  hb : b ∈ range m
        --> ⊢ x b * y b * z b * S ≤ ↑(NX b) * (sgQ (f2 (f1 b)) np * ↑(Y1 (f1 b)) * ↑(Z2 (f2 (f1 b))))
        have hb := Finset.mem_range.1 hb
        --> hb : b < m
        have h1 := qbd_term (hx b hb) (hy b hb) (hz b hb)
        --> h1 : sgQ (f2 (f1 b)) np * (sgQ (f2 (f1 b)) np * x b * (S / (sy b * sz b)) * (y b * sy b) * (z b * sz b)) ≤ sgQ (f2 (f1 b)) np * (↑(NX b) * ↑(NY b) * ↑(NZ b))
        have h2 := (hsy b hb).ne'
        --> h2 : sy b ≠ 0
        have h3 := (hsz b hb).ne'
        --> h3 : sz b ≠ 0
        rw [e1 b hb, e2 b hb] at h1
        --> h1 : … ≤ sgQ (f2 (f1 b)) np * (↑(NX b) * ↑(Y1 (f1 b)) * ↑(Z2 (f2 (f1 b))))
        refine le_trans (le_of_eq ?_) (h1.trans (le_of_eq (by ring)))
        --> ⊢ x b * y b * z b * S = sgQ (f2 (f1 b)) np * (sgQ (f2 (f1 b)) np * x b * (S / (sy b * sz b)) * (y b * sy b) * (z b * sz b))
        unfold sgQ
        --> ⊢ x b * y b * z b * S = (if f2 (f1 b) < np then 1 else -1) * ((if f2 (f1 b) < np then 1 else -1) * x b * (S / (sy b * sz b)) * (y b * sy b) * (z b * sz b))
        split_ifs <;> field_simp
    _ = ∑ a ∈ Finset.range n1, (Y1 a : ℝ) * (sgQ (f2 a) np * X2 (f2 a) * Z2 (f2 a)) := by
        refine (merge_sum m n1 f1 NX (fun a => sgQ (f2 a) np * Y1 a * Z2 (f2 a)) hf1).trans ?_
        --> ⊢ ∑ a ∈ range n1, ↑(∑ b ∈ range m, if f1 b = a then NX b else 0) * (sgQ (f2 a) np * ↑(Y1 a) * ↑(Z2 (f2 a))) = …
        refine Finset.sum_congr rfl fun a ha => ?_
        --> a : ℕ;  ha : a ∈ range n1
        --> ⊢ ↑(∑ b ∈ range m, if f1 b = a then NX b else 0) * (sgQ (f2 a) np * ↑(Y1 a) * ↑(Z2 (f2 a))) = ↑(Y1 a) * (sgQ (f2 a) np * ↑(X2 (f2 a)) * ↑(Z2 (f2 a)))
        rw [e3 a (Finset.mem_range.1 ha)]; /-> ⊢ ↑(X2 (f2 a)) * … = … -/ ring
    _ = ∑ g ∈ Finset.range n2, sgQ g np * ((X2 g * Y2 g : ℕ) : ℝ) * Z2 g := by
        refine (merge_sum n1 n2 f2 Y1 (fun g => sgQ g np * X2 g * Z2 g) hf2).trans ?_
        --> ⊢ ∑ a ∈ range n2, ↑(∑ b ∈ range n1, if f2 b = a then Y1 b else 0) * (sgQ a np * ↑(X2 a) * ↑(Z2 a)) = …
        refine Finset.sum_congr rfl fun a ha => ?_
        --> a : ℕ;  ha : a ∈ range n2  ⊢ … = sgQ a np * ↑(X2 a * Y2 a) * ↑(Z2 a)
        rw [e4 a (Finset.mem_range.1 ha)]; push_cast; /-> ⊢ ↑(Y2 a) * (sgQ a np * ↑(X2 a) * ↑(Z2 a)) = sgQ a np * (↑(X2 a) * ↑(Y2 a)) * ↑(Z2 a) -/ ring
    _ ≤ ∑ g ∈ Finset.range (np + (n2 - np)), sgQ g np * (XY g * D) * Z2 g := by
        rw [Nat.add_sub_cancel' hnp]
        --> ⊢ ∑ g ∈ range n2, sgQ g np * ↑(X2 g * Y2 g) * ↑(Z2 g) ≤ ∑ g ∈ range n2, sgQ g np * (↑(XY g) * ↑D) * ↑(Z2 g)
        refine Finset.sum_le_sum fun g _ => ?_
        --> g : ℕ;  x✝ : g ∈ range n2
        --> ⊢ sgQ g np * ↑(X2 g * Y2 g) * ↑(Z2 g) ≤ sgQ g np * (↑(XY g) * ↑D) * ↑(Z2 g)
        rw [e5]
        --> ⊢ sgQ g np * ↑(X2 g * Y2 g) * ↑(Z2 g) ≤ sgQ g np * (↑(X2 g * Y2 g / D + if g < np then 1 else 0) * ↑D) * ↑(Z2 g)
        exact mul_le_mul_of_nonneg_right (div_term g np _ D hD) (Nat.cast_nonneg _)
    _ = (∑ g ∈ Finset.range np, (XY g : ℝ) * Z2 g) * D + (∑ g ∈ Finset.range (n2 - np), (XY (np + g) : ℝ) * Z2 (np + g)) * (-D) := by
        rw [Finset.sum_range_add, Finset.sum_mul, Finset.sum_mul]
        --> ⊢ ∑ x ∈ range np, sgQ x np * (↑(XY x) * ↑D) * ↑(Z2 x) + ∑ x ∈ range (n2 - np), sgQ (np + x) np * (↑(XY (np + x)) * ↑D) * ↑(Z2 (np + x)) = ∑ i ∈ range np, ↑(XY i) * ↑(Z2 i) * ↑D + ∑ i ∈ range (n2 - np), ↑(XY (np + i)) * ↑(Z2 (np + i)) * -↑D
        congr 1
        --> ⊢ ∑ x ∈ range np, sgQ x np * (↑(XY x) * ↑D) * ↑(Z2 x) = ∑ i ∈ range np, ↑(XY i) * ↑(Z2 i) * ↑D
        · refine Finset.sum_congr rfl fun g hg => ?_
          --> g : ℕ;  hg : g ∈ range np  ⊢ sgQ g np * (↑(XY g) * ↑D) * ↑(Z2 g) = ↑(XY g) * ↑(Z2 g) * ↑D
          rw [sgQ, if_pos (Finset.mem_range.1 hg)]; /-> ⊢ 1 * (↑(XY g) * ↑D) * ↑(Z2 g) = ↑(XY g) * ↑(Z2 g) * ↑D -/ ring
        --> ⊢ ∑ x ∈ range (n2 - np), sgQ (np + x) np * (↑(XY (np + x)) * ↑D) * ↑(Z2 (np + x)) = ∑ i ∈ range (n2 - np), ↑(XY (np + i)) * ↑(Z2 (np + i)) * -↑D
        · refine Finset.sum_congr rfl fun g hg => ?_
          --> g : ℕ;  hg : g ∈ range (n2 - np)
          --> ⊢ sgQ (np + g) np * (↑(XY (np + g)) * ↑D) * ↑(Z2 (np + g)) = ↑(XY (np + g)) * ↑(Z2 (np + g)) * -↑D
          rw [sgQ, if_neg (by omega)]; /-> ⊢ -1 * (↑(XY (np + g)) * ↑D) * ↑(Z2 (np + g)) = ↑(XY (np + g)) * ↑(Z2 (np + g)) * -↑D -/ ring
    _ ≤ Kq * D := by
        have h1 : (∑ g ∈ Finset.range np, (XY g : ℝ) * Z2 g) ≤ Kq + ∑ g ∈ Finset.range (n2 - np), (XY (np + g) : ℝ) * Z2 (np + g) := by exact_mod_cast h
        have h2 := mul_le_mul_of_nonneg_right h1 (Nat.cast_nonneg (α := ℝ) D)
        --> h2 : (∑ g ∈ range np, ↑(XY g) * ↑(Z2 g)) * ↑D ≤ (↑Kq + ∑ g ∈ range (n2 - np), ↑(XY (np + g)) * ↑(Z2 (np + g))) * ↑D
        linarith
lemma qsg_eq (g p : ℕ) : Numerics.qsg g p = sgQ g p := by
  unfold Numerics.qsg sgQ; /-> ⊢ (if g < p then 1 else -1) = if g < p then 1 else -1 -/ split_ifs <;> simp
lemma qbd_spec {g p n : ℕ} {x : ℝ} (h : Numerics.qbd g p x n = 1) (hx : 0 ≤ x) : QBd g p x n := by
  unfold Numerics.qbd at h
  --> h : (if g < p then if x ≤ ↑n then 1 else 0 else if n = 0 then 1 else if ↑n ≤ x then 1 else 0) = 1
  refine ⟨hx, fun hg => ?_, fun hg => ?_⟩
  --> hg : g < p  ⊢ x ≤ ↑n
  · by_contra hc
    --> hc : ¬x ≤ ↑n  ⊢ False
    rw [if_pos hg, if_neg hc] at h; /-> h : 0 = 1 -/ omega
  --> hg : ¬g < p  ⊢ ↑n ≤ x
  · by_cases hn : n = 0
    --> hn : n = 0
    · simpa [hn] using hx
    --> hn : ¬n = 0
    by_contra hc
    --> hc : ¬↑n ≤ x  ⊢ False
    rw [if_neg hg, if_neg hn, if_neg hc] at h; omega
lemma gvx_nn (e s l a r : ℝ) (i n : ℕ) : 0 ≤ Numerics.gvx e s l a r i n := by
  have h1 : ∀ s a b, 0 ≤ Numerics.gup s a b := fun s a b => by
    --> b : ℝ  ⊢ 0 ≤ Numerics.gup s a b
    unfold Numerics.gup; /-> ⊢ 0 ≤ if (b - a) ^ 2 ≤ s then rexp (((b - a) ^ 2 / 4 - a ^ 2) / s) else rexp (-max 0 (max (min a b) (-max a b)) ^ 2 / s) -/ split_ifs <;> exact (Real.exp_pos _).le
  have h2 : ∀ p q, 0 ≤ Numerics.gdn p q := fun p q => by
    --> p q : ℝ  ⊢ 0 ≤ Numerics.gdn p q
    show 0 ≤ Real.exp (min ((p + q) / 2) (min p q + 1)) * (1 + p - min ((p + q) / 2) (min p q + 1))
    exact mul_nonneg (Real.exp_pos _).le (by linarith [min_le_right ((p + q) / 2) (min p q + 1), min_le_left p q])
  unfold Numerics.gvx
  --> ⊢ 0 ≤ if 0 ≤ e then max (Numerics.gup s a l) (Numerics.gup s a r) else if i = 0 ∨ i = n then 0 else min (Numerics.gdn (-a ^ 2 / s) (-l ^ 2 / s)) (Numerics.gdn (-a ^ 2 / s) (-r ^ 2 / s))
  split_ifs
  --> h✝ : 0 ≤ e  ⊢ 0 ≤ max (Numerics.gup s a l) (Numerics.gup s a r)
  · exact le_max_of_le_left (h1 _ _ _)
  --> h✝¹ : ¬0 ≤ e;  h✝ : i = 0 ∨ i = n  ⊢ 0 ≤ 0
  · simp
  --> h✝¹ : ¬0 ≤ e;  h✝ : ¬(i = 0 ∨ i = n)
  --> ⊢ 0 ≤ min (Numerics.gdn (-a ^ 2 / s) (-l ^ 2 / s)) (Numerics.gdn (-a ^ 2 / s) (-r ^ 2 / s))
  · exact le_min (h2 _ _) (h2 _ _)
end

noncomputable section
open MeasureTheory Real Finset
def wg_a (j : ℕ) : Ga := ⟨Numerics.ws_a j, Numerics.wx_a j, 0, Numerics.wz_a j, Real.exp_pos _⟩
def g_a (I : ℕ) : Ga := ⟨Numerics.gs_a I, Numerics.gx_a I, Numerics.gy_a I, Numerics.gz_a I, Real.exp_pos _⟩
lemma ps_pos_a (a : ℕ) : 0 < Numerics.ps_a a := Real.exp_pos _
def pg_a (a : ℕ) : Ga := ⟨Numerics.ps_a a, Numerics.px_a a, Numerics.py_a a, Numerics.pz_a a, ps_pos_a a⟩
def φ_a (p : ℕ) : NS Space := gsum Numerics.n_a (Numerics.C_a p) pg_a
theorem on_a (h : Facts) : ONb Numerics.M_a φ_a :=
  gs_on Numerics.n_a Numerics.M_a pg_a Numerics.Cs_a Numerics.C_a Numerics.GS_a Numerics.GL_a (fun _ _ => rfl) (fun k p => Numerics.GL_a.eq_1 k p) (fun k a => Numerics.C_a.eq_1 k a) h.2.2.2.2.2.2.2.2.2.2.2.2.2.2.2.2.2.2.2.2.2.2.2.2.2.2.2.2.2.2.1
lemma g_wg_a {b : ℕ} (hb : b < Numerics.nW_a) : g_a b = wg_a b := by
  simp only [g_a, wg_a, Numerics.gs_a, Numerics.gx_a, Numerics.gy_a, Numerics.gz_a, Numerics.ws_a, if_pos hb]
lemma gq_a (h : Facts) (c : ℕ) (hc : c < 2) (i : ℕ) (hi : i < Numerics.nX_a 0 + 1) (j : ℕ) (hj : j < Numerics.nX_a 1 + 1) (k : ℕ) (hk : k < Numerics.nX_a 2 + 1) :
    ∑ b ∈ Finset.range Numerics.nP_a, Numerics.GX_a c i b * Numerics.GY_a c j b * Numerics.GZ_a c k b ≤ Numerics.qKK_a c := by
  obtain ⟨a1, a2, a3, a4⟩ := h.2.2.2.2.2.2.2.2.2.2.2.2.2.2.2.2.2.2.2.2.1 c hc
  --> a1 : 0 < Numerics.qS_a c;  a2 : 0 < Numerics.qD_a c
  --> a3 : ↑(Numerics.qK_a c) * ↑(Numerics.qD_a c) ≤ Numerics.qKK_a c * Numerics.qS_a c
  --> a4 : Numerics.qnp_a c ≤ Numerics.qn2_a
  have hb := h.2.2.2.2.2.2.2.2.2.2.2.2.2.2.2.2.2.2.2.2.2.1 c hc
  --> hb : ∀ b < Numerics.nP_a, 0 < Numerics.qsy_a c b ∧ 0 < Numerics.qsz_a c b ∧ 0 ≤ Numerics.qsg (Numerics.qf2_a (Numerics.qf1_a b)) (Numerics.qnp_a c) * Numerics.eG_a c b * Numerics.nn (Numerics.gs_a b) 0
  refine nat_grid Numerics.nP_a Numerics.qn1_a Numerics.qn2_a (Numerics.qnp_a c) (Numerics.qD_a c) (Numerics.qK_a c) Numerics.qf1_a Numerics.qf2_a (Numerics.GX_a c i) (Numerics.GY_a c j) (Numerics.GZ_a c k) (Numerics.qsy_a c) (Numerics.qsz_a c) (Numerics.qS_a c) (Numerics.qKK_a c)
    (Numerics.qNX_a i c) (Numerics.qNY_a j c) (Numerics.qNZ_a k c) (fun a => Numerics.qNY_a j c (Numerics.qr1_a a)) (fun g => Numerics.qX1_a (i - (2 * i - Numerics.nX_a 0)) c (Numerics.qr2_a g))
    (Numerics.qY2_a (j - (2 * j - Numerics.nX_a 1)) c) (Numerics.qZ2_a k c) (Numerics.qXY_a (i - (2 * i - Numerics.nX_a 0)) (j - (2 * j - Numerics.nX_a 1)) c) a1 a2 a3 a4
    (fun b p => (hb b p).1) (fun b p => (hb b p).2.1) h.2.2.2.2.2.2.2.2.2.2.2.2.2.2.2.2.2.2.2.2.2.2.1 h.2.2.2.2.2.2.2.2.2.2.2.2.2.2.2.2.2.2.2.2.2.2.2.1 (fun b p => ?_) (fun b p => ?_) (fun b p => ?_)
    (fun b p => (h.2.2.2.2.2.2.2.2.2.2.2.2.2.2.2.2.2.2.2.2.2.2.2.2.2.1 j hj c hc b p).2) (fun b p => (h.2.2.2.2.2.2.2.2.2.2.2.2.2.2.2.2.2.2.2.2.2.2.2.2.2.2.1 k hk c hc b p).2) (h.2.2.2.2.2.2.2.2.2.2.2.2.2.2.2.2.2.2.2.2.2.2.2.2.2.2.2.1 i hi c hc) (h.2.2.2.2.2.2.2.2.2.2.2.2.2.2.2.2.2.2.2.2.2.2.2.2.2.2.2.2.1 j hj c hc) (fun g => rfl)
    (h.2.2.2.2.2.2.2.2.2.2.2.2.2.2.2.2.2.2.2.2.2.2.2.2.2.2.2.2.2.1 (i - (2 * i - Numerics.nX_a 0)) (by omega) (j - (2 * j - Numerics.nX_a 1)) (by omega) c hc k hk)
  --> b : ℕ;  p : b < Numerics.nP_a
  --> ⊢ QBd (Numerics.qf2_a (Numerics.qf1_a b)) (Numerics.qnp_a c) (sgQ (Numerics.qf2_a (Numerics.qf1_a b)) (Numerics.qnp_a c) * Numerics.GX_a c i b * (Numerics.qS_a c / (Numerics.qsy_a c b * Numerics.qsz_a c b))) (Numerics.qNX_a i c b)
  · rw [← qsg_eq]
    --> ⊢ QBd (Numerics.qf2_a (Numerics.qf1_a b)) (Numerics.qnp_a c) (Numerics.qsg (Numerics.qf2_a (Numerics.qf1_a b)) (Numerics.qnp_a c) * Numerics.GX_a c i b * …) (Numerics.qNX_a i c b)
    refine qbd_spec (h.2.2.2.2.2.2.2.2.2.2.2.2.2.2.2.2.2.2.2.2.2.2.2.2.1 i hi c hc b p) (mul_nonneg ?_ (div_pos a1 (mul_pos (hb b p).1 (hb b p).2.1)).le)
    --> ⊢ 0 ≤ Numerics.qsg (Numerics.qf2_a (Numerics.qf1_a b)) (Numerics.qnp_a c) * Numerics.GX_a c i b
    have h1 : 0 ≤ Numerics.gv_a 0 (Numerics.eG_a c b) (Numerics.gs_a b) (Numerics.gx_a b) i := gvx_nn _ _ _ _ _ _ _
    refine (mul_nonneg (hb b p).2.2 h1).trans (le_of_eq ?_)
    --> ⊢ … * Numerics.eG_a c b * Numerics.nn (Numerics.gs_a b) 0 * Numerics.gv_a 0 (Numerics.eG_a c b) (Numerics.gs_a b) (Numerics.gx_a b) i = Numerics.qsg (Numerics.qf2_a (Numerics.qf1_a b)) (Numerics.qnp_a c) * Numerics.GX_a c i b
    unfold Numerics.GX_a; /-> ⊢ … = … * (Numerics.eG_a c b * Numerics.nn (Numerics.gs_a b) 0 * Numerics.gv_a 0 (Numerics.eG_a c b) (Numerics.gs_a b) (Numerics.gx_a b) i) -/ ring
  --> b : ℕ;  p : b < Numerics.nP_a
  --> ⊢ QBd (Numerics.qf2_a (Numerics.qf1_a b)) (Numerics.qnp_a c) (Numerics.GY_a c j b * Numerics.qsy_a c b) (Numerics.qNY_a j c b)
  · exact qbd_spec (h.2.2.2.2.2.2.2.2.2.2.2.2.2.2.2.2.2.2.2.2.2.2.2.2.2.1 j hj c hc b p).1 (mul_nonneg (gvx_nn _ _ _ _ _ _ _) (hb b p).1.le)
  --> b : ℕ;  p : b < Numerics.nP_a
  --> ⊢ QBd (Numerics.qf2_a (Numerics.qf1_a b)) (Numerics.qnp_a c) (Numerics.GZ_a c k b * Numerics.qsz_a c b) (Numerics.qNZ_a k c b)
  · exact qbd_spec (h.2.2.2.2.2.2.2.2.2.2.2.2.2.2.2.2.2.2.2.2.2.2.2.2.2.2.1 k hk c hc b p).1 (mul_nonneg (gvx_nn _ _ _ _ _ _ _) (hb b p).2.1.le)
theorem ap_a (h : Facts) (u : SS Space) :
    0 ≤ qf Numerics.the_a Numerics.kap_a (gsum Numerics.nW_a Numerics.wc_a wg_a) u + ∑ b ∈ range Numerics.nP_a, Numerics.cP_a b * ip (g_a b).N (toN u) ^ 2 := by
  refine apriori Numerics.the_a Numerics.kap_a _ Numerics.nP_a Numerics.cP_a g_a h.2.2.2.2.2.2.2.2.2.2.2.2.2.2.2.2.2.2.2.1 (fun x => ?_) (fun x => ?_) u
  --> x : Space  ⊢ ev … x ≤ Numerics.kap_a + ∑ b ∈ range Numerics.nP_a, Numerics.cP_a b * ev (g_a b).N x
  · have h1 := grid3 (Numerics.XG_a 0) (Numerics.XG_a 1) (Numerics.XG_a 2) (Numerics.nX_a 0) (Numerics.nX_a 1) (Numerics.nX_a 2) Numerics.nP_a g_a (Numerics.eG_a 0) Numerics.kap_a h.2.2.2.2.2.2.2.2.2.2.2.2.2.2.2.2.1 h.2.2.2.2.2.2.2.2.2.2.2.2.2.2.2.2.2.1 h.2.2.2.2.2.2.2.2.2.2.2.2.2.2.2.2.2.2.1 (fun i hi j hj k hk => (gq_a h 0 (by norm_num) i hi j hj k hk).trans (by simp [Numerics.qKK_a])) x
    --> h1 : ∑ b ∈ range Numerics.nP_a, Numerics.eG_a 0 b * ev (g_a b).N x ≤ Numerics.kap_a
    have h2 : ∀ b, Numerics.eG_a 0 b * ev (g_a b).N x = (if b < Numerics.nW_a then Numerics.wc_a b * ev (wg_a b).N x else 0) - Numerics.cP_a b * ev (g_a b).N x := by
      intro b
      --> b : ℕ
      rw [Numerics.eG_a, if_pos rfl]
      --> ⊢ ((if b < Numerics.nW_a then Numerics.wc_a b else 0) - Numerics.cP_a b) * ev (g_a b).N x = …
      split_ifs with hb
      --> hb : b < Numerics.nW_a
      --> ⊢ (Numerics.wc_a b - Numerics.cP_a b) * ev (g_a b).N x = Numerics.wc_a b * ev (wg_a b).N x - Numerics.cP_a b * ev (g_a b).N x
      · rw [g_wg_a hb]; /-> ⊢ (Numerics.wc_a b - Numerics.cP_a b) * ev (wg_a b).N x = Numerics.wc_a b * ev (wg_a b).N x - Numerics.cP_a b * ev (wg_a b).N x -/ ring
      --> hb : ¬b < Numerics.nW_a
      --> ⊢ (0 - Numerics.cP_a b) * ev (g_a b).N x = 0 - Numerics.cP_a b * ev (g_a b).N x
      · ring
    simp only [h2] at h1
    --> h1 : ∑ x_1 ∈ range Numerics.nP_a, ((if x_1 < Numerics.nW_a then Numerics.wc_a x_1 * ev (wg_a x_1).N x else 0) - Numerics.cP_a x_1 * ev (g_a x_1).N x) ≤ Numerics.kap_a
    rw [Finset.sum_sub_distrib, sum_range_ite h.2.2.2.2.2.2.2.2.2.2.2.2.2.2.2.1] at h1
    --> h1 : ∑ p ∈ range Numerics.nW_a, Numerics.wc_a p * ev (wg_a p).N x - ∑ x_1 ∈ range Numerics.nP_a, … ≤ Numerics.kap_a
    rw [ev_gsum]; /-> ⊢ ∑ a ∈ range Numerics.nW_a, Numerics.wc_a a * ev (wg_a a).N x ≤ … -/ linarith
  --> x : Space
  --> ⊢ ∑ b ∈ range Numerics.nP_a, Numerics.cP_a b * (g_a b).s / 2 * ev (g_a b).N x ≤ Numerics.the_a
  · have h1 := grid3 (Numerics.XG_a 0) (Numerics.XG_a 1) (Numerics.XG_a 2) (Numerics.nX_a 0) (Numerics.nX_a 1) (Numerics.nX_a 2) Numerics.nP_a g_a (Numerics.eG_a 1) Numerics.the_a h.2.2.2.2.2.2.2.2.2.2.2.2.2.2.2.2.1 h.2.2.2.2.2.2.2.2.2.2.2.2.2.2.2.2.2.1 h.2.2.2.2.2.2.2.2.2.2.2.2.2.2.2.2.2.2.1 (fun i hi j hj k hk => (gq_a h 1 (by norm_num) i hi j hj k hk).trans (by simp [Numerics.qKK_a])) x
    --> h1 : ∑ b ∈ range Numerics.nP_a, Numerics.eG_a 1 b * ev (g_a b).N x ≤ Numerics.the_a
    refine le_trans (le_of_eq (Finset.sum_congr rfl fun b _ => ?_)) h1
    --> b : ℕ;  x✝ : b ∈ range Numerics.nP_a
    --> ⊢ Numerics.cP_a b * (g_a b).s / 2 * ev (g_a b).N x = Numerics.eG_a 1 b * ev (g_a b).N x
    rw [Numerics.eG_a, if_neg (by norm_num)]; /-> ⊢ Numerics.cP_a b * (g_a b).s / 2 * ev (g_a b).N x = Numerics.cP_a b * Numerics.gs_a b / 2 * ev (g_a b).N x -/ rfl
lemma rs_pos_a (I a : ℕ) : 0 < Numerics.rs_a I a := by
  rw [Numerics.rs_a]; split_ifs
  --> h✝ : a < Numerics.nr_a I
  --> ⊢ 0 < Numerics.ws_a a * Numerics.gs_a I / (Numerics.ws_a a + Numerics.gs_a I)
  · exact ((wg_a a).mul (g_a I)).pos
  --> h✝ : ¬a < Numerics.nr_a I  ⊢ 0 < Numerics.gs_a I
  · exact (g_a I).pos
def rg_a (I a : ℕ) : Ga := ⟨Numerics.rs_a I a, Numerics.rx_a I a, Numerics.ry_a I a, Numerics.rz_a I a, rs_pos_a I a⟩
lemma rg_eq_a (I a : ℕ) : rg_a I a = if a < Numerics.nr_a I then (wg_a a).mul (g_a I) else g_a I := by
  by_cases ha : a < Numerics.nr_a I
  --> ha : a < Numerics.nr_a I
  · simp only [rg_a, Numerics.rs_a, Numerics.rx_a, Numerics.ry_a, Numerics.rz_a, if_pos ha]; rfl
  --> ha : ¬a < Numerics.nr_a I
  · simp only [rg_a, Numerics.rs_a, Numerics.rx_a, Numerics.ry_a, Numerics.rz_a, if_neg ha]; /-> ⊢ { s := Numerics.gs_a I, x := Numerics.gx_a I, y := Numerics.gy_a I, z := Numerics.gz_a I, pos := ⋯ } = g_a I -/ rfl
lemma mRX_a (k n : ℕ) : Numerics.RX (Numerics.mam_a k n) = Numerics.mex_a k * Numerics.RX n ∧ Numerics.RZ (Numerics.mam_a k n) = Numerics.RZ n := by
  unfold Numerics.mam_a Numerics.mex_a
  --> ⊢ Numerics.RX (if k % 2 = 1 then if n = 2 then 3 else if n = 3 then 2 else n else n) = (if k % 2 = 1 then -1 else 1) * Numerics.RX n ∧ Numerics.RZ (if k % 2 = 1 then if n = 2 then 3 else if n = 3 then 2 else n else n) = Numerics.RZ n
  by_cases hk : k % 2 = 1
  --> hk : k % 2 = 1
  · by_cases h2 : n = 2
    --> h2 : n = 2
    · subst h2; /-> ⊢ Numerics.RX (if k % 2 = 1 then if 2 = 2 then 3 else if 2 = 3 then 2 else 2 else 2) = (if k % 2 = 1 then -1 else 1) * Numerics.RX 2 ∧ Numerics.RZ (if k % 2 = 1 then if 2 = 2 then 3 else if 2 = 3 then 2 else 2 else 2) = Numerics.RZ 2 -/ norm_num [hk, Numerics.RX, Numerics.RZ]
    --> h2 : ¬n = 2
    · by_cases h3 : n = 3
      --> h3 : n = 3
      · subst h3; /-> h2 : ¬3 = 2  ⊢ Numerics.RX (if k % 2 = 1 then if 3 = 2 then 3 else if 3 = 3 then 2 else 3 else 3) = (if k % 2 = 1 then -1 else 1) * Numerics.RX 3 ∧ Numerics.RZ (if k % 2 = 1 then if 3 = 2 then 3 else if 3 = 3 then 2 else 3 else 3) = Numerics.RZ 3 -/ norm_num [hk, Numerics.RX, Numerics.RZ]
      --> h3 : ¬n = 3
      · simp [hk, h2, h3, Numerics.RX]
  --> hk : ¬k % 2 = 1
  · simp [hk]
lemma mdd_a (k : ℕ) (x y z a b c : ℝ) : Numerics.dd (Numerics.mex_a k * x) (Numerics.mey_a k * y) z (Numerics.mex_a k * a) (Numerics.mey_a k * b) c = Numerics.dd x y z a b c := by
  unfold Numerics.dd Numerics.mex_a Numerics.mey_a
  --> ⊢ ((if k % 2 = 1 then -1 else 1) * x - (if k % 2 = 1 then -1 else 1) * a) ^ 2 + ((if 2 ≤ k then -1 else 1) * y - (if 2 ≤ k then -1 else 1) * b) ^ 2 + (z - c) ^ 2 = (x - a) ^ 2 + (y - b) ^ 2 + (z - c) ^ 2
  split_ifs <;> push_cast <;> ring
lemma mir_a (h : Facts) (k I : ℕ) (hk : k < 4) (hI : I < Numerics.nG_a) (hs : Numerics.msg_a k I < Numerics.nG_a) (f : ℝ → ℝ → ℝ → ℝ → ℝ) :
    ∑ a ∈ Finset.range (Numerics.nr_a (Numerics.msg_a k I) + 1), Numerics.rc_a (Numerics.msg_a k I) a * f (Numerics.rs_a (Numerics.msg_a k I) a) (Numerics.rx_a (Numerics.msg_a k I) a) (Numerics.ry_a (Numerics.msg_a k I) a) (Numerics.rz_a (Numerics.msg_a k I) a)
    = ∑ a ∈ Finset.range (Numerics.nr_a I + 1), Numerics.rc_a I a * f (Numerics.rs_a I a) (Numerics.mex_a k * Numerics.rx_a I a) (Numerics.mey_a k * Numerics.ry_a I a) (Numerics.rz_a I a) := by
  obtain ⟨n1, n2, e0, c1, c2, l1, l2, x1, x2, y1, y2, z1, z2⟩ := (h.2.2.2.2.2.2.2.2.2.2.2.2.2.2.2.2.2.2.2.2.2.2.2.2.2.2.2.2.2.2.2.1 k hk I hI).resolve_left (not_le.2 hs)
  --> n1 : Numerics.nW_a ≤ I;  n2 : Numerics.nW_a ≤ Numerics.msg_a k I
  --> e0 : Numerics.nr_a (Numerics.msg_a k I) = Numerics.nr_a I
  --> c1 : Numerics.rc_a (Numerics.msg_a k I) (Numerics.nr_a I) ≤ Numerics.rc_a I (Numerics.nr_a I)
  --> c2 : Numerics.rc_a I (Numerics.nr_a I) ≤ Numerics.rc_a (Numerics.msg_a k I) (Numerics.nr_a I)
  --> l1 : Numerics.gl_a (Numerics.msg_a k I) ≤ Numerics.gl_a I
  --> l2 : Numerics.gl_a I ≤ Numerics.gl_a (Numerics.msg_a k I)
  --> x1 : Numerics.gc_a (Numerics.msg_a k I) 0 ≤ Numerics.mex_a k * Numerics.gc_a I 0
  --> x2 : Numerics.mex_a k * Numerics.gc_a I 0 ≤ Numerics.gc_a (Numerics.msg_a k I) 0
  --> y1 : Numerics.gc_a (Numerics.msg_a k I) 1 ≤ Numerics.mey_a k * Numerics.gc_a I 1
  --> y2 : Numerics.mey_a k * Numerics.gc_a I 1 ≤ Numerics.gc_a (Numerics.msg_a k I) 1
  --> z1 : Numerics.gc_a (Numerics.msg_a k I) 2 ≤ Numerics.gc_a I 2
  --> z2 : Numerics.gc_a I 2 ≤ Numerics.gc_a (Numerics.msg_a k I) 2
  have W := h.2.2.2.2.2.2.2.2.2.2.2.2.2.2.2.2.2.2.2.2.2.2.2.2.2.2.2.2.2.2.2.2.1 k hk
  --> W : ∀ a < Numerics.nW_a, Numerics.mwp_a k a < Numerics.nW_a ∧ Numerics.mwp_a k (Numerics.mwp_a k a) = a ∧ Numerics.wa_a (Numerics.mwp_a k a) = Numerics.mam_a k (Numerics.wa_a a) ∧ Numerics.wc_a (Numerics.mwp_a k a) ≤ Numerics.wc_a a ∧ Numerics.wc_a a ≤ Numerics.wc_a (Numerics.mwp_a k a) ∧ Numerics.wl_a (Numerics.mwp_a k a) ≤ Numerics.wl_a a ∧ Numerics.wl_a a ≤ Numerics.wl_a (Numerics.mwp_a k a)
  clear h hs
  generalize Numerics.msg_a k I = K at *
  --> K : ℕ;  n2 : Numerics.nW_a ≤ K;  e0 : Numerics.nr_a K = Numerics.nr_a I
  --> c1 : Numerics.rc_a K (Numerics.nr_a I) ≤ Numerics.rc_a I (Numerics.nr_a I)
  --> c2 : Numerics.rc_a I (Numerics.nr_a I) ≤ Numerics.rc_a K (Numerics.nr_a I)
  --> l1 : Numerics.gl_a K ≤ Numerics.gl_a I;  l2 : Numerics.gl_a I ≤ Numerics.gl_a K
  --> x1 : Numerics.gc_a K 0 ≤ Numerics.mex_a k * Numerics.gc_a I 0
  --> x2 : Numerics.mex_a k * Numerics.gc_a I 0 ≤ Numerics.gc_a K 0
  --> y1 : Numerics.gc_a K 1 ≤ Numerics.mey_a k * Numerics.gc_a I 1
  --> y2 : Numerics.mey_a k * Numerics.gc_a I 1 ≤ Numerics.gc_a K 1
  --> z1 : Numerics.gc_a K 2 ≤ Numerics.gc_a I 2;  z2 : Numerics.gc_a I 2 ≤ Numerics.gc_a K 2
  --> ⊢ ∑ a ∈ range (Numerics.nr_a K + 1), Numerics.rc_a K a * f (Numerics.rs_a K a) (Numerics.rx_a K a) (Numerics.ry_a K a) (Numerics.rz_a K a) = …
  have es : Numerics.gs_a K = Numerics.gs_a I := by rw [Numerics.gs_a.eq_1, Numerics.gs_a.eq_1, if_neg (not_lt.2 n1), if_neg (not_lt.2 n2), le_antisymm l1 l2]
  have e1 : Numerics.gx_a K = Numerics.mex_a k * Numerics.gx_a I := by rw [Numerics.gx_a.eq_1, Numerics.gx_a.eq_1, if_neg (not_lt.2 n1), if_neg (not_lt.2 n2), le_antisymm x1 x2]
  have e2 : Numerics.gy_a K = Numerics.mey_a k * Numerics.gy_a I := by rw [Numerics.gy_a.eq_1, Numerics.gy_a.eq_1, if_neg (not_lt.2 n1), if_neg (not_lt.2 n2), le_antisymm y1 y2]
  have e3 : Numerics.gz_a K = Numerics.gz_a I := by rw [Numerics.gz_a.eq_1, Numerics.gz_a.eq_1, if_neg (not_lt.2 n1), if_neg (not_lt.2 n2), le_antisymm z1 z2]
  have hn : ∀ a, a < Numerics.nr_a I → Numerics.nr_a I = Numerics.nW_a := by
    intro a; unfold Numerics.nr_a; /-> a : ℕ  ⊢ (a < if Numerics.nZ_a ≤ I ∧ I < Numerics.nF_a then Numerics.nW_a else 0) → (if Numerics.nZ_a ≤ I ∧ I < Numerics.nF_a then Numerics.nW_a else 0) = Numerics.nW_a -/ split_ifs <;> intro _ <;> omega
  have P : ∀ a ∈ Finset.range (Numerics.nr_a I), Numerics.mwp_a k a ∈ Finset.range (Numerics.nr_a I) ∧ Numerics.mwp_a k (Numerics.mwp_a k a) = a := by
    intro a ha
    --> a : ℕ;  ha : a ∈ range (Numerics.nr_a I)
    rw [Finset.mem_range] at ha ⊢
    --> ha : a < Numerics.nr_a I
    --> ⊢ Numerics.mwp_a k a < Numerics.nr_a I ∧ Numerics.mwp_a k (Numerics.mwp_a k a) = a
    have e := hn a ha
    --> e : Numerics.nr_a I = Numerics.nW_a
    rw [e] at ha ⊢
    --> ha : a < Numerics.nW_a
    --> ⊢ Numerics.mwp_a k a < Numerics.nW_a ∧ Numerics.mwp_a k (Numerics.mwp_a k a) = a
    exact ⟨(W a ha).1, (W a ha).2.1⟩
  rw [e0, Finset.sum_range_succ, Finset.sum_range_succ]
  refine congrArg₂ (· + ·) ?_ ?_
  --> ⊢ ∑ x ∈ range (Numerics.nr_a I), Numerics.rc_a K x * f (Numerics.rs_a K x) (Numerics.rx_a K x) (Numerics.ry_a K x) (Numerics.rz_a K x) = ∑ x ∈ range (Numerics.nr_a I), Numerics.rc_a I x * f (Numerics.rs_a I x) (Numerics.mex_a k * Numerics.rx_a I x) (Numerics.mey_a k * Numerics.ry_a I x) (Numerics.rz_a I x)
  · symm
    --> ⊢ … = ∑ x ∈ range (Numerics.nr_a I), Numerics.rc_a K x * f (Numerics.rs_a K x) (Numerics.rx_a K x) (Numerics.ry_a K x) (Numerics.rz_a K x)
    refine Finset.sum_nbij' (Numerics.mwp_a k) (Numerics.mwp_a k) (fun a ha => (P a ha).1) (fun a ha => (P a ha).1) (fun a ha => (P a ha).2) (fun a ha => (P a ha).2) ?_
    --> ⊢ ∀ a ∈ range (Numerics.nr_a I), Numerics.rc_a I a * f (Numerics.rs_a I a) (Numerics.mex_a k * Numerics.rx_a I a) (Numerics.mey_a k * Numerics.ry_a I a) (Numerics.rz_a I a) = Numerics.rc_a K (Numerics.mwp_a k a) * f (Numerics.rs_a K (Numerics.mwp_a k a)) (Numerics.rx_a K (Numerics.mwp_a k a)) (Numerics.ry_a K (Numerics.mwp_a k a)) (Numerics.rz_a K (Numerics.mwp_a k a))
    intro a ha
    --> a : ℕ;  ha : a ∈ range (Numerics.nr_a I)
    have hb := Finset.mem_range.1 (P a ha).1
    --> hb : Numerics.mwp_a k a < Numerics.nr_a I
    rw [Finset.mem_range] at ha
    --> ha : a < Numerics.nr_a I
    obtain ⟨-, -, w0, w1, w2, w3, w4⟩ := W a (lt_of_lt_of_eq ha (hn a ha))
    --> w0 : Numerics.wa_a (Numerics.mwp_a k a) = Numerics.mam_a k (Numerics.wa_a a)
    --> w1 : Numerics.wc_a (Numerics.mwp_a k a) ≤ Numerics.wc_a a
    --> w2 : Numerics.wc_a a ≤ Numerics.wc_a (Numerics.mwp_a k a)
    --> w3 : Numerics.wl_a (Numerics.mwp_a k a) ≤ Numerics.wl_a a
    --> w4 : Numerics.wl_a a ≤ Numerics.wl_a (Numerics.mwp_a k a)
    have vs : Numerics.ws_a (Numerics.mwp_a k a) = Numerics.ws_a a := by rw [Numerics.ws_a.eq_1, Numerics.ws_a.eq_1, le_antisymm w3 w4]
    have vx : Numerics.wx_a (Numerics.mwp_a k a) = Numerics.mex_a k * Numerics.wx_a a := by rw [Numerics.wx_a.eq_1, Numerics.wx_a.eq_1, w0, (mRX_a k _).1]; /-> ⊢ Numerics.t_a * (Numerics.mex_a k * Numerics.RX (Numerics.wa_a a)) = Numerics.mex_a k * (Numerics.t_a * Numerics.RX (Numerics.wa_a a)) -/ ring
    have vz : Numerics.wz_a (Numerics.mwp_a k a) = Numerics.wz_a a := by rw [Numerics.wz_a.eq_1, Numerics.wz_a.eq_1, w0, (mRX_a k _).2]
    have d := mdd_a k (Numerics.wx_a a) 0 (Numerics.wz_a a) (Numerics.gx_a I) (Numerics.gy_a I) (Numerics.gz_a I)
    --> d : Numerics.dd (Numerics.mex_a k * Numerics.wx_a a) (Numerics.mey_a k * 0) (Numerics.wz_a a) (Numerics.mex_a k * Numerics.gx_a I) (Numerics.mey_a k * Numerics.gy_a I) (Numerics.gz_a I) = Numerics.dd (Numerics.wx_a a) 0 (Numerics.wz_a a) (Numerics.gx_a I) (Numerics.gy_a I) (Numerics.gz_a I)
    rw [mul_zero] at d
    --> d : Numerics.dd … 0 (Numerics.wz_a a) … … (Numerics.gz_a I) = …
    have r0 : Numerics.rc_a K (Numerics.mwp_a k a) = Numerics.rc_a I a := by
      simp only [Numerics.rc_a.eq_1, e0, ha, hb, if_true, vs, vx, vz, es, e1, e2, e3, le_antisymm w1 w2, Nat.cast_zero, d]
    have r1 : Numerics.rs_a K (Numerics.mwp_a k a) = Numerics.rs_a I a := by simp only [Numerics.rs_a.eq_1, e0, ha, hb, if_true, vs, es]
    have r2 : Numerics.rx_a K (Numerics.mwp_a k a) = Numerics.mex_a k * Numerics.rx_a I a := by simp only [Numerics.rx_a.eq_1, e0, ha, hb, if_true, vs, es, vx, e1]; /-> ⊢ (Numerics.gs_a I * (Numerics.mex_a k * Numerics.wx_a a) + Numerics.ws_a a * (Numerics.mex_a k * Numerics.gx_a I)) / (Numerics.ws_a a + Numerics.gs_a I) = Numerics.mex_a k * ((Numerics.gs_a I * Numerics.wx_a a + Numerics.ws_a a * Numerics.gx_a I) / (Numerics.ws_a a + Numerics.gs_a I)) -/ ring
    have r3 : Numerics.ry_a K (Numerics.mwp_a k a) = Numerics.mey_a k * Numerics.ry_a I a := by simp only [Numerics.ry_a.eq_1, e0, ha, hb, if_true, vs, es, e2, Nat.cast_zero]; /-> ⊢ (Numerics.gs_a I * 0 + Numerics.ws_a a * (Numerics.mey_a k * Numerics.gy_a I)) / (Numerics.ws_a a + Numerics.gs_a I) = Numerics.mey_a k * ((Numerics.gs_a I * 0 + Numerics.ws_a a * Numerics.gy_a I) / (Numerics.ws_a a + Numerics.gs_a I)) -/ ring
    have r4 : Numerics.rz_a K (Numerics.mwp_a k a) = Numerics.rz_a I a := by simp only [Numerics.rz_a.eq_1, e0, ha, hb, if_true, vs, es, vz, e3]
    rw [r0, r1, r2, r3, r4]
  --> ⊢ Numerics.rc_a K (Numerics.nr_a I) * f (Numerics.rs_a K (Numerics.nr_a I)) (Numerics.rx_a K (Numerics.nr_a I)) (Numerics.ry_a K (Numerics.nr_a I)) (Numerics.rz_a K (Numerics.nr_a I)) = Numerics.rc_a I (Numerics.nr_a I) * f (Numerics.rs_a I (Numerics.nr_a I)) (Numerics.mex_a k * Numerics.rx_a I (Numerics.nr_a I)) (Numerics.mey_a k * Numerics.ry_a I (Numerics.nr_a I)) (Numerics.rz_a I (Numerics.nr_a I))
  · rw [le_antisymm c1 c2]
    --> ⊢ Numerics.rc_a I (Numerics.nr_a I) * … = …
    simp only [Numerics.rs_a.eq_1, Numerics.rx_a.eq_1, Numerics.ry_a.eq_1, Numerics.rz_a.eq_1, e0, lt_irrefl, if_false, es, e1, e2, e3]
lemma mgd_a (h : Facts) (k I J : ℕ) : Numerics.mGD_a k I J = Numerics.mGB_a I J := by
  rw [Numerics.mGD_a.eq_1]
  --> ⊢ (if J ≤ I ∧ Numerics.mkk_a I J = 0 then Numerics.mGA_a I J else if k < 4 ∧ I < Numerics.nG_a ∧ J < Numerics.nG_a ∧ Numerics.msg_a k I < Numerics.nG_a ∧ Numerics.msg_a k J < Numerics.nG_a ∧ Numerics.msg_a k J ≤ Numerics.msg_a k I ∧ Numerics.mkk_a (Numerics.msg_a k I) (Numerics.msg_a k J) = 0 then Numerics.mGA_a (Numerics.msg_a k I) (Numerics.msg_a k J) else Numerics.mGB_a I J) = Numerics.mGB_a I J
  split_ifs with h1 h2
  --> h1 : J ≤ I ∧ Numerics.mkk_a I J = 0  ⊢ Numerics.mGA_a I J = Numerics.mGB_a I J
  · rw [Numerics.mGA_a.eq_1, if_pos h1]
  --> h1 : ¬(J ≤ I ∧ Numerics.mkk_a I J = 0)
  --> h2 : k < 4 ∧ I < Numerics.nG_a ∧ J < Numerics.nG_a ∧ Numerics.msg_a k I < Numerics.nG_a ∧ Numerics.msg_a k J < Numerics.nG_a ∧ Numerics.msg_a k J ≤ Numerics.msg_a k I ∧ Numerics.mkk_a (Numerics.msg_a k I) (Numerics.msg_a k J) = 0
  --> ⊢ Numerics.mGA_a (Numerics.msg_a k I) (Numerics.msg_a k J) = Numerics.mGB_a I J
  · obtain ⟨hk, hI, hJ, sI, sJ, h3⟩ := h2
    --> hk : k < 4;  hI : I < Numerics.nG_a;  hJ : J < Numerics.nG_a;  sI : Numerics.msg_a k I < Numerics.nG_a
    --> sJ : Numerics.msg_a k J < Numerics.nG_a
    --> h3 : Numerics.msg_a k J ≤ Numerics.msg_a k I ∧ Numerics.mkk_a (Numerics.msg_a k I) (Numerics.msg_a k J) = 0
    rw [Numerics.mGA_a.eq_1, if_pos h3, Numerics.mGB_a.eq_1, Numerics.mGB_a.eq_1]
    refine (mir_a h k I hk hI sI (fun s x y z => ∑ b ∈ Finset.range (Numerics.nr_a (Numerics.msg_a k J) + 1), Numerics.rc_a (Numerics.msg_a k J) b * Numerics.cb (s + Numerics.rs_a (Numerics.msg_a k J) b) (Numerics.dd x y z (Numerics.rx_a (Numerics.msg_a k J) b) (Numerics.ry_a (Numerics.msg_a k J) b) (Numerics.rz_a (Numerics.msg_a k J) b)))).trans ?_
    refine Finset.sum_congr rfl fun a _ => congrArg (Numerics.rc_a I a * ·) ?_
    --> a : ℕ;  x✝ : a ∈ range (Numerics.nr_a I + 1)  ⊢ (long)
    refine (mir_a h k J hk hJ sJ (fun s x y z => Numerics.cb (Numerics.rs_a I a + s) (Numerics.dd (Numerics.mex_a k * Numerics.rx_a I a) (Numerics.mey_a k * Numerics.ry_a I a) (Numerics.rz_a I a) x y z))).trans ?_
    simp only [mdd_a]
  --> h1 : ¬(J ≤ I ∧ Numerics.mkk_a I J = 0)
  --> h2 : ¬(k < 4 ∧ I < Numerics.nG_a ∧ J < Numerics.nG_a ∧ Numerics.msg_a k I < Numerics.nG_a ∧ Numerics.msg_a k J < Numerics.nG_a ∧ Numerics.msg_a k J ≤ Numerics.msg_a k I ∧ Numerics.mkk_a (Numerics.msg_a k I) (Numerics.msg_a k J) = 0)
  --> ⊢ Numerics.mGB_a I J = Numerics.mGB_a I J
  · rfl
theorem ob_a (h : Facts) : OB Numerics.tau_a Numerics.kap_a (gsum Numerics.nW_a Numerics.wc_a wg_a) Numerics.M_a Numerics.nT_a φ_a
    (fun b => (g_a (Numerics.nF_a + b)).N - ∑ p ∈ range Numerics.M_a, Numerics.mt_a b p • φ_a p) Numerics.F_a Numerics.Gt_a :=
  one_body (nP := Numerics.nP_a) (n := Numerics.n_a) (nZ := Numerics.nZ_a) (nF := Numerics.nF_a) (nT := Numerics.nT_a) (nG := Numerics.nG_a) (nW := Numerics.nW_a) (M := Numerics.M_a) (M' := Numerics.MM_a)
    (g := g_a) (wg := wg_a) (wc := Numerics.wc_a) (cP := Numerics.cP_a) (rid := Numerics.rid_a) (τ := Numerics.tau_a) (θ := Numerics.the_a) (κ := Numerics.kap_a)
    (C := Numerics.C_a) (F := Numerics.F_a) (m := Numerics.mt_a) (Gt := Numerics.Gt_a) (G := Numerics.G_a) (G0 := Numerics.G0_a) (L := Numerics.LL_a) (RO := Numerics.RO_a) (rc := Numerics.rc_a) (S := Numerics.SP_a)
    (H := Numerics.HH_a) (PP := Numerics.PP_a) (nr := Numerics.nr_a) (rg := rg_a)
    ⟨rfl, Nat.le_add_right _ _, rfl, by rw [Numerics.MM_a, Numerics.nF_a]; omega⟩ h.2.2.2.1 (ap_a h) (fun I => Numerics.nr_a.eq_1 I) rg_eq_a
    (fun I a => Numerics.rc_a.eq_1 I a) (fun I J => Numerics.RO_a.eq_1 I J) (fun I b => Numerics.SP_a.eq_1 I b) (fun I J => by rw [Numerics.G0_a.eq_1, mgd_a h, Numerics.mGB_a.eq_1, ncb_eq]; rfl)
    (fun I J => Numerics.G_a.eq_1 I J) (fun I J => Numerics.LL_a.eq_1 I J) (fun I J => Numerics.HH_a.eq_1 I J) (fun I J => by have e := Numerics.PP_a.eq_1 I J; unfold Numerics.mCG_a at e; exact e) h.2.2.2.2.2.2.2.2.2.2.2.2.2.2.2.2.2.2.2.2.2.2.2.2.2.2.2.2.2.2.2.2.2.1
theorem eri_a (h : Facts) {k : Space × Space → ℝ} (hB : GK k Numerics.B_a) {p q r s : ℕ} (lp : p < Numerics.M_a) (lq : q < Numerics.M_a) (lr : r < Numerics.M_a) (ls : s < Numerics.M_a) :
    BI k (mulN (φ_a p) (φ_a q)) (mulN (φ_a r) (φ_a s)) (Numerics.T4_a (Numerics.pix_a r s) (Numerics.pix_a p q)) :=
  eri_fast hB (n := Numerics.n_a) (M := Numerics.M_a) pg_a Numerics.C_a Numerics.pix_a Numerics.U1 Numerics.U2 Numerics.um_a Numerics.E0_a (fun R I => Numerics.T2_a I R) Numerics.T5_a Numerics.T4_a Numerics.T1_a Numerics.T3_a h.2.2.2.2.2.2.2.2.2.2.2.2.2.2.2.2.2.2.2.2.2.2.2.2.2.2.2.2.2.2.2.2.2.2.1 h.2.2.2.2.2.2.2.2.2.2.2.2.2.2.2.2.2.2.2.2.2.2.2.2.2.2.2.2.2.2.2.2.2.2.2.1 tri_comm (fun _ => rfl)
    (fun _ _ => rfl) (fun _ _ _ => rfl) (fun _ _ => rfl) (fun _ _ _ => rfl) (fun _ _ => rfl) (fun _ _ => rfl) lp lq lr ls
theorem blk_a (h : Facts) : Blk Numerics.M_a Numerics.lab_a Numerics.pos_a Numerics.P1_a Numerics.P2_a Numerics.sz_a := ⟨h.2.2.2.2.2.2.2.2.2.2.2.2.2.2.2.2.2.2.2.2.2.2.2.2.2.2.2.2.2.2.2.2.2.2.2.2.2.1, h.2.2.2.2.2.2.2.2.2.2.2.2.2.2.2.2.2.2.2.2.2.2.2.2.2.2.2.2.2.2.2.2.2.2.2.2.2.2.1⟩
lemma kbsym_a (l i j : ℕ) : Numerics.KB_a l i j = Numerics.KB_a l j i := by
  have e : ∀ i j, Numerics.KB_a l i j = Numerics.T4_a (Numerics.tri (Numerics.P2_a l i) (Numerics.P2_a l j)) (Numerics.tri (Numerics.P1_a l i) (Numerics.P1_a l j)) + (if i = j then Numerics.em_a else 0) := fun _ _ => rfl
  rw [e, e, tri_comm (Numerics.P2_a l i), tri_comm (Numerics.P1_a l i)]; /-> ⊢ (Numerics.T4_a (Numerics.tri (Numerics.P2_a l j) (Numerics.P2_a l i)) (Numerics.tri (Numerics.P1_a l j) (Numerics.P1_a l i)) + if i = j then Numerics.em_a else 0) = Numerics.T4_a (Numerics.tri (Numerics.P2_a l j) (Numerics.P2_a l i)) (Numerics.tri (Numerics.P1_a l j) (Numerics.P1_a l i)) + if j = i then Numerics.em_a else 0 -/ simp only [eq_comm (a := i)]
lemma r0eq_a (l i j : ℕ) : Numerics.R0_a l i j = ∑ a ∈ range (Numerics.sz_a l), Numerics.XB_a l i a * Numerics.KX_a l j a :=
  r0_fast (Numerics.sz_a l) (Numerics.XB_a l) (Numerics.KB_a l) (Numerics.KX_a l) (fun i j => Numerics.KY_a i l j) (fun i j => Numerics.RY_a i l j) (Numerics.R0_a l) (kbsym_a l)
    (fun _ _ => rfl) (fun _ _ => rfl) (fun _ _ => rfl) (fun _ _ => rfl) i j
lemma kteq_a (y p q : ℕ) : Numerics.KT_a y p q = ∑ b ∈ range Numerics.nT_a, Numerics.tt_a y b * Numerics.I2_a b p q :=
  kt_fast Numerics.n_a Numerics.nT_a y (Numerics.C_a p) (Numerics.C_a q) Numerics.tc_a Numerics.src_a Numerics.I0_a (fun i j => Numerics.JY0_a i j y)
    (fun b i j => e4_symm Numerics.B_a (g_a (Numerics.nF_a + b)) (g_a (Numerics.nP_a + i)) (g_a (Numerics.nF_a + b)) (g_a (Numerics.nP_a + j))) (fun _ _ => rfl)
theorem mb_a (h : Facts) {τ κ : ℝ} {W : NS Space} (on : ONb Numerics.M_a φ_a)
    (ob : OB τ κ W Numerics.M_a Numerics.nT_a φ_a (fun b => (g_a (Numerics.nF_a + b)).N - ∑ p ∈ range Numerics.M_a, Numerics.mt_a b p • φ_a p) Numerics.F_a Numerics.Gt_a)
    (ker : Ker (kk Numerics.k0_a Numerics.nk_a Numerics.kc_a Numerics.ks_a)) : MB τ κ W (kk Numerics.k0_a Numerics.nk_a Numerics.kc_a Numerics.ks_a) Numerics.M_a φ_a Numerics.F_a Numerics.R_a := by
  have hB : GK (kk Numerics.k0_a Numerics.nk_a Numerics.kc_a Numerics.ks_a) Numerics.B_a := GK.kk Numerics.k0_a Numerics.nk_a Numerics.kc_a (s := Numerics.ks_a) (fun _ => Real.exp_pos _)
  have hP : ∀ p b, ip (φ_a p) (g_a (Numerics.nF_a + b)).N = Numerics.PT_a p b := fun p b => by
    --> p b : ℕ  ⊢ (ip (φ_a p)) (g_a (Numerics.nF_a + b)).N = Numerics.PT_a p b
    simp only [φ_a, gsum, map_sum, map_smul, LinearMap.sum_apply, LinearMap.smul_apply, smul_eq_mul, Ga.ip_N]; /-> ⊢ ∑ x ∈ range Numerics.n_a, Numerics.C_a p x * (pg_a x).ov (g_a (Numerics.nF_a + b)) = Numerics.PT_a p b -/ rfl
  refine two_body (ε := Numerics.ep_a) (e := Numerics.em_a) (G := fun b => (g_a (Numerics.nF_a + b)).N) Numerics.nY_a Numerics.src_a Numerics.tc_a Numerics.JJ_a Numerics.RR_a Numerics.tt_a Numerics.Kn_a Numerics.I2_a Numerics.KB_a Numerics.XB_a Numerics.KX_a Numerics.R0_a Numerics.KT_a Numerics.V_a Numerics.Ys_a Numerics.K_a Numerics.R_a ob ker (blk_a h)
    (fun p lp q lq r lr s ls => eri_a h hB lp lr lq ls) (fun b p q => hB.tail (g_a (Numerics.nF_a + b)) Numerics.n_a (Numerics.C_a p) (Numerics.C_a q) pg_a)
    (fun a b => hB.four (g_a (Numerics.nF_a + a)) (g_a (Numerics.nF_a + b)) (g_a (Numerics.nF_a + a)) (g_a (Numerics.nF_a + b))) (fun a b => ?_) h.2.2.2.2.2.2.2.2.2.2.2.2.2.2.2.2.2.2.2.2.2.2.2.2.2.2.2.2.2.2.2.2.2.2.2.2.1 rfl h.2.2.2.2.2.2.2.2.2.2.2.2.2.2.2.2.2.2.2.2.2.2.2.2.2.2.2.2.2.2.2.2.2.2.2.2.2.2.2.2.1 h.2.2.2.2.2.2.2.2.2.2.2.2.2.2.2.2.2.2.2.2.2.2.2.2.2.2.2.2.2.2.2.2.2.2.2.2.2.2.2.1
    (fun n p q => add_comm (Numerics.Yd_a n p q) (Numerics.Yd_a n q p)) (fun a b => ?_) (fun _ _ _ => rfl) (fun _ _ _ => rfl) r0eq_a (fun _ _ => rfl)
    kteq_a (fun _ _ => rfl) (fun _ _ _ => rfl) (fun _ _ _ _ => rfl)
  --> a b : ℕ
  --> ⊢ (ip ((g_a (Numerics.nF_a + a)).N + ∑ p ∈ range Numerics.M_a, Numerics.mt_a a p • φ_a p)) ((g_a (Numerics.nF_a + b)).N + ∑ p ∈ range Numerics.M_a, Numerics.mt_a b p • φ_a p) = Numerics.RR_a a b
  · rw [ip_tail on]; simp only [hP, Ga.ip_N]; /-> ⊢ (g_a (Numerics.nF_a + a)).ov (g_a (Numerics.nF_a + b)) + ∑ x ∈ range Numerics.M_a, (Numerics.mt_a a x * Numerics.PT_a x b + Numerics.mt_a b x * Numerics.PT_a x a + Numerics.mt_a a x * Numerics.mt_a b x) = Numerics.RR_a a b -/ rfl
  --> a b : ℕ  ⊢ Numerics.Gt_a a b = 0 ∨ Numerics.src_a a = Numerics.src_a b
  · by_cases e : Numerics.src_a a = Numerics.src_a b
    --> e : Numerics.src_a a = Numerics.src_a b
    · exact .inr e
    --> e : ¬Numerics.src_a a = Numerics.src_a b
    · exact .inl (by unfold Numerics.Gt_a; /-> ⊢ (if Numerics.src_a a = Numerics.src_a b then Numerics.Gd_a a b else 0) = 0 -/ rw [if_neg e])
theorem zpsd_a (h : Facts) (k : ℕ) (hk : k < 2) : Psd2 Numerics.M_a (Numerics.Z_a k) :=
  zblock Numerics.zl_a Numerics.zp_a Numerics.zs_a (Numerics.ZB_a k) h.2.2.2.2.2.2.2.2.2.2.2.2.2.2.2.2.2.2.2.2.2.2.2.2.2.2.2.2.2.2.2.2.2.2.2.2.2.2.2.2.2.1 (h.2.2.2.2.2.2.2.2.2.2.2.2.2.2.2.2.2.2.2.2.2.2.2.2.2.2.2.2.2.2.2.2.2.2.2.2.2.2.2.2.2.2.1 k hk)
theorem sdp_a (h : Facts) {γ : ℕ → ℕ → ℝ} {D : ℕ → ℕ → ℕ → ℕ → ℝ} (r : NRep Numerics.M_a γ D) :
    0 ≤ S2 Numerics.M_a (fun p q => Numerics.F_a p q * γ p q) + S4 Numerics.M_a (fun p q r s => Numerics.R_a p q r s * D p q r s) + Numerics.CC_a :=
  sdp_cert (F := Numerics.F_a) (A5 := Numerics.A5_a) (A6 := Numerics.A6_a) (A2 := Numerics.A2_a) (g := Numerics.zg_a) (T := Numerics.T_a) (R := Numerics.R_a) (a7 := Numerics.a7_a) r (zpsd_a h 0 (by norm_num)) (zpsd_a h 1 (by norm_num))
    h.2.2.2.2.2.2.2.2.2.2.2.2.2.2.2.2.2.2.2.2.2.2.2.2.2.2.2.2.2.2.2.2.2.2.2.2.2.2.2.2.2.2.2.1 h.2.2.2.2.2.2.2.2.2.2.2.2.2.2.2.2.2.2.2.2.2.2.2.2.2.2.2.2.2.2.2.2.2.2.2.2.2.2.2.2.2.2.2.2.1 h.2.2.2.2.2.2.2.2.2.2.2.2.2.2.2.2.2.2.2.2.2.2.2.2.2.2.2.2.2.2.2.2.2.2.2.2.2.2.2.2.2.2.2.2.2.1 h.2.2.2.2.2.2.2.2.2.2.2.2.2.2.2.2.2.2.2.2.2.2.2.2.2.2.2.2.2.2.2.2.2.2.2.2.2.2.2.2.2.2.2.2.2.2.1 (fun _ _ _ _ => rfl) ((blk_a h).psd (A := Numerics.TS_a) (ε := Numerics.ep_a) (e := Numerics.em_a) h.2.2.2.2.2.2.2.2.2.2.2.2.2.2.2.2.2.2.2.2.2.2.2.2.2.2.2.2.2.2.2.2.2.2.2.2.1 rfl h.2.2.2.2.2.2.2.2.2.2.2.2.2.2.2.2.2.2.2.2.2.2.2.2.2.2.2.2.2.2.2.2.2.2.2.2.2.2.2.2.2.2.2.2.2.2.2.2.1 h.2.2.2.2.2.2.2.2.2.2.2.2.2.2.2.2.2.2.2.2.2.2.2.2.2.2.2.2.2.2.2.2.2.2.2.2.2.2.2.2.2.2.2.2.2.2.2.2.2.1) h.2.2.2.2.2.2.2.2.2.2.2.2.2.2.2.2.2.2.2.2.2.2.2.2.2.2.2.2.2.2.2.2.2.2.2.2.2.2.2.2.2.2.2.2.2.2.2.1
theorem lb_a (h : Facts) : LB Numerics.t_a Numerics.L_a := by
  obtain ⟨δ, hδ, r2⟩ := radial2 (s := Numerics.ks_a) (s' := Numerics.vs_a) (fun _ => Real.exp_pos _) (fun _ => Real.exp_pos _) Numerics.nk_a Numerics.nv_a Numerics.kc_a
    (fun j => -Numerics.vc_a j) Numerics.k0_a Numerics.c1_a Numerics.nS_a Numerics.RS_a h.2.2.2.2.2.2.2.2.2.1 Numerics.kS_a Numerics.vS_a (fun m r => Numerics.kS_a.eq_1 m r) (fun m r => Numerics.vS_a.eq_1 m r) Numerics.mS_a h.2.2.2.2.2.2.2.2.2.2.1 h.2.2.2.2.2.2.2.2.2.2.2.1 h.2.2.2.2.2.2.2.2.2.2.2.2.1
  --> δ : ℝ;  hδ : δ > 0
  --> r2 : ∀ (r : ℝ), δ ≤ Numerics.k0_a + ∑ j ∈ range Numerics.nk_a, Numerics.kc_a j * nn (Numerics.ks_a j) (r ^ 2) ∧ (0 < r → 1 / (Numerics.k0_a + ∑ j ∈ range Numerics.nk_a, Numerics.kc_a j * nn (Numerics.ks_a j) (r ^ 2)) ≤ Numerics.c1_a + ∑ j ∈ range Numerics.nv_a, -Numerics.vc_a j * nn (Numerics.vs_a j) (r ^ 2) + 1 / r)
  have ker : Ker (kk Numerics.k0_a Numerics.nk_a Numerics.kc_a Numerics.ks_a) := kk_Ker (fun _ => Real.exp_pos _) hδ fun r => (r2 r).1
  refine lower (t := Numerics.t_a) (L := Numerics.L_a) (c1 := Numerics.c1_a) (C := Numerics.CC_a) (nw := Numerics.nv_a) (nq := Numerics.nq_a) (σ := Numerics.vs_a) (w := Numerics.vc_a) (c0 := Numerics.c0_a) (ε := Numerics.eps_a)
    (lab := Numerics.wa_a) (mb_a h (on_a h) (ob_a h) ker) (on_a h) ker (fun γ D r => sdp_a h r) (fun j => rfl) h.1 (fun A hA r hr => ?_) h.2.1 h.2.2.1
    (fun r => (r2 r).2) (fun _ => Real.exp_pos _) h.2.2.2.2.2.2.2.2.2.2.2.2.2.1 h.2.2.2.2.2.2.2.2.2.2.2.2.2.2.1 (by have h1 := h.2.2.2.2.2.2.2.2.2.2.2.2.2.2.2.2.2.2.2.2.2.2.2.2.2.2.2.2.2.2.2.2.2.2.2.2.2.2.2.2.2.2.2.2.2.2.2.2.2.2.1; rw [vnn_eq] at h1; exact h1)
  --> A : ℕ;  hA : A < 5;  r : ℝ;  hr : 0 < r
  --> ⊢ ZN A / r ≤ Numerics.c0_a A + ∑ j ∈ range (Numerics.nW_a + Numerics.nv_a * Numerics.nq_a), (if Numerics.wa_a j = A then Numerics.wc_a j else 0) * nn (wg_a j).s (r ^ 2) + Numerics.eps_a A / r ^ 2
  exact radial1 (s := Numerics.ws_a) (fun _ => Real.exp_pos _) Numerics.nA_a (Numerics.cA_a A) (Numerics.ZN A) (Numerics.eps_a A) (Numerics.c0_a A)
    (by rw [ZN_eq]; interval_cases A <;> norm_num [ZN]) Numerics.nR_a (Numerics.RA_a A) (fun _ => Real.exp_pos _) (Numerics.fA_a A) (fun m r => Numerics.fA_a.eq_1 A m r)
    (h.2.2.2.2.1 A hA) (h.2.2.2.2.2.1 A hA) (h.2.2.2.2.2.2.1 A hA) (fun i hi => h.2.2.2.2.2.2.2.1 i hi A hA) (h.2.2.2.2.2.2.2.2.1 A hA) hr |>.trans' (by rw [ZN_eq])
end

noncomputable section
open MeasureTheory Real Finset
def wg_b (j : ℕ) : Ga := ⟨Numerics.ws_b j, Numerics.wx_b j, 0, Numerics.wz_b j, Real.exp_pos _⟩
def g_b (I : ℕ) : Ga := ⟨Numerics.gs_b I, Numerics.gx_b I, Numerics.gy_b I, Numerics.gz_b I, Real.exp_pos _⟩
lemma ps_pos_b (a : ℕ) : 0 < Numerics.ps_b a := Real.exp_pos _
def pg_b (a : ℕ) : Ga := ⟨Numerics.ps_b a, Numerics.px_b a, Numerics.py_b a, Numerics.pz_b a, ps_pos_b a⟩
def φ_b (p : ℕ) : NS Space := gsum Numerics.n_b (Numerics.C_b p) pg_b
theorem on_b (h : Facts) : ONb Numerics.M_b φ_b :=
  gs_on Numerics.n_b Numerics.M_b pg_b Numerics.Cs_b Numerics.C_b Numerics.GS_b Numerics.GL_b (fun _ _ => rfl) (fun k p => Numerics.GL_b.eq_1 k p) (fun k a => Numerics.C_b.eq_1 k a) h.2.2.2.2.2.2.2.2.2.2.2.2.2.2.2.2.2.2.2.2.2.2.2.2.2.2.2.2.2.2.2.2.2.2.2.2.2.2.2.2.2.2.2.2.2.2.2.2.2.2.2.2.2.2.2.2.2.2.2.2.2.2.2.2.2.2.2.2.2.2.2.2.2.2.2.2.2.2.2.2.2.1
lemma g_wg_b {b : ℕ} (hb : b < Numerics.nW_b) : g_b b = wg_b b := by
  simp only [g_b, wg_b, Numerics.gs_b, Numerics.gx_b, Numerics.gy_b, Numerics.gz_b, Numerics.ws_b, if_pos hb]
lemma gq_b (h : Facts) (c : ℕ) (hc : c < 2) (i : ℕ) (hi : i < Numerics.nX_b 0 + 1) (j : ℕ) (hj : j < Numerics.nX_b 1 + 1) (k : ℕ) (hk : k < Numerics.nX_b 2 + 1) :
    ∑ b ∈ Finset.range Numerics.nP_b, Numerics.GX_b c i b * Numerics.GY_b c j b * Numerics.GZ_b c k b ≤ Numerics.qKK_b c := by
  obtain ⟨a1, a2, a3, a4⟩ := h.2.2.2.2.2.2.2.2.2.2.2.2.2.2.2.2.2.2.2.2.2.2.2.2.2.2.2.2.2.2.2.2.2.2.2.2.2.2.2.2.2.2.2.2.2.2.2.2.2.2.2.2.2.2.2.2.2.2.2.2.2.2.2.2.2.2.2.2.2.2.2.1 c hc
  --> a1 : 0 < Numerics.qS_b c;  a2 : 0 < Numerics.qD_b c
  --> a3 : ↑(Numerics.qK_b c) * ↑(Numerics.qD_b c) ≤ Numerics.qKK_b c * Numerics.qS_b c
  --> a4 : Numerics.qnp_b c ≤ Numerics.qn2_b
  have hb := h.2.2.2.2.2.2.2.2.2.2.2.2.2.2.2.2.2.2.2.2.2.2.2.2.2.2.2.2.2.2.2.2.2.2.2.2.2.2.2.2.2.2.2.2.2.2.2.2.2.2.2.2.2.2.2.2.2.2.2.2.2.2.2.2.2.2.2.2.2.2.2.2.1 c hc
  --> hb : ∀ b < Numerics.nP_b, 0 < Numerics.qsy_b c b ∧ 0 < Numerics.qsz_b c b ∧ 0 ≤ Numerics.qsg (Numerics.qf2_b (Numerics.qf1_b b)) (Numerics.qnp_b c) * Numerics.eG_b c b * Numerics.nn (Numerics.gs_b b) 0
  refine nat_grid Numerics.nP_b Numerics.qn1_b Numerics.qn2_b (Numerics.qnp_b c) (Numerics.qD_b c) (Numerics.qK_b c) Numerics.qf1_b Numerics.qf2_b (Numerics.GX_b c i) (Numerics.GY_b c j) (Numerics.GZ_b c k) (Numerics.qsy_b c) (Numerics.qsz_b c) (Numerics.qS_b c) (Numerics.qKK_b c)
    (Numerics.qNX_b i c) (Numerics.qNY_b j c) (Numerics.qNZ_b k c) (fun a => Numerics.qNY_b j c (Numerics.qr1_b a)) (fun g => Numerics.qX1_b (i - (2 * i - Numerics.nX_b 0)) c (Numerics.qr2_b g))
    (Numerics.qY2_b (j - (2 * j - Numerics.nX_b 1)) c) (Numerics.qZ2_b k c) (Numerics.qXY_b (i - (2 * i - Numerics.nX_b 0)) (j - (2 * j - Numerics.nX_b 1)) c) a1 a2 a3 a4
    (fun b p => (hb b p).1) (fun b p => (hb b p).2.1) h.2.2.2.2.2.2.2.2.2.2.2.2.2.2.2.2.2.2.2.2.2.2.2.2.2.2.2.2.2.2.2.2.2.2.2.2.2.2.2.2.2.2.2.2.2.2.2.2.2.2.2.2.2.2.2.2.2.2.2.2.2.2.2.2.2.2.2.2.2.2.2.2.2.1 h.2.2.2.2.2.2.2.2.2.2.2.2.2.2.2.2.2.2.2.2.2.2.2.2.2.2.2.2.2.2.2.2.2.2.2.2.2.2.2.2.2.2.2.2.2.2.2.2.2.2.2.2.2.2.2.2.2.2.2.2.2.2.2.2.2.2.2.2.2.2.2.2.2.2.1 (fun b p => ?_) (fun b p => ?_) (fun b p => ?_)
    (fun b p => (h.2.2.2.2.2.2.2.2.2.2.2.2.2.2.2.2.2.2.2.2.2.2.2.2.2.2.2.2.2.2.2.2.2.2.2.2.2.2.2.2.2.2.2.2.2.2.2.2.2.2.2.2.2.2.2.2.2.2.2.2.2.2.2.2.2.2.2.2.2.2.2.2.2.2.2.2.1 j hj c hc b p).2) (fun b p => (h.2.2.2.2.2.2.2.2.2.2.2.2.2.2.2.2.2.2.2.2.2.2.2.2.2.2.2.2.2.2.2.2.2.2.2.2.2.2.2.2.2.2.2.2.2.2.2.2.2.2.2.2.2.2.2.2.2.2.2.2.2.2.2.2.2.2.2.2.2.2.2.2.2.2.2.2.2.1 k hk c hc b p).2) (h.2.2.2.2.2.2.2.2.2.2.2.2.2.2.2.2.2.2.2.2.2.2.2.2.2.2.2.2.2.2.2.2.2.2.2.2.2.2.2.2.2.2.2.2.2.2.2.2.2.2.2.2.2.2.2.2.2.2.2.2.2.2.2.2.2.2.2.2.2.2.2.2.2.2.2.2.2.2.1 i hi c hc) (h.2.2.2.2.2.2.2.2.2.2.2.2.2.2.2.2.2.2.2.2.2.2.2.2.2.2.2.2.2.2.2.2.2.2.2.2.2.2.2.2.2.2.2.2.2.2.2.2.2.2.2.2.2.2.2.2.2.2.2.2.2.2.2.2.2.2.2.2.2.2.2.2.2.2.2.2.2.2.2.1 j hj c hc) (fun g => rfl)
    (h.2.2.2.2.2.2.2.2.2.2.2.2.2.2.2.2.2.2.2.2.2.2.2.2.2.2.2.2.2.2.2.2.2.2.2.2.2.2.2.2.2.2.2.2.2.2.2.2.2.2.2.2.2.2.2.2.2.2.2.2.2.2.2.2.2.2.2.2.2.2.2.2.2.2.2.2.2.2.2.2.1 (i - (2 * i - Numerics.nX_b 0)) (by omega) (j - (2 * j - Numerics.nX_b 1)) (by omega) c hc k hk)
  --> b : ℕ;  p : b < Numerics.nP_b
  --> ⊢ QBd (Numerics.qf2_b (Numerics.qf1_b b)) (Numerics.qnp_b c) (sgQ (Numerics.qf2_b (Numerics.qf1_b b)) (Numerics.qnp_b c) * Numerics.GX_b c i b * (Numerics.qS_b c / (Numerics.qsy_b c b * Numerics.qsz_b c b))) (Numerics.qNX_b i c b)
  · rw [← qsg_eq]
    --> ⊢ QBd (Numerics.qf2_b (Numerics.qf1_b b)) (Numerics.qnp_b c) (Numerics.qsg (Numerics.qf2_b (Numerics.qf1_b b)) (Numerics.qnp_b c) * Numerics.GX_b c i b * …) (Numerics.qNX_b i c b)
    refine qbd_spec (h.2.2.2.2.2.2.2.2.2.2.2.2.2.2.2.2.2.2.2.2.2.2.2.2.2.2.2.2.2.2.2.2.2.2.2.2.2.2.2.2.2.2.2.2.2.2.2.2.2.2.2.2.2.2.2.2.2.2.2.2.2.2.2.2.2.2.2.2.2.2.2.2.2.2.2.1 i hi c hc b p) (mul_nonneg ?_ (div_pos a1 (mul_pos (hb b p).1 (hb b p).2.1)).le)
    --> ⊢ 0 ≤ Numerics.qsg (Numerics.qf2_b (Numerics.qf1_b b)) (Numerics.qnp_b c) * Numerics.GX_b c i b
    have h1 : 0 ≤ Numerics.gv_b 0 (Numerics.eG_b c b) (Numerics.gs_b b) (Numerics.gx_b b) i := gvx_nn _ _ _ _ _ _ _
    refine (mul_nonneg (hb b p).2.2 h1).trans (le_of_eq ?_)
    --> ⊢ … * Numerics.eG_b c b * Numerics.nn (Numerics.gs_b b) 0 * Numerics.gv_b 0 (Numerics.eG_b c b) (Numerics.gs_b b) (Numerics.gx_b b) i = Numerics.qsg (Numerics.qf2_b (Numerics.qf1_b b)) (Numerics.qnp_b c) * Numerics.GX_b c i b
    unfold Numerics.GX_b; /-> ⊢ … = … * (Numerics.eG_b c b * Numerics.nn (Numerics.gs_b b) 0 * Numerics.gv_b 0 (Numerics.eG_b c b) (Numerics.gs_b b) (Numerics.gx_b b) i) -/ ring
  --> b : ℕ;  p : b < Numerics.nP_b
  --> ⊢ QBd (Numerics.qf2_b (Numerics.qf1_b b)) (Numerics.qnp_b c) (Numerics.GY_b c j b * Numerics.qsy_b c b) (Numerics.qNY_b j c b)
  · exact qbd_spec (h.2.2.2.2.2.2.2.2.2.2.2.2.2.2.2.2.2.2.2.2.2.2.2.2.2.2.2.2.2.2.2.2.2.2.2.2.2.2.2.2.2.2.2.2.2.2.2.2.2.2.2.2.2.2.2.2.2.2.2.2.2.2.2.2.2.2.2.2.2.2.2.2.2.2.2.2.1 j hj c hc b p).1 (mul_nonneg (gvx_nn _ _ _ _ _ _ _) (hb b p).1.le)
  --> b : ℕ;  p : b < Numerics.nP_b
  --> ⊢ QBd (Numerics.qf2_b (Numerics.qf1_b b)) (Numerics.qnp_b c) (Numerics.GZ_b c k b * Numerics.qsz_b c b) (Numerics.qNZ_b k c b)
  · exact qbd_spec (h.2.2.2.2.2.2.2.2.2.2.2.2.2.2.2.2.2.2.2.2.2.2.2.2.2.2.2.2.2.2.2.2.2.2.2.2.2.2.2.2.2.2.2.2.2.2.2.2.2.2.2.2.2.2.2.2.2.2.2.2.2.2.2.2.2.2.2.2.2.2.2.2.2.2.2.2.2.1 k hk c hc b p).1 (mul_nonneg (gvx_nn _ _ _ _ _ _ _) (hb b p).2.1.le)
theorem ap_b (h : Facts) (u : SS Space) :
    0 ≤ qf Numerics.the_b Numerics.kap_b (gsum Numerics.nW_b Numerics.wc_b wg_b) u + ∑ b ∈ range Numerics.nP_b, Numerics.cP_b b * ip (g_b b).N (toN u) ^ 2 := by
  refine apriori Numerics.the_b Numerics.kap_b _ Numerics.nP_b Numerics.cP_b g_b h.2.2.2.2.2.2.2.2.2.2.2.2.2.2.2.2.2.2.2.2.2.2.2.2.2.2.2.2.2.2.2.2.2.2.2.2.2.2.2.2.2.2.2.2.2.2.2.2.2.2.2.2.2.2.2.2.2.2.2.2.2.2.2.2.2.2.2.2.2.2.1 (fun x => ?_) (fun x => ?_) u
  --> x : Space  ⊢ ev … x ≤ Numerics.kap_b + ∑ b ∈ range Numerics.nP_b, Numerics.cP_b b * ev (g_b b).N x
  · have h1 := grid3 (Numerics.XG_b 0) (Numerics.XG_b 1) (Numerics.XG_b 2) (Numerics.nX_b 0) (Numerics.nX_b 1) (Numerics.nX_b 2) Numerics.nP_b g_b (Numerics.eG_b 0) Numerics.kap_b h.2.2.2.2.2.2.2.2.2.2.2.2.2.2.2.2.2.2.2.2.2.2.2.2.2.2.2.2.2.2.2.2.2.2.2.2.2.2.2.2.2.2.2.2.2.2.2.2.2.2.2.2.2.2.2.2.2.2.2.2.2.2.2.2.2.2.2.1 h.2.2.2.2.2.2.2.2.2.2.2.2.2.2.2.2.2.2.2.2.2.2.2.2.2.2.2.2.2.2.2.2.2.2.2.2.2.2.2.2.2.2.2.2.2.2.2.2.2.2.2.2.2.2.2.2.2.2.2.2.2.2.2.2.2.2.2.2.1 h.2.2.2.2.2.2.2.2.2.2.2.2.2.2.2.2.2.2.2.2.2.2.2.2.2.2.2.2.2.2.2.2.2.2.2.2.2.2.2.2.2.2.2.2.2.2.2.2.2.2.2.2.2.2.2.2.2.2.2.2.2.2.2.2.2.2.2.2.2.1 (fun i hi j hj k hk => (gq_b h 0 (by norm_num) i hi j hj k hk).trans (by simp [Numerics.qKK_b])) x
    --> h1 : ∑ b ∈ range Numerics.nP_b, Numerics.eG_b 0 b * ev (g_b b).N x ≤ Numerics.kap_b
    have h2 : ∀ b, Numerics.eG_b 0 b * ev (g_b b).N x = (if b < Numerics.nW_b then Numerics.wc_b b * ev (wg_b b).N x else 0) - Numerics.cP_b b * ev (g_b b).N x := by
      intro b
      --> b : ℕ
      rw [Numerics.eG_b, if_pos rfl]
      --> ⊢ ((if b < Numerics.nW_b then Numerics.wc_b b else 0) - Numerics.cP_b b) * ev (g_b b).N x = …
      split_ifs with hb
      --> hb : b < Numerics.nW_b
      --> ⊢ (Numerics.wc_b b - Numerics.cP_b b) * ev (g_b b).N x = Numerics.wc_b b * ev (wg_b b).N x - Numerics.cP_b b * ev (g_b b).N x
      · rw [g_wg_b hb]; /-> ⊢ (Numerics.wc_b b - Numerics.cP_b b) * ev (wg_b b).N x = Numerics.wc_b b * ev (wg_b b).N x - Numerics.cP_b b * ev (wg_b b).N x -/ ring
      --> hb : ¬b < Numerics.nW_b
      --> ⊢ (0 - Numerics.cP_b b) * ev (g_b b).N x = 0 - Numerics.cP_b b * ev (g_b b).N x
      · ring
    simp only [h2] at h1
    --> h1 : ∑ x_1 ∈ range Numerics.nP_b, ((if x_1 < Numerics.nW_b then Numerics.wc_b x_1 * ev (wg_b x_1).N x else 0) - Numerics.cP_b x_1 * ev (g_b x_1).N x) ≤ Numerics.kap_b
    rw [Finset.sum_sub_distrib, sum_range_ite h.2.2.2.2.2.2.2.2.2.2.2.2.2.2.2.2.2.2.2.2.2.2.2.2.2.2.2.2.2.2.2.2.2.2.2.2.2.2.2.2.2.2.2.2.2.2.2.2.2.2.2.2.2.2.2.2.2.2.2.2.2.2.2.2.2.2.1] at h1
    --> h1 : ∑ p ∈ range Numerics.nW_b, Numerics.wc_b p * ev (wg_b p).N x - ∑ x_1 ∈ range Numerics.nP_b, … ≤ Numerics.kap_b
    rw [ev_gsum]; /-> ⊢ ∑ a ∈ range Numerics.nW_b, Numerics.wc_b a * ev (wg_b a).N x ≤ … -/ linarith
  --> x : Space
  --> ⊢ ∑ b ∈ range Numerics.nP_b, Numerics.cP_b b * (g_b b).s / 2 * ev (g_b b).N x ≤ Numerics.the_b
  · have h1 := grid3 (Numerics.XG_b 0) (Numerics.XG_b 1) (Numerics.XG_b 2) (Numerics.nX_b 0) (Numerics.nX_b 1) (Numerics.nX_b 2) Numerics.nP_b g_b (Numerics.eG_b 1) Numerics.the_b h.2.2.2.2.2.2.2.2.2.2.2.2.2.2.2.2.2.2.2.2.2.2.2.2.2.2.2.2.2.2.2.2.2.2.2.2.2.2.2.2.2.2.2.2.2.2.2.2.2.2.2.2.2.2.2.2.2.2.2.2.2.2.2.2.2.2.2.1 h.2.2.2.2.2.2.2.2.2.2.2.2.2.2.2.2.2.2.2.2.2.2.2.2.2.2.2.2.2.2.2.2.2.2.2.2.2.2.2.2.2.2.2.2.2.2.2.2.2.2.2.2.2.2.2.2.2.2.2.2.2.2.2.2.2.2.2.2.1 h.2.2.2.2.2.2.2.2.2.2.2.2.2.2.2.2.2.2.2.2.2.2.2.2.2.2.2.2.2.2.2.2.2.2.2.2.2.2.2.2.2.2.2.2.2.2.2.2.2.2.2.2.2.2.2.2.2.2.2.2.2.2.2.2.2.2.2.2.2.1 (fun i hi j hj k hk => (gq_b h 1 (by norm_num) i hi j hj k hk).trans (by simp [Numerics.qKK_b])) x
    --> h1 : ∑ b ∈ range Numerics.nP_b, Numerics.eG_b 1 b * ev (g_b b).N x ≤ Numerics.the_b
    refine le_trans (le_of_eq (Finset.sum_congr rfl fun b _ => ?_)) h1
    --> b : ℕ;  x✝ : b ∈ range Numerics.nP_b
    --> ⊢ Numerics.cP_b b * (g_b b).s / 2 * ev (g_b b).N x = Numerics.eG_b 1 b * ev (g_b b).N x
    rw [Numerics.eG_b, if_neg (by norm_num)]; /-> ⊢ Numerics.cP_b b * (g_b b).s / 2 * ev (g_b b).N x = Numerics.cP_b b * Numerics.gs_b b / 2 * ev (g_b b).N x -/ rfl
lemma rs_pos_b (I a : ℕ) : 0 < Numerics.rs_b I a := by
  rw [Numerics.rs_b]; split_ifs
  --> h✝ : a < Numerics.nr_b I
  --> ⊢ 0 < Numerics.ws_b a * Numerics.gs_b I / (Numerics.ws_b a + Numerics.gs_b I)
  · exact ((wg_b a).mul (g_b I)).pos
  --> h✝ : ¬a < Numerics.nr_b I  ⊢ 0 < Numerics.gs_b I
  · exact (g_b I).pos
def rg_b (I a : ℕ) : Ga := ⟨Numerics.rs_b I a, Numerics.rx_b I a, Numerics.ry_b I a, Numerics.rz_b I a, rs_pos_b I a⟩
lemma rg_eq_b (I a : ℕ) : rg_b I a = if a < Numerics.nr_b I then (wg_b a).mul (g_b I) else g_b I := by
  by_cases ha : a < Numerics.nr_b I
  --> ha : a < Numerics.nr_b I
  · simp only [rg_b, Numerics.rs_b, Numerics.rx_b, Numerics.ry_b, Numerics.rz_b, if_pos ha]; rfl
  --> ha : ¬a < Numerics.nr_b I
  · simp only [rg_b, Numerics.rs_b, Numerics.rx_b, Numerics.ry_b, Numerics.rz_b, if_neg ha]; /-> ⊢ { s := Numerics.gs_b I, x := Numerics.gx_b I, y := Numerics.gy_b I, z := Numerics.gz_b I, pos := ⋯ } = g_b I -/ rfl
lemma mRX_b (k n : ℕ) : Numerics.RX (Numerics.mam_b k n) = Numerics.mex_b k * Numerics.RX n ∧ Numerics.RZ (Numerics.mam_b k n) = Numerics.RZ n := by
  unfold Numerics.mam_b Numerics.mex_b
  by_cases hk : k % 2 = 1
  · by_cases h2 : n = 2
    · subst h2; norm_num [hk, Numerics.RX, Numerics.RZ]
    · by_cases h3 : n = 3
      · subst h3; norm_num [hk, Numerics.RX, Numerics.RZ]
      · simp [hk, h2, h3, Numerics.RX]
  · simp [hk]
lemma mdd_b (k : ℕ) (x y z a b c : ℝ) : Numerics.dd (Numerics.mex_b k * x) (Numerics.mey_b k * y) z (Numerics.mex_b k * a) (Numerics.mey_b k * b) c = Numerics.dd x y z a b c := by
  unfold Numerics.dd Numerics.mex_b Numerics.mey_b
  split_ifs <;> push_cast <;> ring
lemma mir_b (h : Facts) (k I : ℕ) (hk : k < 4) (hI : I < Numerics.nG_b) (hs : Numerics.msg_b k I < Numerics.nG_b) (f : ℝ → ℝ → ℝ → ℝ → ℝ) :
    ∑ a ∈ Finset.range (Numerics.nr_b (Numerics.msg_b k I) + 1), Numerics.rc_b (Numerics.msg_b k I) a * f (Numerics.rs_b (Numerics.msg_b k I) a) (Numerics.rx_b (Numerics.msg_b k I) a) (Numerics.ry_b (Numerics.msg_b k I) a) (Numerics.rz_b (Numerics.msg_b k I) a)
    = ∑ a ∈ Finset.range (Numerics.nr_b I + 1), Numerics.rc_b I a * f (Numerics.rs_b I a) (Numerics.mex_b k * Numerics.rx_b I a) (Numerics.mey_b k * Numerics.ry_b I a) (Numerics.rz_b I a) := by
  obtain ⟨n1, n2, e0, c1, c2, l1, l2, x1, x2, y1, y2, z1, z2⟩ := (h.2.2.2.2.2.2.2.2.2.2.2.2.2.2.2.2.2.2.2.2.2.2.2.2.2.2.2.2.2.2.2.2.2.2.2.2.2.2.2.2.2.2.2.2.2.2.2.2.2.2.2.2.2.2.2.2.2.2.2.2.2.2.2.2.2.2.2.2.2.2.2.2.2.2.2.2.2.2.2.2.2.2.1 k hk I hI).resolve_left (not_le.2 hs)
  --> n1 : Numerics.nW_b ≤ I;  n2 : Numerics.nW_b ≤ Numerics.msg_b k I
  --> e0 : Numerics.nr_b (Numerics.msg_b k I) = Numerics.nr_b I
  --> c1 : Numerics.rc_b (Numerics.msg_b k I) (Numerics.nr_b I) ≤ Numerics.rc_b I (Numerics.nr_b I)
  --> c2 : Numerics.rc_b I (Numerics.nr_b I) ≤ Numerics.rc_b (Numerics.msg_b k I) (Numerics.nr_b I)
  --> l1 : Numerics.gl_b (Numerics.msg_b k I) ≤ Numerics.gl_b I
  --> l2 : Numerics.gl_b I ≤ Numerics.gl_b (Numerics.msg_b k I)
  --> x1 : Numerics.gc_b (Numerics.msg_b k I) 0 ≤ Numerics.mex_b k * Numerics.gc_b I 0
  --> x2 : Numerics.mex_b k * Numerics.gc_b I 0 ≤ Numerics.gc_b (Numerics.msg_b k I) 0
  --> y1 : Numerics.gc_b (Numerics.msg_b k I) 1 ≤ Numerics.mey_b k * Numerics.gc_b I 1
  --> y2 : Numerics.mey_b k * Numerics.gc_b I 1 ≤ Numerics.gc_b (Numerics.msg_b k I) 1
  --> z1 : Numerics.gc_b (Numerics.msg_b k I) 2 ≤ Numerics.gc_b I 2
  --> z2 : Numerics.gc_b I 2 ≤ Numerics.gc_b (Numerics.msg_b k I) 2
  have W := h.2.2.2.2.2.2.2.2.2.2.2.2.2.2.2.2.2.2.2.2.2.2.2.2.2.2.2.2.2.2.2.2.2.2.2.2.2.2.2.2.2.2.2.2.2.2.2.2.2.2.2.2.2.2.2.2.2.2.2.2.2.2.2.2.2.2.2.2.2.2.2.2.2.2.2.2.2.2.2.2.2.2.2.1 k hk
  --> W : ∀ a < Numerics.nW_b, Numerics.mwp_b k a < Numerics.nW_b ∧ Numerics.mwp_b k (Numerics.mwp_b k a) = a ∧ Numerics.wa_b (Numerics.mwp_b k a) = Numerics.mam_b k (Numerics.wa_b a) ∧ Numerics.wc_b (Numerics.mwp_b k a) ≤ Numerics.wc_b a ∧ Numerics.wc_b a ≤ Numerics.wc_b (Numerics.mwp_b k a) ∧ Numerics.wl_b (Numerics.mwp_b k a) ≤ Numerics.wl_b a ∧ Numerics.wl_b a ≤ Numerics.wl_b (Numerics.mwp_b k a)
  clear h hs
  generalize Numerics.msg_b k I = K at *
  --> K : ℕ;  n2 : Numerics.nW_b ≤ K;  e0 : Numerics.nr_b K = Numerics.nr_b I
  --> c1 : Numerics.rc_b K (Numerics.nr_b I) ≤ Numerics.rc_b I (Numerics.nr_b I)
  --> c2 : Numerics.rc_b I (Numerics.nr_b I) ≤ Numerics.rc_b K (Numerics.nr_b I)
  --> l1 : Numerics.gl_b K ≤ Numerics.gl_b I;  l2 : Numerics.gl_b I ≤ Numerics.gl_b K
  --> x1 : Numerics.gc_b K 0 ≤ Numerics.mex_b k * Numerics.gc_b I 0
  --> x2 : Numerics.mex_b k * Numerics.gc_b I 0 ≤ Numerics.gc_b K 0
  --> y1 : Numerics.gc_b K 1 ≤ Numerics.mey_b k * Numerics.gc_b I 1
  --> y2 : Numerics.mey_b k * Numerics.gc_b I 1 ≤ Numerics.gc_b K 1
  --> z1 : Numerics.gc_b K 2 ≤ Numerics.gc_b I 2;  z2 : Numerics.gc_b I 2 ≤ Numerics.gc_b K 2
  --> ⊢ ∑ a ∈ range (Numerics.nr_b K + 1), Numerics.rc_b K a * f (Numerics.rs_b K a) (Numerics.rx_b K a) (Numerics.ry_b K a) (Numerics.rz_b K a) = …
  have es : Numerics.gs_b K = Numerics.gs_b I := by rw [Numerics.gs_b.eq_1, Numerics.gs_b.eq_1, if_neg (not_lt.2 n1), if_neg (not_lt.2 n2), le_antisymm l1 l2]
  have e1 : Numerics.gx_b K = Numerics.mex_b k * Numerics.gx_b I := by rw [Numerics.gx_b.eq_1, Numerics.gx_b.eq_1, if_neg (not_lt.2 n1), if_neg (not_lt.2 n2), le_antisymm x1 x2]
  have e2 : Numerics.gy_b K = Numerics.mey_b k * Numerics.gy_b I := by rw [Numerics.gy_b.eq_1, Numerics.gy_b.eq_1, if_neg (not_lt.2 n1), if_neg (not_lt.2 n2), le_antisymm y1 y2]
  have e3 : Numerics.gz_b K = Numerics.gz_b I := by rw [Numerics.gz_b.eq_1, Numerics.gz_b.eq_1, if_neg (not_lt.2 n1), if_neg (not_lt.2 n2), le_antisymm z1 z2]
  have hn : ∀ a, a < Numerics.nr_b I → Numerics.nr_b I = Numerics.nW_b := by
    intro a; unfold Numerics.nr_b; /-> a : ℕ  ⊢ (a < if Numerics.nZ_b ≤ I ∧ I < Numerics.nF_b then Numerics.nW_b else 0) → (if Numerics.nZ_b ≤ I ∧ I < Numerics.nF_b then Numerics.nW_b else 0) = Numerics.nW_b -/ split_ifs <;> intro _ <;> omega
  have P : ∀ a ∈ Finset.range (Numerics.nr_b I), Numerics.mwp_b k a ∈ Finset.range (Numerics.nr_b I) ∧ Numerics.mwp_b k (Numerics.mwp_b k a) = a := by
    intro a ha
    --> a : ℕ;  ha : a ∈ range (Numerics.nr_b I)
    rw [Finset.mem_range] at ha ⊢
    --> ha : a < Numerics.nr_b I
    --> ⊢ Numerics.mwp_b k a < Numerics.nr_b I ∧ Numerics.mwp_b k (Numerics.mwp_b k a) = a
    have e := hn a ha
    --> e : Numerics.nr_b I = Numerics.nW_b
    rw [e] at ha ⊢
    --> ha : a < Numerics.nW_b
    --> ⊢ Numerics.mwp_b k a < Numerics.nW_b ∧ Numerics.mwp_b k (Numerics.mwp_b k a) = a
    exact ⟨(W a ha).1, (W a ha).2.1⟩
  rw [e0, Finset.sum_range_succ, Finset.sum_range_succ]
  refine congrArg₂ (· + ·) ?_ ?_
  --> ⊢ ∑ x ∈ range (Numerics.nr_b I), Numerics.rc_b K x * f (Numerics.rs_b K x) (Numerics.rx_b K x) (Numerics.ry_b K x) (Numerics.rz_b K x) = ∑ x ∈ range (Numerics.nr_b I), Numerics.rc_b I x * f (Numerics.rs_b I x) (Numerics.mex_b k * Numerics.rx_b I x) (Numerics.mey_b k * Numerics.ry_b I x) (Numerics.rz_b I x)
  · symm
    --> ⊢ … = ∑ x ∈ range (Numerics.nr_b I), Numerics.rc_b K x * f (Numerics.rs_b K x) (Numerics.rx_b K x) (Numerics.ry_b K x) (Numerics.rz_b K x)
    refine Finset.sum_nbij' (Numerics.mwp_b k) (Numerics.mwp_b k) (fun a ha => (P a ha).1) (fun a ha => (P a ha).1) (fun a ha => (P a ha).2) (fun a ha => (P a ha).2) ?_
    --> ⊢ ∀ a ∈ range (Numerics.nr_b I), Numerics.rc_b I a * f (Numerics.rs_b I a) (Numerics.mex_b k * Numerics.rx_b I a) (Numerics.mey_b k * Numerics.ry_b I a) (Numerics.rz_b I a) = Numerics.rc_b K (Numerics.mwp_b k a) * f (Numerics.rs_b K (Numerics.mwp_b k a)) (Numerics.rx_b K (Numerics.mwp_b k a)) (Numerics.ry_b K (Numerics.mwp_b k a)) (Numerics.rz_b K (Numerics.mwp_b k a))
    intro a ha
    --> a : ℕ;  ha : a ∈ range (Numerics.nr_b I)
    have hb := Finset.mem_range.1 (P a ha).1
    --> hb : Numerics.mwp_b k a < Numerics.nr_b I
    rw [Finset.mem_range] at ha
    --> ha : a < Numerics.nr_b I
    obtain ⟨-, -, w0, w1, w2, w3, w4⟩ := W a (lt_of_lt_of_eq ha (hn a ha))
    --> w0 : Numerics.wa_b (Numerics.mwp_b k a) = Numerics.mam_b k (Numerics.wa_b a)
    --> w1 : Numerics.wc_b (Numerics.mwp_b k a) ≤ Numerics.wc_b a
    --> w2 : Numerics.wc_b a ≤ Numerics.wc_b (Numerics.mwp_b k a)
    --> w3 : Numerics.wl_b (Numerics.mwp_b k a) ≤ Numerics.wl_b a
    --> w4 : Numerics.wl_b a ≤ Numerics.wl_b (Numerics.mwp_b k a)
    have vs : Numerics.ws_b (Numerics.mwp_b k a) = Numerics.ws_b a := by rw [Numerics.ws_b.eq_1, Numerics.ws_b.eq_1, le_antisymm w3 w4]
    have vx : Numerics.wx_b (Numerics.mwp_b k a) = Numerics.mex_b k * Numerics.wx_b a := by rw [Numerics.wx_b.eq_1, Numerics.wx_b.eq_1, w0, (mRX_b k _).1]; /-> ⊢ Numerics.t_b * (Numerics.mex_b k * Numerics.RX (Numerics.wa_b a)) = Numerics.mex_b k * (Numerics.t_b * Numerics.RX (Numerics.wa_b a)) -/ ring
    have vz : Numerics.wz_b (Numerics.mwp_b k a) = Numerics.wz_b a := by rw [Numerics.wz_b.eq_1, Numerics.wz_b.eq_1, w0, (mRX_b k _).2]
    have d := mdd_b k (Numerics.wx_b a) 0 (Numerics.wz_b a) (Numerics.gx_b I) (Numerics.gy_b I) (Numerics.gz_b I)
    --> d : Numerics.dd (Numerics.mex_b k * Numerics.wx_b a) (Numerics.mey_b k * 0) (Numerics.wz_b a) (Numerics.mex_b k * Numerics.gx_b I) (Numerics.mey_b k * Numerics.gy_b I) (Numerics.gz_b I) = Numerics.dd (Numerics.wx_b a) 0 (Numerics.wz_b a) (Numerics.gx_b I) (Numerics.gy_b I) (Numerics.gz_b I)
    rw [mul_zero] at d
    --> d : Numerics.dd … 0 (Numerics.wz_b a) … … (Numerics.gz_b I) = …
    have r0 : Numerics.rc_b K (Numerics.mwp_b k a) = Numerics.rc_b I a := by
      simp only [Numerics.rc_b.eq_1, e0, ha, hb, if_true, vs, vx, vz, es, e1, e2, e3, le_antisymm w1 w2, Nat.cast_zero, d]
    have r1 : Numerics.rs_b K (Numerics.mwp_b k a) = Numerics.rs_b I a := by simp only [Numerics.rs_b.eq_1, e0, ha, hb, if_true, vs, es]
    have r2 : Numerics.rx_b K (Numerics.mwp_b k a) = Numerics.mex_b k * Numerics.rx_b I a := by simp only [Numerics.rx_b.eq_1, e0, ha, hb, if_true, vs, es, vx, e1]; /-> ⊢ (Numerics.gs_b I * (Numerics.mex_b k * Numerics.wx_b a) + Numerics.ws_b a * (Numerics.mex_b k * Numerics.gx_b I)) / (Numerics.ws_b a + Numerics.gs_b I) = Numerics.mex_b k * ((Numerics.gs_b I * Numerics.wx_b a + Numerics.ws_b a * Numerics.gx_b I) / (Numerics.ws_b a + Numerics.gs_b I)) -/ ring
    have r3 : Numerics.ry_b K (Numerics.mwp_b k a) = Numerics.mey_b k * Numerics.ry_b I a := by simp only [Numerics.ry_b.eq_1, e0, ha, hb, if_true, vs, es, e2, Nat.cast_zero]; /-> ⊢ (Numerics.gs_b I * 0 + Numerics.ws_b a * (Numerics.mey_b k * Numerics.gy_b I)) / (Numerics.ws_b a + Numerics.gs_b I) = Numerics.mey_b k * ((Numerics.gs_b I * 0 + Numerics.ws_b a * Numerics.gy_b I) / (Numerics.ws_b a + Numerics.gs_b I)) -/ ring
    have r4 : Numerics.rz_b K (Numerics.mwp_b k a) = Numerics.rz_b I a := by simp only [Numerics.rz_b.eq_1, e0, ha, hb, if_true, vs, es, vz, e3]
    rw [r0, r1, r2, r3, r4]
  --> ⊢ Numerics.rc_b K (Numerics.nr_b I) * f (Numerics.rs_b K (Numerics.nr_b I)) (Numerics.rx_b K (Numerics.nr_b I)) (Numerics.ry_b K (Numerics.nr_b I)) (Numerics.rz_b K (Numerics.nr_b I)) = Numerics.rc_b I (Numerics.nr_b I) * f (Numerics.rs_b I (Numerics.nr_b I)) (Numerics.mex_b k * Numerics.rx_b I (Numerics.nr_b I)) (Numerics.mey_b k * Numerics.ry_b I (Numerics.nr_b I)) (Numerics.rz_b I (Numerics.nr_b I))
  · rw [le_antisymm c1 c2]
    --> ⊢ Numerics.rc_b I (Numerics.nr_b I) * … = …
    simp only [Numerics.rs_b.eq_1, Numerics.rx_b.eq_1, Numerics.ry_b.eq_1, Numerics.rz_b.eq_1, e0, lt_irrefl, if_false, es, e1, e2, e3]
lemma mgd_b (h : Facts) (k I J : ℕ) : Numerics.mGD_b k I J = Numerics.mGB_b I J := by
  rw [Numerics.mGD_b.eq_1]
  --> ⊢ (if J ≤ I ∧ Numerics.mkk_b I J = 0 then Numerics.mGA_b I J else if k < 4 ∧ I < Numerics.nG_b ∧ J < Numerics.nG_b ∧ Numerics.msg_b k I < Numerics.nG_b ∧ Numerics.msg_b k J < Numerics.nG_b ∧ Numerics.msg_b k J ≤ Numerics.msg_b k I ∧ Numerics.mkk_b (Numerics.msg_b k I) (Numerics.msg_b k J) = 0 then Numerics.mGA_b (Numerics.msg_b k I) (Numerics.msg_b k J) else Numerics.mGB_b I J) = Numerics.mGB_b I J
  split_ifs with h1 h2
  --> h1 : J ≤ I ∧ Numerics.mkk_b I J = 0  ⊢ Numerics.mGA_b I J = Numerics.mGB_b I J
  · rw [Numerics.mGA_b.eq_1, if_pos h1]
  --> h1 : ¬(J ≤ I ∧ Numerics.mkk_b I J = 0)
  --> h2 : k < 4 ∧ I < Numerics.nG_b ∧ J < Numerics.nG_b ∧ Numerics.msg_b k I < Numerics.nG_b ∧ Numerics.msg_b k J < Numerics.nG_b ∧ Numerics.msg_b k J ≤ Numerics.msg_b k I ∧ Numerics.mkk_b (Numerics.msg_b k I) (Numerics.msg_b k J) = 0
  --> ⊢ Numerics.mGA_b (Numerics.msg_b k I) (Numerics.msg_b k J) = Numerics.mGB_b I J
  · obtain ⟨hk, hI, hJ, sI, sJ, h3⟩ := h2
    --> hk : k < 4;  hI : I < Numerics.nG_b;  hJ : J < Numerics.nG_b;  sI : Numerics.msg_b k I < Numerics.nG_b
    --> sJ : Numerics.msg_b k J < Numerics.nG_b
    --> h3 : Numerics.msg_b k J ≤ Numerics.msg_b k I ∧ Numerics.mkk_b (Numerics.msg_b k I) (Numerics.msg_b k J) = 0
    rw [Numerics.mGA_b.eq_1, if_pos h3, Numerics.mGB_b.eq_1, Numerics.mGB_b.eq_1]
    refine (mir_b h k I hk hI sI (fun s x y z => ∑ b ∈ Finset.range (Numerics.nr_b (Numerics.msg_b k J) + 1), Numerics.rc_b (Numerics.msg_b k J) b * Numerics.cb (s + Numerics.rs_b (Numerics.msg_b k J) b) (Numerics.dd x y z (Numerics.rx_b (Numerics.msg_b k J) b) (Numerics.ry_b (Numerics.msg_b k J) b) (Numerics.rz_b (Numerics.msg_b k J) b)))).trans ?_
    refine Finset.sum_congr rfl fun a _ => congrArg (Numerics.rc_b I a * ·) ?_
    --> a : ℕ;  x✝ : a ∈ range (Numerics.nr_b I + 1)  ⊢ (long)
    refine (mir_b h k J hk hJ sJ (fun s x y z => Numerics.cb (Numerics.rs_b I a + s) (Numerics.dd (Numerics.mex_b k * Numerics.rx_b I a) (Numerics.mey_b k * Numerics.ry_b I a) (Numerics.rz_b I a) x y z))).trans ?_
    simp only [mdd_b]
  --> h1 : ¬(J ≤ I ∧ Numerics.mkk_b I J = 0)
  --> h2 : ¬(k < 4 ∧ I < Numerics.nG_b ∧ J < Numerics.nG_b ∧ Numerics.msg_b k I < Numerics.nG_b ∧ Numerics.msg_b k J < Numerics.nG_b ∧ Numerics.msg_b k J ≤ Numerics.msg_b k I ∧ Numerics.mkk_b (Numerics.msg_b k I) (Numerics.msg_b k J) = 0)
  --> ⊢ Numerics.mGB_b I J = Numerics.mGB_b I J
  · rfl
theorem ob_b (h : Facts) : OB Numerics.tau_b Numerics.kap_b (gsum Numerics.nW_b Numerics.wc_b wg_b) Numerics.M_b Numerics.nT_b φ_b
    (fun b => (g_b (Numerics.nF_b + b)).N - ∑ p ∈ range Numerics.M_b, Numerics.mt_b b p • φ_b p) Numerics.F_b Numerics.Gt_b :=
  one_body (nP := Numerics.nP_b) (n := Numerics.n_b) (nZ := Numerics.nZ_b) (nF := Numerics.nF_b) (nT := Numerics.nT_b) (nG := Numerics.nG_b) (nW := Numerics.nW_b) (M := Numerics.M_b) (M' := Numerics.MM_b)
    (g := g_b) (wg := wg_b) (wc := Numerics.wc_b) (cP := Numerics.cP_b) (rid := Numerics.rid_b) (τ := Numerics.tau_b) (θ := Numerics.the_b) (κ := Numerics.kap_b)
    (C := Numerics.C_b) (F := Numerics.F_b) (m := Numerics.mt_b) (Gt := Numerics.Gt_b) (G := Numerics.G_b) (G0 := Numerics.G0_b) (L := Numerics.LL_b) (RO := Numerics.RO_b) (rc := Numerics.rc_b) (S := Numerics.SP_b)
    (H := Numerics.HH_b) (PP := Numerics.PP_b) (nr := Numerics.nr_b) (rg := rg_b)
    ⟨rfl, Nat.le_add_right _ _, rfl, by rw [Numerics.MM_b, Numerics.nF_b]; omega⟩ h.2.2.2.2.2.2.2.2.2.2.2.2.2.2.2.2.2.2.2.2.2.2.2.2.2.2.2.2.2.2.2.2.2.2.2.2.2.2.2.2.2.2.2.2.2.2.2.2.2.2.2.2.2.2.1 (ap_b h) (fun I => Numerics.nr_b.eq_1 I) rg_eq_b
    (fun I a => Numerics.rc_b.eq_1 I a) (fun I J => Numerics.RO_b.eq_1 I J) (fun I b => Numerics.SP_b.eq_1 I b) (fun I J => by rw [Numerics.G0_b.eq_1, mgd_b h, Numerics.mGB_b.eq_1, ncb_eq]; rfl)
    (fun I J => Numerics.G_b.eq_1 I J) (fun I J => Numerics.LL_b.eq_1 I J) (fun I J => Numerics.HH_b.eq_1 I J) (fun I J => by have e := Numerics.PP_b.eq_1 I J; unfold Numerics.mCG_b at e; exact e) h.2.2.2.2.2.2.2.2.2.2.2.2.2.2.2.2.2.2.2.2.2.2.2.2.2.2.2.2.2.2.2.2.2.2.2.2.2.2.2.2.2.2.2.2.2.2.2.2.2.2.2.2.2.2.2.2.2.2.2.2.2.2.2.2.2.2.2.2.2.2.2.2.2.2.2.2.2.2.2.2.2.2.2.2.1
theorem eri_b (h : Facts) {k : Space × Space → ℝ} (hB : GK k Numerics.B_b) {p q r s : ℕ} (lp : p < Numerics.M_b) (lq : q < Numerics.M_b) (lr : r < Numerics.M_b) (ls : s < Numerics.M_b) :
    BI k (mulN (φ_b p) (φ_b q)) (mulN (φ_b r) (φ_b s)) (Numerics.T4_b (Numerics.pix_b r s) (Numerics.pix_b p q)) :=
  eri_fast hB (n := Numerics.n_b) (M := Numerics.M_b) pg_b Numerics.C_b Numerics.pix_b Numerics.U1 Numerics.U2 Numerics.um_b Numerics.E0_b (fun R I => Numerics.T2_b I R) Numerics.T5_b Numerics.T4_b Numerics.T1_b Numerics.T3_b h.2.2.2.2.2.2.2.2.2.2.2.2.2.2.2.2.2.2.2.2.2.2.2.2.2.2.2.2.2.2.2.2.2.2.2.2.2.2.2.2.2.2.2.2.2.2.2.2.2.2.2.2.2.2.2.2.2.2.2.2.2.2.2.2.2.2.2.2.2.2.2.2.2.2.2.2.2.2.2.2.2.2.2.2.2.1 h.2.2.2.2.2.2.2.2.2.2.2.2.2.2.2.2.2.2.2.2.2.2.2.2.2.2.2.2.2.2.2.2.2.2.2.2.2.2.2.2.2.2.2.2.2.2.2.2.2.2.2.2.2.2.2.2.2.2.2.2.2.2.2.2.2.2.2.2.2.2.2.2.2.2.2.2.2.2.2.2.2.2.2.2.2.2.1 tri_comm (fun _ => rfl)
    (fun _ _ => rfl) (fun _ _ _ => rfl) (fun _ _ => rfl) (fun _ _ _ => rfl) (fun _ _ => rfl) (fun _ _ => rfl) lp lq lr ls
theorem blk_b (h : Facts) : Blk Numerics.M_b Numerics.lab_b Numerics.pos_b Numerics.P1_b Numerics.P2_b Numerics.sz_b := ⟨h.2.2.2.2.2.2.2.2.2.2.2.2.2.2.2.2.2.2.2.2.2.2.2.2.2.2.2.2.2.2.2.2.2.2.2.2.2.2.2.2.2.2.2.2.2.2.2.2.2.2.2.2.2.2.2.2.2.2.2.2.2.2.2.2.2.2.2.2.2.2.2.2.2.2.2.2.2.2.2.2.2.2.2.2.2.2.2.2.1, h.2.2.2.2.2.2.2.2.2.2.2.2.2.2.2.2.2.2.2.2.2.2.2.2.2.2.2.2.2.2.2.2.2.2.2.2.2.2.2.2.2.2.2.2.2.2.2.2.2.2.2.2.2.2.2.2.2.2.2.2.2.2.2.2.2.2.2.2.2.2.2.2.2.2.2.2.2.2.2.2.2.2.2.2.2.2.2.2.2.1⟩
lemma kbsym_b (l i j : ℕ) : Numerics.KB_b l i j = Numerics.KB_b l j i := by
  have e : ∀ i j, Numerics.KB_b l i j = Numerics.T4_b (Numerics.tri (Numerics.P2_b l i) (Numerics.P2_b l j)) (Numerics.tri (Numerics.P1_b l i) (Numerics.P1_b l j)) + (if i = j then Numerics.em_b else 0) := fun _ _ => rfl
  rw [e, e, tri_comm (Numerics.P2_b l i), tri_comm (Numerics.P1_b l i)]; /-> ⊢ (Numerics.T4_b (Numerics.tri (Numerics.P2_b l j) (Numerics.P2_b l i)) (Numerics.tri (Numerics.P1_b l j) (Numerics.P1_b l i)) + if i = j then Numerics.em_b else 0) = Numerics.T4_b (Numerics.tri (Numerics.P2_b l j) (Numerics.P2_b l i)) (Numerics.tri (Numerics.P1_b l j) (Numerics.P1_b l i)) + if j = i then Numerics.em_b else 0 -/ simp only [eq_comm (a := i)]
lemma r0eq_b (l i j : ℕ) : Numerics.R0_b l i j = ∑ a ∈ range (Numerics.sz_b l), Numerics.XB_b l i a * Numerics.KX_b l j a :=
  r0_fast (Numerics.sz_b l) (Numerics.XB_b l) (Numerics.KB_b l) (Numerics.KX_b l) (fun i j => Numerics.KY_b i l j) (fun i j => Numerics.RY_b i l j) (Numerics.R0_b l) (kbsym_b l)
    (fun _ _ => rfl) (fun _ _ => rfl) (fun _ _ => rfl) (fun _ _ => rfl) i j
lemma kteq_b (y p q : ℕ) : Numerics.KT_b y p q = ∑ b ∈ range Numerics.nT_b, Numerics.tt_b y b * Numerics.I2_b b p q :=
  kt_fast Numerics.n_b Numerics.nT_b y (Numerics.C_b p) (Numerics.C_b q) Numerics.tc_b Numerics.src_b Numerics.I0_b (fun i j => Numerics.JY0_b i j y)
    (fun b i j => e4_symm Numerics.B_b (g_b (Numerics.nF_b + b)) (g_b (Numerics.nP_b + i)) (g_b (Numerics.nF_b + b)) (g_b (Numerics.nP_b + j))) (fun _ _ => rfl)
theorem mb_b (h : Facts) {τ κ : ℝ} {W : NS Space} (on : ONb Numerics.M_b φ_b)
    (ob : OB τ κ W Numerics.M_b Numerics.nT_b φ_b (fun b => (g_b (Numerics.nF_b + b)).N - ∑ p ∈ range Numerics.M_b, Numerics.mt_b b p • φ_b p) Numerics.F_b Numerics.Gt_b)
    (ker : Ker (kk Numerics.k0_b Numerics.nk_b Numerics.kc_b Numerics.ks_b)) : MB τ κ W (kk Numerics.k0_b Numerics.nk_b Numerics.kc_b Numerics.ks_b) Numerics.M_b φ_b Numerics.F_b Numerics.R_b := by
  have hB : GK (kk Numerics.k0_b Numerics.nk_b Numerics.kc_b Numerics.ks_b) Numerics.B_b := GK.kk Numerics.k0_b Numerics.nk_b Numerics.kc_b (s := Numerics.ks_b) (fun _ => Real.exp_pos _)
  have hP : ∀ p b, ip (φ_b p) (g_b (Numerics.nF_b + b)).N = Numerics.PT_b p b := fun p b => by
    --> p b : ℕ  ⊢ (ip (φ_b p)) (g_b (Numerics.nF_b + b)).N = Numerics.PT_b p b
    simp only [φ_b, gsum, map_sum, map_smul, LinearMap.sum_apply, LinearMap.smul_apply, smul_eq_mul, Ga.ip_N]; /-> ⊢ ∑ x ∈ range Numerics.n_b, Numerics.C_b p x * (pg_b x).ov (g_b (Numerics.nF_b + b)) = Numerics.PT_b p b -/ rfl
  refine two_body (ε := Numerics.ep_b) (e := Numerics.em_b) (G := fun b => (g_b (Numerics.nF_b + b)).N) Numerics.nY_b Numerics.src_b Numerics.tc_b Numerics.JJ_b Numerics.RR_b Numerics.tt_b Numerics.Kn_b Numerics.I2_b Numerics.KB_b Numerics.XB_b Numerics.KX_b Numerics.R0_b Numerics.KT_b Numerics.V_b Numerics.Ys_b Numerics.K_b Numerics.R_b ob ker (blk_b h)
    (fun p lp q lq r lr s ls => eri_b h hB lp lr lq ls) (fun b p q => hB.tail (g_b (Numerics.nF_b + b)) Numerics.n_b (Numerics.C_b p) (Numerics.C_b q) pg_b)
    (fun a b => hB.four (g_b (Numerics.nF_b + a)) (g_b (Numerics.nF_b + b)) (g_b (Numerics.nF_b + a)) (g_b (Numerics.nF_b + b))) (fun a b => ?_) h.2.2.2.2.2.2.2.2.2.2.2.2.2.2.2.2.2.2.2.2.2.2.2.2.2.2.2.2.2.2.2.2.2.2.2.2.2.2.2.2.2.2.2.2.2.2.2.2.2.2.2.2.2.2.2.2.2.2.2.2.2.2.2.2.2.2.2.2.2.2.2.2.2.2.2.2.2.2.2.2.2.2.2.2.2.2.2.1 rfl h.2.2.2.2.2.2.2.2.2.2.2.2.2.2.2.2.2.2.2.2.2.2.2.2.2.2.2.2.2.2.2.2.2.2.2.2.2.2.2.2.2.2.2.2.2.2.2.2.2.2.2.2.2.2.2.2.2.2.2.2.2.2.2.2.2.2.2.2.2.2.2.2.2.2.2.2.2.2.2.2.2.2.2.2.2.2.2.2.2.2.2.1 h.2.2.2.2.2.2.2.2.2.2.2.2.2.2.2.2.2.2.2.2.2.2.2.2.2.2.2.2.2.2.2.2.2.2.2.2.2.2.2.2.2.2.2.2.2.2.2.2.2.2.2.2.2.2.2.2.2.2.2.2.2.2.2.2.2.2.2.2.2.2.2.2.2.2.2.2.2.2.2.2.2.2.2.2.2.2.2.2.2.2.1
    (fun n p q => add_comm (Numerics.Yd_b n p q) (Numerics.Yd_b n q p)) (fun a b => ?_) (fun _ _ _ => rfl) (fun _ _ _ => rfl) r0eq_b (fun _ _ => rfl)
    kteq_b (fun _ _ => rfl) (fun _ _ _ => rfl) (fun _ _ _ _ => rfl)
  --> a b : ℕ
  --> ⊢ (ip ((g_b (Numerics.nF_b + a)).N + ∑ p ∈ range Numerics.M_b, Numerics.mt_b a p • φ_b p)) ((g_b (Numerics.nF_b + b)).N + ∑ p ∈ range Numerics.M_b, Numerics.mt_b b p • φ_b p) = Numerics.RR_b a b
  · rw [ip_tail on]; simp only [hP, Ga.ip_N]; /-> ⊢ (g_b (Numerics.nF_b + a)).ov (g_b (Numerics.nF_b + b)) + ∑ x ∈ range Numerics.M_b, (Numerics.mt_b a x * Numerics.PT_b x b + Numerics.mt_b b x * Numerics.PT_b x a + Numerics.mt_b a x * Numerics.mt_b b x) = Numerics.RR_b a b -/ rfl
  --> a b : ℕ  ⊢ Numerics.Gt_b a b = 0 ∨ Numerics.src_b a = Numerics.src_b b
  · by_cases e : Numerics.src_b a = Numerics.src_b b
    --> e : Numerics.src_b a = Numerics.src_b b
    · exact .inr e
    --> e : ¬Numerics.src_b a = Numerics.src_b b
    · exact .inl (by unfold Numerics.Gt_b; /-> ⊢ (if Numerics.src_b a = Numerics.src_b b then Numerics.Gd_b a b else 0) = 0 -/ rw [if_neg e])
theorem zpsd_b (h : Facts) (k : ℕ) (hk : k < 2) : Psd2 Numerics.M_b (Numerics.Z_b k) :=
  zblock Numerics.zl_b Numerics.zp_b Numerics.zs_b (Numerics.ZB_b k) h.2.2.2.2.2.2.2.2.2.2.2.2.2.2.2.2.2.2.2.2.2.2.2.2.2.2.2.2.2.2.2.2.2.2.2.2.2.2.2.2.2.2.2.2.2.2.2.2.2.2.2.2.2.2.2.2.2.2.2.2.2.2.2.2.2.2.2.2.2.2.2.2.2.2.2.2.2.2.2.2.2.2.2.2.2.2.2.2.2.2.2.2.1 (h.2.2.2.2.2.2.2.2.2.2.2.2.2.2.2.2.2.2.2.2.2.2.2.2.2.2.2.2.2.2.2.2.2.2.2.2.2.2.2.2.2.2.2.2.2.2.2.2.2.2.2.2.2.2.2.2.2.2.2.2.2.2.2.2.2.2.2.2.2.2.2.2.2.2.2.2.2.2.2.2.2.2.2.2.2.2.2.2.2.2.2.2.2.1 k hk)
theorem sdp_b (h : Facts) {γ : ℕ → ℕ → ℝ} {D : ℕ → ℕ → ℕ → ℕ → ℝ} (r : NRep Numerics.M_b γ D) :
    0 ≤ S2 Numerics.M_b (fun p q => Numerics.F_b p q * γ p q) + S4 Numerics.M_b (fun p q r s => Numerics.R_b p q r s * D p q r s) + Numerics.CC_b :=
  sdp_cert (F := Numerics.F_b) (A5 := Numerics.A5_b) (A6 := Numerics.A6_b) (A2 := Numerics.A2_b) (g := Numerics.zg_b) (T := Numerics.T_b) (R := Numerics.R_b) (a7 := Numerics.a7_b) r (zpsd_b h 0 (by norm_num)) (zpsd_b h 1 (by norm_num))
    h.2.2.2.2.2.2.2.2.2.2.2.2.2.2.2.2.2.2.2.2.2.2.2.2.2.2.2.2.2.2.2.2.2.2.2.2.2.2.2.2.2.2.2.2.2.2.2.2.2.2.2.2.2.2.2.2.2.2.2.2.2.2.2.2.2.2.2.2.2.2.2.2.2.2.2.2.2.2.2.2.2.2.2.2.2.2.2.2.2.2.2.2.2.2.1 h.2.2.2.2.2.2.2.2.2.2.2.2.2.2.2.2.2.2.2.2.2.2.2.2.2.2.2.2.2.2.2.2.2.2.2.2.2.2.2.2.2.2.2.2.2.2.2.2.2.2.2.2.2.2.2.2.2.2.2.2.2.2.2.2.2.2.2.2.2.2.2.2.2.2.2.2.2.2.2.2.2.2.2.2.2.2.2.2.2.2.2.2.2.2.2.1 h.2.2.2.2.2.2.2.2.2.2.2.2.2.2.2.2.2.2.2.2.2.2.2.2.2.2.2.2.2.2.2.2.2.2.2.2.2.2.2.2.2.2.2.2.2.2.2.2.2.2.2.2.2.2.2.2.2.2.2.2.2.2.2.2.2.2.2.2.2.2.2.2.2.2.2.2.2.2.2.2.2.2.2.2.2.2.2.2.2.2.2.2.2.2.2.2.1 h.2.2.2.2.2.2.2.2.2.2.2.2.2.2.2.2.2.2.2.2.2.2.2.2.2.2.2.2.2.2.2.2.2.2.2.2.2.2.2.2.2.2.2.2.2.2.2.2.2.2.2.2.2.2.2.2.2.2.2.2.2.2.2.2.2.2.2.2.2.2.2.2.2.2.2.2.2.2.2.2.2.2.2.2.2.2.2.2.2.2.2.2.2.2.2.2.2.1 (fun _ _ _ _ => rfl) ((blk_b h).psd (A := Numerics.TS_b) (ε := Numerics.ep_b) (e := Numerics.em_b) h.2.2.2.2.2.2.2.2.2.2.2.2.2.2.2.2.2.2.2.2.2.2.2.2.2.2.2.2.2.2.2.2.2.2.2.2.2.2.2.2.2.2.2.2.2.2.2.2.2.2.2.2.2.2.2.2.2.2.2.2.2.2.2.2.2.2.2.2.2.2.2.2.2.2.2.2.2.2.2.2.2.2.2.2.2.2.2.1 rfl h.2.2.2.2.2.2.2.2.2.2.2.2.2.2.2.2.2.2.2.2.2.2.2.2.2.2.2.2.2.2.2.2.2.2.2.2.2.2.2.2.2.2.2.2.2.2.2.2.2.2.2.2.2.2.2.2.2.2.2.2.2.2.2.2.2.2.2.2.2.2.2.2.2.2.2.2.2.2.2.2.2.2.2.2.2.2.2.2.2.2.2.2.2.2.2.2.2.2.2.1 h.2.2.2.2.2.2.2.2.2.2.2.2.2.2.2.2.2.2.2.2.2.2.2.2.2.2.2.2.2.2.2.2.2.2.2.2.2.2.2.2.2.2.2.2.2.2.2.2.2.2.2.2.2.2.2.2.2.2.2.2.2.2.2.2.2.2.2.2.2.2.2.2.2.2.2.2.2.2.2.2.2.2.2.2.2.2.2.2.2.2.2.2.2.2.2.2.2.2.2.2.1) h.2.2.2.2.2.2.2.2.2.2.2.2.2.2.2.2.2.2.2.2.2.2.2.2.2.2.2.2.2.2.2.2.2.2.2.2.2.2.2.2.2.2.2.2.2.2.2.2.2.2.2.2.2.2.2.2.2.2.2.2.2.2.2.2.2.2.2.2.2.2.2.2.2.2.2.2.2.2.2.2.2.2.2.2.2.2.2.2.2.2.2.2.2.2.2.2.2.2.1
theorem lb_b (h : Facts) : LB Numerics.t_b Numerics.L_b := by
  obtain ⟨δ, hδ, r2⟩ := radial2 (s := Numerics.ks_b) (s' := Numerics.vs_b) (fun _ => Real.exp_pos _) (fun _ => Real.exp_pos _) Numerics.nk_b Numerics.nv_b Numerics.kc_b
    (fun j => -Numerics.vc_b j) Numerics.k0_b Numerics.c1_b Numerics.nS_b Numerics.RS_b h.2.2.2.2.2.2.2.2.2.2.2.2.2.2.2.2.2.2.2.2.2.2.2.2.2.2.2.2.2.2.2.2.2.2.2.2.2.2.2.2.2.2.2.2.2.2.2.2.2.2.2.2.2.2.2.2.2.2.2.2.1 Numerics.kS_b Numerics.vS_b (fun m r => Numerics.kS_b.eq_1 m r) (fun m r => Numerics.vS_b.eq_1 m r) Numerics.mS_b h.2.2.2.2.2.2.2.2.2.2.2.2.2.2.2.2.2.2.2.2.2.2.2.2.2.2.2.2.2.2.2.2.2.2.2.2.2.2.2.2.2.2.2.2.2.2.2.2.2.2.2.2.2.2.2.2.2.2.2.2.2.1 h.2.2.2.2.2.2.2.2.2.2.2.2.2.2.2.2.2.2.2.2.2.2.2.2.2.2.2.2.2.2.2.2.2.2.2.2.2.2.2.2.2.2.2.2.2.2.2.2.2.2.2.2.2.2.2.2.2.2.2.2.2.2.1 h.2.2.2.2.2.2.2.2.2.2.2.2.2.2.2.2.2.2.2.2.2.2.2.2.2.2.2.2.2.2.2.2.2.2.2.2.2.2.2.2.2.2.2.2.2.2.2.2.2.2.2.2.2.2.2.2.2.2.2.2.2.2.2.1
  --> δ : ℝ;  hδ : δ > 0
  --> r2 : ∀ (r : ℝ), δ ≤ Numerics.k0_b + ∑ j ∈ range Numerics.nk_b, Numerics.kc_b j * nn (Numerics.ks_b j) (r ^ 2) ∧ (0 < r → 1 / (Numerics.k0_b + ∑ j ∈ range Numerics.nk_b, Numerics.kc_b j * nn (Numerics.ks_b j) (r ^ 2)) ≤ Numerics.c1_b + ∑ j ∈ range Numerics.nv_b, -Numerics.vc_b j * nn (Numerics.vs_b j) (r ^ 2) + 1 / r)
  have ker : Ker (kk Numerics.k0_b Numerics.nk_b Numerics.kc_b Numerics.ks_b) := kk_Ker (fun _ => Real.exp_pos _) hδ fun r => (r2 r).1
  refine lower (t := Numerics.t_b) (L := Numerics.L_b) (c1 := Numerics.c1_b) (C := Numerics.CC_b) (nw := Numerics.nv_b) (nq := Numerics.nq_b) (σ := Numerics.vs_b) (w := Numerics.vc_b) (c0 := Numerics.c0_b) (ε := Numerics.eps_b)
    (lab := Numerics.wa_b) (mb_b h (on_b h) (ob_b h) ker) (on_b h) ker (fun γ D r => sdp_b h r) (fun j => rfl) h.2.2.2.2.2.2.2.2.2.2.2.2.2.2.2.2.2.2.2.2.2.2.2.2.2.2.2.2.2.2.2.2.2.2.2.2.2.2.2.2.2.2.2.2.2.2.2.2.2.2.2.1 (fun A hA r hr => ?_) h.2.2.2.2.2.2.2.2.2.2.2.2.2.2.2.2.2.2.2.2.2.2.2.2.2.2.2.2.2.2.2.2.2.2.2.2.2.2.2.2.2.2.2.2.2.2.2.2.2.2.2.2.1 h.2.2.2.2.2.2.2.2.2.2.2.2.2.2.2.2.2.2.2.2.2.2.2.2.2.2.2.2.2.2.2.2.2.2.2.2.2.2.2.2.2.2.2.2.2.2.2.2.2.2.2.2.2.1
    (fun r => (r2 r).2) (fun _ => Real.exp_pos _) h.2.2.2.2.2.2.2.2.2.2.2.2.2.2.2.2.2.2.2.2.2.2.2.2.2.2.2.2.2.2.2.2.2.2.2.2.2.2.2.2.2.2.2.2.2.2.2.2.2.2.2.2.2.2.2.2.2.2.2.2.2.2.2.2.1 h.2.2.2.2.2.2.2.2.2.2.2.2.2.2.2.2.2.2.2.2.2.2.2.2.2.2.2.2.2.2.2.2.2.2.2.2.2.2.2.2.2.2.2.2.2.2.2.2.2.2.2.2.2.2.2.2.2.2.2.2.2.2.2.2.2.1 (by have h1 := h.2.2.2.2.2.2.2.2.2.2.2.2.2.2.2.2.2.2.2.2.2.2.2.2.2.2.2.2.2.2.2.2.2.2.2.2.2.2.2.2.2.2.2.2.2.2.2.2.2.2.2.2.2.2.2.2.2.2.2.2.2.2.2.2.2.2.2.2.2.2.2.2.2.2.2.2.2.2.2.2.2.2.2.2.2.2.2.2.2.2.2.2.2.2.2.2.2.2.2.2.2.1; rw [vnn_eq] at h1; exact h1)
  --> A : ℕ;  hA : A < 5;  r : ℝ;  hr : 0 < r
  --> ⊢ ZN A / r ≤ Numerics.c0_b A + ∑ j ∈ range (Numerics.nW_b + Numerics.nv_b * Numerics.nq_b), (if Numerics.wa_b j = A then Numerics.wc_b j else 0) * nn (wg_b j).s (r ^ 2) + Numerics.eps_b A / r ^ 2
  exact radial1 (s := Numerics.ws_b) (fun _ => Real.exp_pos _) Numerics.nA_b (Numerics.cA_b A) (Numerics.ZN A) (Numerics.eps_b A) (Numerics.c0_b A)
    (by rw [ZN_eq]; interval_cases A <;> norm_num [ZN]) Numerics.nR_b (Numerics.RA_b A) (fun _ => Real.exp_pos _) (Numerics.fA_b A) (fun m r => Numerics.fA_b.eq_1 A m r)
    (h.2.2.2.2.2.2.2.2.2.2.2.2.2.2.2.2.2.2.2.2.2.2.2.2.2.2.2.2.2.2.2.2.2.2.2.2.2.2.2.2.2.2.2.2.2.2.2.2.2.2.2.2.2.2.2.1 A hA) (h.2.2.2.2.2.2.2.2.2.2.2.2.2.2.2.2.2.2.2.2.2.2.2.2.2.2.2.2.2.2.2.2.2.2.2.2.2.2.2.2.2.2.2.2.2.2.2.2.2.2.2.2.2.2.2.2.1 A hA) (h.2.2.2.2.2.2.2.2.2.2.2.2.2.2.2.2.2.2.2.2.2.2.2.2.2.2.2.2.2.2.2.2.2.2.2.2.2.2.2.2.2.2.2.2.2.2.2.2.2.2.2.2.2.2.2.2.2.1 A hA) (fun i hi => h.2.2.2.2.2.2.2.2.2.2.2.2.2.2.2.2.2.2.2.2.2.2.2.2.2.2.2.2.2.2.2.2.2.2.2.2.2.2.2.2.2.2.2.2.2.2.2.2.2.2.2.2.2.2.2.2.2.2.1 i hi A hA) (h.2.2.2.2.2.2.2.2.2.2.2.2.2.2.2.2.2.2.2.2.2.2.2.2.2.2.2.2.2.2.2.2.2.2.2.2.2.2.2.2.2.2.2.2.2.2.2.2.2.2.2.2.2.2.2.2.2.2.2.1 A hA) hr |>.trans' (by rw [ZN_eq])
end

noncomputable section
open MeasureTheory Real Finset
lemma ps_pos_u (a : ℕ) : 0 < Numerics.ps_u a := Real.exp_pos _
def pg_u (a : ℕ) : Ga := ⟨Numerics.ps_u a, Numerics.px_u a, Numerics.py_u a, Numerics.pz_u a, ps_pos_u a⟩
def φ_u (p : ℕ) : NS Space := gsum Numerics.n_u (Numerics.C_u p) pg_u
theorem on_u (h : Facts) : ONb Numerics.M_u φ_u :=
  gs_on Numerics.n_u Numerics.M_u pg_u Numerics.Cs_u Numerics.C_u Numerics.GS_u Numerics.GL_u (fun _ _ => rfl) (fun k p => Numerics.GL_u.eq_1 k p) (fun k a => Numerics.C_u.eq_1 k a) h.2.2.2.2.2.2.2.2.2.2.2.2.2.2.2.2.2.2.2.2.2.2.2.2.2.2.2.2.2.2.2.2.2.2.2.2.2.2.2.2.2.2.2.2.2.2.2.2.2.2.2.2.2.2.2.2.2.2.2.2.2.2.2.2.2.2.2.2.2.2.2.2.2.2.2.2.2.2.2.2.2.2.2.2.2.2.2.2.2.2.2.2.2.2.2.2.2.2.2.2.2.2.1
theorem eri_u (h : Facts) {k : Space × Space → ℝ} (hB : GK k Numerics.B_u) {p q r s : ℕ} (lp : p < Numerics.M_u) (lq : q < Numerics.M_u) (lr : r < Numerics.M_u) (ls : s < Numerics.M_u) :
    BI k (mulN (φ_u p) (φ_u q)) (mulN (φ_u r) (φ_u s)) (Numerics.T4_u (Numerics.pix_u r s) (Numerics.pix_u p q)) :=
  eri_fast hB (n := Numerics.n_u) (M := Numerics.M_u) pg_u Numerics.C_u Numerics.pix_u Numerics.U1 Numerics.U2 Numerics.um_u Numerics.E0_u (fun R I => Numerics.T2_u I R) Numerics.T5_u Numerics.T4_u Numerics.T1_u Numerics.T3_u h.2.2.2.2.2.2.2.2.2.2.2.2.2.2.2.2.2.2.2.2.2.2.2.2.2.2.2.2.2.2.2.2.2.2.2.2.2.2.2.2.2.2.2.2.2.2.2.2.2.2.2.2.2.2.2.2.2.2.2.2.2.2.2.2.2.2.2.2.2.2.2.2.2.2.2.2.2.2.2.2.2.2.2.2.2.2.2.2.2.2.2.2.2.2.2.2.2.2.2.2.2.2.2.1 h.2.2.2.2.2.2.2.2.2.2.2.2.2.2.2.2.2.2.2.2.2.2.2.2.2.2.2.2.2.2.2.2.2.2.2.2.2.2.2.2.2.2.2.2.2.2.2.2.2.2.2.2.2.2.2.2.2.2.2.2.2.2.2.2.2.2.2.2.2.2.2.2.2.2.2.2.2.2.2.2.2.2.2.2.2.2.2.2.2.2.2.2.2.2.2.2.2.2.2.2.2.2.2.2.1 tri_comm (fun _ => rfl)
    (fun _ _ => rfl) (fun _ _ _ => rfl) (fun _ _ => rfl) (fun _ _ _ => rfl) (fun _ _ => rfl) (fun _ _ => rfl) lp lq lr ls
lemma gk_u : GK (fun z => 1 / ‖z.1 - z.2‖) Numerics.B_u := by
  intro g h
  --> g h : Ga  ⊢ BI (fun z => 1 / ‖z.1 - z.2‖) g.N h.N (Numerics.B_u (g.s + h.s) (g.d2 h))
  unfold Numerics.B_u
  --> ⊢ BI (fun z => 1 / ‖z.1 - z.2‖) g.N h.N (π * Numerics.cb (g.s + h.s) (g.d2 h))
  rw [ncb_eq]
  --> ⊢ BI (fun z => 1 / ‖z.1 - z.2‖) g.N h.N (π * cb (g.s + h.s) (g.d2 h))
  exact BI.coul g h
lemma hc_eq_u (a b : ℕ) : Numerics.hc_u a b = hcore Numerics.t_u (pg_u a) (pg_u b) := by
  unfold Numerics.hc_u
  rw [ncb_eq, ZN_eq]
  rfl
lemma H2_eq_u (p q r s : ℕ) : Numerics.H2_u p q r s = H2f (fun p q r s => Numerics.T4_u (Numerics.pix_u r s) (Numerics.pix_u p q)) Numerics.h2_u (vnn Numerics.t_u - Numerics.L_u) p q r s := by
  unfold Numerics.H2_u H2f Numerics.e0_u
  --> ⊢ (… / 2 + if r = s then Numerics.h2_u p q / 10 + if p = q then (Numerics.vnn Numerics.t_u - Numerics.L_u) / 110 else 0 else 0) = (fun p q r s => Numerics.T4_u (Numerics.pix_u r s) (Numerics.pix_u p q)) p q r s / 2 + if r = s then Numerics.h2_u p q / 10 + if p = q then (vnn Numerics.t_u - Numerics.L_u) / 110 else 0 else 0
  rw [vnn_eq]
  try rfl
lemma cmp_eq_u (a b : ℕ) : Numerics.cmp_u a b = if a < b then 1 else if a = b then 0 else -1 := by
  unfold Numerics.cmp_u
  --> ⊢ (if a < b then 1 else if a = b then 0 else -1) = if a < b then 1 else if a = b then 0 else -1
  split_ifs <;> simp
lemma sg_eq_u (d e i j k l : ℕ) : Numerics.sg_u d e i j k l = sgv 11 (fmp (fun m => Numerics.wh_u e (m / 6) (Numerics.D_u d m)) i j k l) := by
  unfold Numerics.sg_u
  --> ⊢ (if 0 < Numerics.bad_u d e i j k l then 0 else ∏ b ∈ range 11, ∏ a ∈ range b, Numerics.cmp_u (Numerics.fm_u d e i j k l a) (Numerics.fm_u d e i j k l b)) = …
  simp only [cmp_eq_u]
  --> ⊢ (if 0 < Numerics.bad_u d e i j k l then 0 else ∏ x ∈ range 11, ∏ x_1 ∈ range x, if Numerics.fm_u d e i j k l x_1 < Numerics.fm_u d e i j k l x then 1 else if Numerics.fm_u d e i j k l x_1 = Numerics.fm_u d e i j k l x then 0 else -1) = …
  rfl
lemma ml_eq_u (d e c : ℕ) : Numerics.ml_u d e c = mel 11 (fun m => Numerics.wh_u e (m / 6) (Numerics.D_u d m))
    (fun i j k l => H2f (fun p q r s => Numerics.T4_u (Numerics.pix_u r s) (Numerics.pix_u p q)) Numerics.h2_u (vnn Numerics.t_u - Numerics.L_u) (Numerics.D_u d i) (Numerics.D_u e k) (Numerics.D_u d j) (Numerics.D_u e l)) c := by
  unfold Numerics.ml_u
  --> ⊢ (if 2 < c then 0 else ∑ i ∈ range 11, ∑ j ∈ range 11, if i = j ∨ Numerics.mi_u d e i + Numerics.mi_u d e j < c then 0 else ∑ k ∈ range 11, if 0 < Numerics.ud_u d e i j k then 0 else ∑ l ∈ range 11, if 0 < Numerics.ud_u d e i j l then 0 else Numerics.H2_u (Numerics.D_u d i) (Numerics.D_u e k) (Numerics.D_u d j) (Numerics.D_u e l) * Numerics.sg_u d e i j k l) = …
  simp only [H2_eq_u, sg_eq_u]
  rfl
theorem ub_u (h : Facts) : UB Numerics.t_u Numerics.L_u :=
  upper Numerics.t_u Numerics.L_u Numerics.n_u Numerics.M_u Numerics.nD_u pg_u Numerics.C_u Numerics.h2_u (fun p q r s => Numerics.T4_u (Numerics.pix_u r s) (Numerics.pix_u p q)) Numerics.D_u Numerics.wh_u Numerics.ci_u Numerics.Me_u (on_u h)
    (fun _ lp _ lq _ lr _ ls => eri_u h gk_u lp lq lr ls)
    (fun p q => by simp only [← hc_eq_u]; rfl) h.2.2.2.2.2.2.2.2.2.2.2.2.2.2.2.2.2.2.2.2.2.2.2.2.2.2.2.2.2.2.2.2.2.2.2.2.2.2.2.2.2.2.2.2.2.2.2.2.2.2.2.2.2.2.2.2.2.2.2.2.2.2.2.2.2.2.2.2.2.2.2.2.2.2.2.2.2.2.2.2.2.2.2.2.2.2.2.2.2.2.2.2.2.2.2.2.2.2.2.2.2.2.2.2.2.1 h.2.2.2.2.2.2.2.2.2.2.2.2.2.2.2.2.2.2.2.2.2.2.2.2.2.2.2.2.2.2.2.2.2.2.2.2.2.2.2.2.2.2.2.2.2.2.2.2.2.2.2.2.2.2.2.2.2.2.2.2.2.2.2.2.2.2.2.2.2.2.2.2.2.2.2.2.2.2.2.2.2.2.2.2.2.2.2.2.2.2.2.2.2.2.2.2.2.2.2.2.2.2.2.2.2.2.1 (fun d e => ml_eq_u d e _) h.2.2.2.2.2.2.2.2.2.2.2.2.2.2.2.2.2.2.2.2.2.2.2.2.2.2.2.2.2.2.2.2.2.2.2.2.2.2.2.2.2.2.2.2.2.2.2.2.2.2.2.2.2.2.2.2.2.2.2.2.2.2.2.2.2.2.2.2.2.2.2.2.2.2.2.2.2.2.2.2.2.2.2.2.2.2.2.2.2.2.2.2.2.2.2.2.2.2.2.2.2.2.2.2.2.2.2.1
end

noncomputable section
open MeasureTheory Real Finset
end
theorem main : Facts → Claim (0.5972953) ∧ ¬Claim (2.20000000000000000001) := by
  intro h
  --> h : Facts
  have p : Past (-339615299999999999 / 10000000000000000) Numerics.t_a := past0 (lb_a h) (by norm_num [Numerics.t_a, Numerics.L_a, Numerics.t_b, Numerics.L_b, Numerics.t_u, Numerics.L_u])
  have p := past1 p (lb_a h) (lb_b h) 0.505103688 (by norm_num [Numerics.t_a, Numerics.L_a, Numerics.t_b, Numerics.L_b, Numerics.t_u, Numerics.L_u])
  --> p : Past (-339615299999999999 / 10000000000000000) Numerics.t_b
  exact finish (ub_u h) p (lb_b h) _ 0.00000001 _ (by norm_num [Numerics.t_a, Numerics.L_a, Numerics.t_b, Numerics.L_b, Numerics.t_u, Numerics.L_u])
section
end
```
